# Energy of the nickel ion Ni¹⁶⁺: bounds proved in Lean

## Problem

I want rigorous lower and upper bounds on the ground-state energy of the nickel ion Ni¹⁶⁺, in hartree. It has 12 electrons, whose total spin is free. The Hamiltonian is the nonrelativistic Coulomb one, with a fixed point nucleus.

## Result

The exact value is between -1381.4176178 and -1381.4042621. The bounds differ by 0.00097% of the size of the lower one.

## The claim in Lean 4

```lean
import Mathlib

open MeasureTheory

abbrev Space := EuclideanSpace ℝ (Fin 3)

/-- `N` quantum particles: their masses, their potential energy, and a condition on their wave function. -/
structure Particles (N : ℕ) where
  mass : Fin N → ℝ
  potential : (Fin N → Space) → ℝ
  Allowed : ((Fin N → Space) → ℝ) → Prop

def Particles.IsState {N : ℕ} (S : Particles N) (ψ : (Fin N → Space) → ℝ) : Prop :=
  ContDiff ℝ (⊤ : ℕ∞) ψ ∧ HasCompactSupport ψ ∧ S.Allowed ψ ∧ ∫ x, ψ x ^ 2 = 1

noncomputable def kinetic {N : ℕ} (mass : Fin N → ℝ) (ψ : (Fin N → Space) → ℝ)
    (x : Fin N → Space) : ℝ :=
  ∑ i, ∑ k, fderiv ℝ ψ x (Pi.single i (EuclideanSpace.single k 1)) ^ 2 / (2 * mass i)

noncomputable def Particles.energy {N : ℕ} (S : Particles N) (ψ : (Fin N → Space) → ℝ) : ℝ :=
  ∫ x, (kinetic S.mass ψ x + S.potential x * ψ x ^ 2)

noncomputable def Particles.groundEnergy {N : ℕ} (S : Particles N) : ℝ :=
  sInf (S.energy '' {ψ | S.IsState ψ})

/-- The Pauli principle for electrons, of which the first `up` have spin up and the rest spin down. -/
def Pauli {N : ℕ} (up : ℕ) (ψ : (Fin N → Space) → ℝ) : Prop :=
  ∀ i j : Fin N, i ≠ j → (i.val < up ↔ j.val < up) → ∀ x, ψ (x ∘ Equiv.swap i j) = -ψ x

/-- The Coulomb energy of electrons at `x`, among nuclei given as (charge, position). -/
noncomputable def coulomb {N : ℕ} (nuclei : List (ℝ × Space)) (x : Fin N → Space) : ℝ :=
  ∑ i, ((∑ j ∈ Finset.Iio i, 1 / ‖x i - x j‖) - (nuclei.map fun n => n.1 / ‖x i - n.2‖).sum)

/-- The Coulomb repulsion of the nuclei, with each pair counted once. -/
noncomputable def nuclearRepulsion : List (ℝ × Space) → ℝ
  | [] => 0
  | n :: rest => (rest.map fun m => n.1 * m.1 / ‖n.2 - m.2‖).sum + nuclearRepulsion rest

/-- `N` electrons, `up` of them with spin up, among fixed nuclei. -/
noncomputable def molecule (N up : ℕ) (nuclei : List (ℝ × Space)) : Particles N where
  mass _ := 1
  potential x := coulomb nuclei x + nuclearRepulsion nuclei
  Allowed := Pauli up

/-- The same particles, with a further condition on their wave function. -/
def Particles.restrict {N : ℕ} (S : Particles N) (P : ((Fin N → Space) → ℝ) → Prop) : Particles N :=
  { S with Allowed := fun ψ => S.Allowed ψ ∧ P ψ }

/-- The same particles, with `V` added to their potential energy. -/
def Particles.perturb {N : ℕ} (S : Particles N) (V : (Fin N → Space) → ℝ) : Particles N :=
  { S with potential := fun x => S.potential x + V x }

/-- The energy levels, by the min-max principle. They are counted from 0, with multiplicity. -/
noncomputable def Particles.level {N : ℕ} (S : Particles N) (k : ℕ) : ℝ :=
  sInf {E | ∃ ψ : Fin (k + 1) → (Fin N → Space) → ℝ, ∀ c : Fin (k + 1) → ℝ, ∑ a, c a ^ 2 = 1 →
    S.IsState (∑ a, c a • ψ a) ∧ S.energy (∑ a, c a • ψ a) ≤ E}

noncomputable def mean {N : ℕ} (f ψ : (Fin N → Space) → ℝ) : ℝ :=
  ∫ x, f x * ψ x ^ 2

/-- The value of `A` in the ground state, or its least value if there are several: the lower limit of
`A ψ` as the energy of `ψ` tends to the lowest. -/
noncomputable def Particles.groundValue {N : ℕ} (S : Particles N) (A : ((Fin N → Space) → ℝ) → ℝ) : ℝ :=
  sSup {a | ∃ ε > 0, ∀ ψ, S.IsState ψ → S.energy ψ ≤ S.groundEnergy + ε → a ≤ A ψ}

noncomputable def nuclei : List (ℝ × Space) :=
  [(28, !₂[0, 0, 0])]

noncomputable def quantity : ℝ :=
  (molecule 12 6 nuclei).groundEnergy

def Claim (bound : ℝ) : Prop :=
  bound ≤ quantity
```

## Numerical facts

These assertions were checked in ball arithmetic. The proof assumes them, as the proposition `Facts` about exact real numbers, with their definitions in the namespace `Numerics`. A body of `...` stands for an array in the certificate.

```python
@table(369)
def qth(j: Nat) -> Real:
    return 2 * pi * j / 369
@table(369)
def qcos(j: Nat) -> Real:
    return cos(qth(j))
@table(369)
def qsin(j: Nat) -> Real:
    return sin(qth(j))
@table(369)
def qw(j: Nat) -> Real:
    return qsin(j) * (sum(pi if i == 184 else (sin((real(i) - 184) * (pi - qth(j))) + sin((real(i) - 184) * qth(j))) / (real(i) - 184) for i in range(369)) / 369)
@table(92, 92, 369)
def legF(n: Nat, u: Nat, j: Nat) -> Real:
    return prod(2 * real(i) + 1 for i in range(u)) if n == 0 else ((2 * real(u) + 1) * qcos(j) * legF(n - 1, u, j) if n == 1 else ((2 * real(n) + 2 * u - 1) * qcos(j) * legF(n - 1, u, j) - (real(n) + 2 * u - 1) * legF(n - 2, u, j)) / n)
@table(92, 92)
def ysc(l: Nat, u: Nat) -> Real:
    return sqrt((2 * real(l) + 1) * factorial(l - u) / ((real(4) if u == 0 else real(2)) * pi * factorial(l + u)))
@table(92, 92, 369)
def Theta(l: Nat, u: Nat, j: Nat) -> Real:
    return ysc(l, u) * (legF(l - u, u, j) * qsin(j) ** u)
def mab(m: Nat) -> Nat:
    return (m + 1) // 2
def qq(a: Nat, b: Nat, t: Nat) -> Nat:
    return 2 * (mab(a) + mab(b) if t == 0 else (mab(a) - mab(b)) + (mab(b) - mab(a))) - (a + b) % 2
def qcf(a: Nat, b: Nat, t: Nat) -> Real:
    return ((-0.5 if a % 2 == 1 and b % 2 == 1 else 0.5) if t == 0 else (0.5 if (a + b) % 2 == 0 else (0 if mab(a) == mab(b) else (0.5 if max(a, b) % 2 == 1 else -0.5))))
def gsel(a: Nat, b: Nat, c: Nat) -> Nat:
    return 1 if (a + b + c) % 2 == 0 and a <= b + c and b <= a + c and c <= a + b else 0
def gnt(l: Nat, m: Nat, k: Nat, n: Nat, K: Nat, t: Nat) -> Real:
    return qcf(m, n, t) * ((real(2) if qq(m, n, t) == 0 else real(1)) * pi) * sum(qw(j) * (Theta(l, mab(m), j) * Theta(k, mab(n), j) * Theta(K, mab(qq(m, n, t)), j)) for j in range(369)) if m <= 2 * l and n <= 2 * k and qq(m, n, t) <= 2 * K and gsel(l, k, K) == 1 else 0

def estep(e: Nat) -> Real: ...
@table(137)
def edge(e: Nat) -> Real:
    return sum(max(estep(k), 0.000000001) for k in range(e + 1))
def mono(e: Nat, a: Nat, b: Nat) -> Real:
    return log(edge(e + 1) / edge(e)) if a + 1 == b else (edge(e + 1) ** (a + 1) / edge(e + 1) ** b - edge(e) ** (a + 1) / edge(e) ** b) / (real(a) + 1 - b)
def tri2(e: Nat, a: Nat, j: Nat, b: Nat) -> Real:
    return (mono(e, a + 1 + j, b) - edge(e) ** (a + 1) * mono(e, j, b)) / (real(a) + 1)
def ewid(e: Nat) -> Real:
    return edge(e + 1) - edge(e)
def bsc(e: Nat, i: Nat) -> Real:
    return sqrt((2 * real(i) + 1) / ewid(e))
def lgc(x: Real, y: Real, i: Nat, k: Nat) -> Real:
    return (real(1) if k == 0 else 0) if i == 0 else ((x if k == 0 else (y if k == 1 else 0)) if i == 1 else ((3 * x * x - 1) / 2 if k == 0 else (3 * x * y if k == 1 else 3 * y * y / 2)))
@table(136, 3, 3)
def bc(e: Nat, i: Nat, k: Nat) -> Real:
    return bsc(e, i) * lgc(-2 * edge(e) / ewid(e) - 1, 2 / ewid(e), i, k)

def ebeta(e: Nat) -> Real: ...
def wres(e: Nat) -> Real: ...
def acap(l: Nat, e: Nat) -> Nat: ...
def kin(p: Nat, q: Nat) -> Real: ...
def dlt(a: Nat, b: Nat) -> Real:
    return 1 if a == b else 0
@table(136, 4, 545)
def drow(e: Nat, j: Nat, i: Nat) -> Real:
    return dlt(i, 408 + (e + 1)) + (-1 if j % 2 == 0 else real(1)) * dlt(i, 408 + e) - (0 if j % 2 == 0 else 2 * bsc(e, 0)) * dlt(i, 3 * e) - (2 * bsc(e, 1) if j == 2 else 0) * dlt(i, 3 * e + 1) - (2 * bsc(e, 2) if j == 3 else 0) * dlt(i, 3 * e + 2)
@table(136, 4)
def dwt(e: Nat, j: Nat) -> Real:
    return (real(1) if j == 0 else (real(3) if j == 1 else (5 - ebeta(e) / 28 if j == 2 else 7 - ebeta(e) / 36))) / (2 * ewid(e))
def kinb(i: Nat, k: Nat) -> Real:
    return (1 / (2 * edge(0)) - 15) * (dlt(i, 408) * dlt(k, 408)) - 1 / (2 * edge(136)) * (dlt(i, 544) * dlt(k, 544)) - (kin(i, k) if i < 408 and k < 408 else 0)
assert psd(545, lambda i, k: sum(dwt(e, j) * (drow(e, j, i) * drow(e, j, k)) for e in range(136) for j in range(4)) + kinb(i, k))
def poin(e: Nat) -> Real:
    return 31.5 * ebeta(e) / (31.5 + ebeta(e)) / (2 * ewid(e) ** 2)
def kap(l: Nat, e: Nat) -> Real:
    return poin(e) + acap(l, e) / edge(e + 1) ** 2 - 28 / edge(e) + 18.5 - wres(e)
@table(136, 5, 3, 3)
def mom(e: Nat, z: Nat, i: Nat, j: Nat) -> Real:
    return sum(bc(e, i, a) * bc(e, j, b) * mono(e, a + b, z) for a in range(3) for b in range(3))
def Um(l: Nat, e: Nat, i: Nat, j: Nat) -> Real:
    return acap(l, e) * mom(e, 2, i, j) - 28 * mom(e, 1, i, j)
def Um2(l: Nat, e: Nat, i: Nat, j: Nat) -> Real:
    return real(acap(l, e)) ** 2 * mom(e, 4, i, j) - 56 * real(acap(l, e)) * mom(e, 3, i, j) + 784 * mom(e, 2, i, j)
@table(89, 136, 3, 3)
def Sm(l: Nat, e: Nat, i: Nat, j: Nat) -> Real:
    return Um(l, e, i, j) - (Um2(l, e, i, j) - sum(Um(l, e, k, i) * Um(l, e, k, j) for k in range(3))) / kap(l, e) + 18.5 * dlt(i, j)
def hlow(l: Nat, p: Nat, q: Nat) -> Real:
    return kin(p, q) + (Sm(l, p // 3, p % 3, q % 3) if p // 3 == q // 3 else 0)
assert all(2 * acap(l, e) <= l * (l + 1) and 0 < kap(l, e) for l in range(89) for e in range(136))
assert all(0 < ebeta(e) and 1 <= wres(e) and 28 / edge(e) + wres(e) <= 4005 / edge(e + 1) ** 2 + 18.5 for e in range(136))
assert edge(0) <= 0.004 and 2 <= edge(136)

def nrd() -> Nat: ...
def la(a: Nat) -> Nat: ...
def craw(a: Nat, p: Nat) -> Real: ...
nr = nrd()
@table(nr, 408)
def cgs(a: Nat, p: Nat) -> Real:
    return craw(a, p) - sum((sum(craw(a, q) * cgs(b, q) for q in range(408)) / sum(cgs(b, q) * cgs(b, q) for q in range(408)) if la(b) == la(a) else 0) * cgs(b, p) for b in range(a))
@table(nr)
def cnm(a: Nat) -> Real:
    return sum(cgs(a, q) * cgs(a, q) for q in range(408))
@table(nr, 408)
def cv(a: Nat, p: Nat) -> Real:
    return cgs(a, p) / sqrt(cnm(a))
assert all(0 < cnm(a) and la(a) <= 8 for a in range(nr))
assert 5 <= nr and all(la(a) == a // 3 for a in range(5))
@table(136)
def Dm(e: Nat) -> Real:
    return sum((2 * real(la(a)) + 1) * sum(abs(cv(a, 3 * e + i)) * bsc(e, i) for i in range(3)) ** 2 for a in range(5))
@table(136, 6003)
def mup(e: Nat, a: Nat) -> Real:
    return mono(e, a, 0)
@table(136, 6003)
def mdn(e: Nat, b: Nat) -> Real:
    return mono(e, 0, b)
def T0(e: Nat, a: Nat, f: Nat, b: Nat) -> Real:
    return mup(e, a) * mdn(f, b) if e < f else (tri2(e, a, 0, b) if e == f else 0)
def K0(a: Nat, b: Nat, e: Nat, f: Nat) -> Real:
    return T0(e, a, f, b) + T0(f, a, e, b)
def cK(e: Nat, f: Nat, K: Nat) -> Real:
    return K0(K, K + 1, e, f) / K0(0, 0, e, f) if K < 88 else 0
def GK(e: Nat, f: Nat, K: Nat) -> Real:
    return (K0(2 * K, 2 * K + 2, e, f) - 2 * cK(e, f, K) * K0(K, K + 1, e, f) + cK(e, f, K) ** 2 * K0(0, 0, e, f)) / (2 * real(K) + 1)
def ftl(e: Nat, f: Nat) -> Real:
    return 1 / 6001 if e < f else (log(edge(e + 1) / edge(e)) if e == f else 0)
far = sum(Dm(e) * Dm(f) / min(wres(e), wres(f)) * (sum(GK(e, f, K) for K in range(3000)) + (ftl(e, f) + ftl(f, e)) / (4 * real(3000))) for e in range(136) for f in range(136))
assert 0 < show(22 * far)

def ctv(a: Nat, p: Nat) -> Real: ...
def hind(a: Nat, b: Nat) -> Real: ...
def mdd(l: Nat, p: Nat) -> Real: ...
def mlw(j: Nat, p: Nat) -> Real: ...
def mdg(l: Nat, p: Nat) -> Real:
    return 0.000004 if l < 8 else mdd(l, p)
def mrk(l: Nat) -> Nat:
    return 468 if l < 8 else (60 if l < 25 else 0)
def moff(l: Nat) -> Nat:
    return 468 * l if l < 8 else 3264 + 60 * l
def mrow(l: Nat, j: Nat, p: Nat) -> Real:
    return mdd(l, p) * (dlt(j, p) if j < 408 else mlw(60 * l + j - 408, p))
@table(nr, 468)
def mdot(a: Nat, j: Nat) -> Real:
    return sum(mrow(la(a), j, p) * cv(a, p) for p in range(408))
@table(4764, 408)
def mld(j: Nat, p: Nat) -> Real:
    return 250000 * (mrow(j // 468, j % 468, p) - sum(mdot(a, j % 468) * ctv(a, p) if la(a) == j // 468 else 0 for a in range(nr))) if j < 3744 else mlw(j - 3264, p)
def al1(a: Nat) -> Real: ...
def al2(a: Nat) -> Real: ...
def alod() -> Real: ...
def wdg(x: Nat) -> Real: ...
def nch(l: Nat, k: Nat) -> Nat: ...
def chR(l: Nat, k: Nat, c: Nat) -> Nat: ...
def chS(l: Nat, k: Nat, c: Nat) -> Nat: ...
def chK(l: Nat, k: Nat, c: Nat) -> Nat: ...
def rgd(t: Nat, l: Nat, d: Nat, c: Nat, b: Nat) -> Real: ...
def mlv(l: Nat, j: Nat, p: Nat) -> Real:
    return mld(moff(l) + j, p) * mdg(l, p)
def kid(a: Nat, m: Nat) -> Nat:
    return a if a < 3 else 3 * a - 6 + m
def kia(k: Nat) -> Nat:
    return k if k < 3 else k // 3 + 2
def kim(k: Nat) -> Nat:
    return 0 if k < 3 else k % 3
alo = alod()
ccw = 4 * sum(wdg(9 * kid(a, m) + kid(b, n)) for a in range(5) for m in range(2 * la(a) + 1) for b in range(5) for n in range(2 * la(b) + 1))
def Em(l: Nat, p: Nat, q: Nat) -> Real:
    return dlt(q, p) - sum(ctv(a, p) * cv(a, q) if la(a) == l else 0 for a in range(nr))
@table(nr, 408)
def hcv(a: Nat, q: Nat) -> Real:
    return sum(hind(a, b) * cv(b, q) if la(b) == la(a) else 0 for b in range(nr)) - alo * ccw * sum(ctv(a, r) * Em(la(a), r, q) for r in range(408))
def Am(l: Nat, p: Nat, q: Nat) -> Real:
    return hlow(l, p, q) - alo * ccw * Em(l, p, q) - sum(cv(a, p) * hcv(a, q) if la(a) == l else 0 for a in range(nr))
def Mm(l: Nat, p: Nat, q: Nat) -> Real:
    return mdg(l, p) * mdg(l, q) * (dlt(q, p) + sum(mld(moff(l) + j, p) * mld(moff(l) + j, q) for j in range(mrk(l))))
def Bm(l: Nat, i: Nat, j: Nat) -> Real:
    return (Am(l, i, j) if j < 408 else 0) if i < 408 else (2 * Em(l, i - 408, j) if j < 408 else Mm(l, i - 408, j - 408))
assert all(psd(816, lambda i, j: Bm(l, i, j)) for l in range(89))
assert all(sum(1 if (chR(l, k, c) == r and chS(l, k, c) == s) and chK(l, k, c) == K else 0 for c in range(nch(l, k))) == gsel(l, la(r), K) * gsel(k, la(s), K) for l in range(89) for k in range(89) for r in range(5) for s in range(5) for K in range(90))
@table(89, 177, 9, 3, 2)
def gwt(l: Nat, m: Nat, x: Nat, d: Nat, t: Nat) -> Real:
    return gnt(l, m, la(kia(x)), kim(x), l + d - 1, t)
def gwm(l: Nat, m: Nat, x: Nat, K: Nat, t: Nat) -> Real:
    return gwt(l, m, x, K + 1 - l, t) if l <= K + 1 else gnt(l, m, la(kia(x)), kim(x), K, t)
@table(81, 177, 177)
def asel(x: Nat, m: Nat, n: Nat) -> Nat:
    return sum(1 if qq(m, kim(x // 9), t) == qq(n, kim(x % 9), u) else 0 for t in range(2) for u in range(2))
def wang(l: Nat, k: Nat, K: Nat, x: Nat, m: Nat, n: Nat) -> Real:
    return 4 * pi / (2 * real(K) + 1) * sum(gwm(l, m, x // 9, K, t) * gwm(k, n, x % 9, K, u) if qq(m, kim(x // 9), t) == qq(n, kim(x % 9), u) else 0 for t in range(2) for u in range(2))
@table(81, 81, 177)
def alow(x: Nat, y: Nat, m: Nat) -> Nat:
    return m - 5 if sum(asel(x, m, n) * asel(y, m, n) for n in range(177)) > 0 else m + 6
assert all(asel(x, m, n) * asel(y, m, n) == 0 or (alow(x, y, m) <= n and n < m + 6) for x in range(81) for y in range(81) for m in range(177) for n in range(177))
def AG(l: Nat, k: Nat, K: Nat, x: Nat, J: Nat, y: Nat) -> Real:
    return sum(0 if asel(x, m, alow(x, y, m) + n) * asel(y, m, alow(x, y, m) + n) == 0 else wang(l, k, K, x, m, alow(x, y, m) + n) * wang(l, k, J, y, m, alow(x, y, m) + n) for m in range(2 * l + 1) for n in range(min(m + 6, 2 * k + 1) - alow(x, y, m)))
@table(5, 408, 5)
def dn1(r: Nat, n: Nat, k: Nat) -> Real:
    return sum(bc(n // 3, n % 3, a) * sum(cv(r, 3 * (n // 3) + i) * bc(n // 3, i, b) for i in range(3)) if a + b == k else 0 for a in range(3) for b in range(3))
@table(90, 5, 408)
def rup(K: Nat, r: Nat, n: Nat) -> Real:
    return sum(dn1(r, n, i) * mono(n // 3, K + i, 0) for i in range(5))
@table(90, 5, 408)
def rdw(K: Nat, r: Nat, n: Nat) -> Real:
    return sum(dn1(r, n, i) * mono(n // 3, i, K + 1) for i in range(5))
@table(90, 136, 5, 5)
def ktri(K: Nat, e: Nat, i: Nat, j: Nat) -> Real:
    return tri2(e, K + i, j, K + 1) + tri2(e, K + j, i, K + 1)
@table(90, 5, 5, 408, 3)
def rdg(K: Nat, r: Nat, s: Nat, n: Nat, d: Nat) -> Real:
    return sum(dn1(s, 3 * (n // 3) + d, j) * sum(dn1(r, n, i) * ktri(K, n // 3, i, j) for i in range(5)) for j in range(5))
def Rt(K: Nat, r: Nat, s: Nat, n: Nat, p: Nat) -> Real:
    return rup(K, r, n) * rdw(K, s, p) if n // 3 < p // 3 else (rdw(K, r, n) * rup(K, s, p) if p // 3 < n // 3 else rdg(K, r, s, n, p % 3))
def chm(l: Nat, k: Nat, c: Nat, x: Nat) -> Nat:
    return 1 if chR(l, k, c) == kia(x // 9) and chS(l, k, c) == kia(x % 9) else 0
@table(89, 5, 81, 81, 2)
def Wdt(l: Nat, d: Nat, x: Nat, y: Nat, t: Nat) -> Real:
    k = min(l + d - 2, 88)
    return sum(AG(l, k, chK(l, k, c), x, chK(l, k, b), y) * rgd(t, l, d, max(c, b), min(c, b)) for c in range(nch(l, k)) for i in range(chm(l, k, c, x)) for b in range(nch(l, k)) for j in range(chm(l, k, b, y))) if y <= x and t * k <= 8 else 0
def Wd(t: Nat, l: Nat, k: Nat, x: Nat, y: Nat) -> Real:
    return Wdt(l, k + 2 - l, max(x, y), min(x, y), t) if 0 < nch(l, k) else 0
def acn(k: Nat, n: Nat) -> Nat:
    return sum(1 if la(a) == k else 0 for a in range(n))
@table(89)
def aln(k: Nat) -> Nat:
    return acn(k, nr)
@table(89, nr)
def ali(k: Nat, u: Nat) -> Nat:
    return sum(a if la(a) == k and acn(k, a) == u else 0 for a in range(nr))
def wlen(f: Nat, t: Nat) -> Nat:
    return 3 * f if t == 0 else 405 - 3 * f
@table(89, 89)
def werr(l: Nat, k: Nat) -> Real:
    @table(nch(l, k), mrk(l), 2, 408)
    def wU(c: Nat, j: Nat, t: Nat, n: Nat) -> Real:
        return mlv(l, j, n) * rup(chK(l, k, c), chR(l, k, c), n) if t == 0 else mlv(l, j, 407 - n) * rdw(chK(l, k, c), chR(l, k, c), 407 - n)
    @table(nch(l, k), mrk(l), 2, 34)
    def wBk(c: Nat, j: Nat, t: Nat, b: Nat) -> Real:
        return sum(wU(c, j, t, 12 * b + i) for i in range(12))
    @table(nch(l, k), mrk(l), 2, 34)
    def wQ(c: Nat, j: Nat, t: Nat, b: Nat) -> Real:
        return sum(wBk(c, j, t, i) for i in range(b))
    @table(nch(l, k), mrk(l), 136, 2)
    def wP(c: Nat, j: Nat, f: Nat, t: Nat) -> Real:
        return wQ(c, j, t, wlen(f, t) // 12) + sum(wU(c, j, t, 12 * (wlen(f, t) // 12) + i) for i in range(wlen(f, t) % 12))
    @table(nch(l, k), mrk(l), 408)
    def wL(c: Nat, j: Nat, p: Nat) -> Real:
        return wP(c, j, p // 3, 0) * rdw(chK(l, k, c), chS(l, k, c), p) + sum(mlv(l, j, 3 * (p // 3) + i) * Rt(chK(l, k, c), chR(l, k, c), chS(l, k, c), 3 * (p // 3) + i, p) for i in range(3)) + wP(c, j, p // 3, 1) * rup(chK(l, k, c), chS(l, k, c), p)
    @table(nch(l, k) * min(aln(k), 1), 408 + mrk(l), 408)
    def wG(c: Nat, j: Nat, p: Nat) -> Real:
        return mdg(l, j) * Rt(chK(l, k, c), chR(l, k, c), chS(l, k, c), j, p) if j < 408 else wL(c, j - 408, p)
    @table(nch(l, k), 408 + mrk(l), aln(k))
    def wC(c: Nat, j: Nat, u: Nat) -> Real:
        return sum(ctv(ali(k, u), n) * wG(c, j, n) for n in range(408))
    @table(nch(l, k) * min(aln(k), 1), 408 + mrk(l), 408)
    def wH(c: Nat, j: Nat, p: Nat) -> Real:
        return wG(c, j, p) + sum(cv(ali(k, u), p) * wC(c, j, u) for u in range(aln(k)))
    @table(aln(k) * min(nch(l, k), 1), aln(k))
    def wO(u: Nat, v: Nat) -> Real:
        return sum(ctv(ali(k, u), n) * cv(ali(k, v), n) for n in range(408))
    @table(nch(l, k), 408 + mrk(l), aln(k))
    def wD(c: Nat, j: Nat, u: Nat) -> Real:
        return (wC(c, j, u) + sum(wO(u, v) * wC(c, j, v) for v in range(aln(k)))) / sqrt(al1(ali(k, u)) + al2(ali(k, u)))
    @table(nch(l, k), nch(l, k), 408)
    def wT(c: Nat, b: Nat, p: Nat) -> Real:
        return rup(chK(l, k, c), chS(l, k, c), p) * rup(chK(l, k, b), chS(l, k, b), p)
    @table(nch(l, k), nch(l, k), 408)
    def wV(c: Nat, b: Nat, p: Nat) -> Real:
        return rdw(chK(l, k, c), chS(l, k, c), p) * rdw(chK(l, k, b), chS(l, k, b), p)
    @table(nch(l, k), nch(l, k), 136, 2)
    def wZ(c: Nat, b: Nat, f: Nat, t: Nat) -> Real:
        return (sum(wT(c, b, n) for n in range(3 * f)) if t == 0 else sum(wV(c, b, 3 * f + 3 + n) for n in range(405 - 3 * f))) if b <= c else 0
    def wE(c: Nat, b: Nat, j: Nat) -> Real:
        return mdg(l, j) * mdg(l, j) * (rdw(chK(l, k, c), chR(l, k, c), j) * rdw(chK(l, k, b), chR(l, k, b), j) * wZ(c, b, j // 3, 0) + sum(Rt(chK(l, k, c), chR(l, k, c), chS(l, k, c), j, 3 * (j // 3) + i) * Rt(chK(l, k, b), chR(l, k, b), chS(l, k, b), j, 3 * (j // 3) + i) for i in range(3)) + rup(chK(l, k, c), chR(l, k, c), j) * rup(chK(l, k, b), chR(l, k, b), j) * wZ(c, b, j // 3, 1))
    @table(2, nch(l, k), nch(l, k))
    def wR(t: Nat, c: Nat, b: Nat) -> Real:
        return ((sum(wE(c, b, j) for j in range(408)) + sum(wL(c, j, p) * wL(b, j, p) for j in range(mrk(l)) for p in range(408)) if aln(k) == 0 else sum(wH(c, j, p) * wH(b, j, p) for j in range(408 + mrk(l)) for p in range(408))) if t == 0 else sum(wD(c, j, u) * wD(b, j, u) for j in range(408 + mrk(l)) for u in range(aln(k)))) if b <= c else 0
    return sum(abs(sum((0 if t != 0 and aln(k) == 0 else AG(l, k, chK(l, k, c), x, chK(l, k, b), y) * wR(t, max(c, b), min(c, b))) for c in range(nch(l, k)) for i in range(chm(l, k, c, x)) for b in range(nch(l, k)) for j in range(chm(l, k, b, y))) - Wd(t, l, k, x, y)) for t in range(2) for x in range(81) for y in range(81))
@table(81, 81, 2)
def Ws(x: Nat, y: Nat, t: Nat) -> Real:
    return sum(Wd(t, l, k, x, y) + dlt(y, x) * werr(l, k) for l in range(89) for k in range(89))
def Wp(x: Nat, y: Nat) -> Real:
    return 0.25 * (Ws(x, y, 1) + 1 / alo * Ws(x, y, 0))
sal1 = 2 * sum(al1(a) for a in range(nr) for m in range(2 * la(a) + 1))
def Wm(x: Nat, y: Nat) -> Real:
    return 0.25 * Ws(x, y, 0) + sal1 * Wp(x, y)
assert psd(81, lambda x, y: dlt(y, x) * wdg(x) - Wp(x, y))
assert 0 < alo and all(0 <= wdg(x) for x in range(81)) and all(0 <= al1(a) and 0 <= al2(a) and 0 < al1(a) + al2(a) for a in range(nr))

def nrwd() -> Nat: ...
def ncld() -> Nat: ...
def rof(L: Nat, t: Nat) -> Nat: ...
def rn(L: Nat, t: Nat) -> Nat: ...
def rL(r: Nat) -> Nat: ...
def pa(r: Nat) -> Nat: ...
def pb(r: Nat) -> Nat: ...
def ps(L: Nat, a: Nat, b: Nat) -> Nat: ...
nrw = nrwd()
ncl = ncld()
def tr3(a: Nat, b: Nat, c: Nat) -> Nat:
    return 1 if a <= b + c and b <= a + c and c <= a + b else 0
def okn(L: Nat, a: Nat, b: Nat, c: Nat, d: Nat) -> Nat:
    return 1 if tr3(a, b, L) == 1 and tr3(c, d, L) == 1 and (a + b) % 2 == (c + d) % 2 else 0
def sgn(k: Nat) -> Real:
    return 1 if k % 2 == 0 else -1
def cgc(a: Nat, i: Nat, b: Nat, j: Nat, L: Nat) -> Real:
    g = a + b - L
    return sqrt(choose(2 * a, g) * choose(2 * b, g) / (choose(a + b + L + 1, g) * choose(2 * a, i) * choose(2 * b, j) * choose(2 * L, L + i + j - a - b))) * sum(sgn(z) * choose(g, z) * choose(a + L - b, 2 * a - i - z) * choose(b + L - a, j - z) for z in range(min(2 * a - i, j) + 1))
def cgz(a: Nat, i: Nat, b: Nat, j: Nat, L: Nat, k: Nat) -> Real:
    return 0 if i + j < a + b else (sqrt(2) if a + b < i + j else 1 - k % 2) * sgn(k // 2 + i + j + a + b + (i - a) + (j - b)) * cgc(a, i, b, j, L)
@table(8, 15, 8, 15, 15, 2)
def cg(a: Nat, m: Nat, b: Nat, n: Nat, L: Nat, t: Nat) -> Real:
    return sum(sgn(s * m + (s + t) * n) * cgz(a, a + mab(m) if s == 0 else a - mab(m), b, b + mab(n) if s == t else b - mab(n), L, (a + b + L) % 2 + m % 2 + n % 2) for s in range(2)) / sqrt((4 if m == 0 else 2) * (4 if n == 0 else 2)) if tr3(a, b, L) == 1 and m <= 2 * a and n <= 2 * b and qq(m, n, t) <= 2 * L else 0
def CC(a: Nat, m: Nat, b: Nat, n: Nat, L: Nat, M: Nat) -> Real:
    return sum(cg(a, m, b, n, L, t) if qq(m, n, t) == M else 0 for t in range(2))
def PP(L: Nat, a: Nat, m: Nat, b: Nat, n: Nat, c: Nat, i: Nat, d: Nat, j: Nat) -> Real:
    return sum(cg(a, m, b, n, L, t) * cg(c, i, d, j, L, u) if qq(m, n, t) == qq(i, j, u) and qq(m, n, t) < 2 * L + 1 else 0 for t in range(2) for u in range(2)) if okn(L, a, b, c, d) == 1 else 0
def trd(a: Nat, b: Nat, c: Nat) -> Real:
    return factorial(a + b - c) * factorial(a + c - b) * factorial(b + c - a) / factorial(a + b + c + 1)
def w6j(a: Nat, b: Nat, c: Nat, d: Nat, e: Nat, f: Nat) -> Real:
    return sqrt(trd(a, e, f) * trd(d, b, f) * trd(d, e, c) / trd(a, b, c)) * sum(0 if k < max(a + e + f, max(d + b + f, d + e + c)) else sgn(k) * choose(k + 1, a + b + c + 1) * choose(a + b - c, k - (d + e + c)) * choose(a + c - b, k - (d + b + f)) * choose(b + c - a, k - (a + e + f)) for k in range(a + b + d + e + 1)) if tr3(a, b, c) * tr3(a, e, f) * tr3(d, b, f) * tr3(d, e, c) == 1 else 0
@table(8, 8, 8, 8, 15, 15)
def UX(a: Nat, b: Nat, c: Nat, d: Nat, L: Nat, J: Nat) -> Real:
    return (2 * L + 1) * sgn(L + J) * w6j(L, c, a, J, b, d)
@table(8, 8, 8, 8, 15, 15)
def UA(a: Nat, b: Nat, c: Nat, d: Nat, K: Nat, L: Nat) -> Real:
    return sgn(L + b + d) * cgc(a, a, c, c, K) * cgc(b, b, d, d, K) * sqrt((2 * a + 1) * (2 * b + 1) * (2 * c + 1) * (2 * d + 1)) / (2 * K + 1) * w6j(L, b, a, K, c, d) if gsel(a, c, K) * gsel(b, d, K) == 1 else 0
ep0 = 0.00000000000000000000000000000000001
assert nr <= 100 and all(la(a) < 8 for a in range(nr)) and sum(2 * la(a) + 1 for a in range(nr)) <= 500
@table(15, 15, 15, 15)
def pzz(m: Nat, n: Nat, i: Nat, j: Nat) -> Nat:
    return sum(1 if qq(m, n, t) == qq(i, j, u) else 0 for t in range(2) for u in range(2))
def pze1(a: Nat, m: Nat, b: Nat, n: Nat, c: Nat, i: Nat, d: Nat, j: Nat) -> Real:
    return 0 if pzz(m, n, i, j) == 0 else sum(abs(PP(L, a, m, b, n, c, i, d, j)) for L in range(15))
assert all(pze1(a, m, b, n, c, i, d, j) <= 2 for a in range(8) for m in range(2 * a + 1) for b in range(8) for n in range(2 * b + 1) for c in range(8) for i in range(2 * c + 1) for d in range(8) for j in range(2 * d + 1))
def pze2(L: Nat, a: Nat, m: Nat, b: Nat, n: Nat, c: Nat, i: Nat, d: Nat, j: Nat) -> Real:
    return 0 if pzz(m, n, j, i) == 0 and pzz(m, n, i, j) == 0 else PP(L, a, m, b, n, d, j, c, i) - sgn(L + c + d) * PP(L, a, m, b, n, c, i, d, j)
assert all(not okn(L, a, b, c, d) == 1 or abs(pze2(L, a, m, b, n, c, i, d, j)) <= ep0 for a in range(8) for m in range(2 * a + 1) for b in range(8) for n in range(2 * b + 1) for c in range(8) for i in range(2 * c + 1) for d in range(8) for j in range(2 * d + 1) for L in range(15))
def pze3(L: Nat, a: Nat, m: Nat, b: Nat, n: Nat, c: Nat, i: Nat, d: Nat, j: Nat) -> Real:
    return 0 if pzz(m, i, n, j) == 0 and pzz(m, n, i, j) == 0 else PP(L, a, m, c, i, b, n, d, j) - sum(UX(a, b, c, d, L, J) * PP(J, a, m, b, n, c, i, d, j) for J in range(15))
assert all(not okn(L, a, c, b, d) == 1 or abs(pze3(L, a, m, b, n, c, i, d, j)) <= 100 * ep0 for a in range(8) for m in range(2 * a + 1) for b in range(8) for n in range(2 * b + 1) for c in range(8) for i in range(2 * c + 1) for d in range(8) for j in range(2 * d + 1) for L in range(15))
assert all(sum(abs(UX(a, b, c, d, L, J)) for L in range(15)) <= 30 and sum(abs(UA(a, b, c, d, L, J)) for L in range(15)) <= 30 for a in range(8) for b in range(8) for c in range(8) for d in range(8) for J in range(15))
assert all(sum(abs(CC(a, m, b, n, L, M)) for M in range(2 * L + 1)) <= 2 for a in range(8) for m in range(2 * a + 1) for b in range(8) for n in range(2 * b + 1) for L in range(15))
assert all(not (tr3(a, b, L) == 1 and tr3(a, b, J) == 1) or abs(sum(CC(a, m, b, n, L, M) * CC(a, m, b, n, J, N) for m in range(2 * a + 1) for n in range(2 * b + 1)) - (real(1) if L == J and M == N else 0)) <= ep0 for L in range(15) for J in range(15) for a in range(8) for b in range(8) for M in range(2 * L + 1) for N in range(2 * J + 1))
def pwt(L: Nat, a: Nat, b: Nat) -> Real:
    return real(2 * L + 1) / (2 * a + 1)
assert all(not okn(L, a, b, c, b) == 1 or abs(sum(PP(L, a, m, b, n, c, i, b, n) for n in range(2 * b + 1)) - (pwt(L, a, b) if a == c and m == i else 0)) <= ep0 for a in range(8) for m in range(2 * a + 1) for c in range(8) for i in range(2 * c + 1) for b in range(8) for L in range(15))
def par(a: Nat, b: Nat) -> Nat:
    return (la(a) + la(b)) % 2
def rww(L: Nat, a: Nat, b: Nat) -> Nat:
    return rof(L, par(a, b)) + ps(L, a, b)
def rro(r: Nat) -> Nat:
    return rof(rL(r), par(pa(r), pb(r)))
def rrm(r: Nat) -> Nat:
    return rn(rL(r), par(pa(r), pb(r)))
assert all(not tr3(la(a), la(b), L) == 1 or (rww(L, a, b) < nrw and ps(L, a, b) < rn(L, par(a, b)) and rL(rww(L, a, b)) == L and pa(rww(L, a, b)) == a and pb(rww(L, a, b)) == b) for L in range(15) for a in range(nr) for b in range(nr))
assert all(pa(rof(L, t) + k) < nr and pb(rof(L, t) + k) < nr and tr3(la(pa(rof(L, t) + k)), la(pb(rof(L, t) + k)), L) == 1 and par(pa(rof(L, t) + k), pb(rof(L, t) + k)) == t and ps(L, pa(rof(L, t) + k), pb(rof(L, t) + k)) == k for L in range(15) for t in range(2) for k in range(rn(L, t)))
assert all(abs(sum(PP(L, a, m, b, n, a, i, b, j) for L in range(15)) - (real(1) if m == i and n == j else 0)) <= ep0 for a in range(8) for m in range(2 * a + 1) for b in range(8) for n in range(2 * b + 1) for i in range(2 * a + 1) for j in range(2 * b + 1))
def wS(a: Nat, b: Nat, c: Nat, d: Nat) -> Nat:
    return 2 if max(c, d) < max(a, b) else (1 if max(c, d) == max(a, b) else 0)
def wB(a: Nat, b: Nat, c: Nat, d: Nat) -> Nat:
    return 2 if b < a else (1 if b == a else 0)

@table(8, 15, 8, 15, 15, 2)
def gnI(l: Nat, m: Nat, k: Nat, n: Nat, K: Nat, t: Nat) -> Real:
    return gnt(l, m, k, n, K, t)
def angI(K: Nat, a: Nat, m: Nat, c: Nat, i: Nat, b: Nat, n: Nat, d: Nat, j: Nat) -> Real:
    return 4 * pi / (2 * real(K) + 1) * sum(gnI(a, m, c, i, K, t) * gnI(b, n, d, j, K, u) if qq(m, i, t) == qq(n, j, u) else 0 for t in range(2) for u in range(2))
def pze4(K: Nat, a: Nat, m: Nat, b: Nat, n: Nat, c: Nat, i: Nat, d: Nat, j: Nat) -> Real:
    return 0 if pzz(m, i, n, j) == 0 and pzz(m, n, i, j) == 0 else angI(K, a, m, c, i, b, n, d, j) - sum(UA(a, b, c, d, K, L) * PP(L, a, m, b, n, c, i, d, j) for L in range(15))
assert all(not gsel(a, c, K) * gsel(b, d, K) == 1 or all(abs(pze4(K, a, m, b, n, c, i, d, j)) <= 1000 * ep0 for m in range(2 * a + 1) for n in range(2 * b + 1) for i in range(2 * c + 1) for j in range(2 * d + 1)) for K in range(15) for a in range(8) for b in range(8) for c in range(8) for d in range(8))
def ndd() -> Nat: ...
def nkd() -> Nat: ...
def dT(d: Nat) -> Nat: ...
def dK(d: Nat) -> Nat: ...
def dA(d: Nat) -> Nat: ...
def dC(d: Nat) -> Nat: ...
def dix(t: Nat, K: Nat, a: Nat, c: Nat) -> Nat: ...
ndn = ndd()
nkk = nkd()
def cvt(t: Nat, a: Nat, p: Nat) -> Real:
    return ctv(a, p) if t == 2 else cv(a, p)
@table(ndn, 136, 5)
def dnI(d: Nat, e: Nat, k: Nat) -> Real:
    return sum(sum(cvt(dT(d), dA(d), 3 * e + i) * bc(e, i, a) for i in range(3)) * sum(cv(dC(d), 3 * e + i) * bc(e, i, b) for i in range(3)) if a + b == k else 0 for a in range(3) for b in range(3))
@table(136, 21, 16)
def moI(e: Nat, a: Nat, b: Nat) -> Real:
    return mono(e, a, b)
def TTI(e: Nat, a: Nat, f: Nat, j: Nat, b: Nat) -> Real:
    return moI(e, a, 0) * moI(f, j, b) if e < f else (tri2(e, a, j, b) if e == f else 0)
def KKI(a: Nat, w: Nat, b: Nat, e: Nat, i: Nat, f: Nat, j: Nat) -> Real:
    return TTI(e, a + i, f, j + w, b) + TTI(f, a + j, e, i + w, b)
@table(2, 15, 136, 5, 136, 5)
def keI(t: Nat, K: Nat, f: Nat, j: Nat, e: Nat, i: Nat) -> Real:
    return KKI(K + 2, 0, K + 1, e, i, f, j) / (2 * real(K) + 3) - KKI(K, 2, K + 1, e, i, f, j) / (2 * real(K) - 1) if t == 0 else KKI(K, 0, K + 1, e, i, f, j)
@table(ndn, 2, 136)
def pzu(d: Nat, s: Nat, e: Nat) -> Real:
    return sum(dnI(d, e, i) * moI(e, dK(d) + 2 * s + i, 0) for i in range(5))
@table(ndn, 2, 136)
def pzv(d: Nat, s: Nat, e: Nat) -> Real:
    return sum(dnI(d, e, i) * moI(e, i + 2 * s, dK(d) + 1) for i in range(5))
@table(ndn, 2, 136)
def pzU(d: Nat, s: Nat, f: Nat) -> Real:
    return sum(pzu(d, s, e) if e < f else 0 for e in range(136))
@table(ndn, 2, 136)
def pzV(d: Nat, s: Nat, f: Nat) -> Real:
    return sum(pzv(d, s, e) if f < e else 0 for e in range(136))
@table(ndn, 136, 5)
def poI(d: Nat, f: Nat, j: Nat) -> Real:
    return (sum(dnI(d, f, i) * keI(min(dT(d), 1), dK(d), f, j, f, i) for i in range(5)) + ((pzU(d, 1, f) * moI(f, j, dK(d) + 1) + pzV(d, 0, f) * moI(f, dK(d) + 2 + j, 0)) / (2 * real(dK(d)) + 3) - (pzU(d, 0, f) * moI(f, j + 2, dK(d) + 1) + pzV(d, 1, f) * moI(f, dK(d) + j, 0)) / (2 * real(dK(d)) - 1) if min(dT(d), 1) == 0 else pzU(d, 0, f) * moI(f, j, dK(d) + 1) + pzV(d, 0, f) * moI(f, dK(d) + j, 0))) if f < 136 else sum(dnI(d, e, i) * keI(min(dT(d), 1), dK(d), f, j, e, i) for e in range(136) for i in range(5))
@table(ndn, nkk)
def tbI(d: Nat, k: Nat) -> Real:
    return sum(dnI(d - k, f, j) * poI(d, f, j) for f in range(136) for j in range(5)) if dT(d - k) == dT(d) and dK(d - k) == dK(d) else 0
assert all(not (dT(j) == dT(d) and dK(j) == dK(d)) or abs(tbI(d, d - j)) <= 200 for d in range(ndn) for j in range(d + 1))
assert all(not (gsel(la(a), la(c), K) == 1 and (t == 0 or c < 5)) or (dix(t, K, a, c) < ndn and dT(dix(t, K, a, c)) == t and dK(dix(t, K, a, c)) == K and ((dA(dix(t, K, a, c)) == a and dC(dix(t, K, a, c)) == c) or (t == 0 and dA(dix(t, K, a, c)) == c and dC(dix(t, K, a, c)) == a))) for t in range(3) for K in range(15) for a in range(nr) for c in range(nr))
def tbS(i: Nat, j: Nat) -> Real:
    return tbI(i, i - j) if j <= i else tbI(j, j - i)
def wI(t: Nat, a: Nat, b: Nat, c: Nat, d: Nat) -> Nat:
    return 1 if t == 0 or (c < 5 and d < 5) else 0
def jI(t: Nat, L: Nat, a: Nat, b: Nat, c: Nat, d: Nat) -> Real:
    return sum(tbS(dix(t, K, a, c), dix(t, K, b, d)) * UA(la(a), la(b), la(c), la(d), K, L) if gsel(la(a), la(c), K) * gsel(la(b), la(d), K) == 1 else 0 for K in range(15)) if t == 0 or (c < 5 and d < 5) else 0
def whd(L: Nat, a: Nat, b: Nat, c: Nat, d: Nat) -> Real: ...
def whf(L: Nat, a: Nat, b: Nat, c: Nat, d: Nat) -> Real:
    return max(-1, min(1, whd(L, a, b, c, d))) if L < 3 and a < 5 and b < 5 and c < 5 and d < 5 else 0
def whm(x: Nat, y: Nat) -> Real:
    return sum(whf(L, kia(x // 9), kia(x % 9), kia(y // 9), kia(y % 9)) * PP(L, la(kia(x // 9)), kim(x // 9), la(kia(x % 9)), kim(x % 9), la(kia(y // 9)), kim(y // 9), la(kia(y % 9)), kim(y % 9)) for L in range(15))
assert psd(81, lambda x, y: whm(x, y) - Wm(x, y))
def wPP(a: Nat, b: Nat, c: Nat, d: Nat) -> Nat:
    return 1 if (a < 5 and b < 5) and (c < 5 and d < 5) else 0
def wQQ(a: Nat, b: Nat, c: Nat, d: Nat) -> Nat:
    return 0 if (a < 5 and b < 5) or (c < 5 and d < 5) else 1

def oL(a: Nat, b: Nat) -> Real: ...
def oM(a: Nat, b: Nat) -> Real: ...
def oA(a: Nat, b: Nat) -> Real: ...
def oB(a: Nat, b: Nat) -> Real: ...
def oC(a: Nat, b: Nat) -> Real: ...
def oF(a: Nat, b: Nat) -> Real: ...
def msd() -> Real: ...
mso = msd()
def yof(r: Nat) -> Nat: ...
def yun(r: Nat) -> Nat: ...
def ylo(i: Nat) -> Nat: ...
def yhi(i: Nat) -> Nat: ...
def zig(z: Nat) -> Real:
    return real(z // 2) if z % 2 == 0 else -real((z + 1) // 2)
def fY(r: Nat, k: Nat) -> Real:
    s = rro(r) + k
    hi = max(yun(r), yun(s))
    i = yof(r) + hi * (hi + 1) + min(yun(r), yun(s)) + (0 if pa(r) == pb(r) or pa(s) == pb(s) or (pa(r) < pb(r) and pa(s) < pb(s)) or (pb(r) < pa(r) and pb(s) < pa(s)) else hi + 1)
    return zig(ylo(i) + 256 * yhi(i)) / 1024
def xb0(i: Nat) -> Nat: ...
def xb1(i: Nat) -> Nat: ...
def xb2(i: Nat) -> Nat: ...
def xex(i: Nat) -> Nat: ...
@table(100)
def hlf(k: Nat) -> Real:
    return 0.5 ** k
def vaX(i: Nat) -> Real:
    return zig(xb0(i) + 256 * xb1(i) + 65536 * xb2(i)) * hlf(xex(i))
def lnX(r: Nat) -> Nat: ...
def ofX(r: Nat) -> Nat: ...
def fX(r: Nat, k: Nat) -> Real:
    return vaX(ofX(r) + k) if k < lnX(r) else 0
def lnS(r: Nat) -> Nat: ...
def ofS(r: Nat) -> Nat: ...
def vaS(i: Nat) -> Real: ...
def fS(r: Nat, k: Nat) -> Real:
    return vaS(ofS(r) + k) if k < lnS(r) else 0
def lnT(r: Nat) -> Nat: ...
def ofT(r: Nat) -> Nat: ...
def vaT(i: Nat) -> Real: ...
def fT(r: Nat, k: Nat) -> Real:
    return vaT(ofT(r) + k) if k < lnT(r) else 0
def lnQ(r: Nat) -> Nat: ...
def ofQ(r: Nat) -> Nat: ...
def vaQ(i: Nat) -> Real: ...
def fQ(r: Nat, k: Nat) -> Real:
    return vaQ(ofQ(r) + k) if k < lnQ(r) else 0
def lnH(r: Nat) -> Nat:
    return rrm(r) if pb(r) <= pa(r) else 0
assert all(lnX(r) <= rrm(r) and all(abs(fX(r, k)) <= (real(100) if k < lnX(r) else 0) for k in range(rrm(r))) for r in range(nrw))
def jn1(L: Nat, a: Nat, b: Nat, c: Nat, d: Nat) -> Real:
    return fX(rww(L, a, b), ps(L, c, d))
assert all(lnS(r) <= rrm(r) and all(abs(fS(r, k)) <= (real(100) if k < lnS(r) else 0) for k in range(rrm(r))) for r in range(nrw))
def jn2(L: Nat, a: Nat, b: Nat, c: Nat, d: Nat) -> Real:
    return fS(rww(L, a, b), ps(L, c, d))
assert all(lnT(r) <= rrm(r) and all(abs(fT(r, k)) <= (real(100) if k < lnT(r) else 0) for k in range(rrm(r))) for r in range(nrw))
def jn3(L: Nat, a: Nat, b: Nat, c: Nat, d: Nat) -> Real:
    return fT(rww(L, a, b), ps(L, c, d))
assert all(lnQ(r) <= rrm(r) and all(abs(fQ(r, k)) <= (real(100) if k < lnQ(r) else 0) for k in range(rrm(r))) for r in range(nrw))
def jn4(L: Nat, a: Nat, b: Nat, c: Nat, d: Nat) -> Real:
    return fQ(rww(L, a, b), ps(L, c, d))
assert all(rrm(r) <= rrm(r) and all(abs(fY(r, k)) <= (real(60) if k < rrm(r) else 0) for k in range(rrm(r))) for r in range(nrw))
def jn5(L: Nat, a: Nat, b: Nat, c: Nat, d: Nat) -> Real:
    return fY(rww(L, a, b), ps(L, c, d))
def jn6(L: Nat, a: Nat, b: Nat, c: Nat, d: Nat) -> Real:
    return jn5(L, c, d, a, b)
def jn7(L: Nat, a: Nat, b: Nat, c: Nat, d: Nat) -> Real:
    return jn6(L, a, b, d, c) * sgn(L + la(c) + la(d))
def jn8(L: Nat, a: Nat, b: Nat, c: Nat, d: Nat) -> Real:
    return jn7(L, c, d, a, b)
def jn9(L: Nat, a: Nat, b: Nat, c: Nat, d: Nat) -> Real:
    return jn8(L, a, b, d, c) * sgn(L + la(c) + la(d))
def jn10(L: Nat, a: Nat, b: Nat, c: Nat, d: Nat) -> Real:
    return 0.5 * jn5(L, a, b, c, d) + 0.5 * jn9(L, a, b, c, d)
@table(nrw, ncl)
def tn10(r: Nat, k: Nat) -> Real:
    return jn10(rL(r), pa(r), pb(r), pa(rro(r) + k), pb(rro(r) + k)) if k < rrm(r) else 0
assert all(rrm(r) <= rrm(r) and all(abs(tn10(r, k)) <= (real(60) if k < rrm(r) else 0) for k in range(rrm(r))) for r in range(nrw))
def jn11(L: Nat, a: Nat, b: Nat, c: Nat, d: Nat) -> Real:
    return tn10(rww(L, a, b), ps(L, c, d))
def jn12(L: Nat, a: Nat, b: Nat, c: Nat, d: Nat) -> Real:
    return jI(0, L, a, b, c, d)
@table(nrw, ncl)
def tn12(r: Nat, k: Nat) -> Real:
    return jn12(rL(r), pa(r), pb(r), pa(rro(r) + k), pb(rro(r) + k)) if k < rrm(r) else 0
assert all(rrm(r) <= rrm(r) and all(abs(tn12(r, k)) <= (real(10) if k < rrm(r) else 0) for k in range(rrm(r))) for r in range(nrw))
def jn13(L: Nat, a: Nat, b: Nat, c: Nat, d: Nat) -> Real:
    return tn12(rww(L, a, b), ps(L, c, d))
def jn14(L: Nat, a: Nat, b: Nat, c: Nat, d: Nat) -> Real:
    i = rww(L, a, b)
    j = rww(L, c, d)
    return sum(tn10(i, k) * tn12(j, k) for k in range(min(rrm(i), rrm(j))))
def jn15(L: Nat, a: Nat, b: Nat, c: Nat, d: Nat) -> Real:
    return 0 if wB(a, b, c, d) == 0 else wB(a, b, c, d) * jn14(L, a, b, c, d)
@table(nrw, ncl)
def tn15(r: Nat, k: Nat) -> Real:
    return jn15(rL(r), pa(r), pb(r), pa(rro(r) + k), pb(rro(r) + k)) if k < rrm(r) else 0
assert all(lnH(r) <= rrm(r) and all(abs(tn15(r, k)) <= (real(10) if k < lnH(r) else 0) for k in range(rrm(r))) for r in range(nrw))
def jn16(L: Nat, a: Nat, b: Nat, c: Nat, d: Nat) -> Real:
    return tn15(rww(L, a, b), ps(L, c, d))
def jn17(L: Nat, a: Nat, b: Nat, c: Nat, d: Nat) -> Real:
    i = rww(L, a, b)
    j = rww(L, c, d)
    return sum(tn15(i, k) * tn10(j, k) for k in range(min(lnH(i), rrm(j))))
def jn19(L: Nat, a: Nat, b: Nat, c: Nat, d: Nat) -> Real:
    return jI(2, L, a, b, c, d)
def jn20(L: Nat, a: Nat, b: Nat, c: Nat, d: Nat) -> Real:
    return jI(1, L, a, b, c, d)
def jn21(L: Nat, a: Nat, b: Nat, c: Nat, d: Nat) -> Real:
    return 0.5 * jn20(L, a, b, c, d) + 1 * whf(L, a, b, c, d)
def jn22(L: Nat, a: Nat, b: Nat, c: Nat, d: Nat) -> Real:
    return 0 if wPP(a, b, c, d) == 0 else wPP(a, b, c, d) * jn21(L, a, b, c, d)
def jn23(L: Nat, a: Nat, b: Nat, c: Nat, d: Nat) -> Real:
    return 1 * jn19(L, a, b, c, d) + -1 * jn22(L, a, b, c, d)
def jn24(L: Nat, a: Nat, b: Nat, c: Nat, d: Nat) -> Real:
    return jn11(L, c, d, a, b)
def jn25(L: Nat, a: Nat, b: Nat, c: Nat, d: Nat) -> Real:
    return 0 if wS(a, b, c, d) == 0 else wS(a, b, c, d) * jn17(L, a, b, c, d)
def jn26(L: Nat, a: Nat, b: Nat, c: Nat, d: Nat) -> Real:
    return 1 * jn24(L, a, b, c, d) + -0.5 * jn25(L, a, b, c, d)
def jn27(L: Nat, a: Nat, b: Nat, c: Nat, d: Nat) -> Real:
    return 0 if wQQ(a, b, c, d) == 0 else wQQ(a, b, c, d) * jn26(L, a, b, c, d)
def jn28(L: Nat, a: Nat, b: Nat, c: Nat, d: Nat) -> Real:
    return 1 * jn23(L, a, b, c, d) + 1 * jn27(L, a, b, c, d)
def jn29(L: Nat, a: Nat, b: Nat, c: Nat, d: Nat) -> Real:
    return jn1(L, a, b, d, c) * sgn(L + la(c) + la(d))
def jn30(L: Nat, a: Nat, b: Nat, c: Nat, d: Nat) -> Real:
    return sum(jn29(K, a, c, b, d) * UX(la(a), la(b), la(c), la(d), K, L) if okn(K, la(a), la(c), la(b), la(d)) == 1 else 0 for K in range(15))
# Left out here: 36 repetitive lines, which define jn31, tn31, jn32, jn33, jn34, jn35, tn35, jn36, jn37, tn37, jn38, jn39 and more.

def jn41(L: Nat, a: Nat, b: Nat, c: Nat, d: Nat) -> Real:
    i = rww(L, a, b)
    j = rww(L, c, d)
    return sum(fS(i, k) * fS(j, k) for k in range(min(lnS(i), lnS(j))))
def jn42(L: Nat, a: Nat, b: Nat, c: Nat, d: Nat) -> Real:
    i = rww(L, a, b)
    j = rww(L, c, d)
    return sum(fT(i, k) * fT(j, k) for k in range(min(lnT(i), lnT(j))))
def jn43(L: Nat, a: Nat, b: Nat, c: Nat, d: Nat) -> Real:
    i = rww(L, a, b)
    j = rww(L, c, d)
    return sum(fQ(i, k) * fQ(j, k) for k in range(min(lnQ(i), lnQ(j))))
def jn44(L: Nat, a: Nat, b: Nat, c: Nat, d: Nat) -> Real:
    i = rww(L, a, b)
    j = rww(L, c, d)
    return sum(tn37(i, k) * tn37(j, k) for k in range(min(lnX(i), lnX(j))))
def jn45(L: Nat, a: Nat, b: Nat, c: Nat, d: Nat) -> Real:
    return 1 * jn40(L, a, b, c, d) + 1 * jn42(L, a, b, c, d)
def jn46(L: Nat, a: Nat, b: Nat, c: Nat, d: Nat) -> Real:
    return 0 if wS(a, b, c, d) == 0 else wS(a, b, c, d) * jn45(L, a, b, c, d)
@table(nrw, ncl)
def tn46(r: Nat, k: Nat) -> Real:
    return jn46(rL(r), pa(r), pb(r), pa(rro(r) + k), pb(rro(r) + k)) if k < rrm(r) else 0
def jn47(L: Nat, a: Nat, b: Nat, c: Nat, d: Nat) -> Real:
    return tn46(rww(L, a, b), ps(L, c, d))
def jn48(L: Nat, a: Nat, b: Nat, c: Nat, d: Nat) -> Real:
    return jn43(L, a, b, d, c) * sgn(L + la(c) + la(d))
def jn49(L: Nat, a: Nat, b: Nat, c: Nat, d: Nat) -> Real:
    return -2 * jn43(L, a, b, c, d) + 1 * jn48(L, a, b, c, d)
def jn50(L: Nat, a: Nat, b: Nat, c: Nat, d: Nat) -> Real:
    return 2 * jn39(L, a, b, c, d) + 1 * jn41(L, a, b, c, d)
def jn51(L: Nat, a: Nat, b: Nat, c: Nat, d: Nat) -> Real:
    return 0 if wS(a, b, c, d) == 0 else wS(a, b, c, d) * jn50(L, a, b, c, d)
def jn52(L: Nat, a: Nat, b: Nat, c: Nat, d: Nat) -> Real:
    return 1 * jn51(L, a, b, c, d) + -0.5 * jn47(L, a, b, c, d)
@table(nrw, ncl)
def tn52(r: Nat, k: Nat) -> Real:
    return jn52(rL(r), pa(r), pb(r), pa(rro(r) + k), pb(rro(r) + k)) if k < rrm(r) else 0
def jn53(L: Nat, a: Nat, b: Nat, c: Nat, d: Nat) -> Real:
    return tn52(rww(L, a, b), ps(L, c, d))
@table(nr, nr)
def jn54(a: Nat, b: Nat) -> Real:
    return sum(oL(a, u) * oL(b, u) if la(u) == la(a) else 0 for u in range(nr))
@table(nr, nr)
def jn55(a: Nat, b: Nat) -> Real:
    return sum(oM(a, u) * oM(b, u) if la(u) == la(a) else 0 for u in range(nr))
@table(nr, nr)
def jn56(a: Nat, b: Nat) -> Real:
    return sum(oA(a, u) * oA(b, u) if la(u) == la(a) else 0 for u in range(nr))
@table(nr, nr)
def jn57(a: Nat, b: Nat) -> Real:
    return sum(oB(a, u) * oB(b, u) if la(u) == la(a) else 0 for u in range(nr))
@table(nr, nr)
def jn58(a: Nat, b: Nat) -> Real:
    return sum(oC(a, u) * oC(b, u) if la(u) == la(a) else 0 for u in range(nr))
@table(nr, nr)
def jn59(a: Nat, b: Nat) -> Real:
    return sum(oF(a, u) * oF(b, u) if la(u) == la(a) else 0 for u in range(nr))
assert all(abs(oM(a, b)) <= 10000 for a in range(nr) for b in range(nr))
def jn60(L: Nat, a: Nat, b: Nat, c: Nat, d: Nat) -> Real:
    return sum(oM(a, u) * jn1(L, u, b, c, d) if la(u) == la(a) else 0 for u in range(nr))
def jn61(L: Nat, a: Nat, b: Nat, c: Nat, d: Nat) -> Real:
    return jn53(L, a, b, d, c) * sgn(L + la(c) + la(d))
def jn62(L: Nat, a: Nat, b: Nat, c: Nat, d: Nat) -> Real:
    return sum(jn61(K, a, c, b, d) * UX(la(a), la(b), la(c), la(d), K, L) if okn(K, la(a), la(c), la(b), la(d)) == 1 else 0 for K in range(15))
def jn63(L: Nat, a: Nat, b: Nat, c: Nat, d: Nat) -> Real:
    return jn47(L, a, b, d, c) * sgn(L + la(c) + la(d))
def jn64(L: Nat, a: Nat, b: Nat, c: Nat, d: Nat) -> Real:
    return sum(jn63(K, a, c, b, d) * UX(la(a), la(b), la(c), la(d), K, L) if okn(K, la(a), la(c), la(b), la(d)) == 1 else 0 for K in range(15))
def jn65(L: Nat, a: Nat, b: Nat, c: Nat, d: Nat) -> Real:
    return jn64(L, a, b, d, c) * sgn(L + la(c) + la(d))
def jn66(L: Nat, a: Nat, b: Nat, c: Nat, d: Nat) -> Real:
    return 1 * jn62(L, a, b, c, d) + -1 * jn65(L, a, b, c, d)
def jn67(L: Nat, a: Nat, b: Nat, c: Nat, d: Nat) -> Real:
    return 1 * jn44(L, a, b, c, d) + 1 * jn43(L, a, b, c, d)
def jn68(L: Nat, a: Nat, b: Nat, c: Nat, d: Nat) -> Real:
    return 0 if wS(a, b, c, d) == 0 else wS(a, b, c, d) * jn67(L, a, b, c, d)
assert all(abs(oL(a, b)) <= 10000 for a in range(nr) for b in range(nr))
def jn69(L: Nat, a: Nat, b: Nat, c: Nat, d: Nat) -> Real:
    return sum(oL(a, u) * jn1(L, u, b, c, d) if la(u) == la(a) else 0 for u in range(nr))
def jn70(L: Nat, a: Nat, b: Nat, c: Nat, d: Nat) -> Real:
    return 2 * jn69(L, a, b, c, d) + -2 * jn60(L, a, b, c, d)
assert all(abs(jn57(a, b)) <= 10000 for a in range(nr) for b in range(nr))
def jn71(L: Nat, a: Nat, b: Nat, c: Nat, d: Nat) -> Real:
    return jn57(a, c) if la(a) == la(c) and b == d else 0
assert all(abs(jn56(a, b)) <= 10000 for a in range(nr) for b in range(nr))
def jn72(L: Nat, a: Nat, b: Nat, c: Nat, d: Nat) -> Real:
    return jn56(a, c) if la(a) == la(c) and b == d else 0
def jn73(L: Nat, a: Nat, b: Nat, c: Nat, d: Nat) -> Real:
    return 1 * jn71(L, a, b, c, d) + -1 * jn72(L, a, b, c, d)
def jn74(L: Nat, a: Nat, b: Nat, c: Nat, d: Nat) -> Real:
    return 1 * jn70(L, a, b, c, d) + 1 * jn73(L, a, b, c, d)
def jn75(L: Nat, a: Nat, b: Nat, c: Nat, d: Nat) -> Real:
    return 1 * jn68(L, a, b, c, d) + 1 * jn74(L, a, b, c, d)
def jn76(L: Nat, a: Nat, b: Nat, c: Nat, d: Nat) -> Real:
    return 1 * jn66(L, a, b, c, d) + 1 * jn75(L, a, b, c, d)
def jn77(a: Nat, b: Nat) -> Real:
    return 1 * jn55(a, b) + 1 * jn59(a, b)
def jn78(L: Nat, a: Nat, b: Nat, c: Nat, d: Nat) -> Real:
    return 1 * jn39(L, a, b, c, d) + 0.75 * jn40(L, a, b, c, d)
def jn79(L: Nat, a: Nat, b: Nat, c: Nat, d: Nat) -> Real:
    return 1 * jn41(L, a, b, c, d) + 1.5 * jn42(L, a, b, c, d)
def jn80(L: Nat, a: Nat, b: Nat, c: Nat, d: Nat) -> Real:
    return 1 * jn78(L, a, b, c, d) + 1 * jn79(L, a, b, c, d)
def jn81(L: Nat, a: Nat, b: Nat, c: Nat, d: Nat) -> Real:
    return jn2(L, c, d, a, b)
assert all(abs(oC(a, b)) <= 10000 for a in range(nr) for b in range(nr))
def jn82(L: Nat, a: Nat, b: Nat, c: Nat, d: Nat) -> Real:
    return sum(oC(a, u) * jn81(L, u, b, c, d) if la(u) == la(a) else 0 for u in range(nr))
def jn83(L: Nat, a: Nat, b: Nat, c: Nat, d: Nat) -> Real:
    return sum(jn82(K, a, c, b, d) * UX(la(a), la(b), la(c), la(d), K, L) if okn(K, la(a), la(c), la(b), la(d)) == 1 else 0 for K in range(15))
def jn84(L: Nat, a: Nat, b: Nat, c: Nat, d: Nat) -> Real:
    return 2 * jn83(L, a, b, c, d) + 1 * jn49(L, a, b, c, d)
def jn85(L: Nat, a: Nat, b: Nat, c: Nat, d: Nat) -> Real:
    return jn60(L, a, b, d, c) * sgn(L + la(c) + la(d))
def jn86(L: Nat, a: Nat, b: Nat, c: Nat, d: Nat) -> Real:
    return 4 * jn60(L, a, b, c, d) + -2 * jn85(L, a, b, c, d)
def jn87(L: Nat, a: Nat, b: Nat, c: Nat, d: Nat) -> Real:
    return 1 * jn84(L, a, b, c, d) + 1 * jn86(L, a, b, c, d)
def jn88(L: Nat, a: Nat, b: Nat, c: Nat, d: Nat) -> Real:
    return jn87(L, c, d, a, b)
def jn89(L: Nat, a: Nat, b: Nat, c: Nat, d: Nat) -> Real:
    return jn88(L, a, b, d, c) * sgn(L + la(c) + la(d))
def jn90(L: Nat, a: Nat, b: Nat, c: Nat, d: Nat) -> Real:
    return jn89(L, c, d, a, b)
def jn91(L: Nat, a: Nat, b: Nat, c: Nat, d: Nat) -> Real:
    return jn90(L, a, b, d, c) * sgn(L + la(c) + la(d))
def jn92(L: Nat, a: Nat, b: Nat, c: Nat, d: Nat) -> Real:
    return 1 * jn49(L, a, b, c, d) + 1 * jn91(L, a, b, c, d)
def jn93(L: Nat, a: Nat, b: Nat, c: Nat, d: Nat) -> Real:
    return 1 * jn80(L, a, b, c, d) + 1 * jn92(L, a, b, c, d)
@table(nr, nr)
def jn94(a: Nat, b: Nat) -> Real:
    return sum(jn93(L, a, u, b, u) * pwt(L, la(a), la(u)) if okn(L, la(a), la(u), la(b), la(u)) == 1 else 0 for u in range(nr) for L in range(15)) if la(a) == la(b) else 0
def jn95(a: Nat, b: Nat) -> Real:
    return 1 * jn54(a, b) + -1 * jn77(a, b)
def jn96(a: Nat, b: Nat) -> Real:
    return 11 * jn56(a, b) + -11 * jn57(a, b)
def jn97(a: Nat, b: Nat) -> Real:
    return mso if a == b else 0
def jn98(a: Nat, b: Nat) -> Real:
    return 1 * jn96(a, b) + -1 * jn97(a, b)
def jn99(a: Nat, b: Nat) -> Real:
    return 1 * jn95(a, b) + 1 * jn98(a, b)
def jn100(a: Nat, b: Nat) -> Real:
    return 1 * jn94(a, b) + 1 * jn99(a, b)
@table(nr, nr)
def jn101(a: Nat, b: Nat) -> Real:
    return sum(jn49(L, a, u, b, u) * pwt(L, la(a), la(u)) if okn(L, la(a), la(u), la(b), la(u)) == 1 else 0 for u in range(nr) for L in range(15)) if la(a) == la(b) else 0
def jn102(a: Nat, b: Nat) -> Real:
    return 1 * jn58(a, b) + -2 * jn101(a, b)
def jn103(a: Nat, b: Nat) -> Real:
    return 2 * jn77(a, b) + 1 * jn102(a, b)
def jn105(a: Nat, b: Nat) -> Real:
    return ccw * al2(a) if a == b else 0
def jn106(a: Nat, b: Nat) -> Real:
    return 1 * hind(a, b) + -1 * jn105(a, b)
def jn107(a: Nat, b: Nat) -> Real:
    return 1 * jn106(a, b) + -1 * jn100(a, b)
assert 2 * sum(jn57(a, a) for a in range(nr) for m in range(2 * la(a) + 1)) <= mso
assert psd(nr, lambda a, b: jn107(a, b) if la(a) == la(b) else 0)
def jn108(L: Nat, a: Nat, b: Nat, c: Nat, d: Nat) -> Real:
    return 1 * jn28(L, a, b, c, d) + -1 * jn76(L, a, b, c, d)
@table(nrw, ncl)
def tn108(r: Nat, k: Nat) -> Real:
    return jn108(rL(r), pa(r), pb(r), pa(rro(r) + k), pb(rro(r) + k)) if k < rrm(r) else 0
def jn109(L: Nat, a: Nat, b: Nat, c: Nat, d: Nat) -> Real:
    return tn108(rww(L, a, b), ps(L, c, d))
def jn110(L: Nat, a: Nat, b: Nat, c: Nat, d: Nat) -> Real:
    return jn109(L, c, d, a, b)
def jn111(L: Nat, a: Nat, b: Nat, c: Nat, d: Nat) -> Real:
    return jn110(L, a, b, d, c) * sgn(L + la(c) + la(d))
def jn112(L: Nat, a: Nat, b: Nat, c: Nat, d: Nat) -> Real:
    return jn111(L, c, d, a, b)
def jn113(L: Nat, a: Nat, b: Nat, c: Nat, d: Nat) -> Real:
    return jn112(L, a, b, d, c) * sgn(L + la(c) + la(d))
def jn114(L: Nat, a: Nat, b: Nat, c: Nat, d: Nat) -> Real:
    return 0.5 * jn109(L, a, b, c, d) + 0.5 * jn113(L, a, b, c, d)
assert all(psd(rn(L, t), lambda i, j: jn114(L, pa(rof(L, t) + i), pb(rof(L, t) + i), pa(rof(L, t) + j), pb(rof(L, t) + j))) for L in range(15) for t in range(2))
lowT = sum(jn103(a, a) for a in range(nr) for m in range(2 * la(a) + 1))
lowE = -222 - 22 * far - 12 * mso - lowT - 0.00000373

def unpd() -> Nat: ...
def uned() -> Nat: ...
def unrd() -> Nat: ...
def ukd(e: Nat) -> Nat: ...
def ucd(p: Nat, e: Nat) -> Real: ...
def uraw(l: Nat, n: Nat, p: Nat) -> Real: ...
unp = unpd()
une = uned()
unr = unrd()
urz = 1 / real(1000000000000)
@table(unp)
def ukn(e: Nat) -> Real:
    return urz + real(ukd(e)) / 1000000
def umn(e: Nat, f: Nat) -> Nat:
    return e if ukd(e) <= ukd(f) else f
def ubi(b: Real, i: Nat) -> Real:
    return b ** 5 if i == 0 else (-5 * b ** 4 if i == 1 else (10 * b ** 3 if i == 2 else (-10 * b ** 2 if i == 3 else (5 * b if i == 4 else (-1 if i == 5 else 0)))))
@table(unp, 7)
def upc(e: Nat, i: Nat) -> Real:
    return (0 if i == 0 else ubi(ukn(e), i - 1)) - urz * ubi(ukn(e), i)
@table(unp, unp, 13)
def upp(e: Nat, f: Nat, k: Nat) -> Real:
    return sum(upc(e, i) * upc(f, j) if i + j == k else 0 for i in range(7) for j in range(7))
def umo(x: Real, y: Real, a: Nat, b: Nat) -> Real:
    return log(y) - log(x) if a + 1 == b else (y ** (a + 1) / y ** b - x ** (a + 1) / x ** b) / (real(a) + 1 - b)
@table(39, unp, 13, unp, 13)
def utt(K: Nat, e: Nat, a: Nat, f: Nat, b: Nat) -> Real:
    return (umo(urz, ukn(umn(e, f)), a + (b + K + 1), K + 1) + ukn(umn(e, f)) ** (b + K + 1) * umo(ukn(umn(e, f)), ukn(e), a, K + 1) - urz ** (b + K + 1) * umo(urz, ukn(e), a, K + 1)) / (real(b) + K + 1)
@table(39, unp, 13, unp, 13)
def ukk(K: Nat, f: Nat, b: Nat, e: Nat, a: Nat) -> Real:
    return utt(K, e, a, f, b) + utt(K, f, b, e, a)
@table(unr, unr, unp, 13)
def uden(p: Nat, q: Nat, g: Nat, k: Nat) -> Real:
    return sum(ucd(p, e) * ucd(q, f) * upp(e, f, k) if umn(e, f) == g else 0 for e in range(unp) for f in range(unp))
@table(39, unr, unr, unp, 13)
def upot(K: Nat, p: Nat, q: Nat, f: Nat, b: Nat) -> Real:
    return sum(uden(p, q, e, a) * ukk(K, f, b, e, a) for e in range(unp) for a in range(13)) if q <= p else 0
@table(39, unr, unr, unr, unr)
def urt(K: Nat, p: Nat, q: Nat, r: Nat, s: Nat) -> Real:
    return sum(uden(r, s, f, b) * upot(K, p, q, f, b) for f in range(unp) for b in range(13)) if q <= p and s <= r and r <= p else 0
@table(39, unr, unr, unr, unr)
def uri(K: Nat, q: Nat, s: Nat, p: Nat, r: Nat) -> Real:
    return urt(K, max(p, q), min(p, q), max(r, s), min(r, s)) if max(r, s) <= max(p, q) else urt(K, max(r, s), min(r, s), max(p, q), min(p, q))
@table(2, 3, unp, unp)
def ump(t: Nat, b: Nat, e: Nat, f: Nat) -> Real:
    return sum(upc(e, i) * (real(i) - 1) ** t * sum(upc(f, j) * (real(j) - 1) ** t * umo(urz, ukn(umn(e, f)), i + j, b) for j in range(7)) for i in range(7))
@table(2, 3, unr, unr)
def umm(t: Nat, b: Nat, p: Nat, q: Nat) -> Real:
    return sum(ucd(p, e) * sum(ucd(q, f) * ump(t, b, e, f) for f in range(unp)) for e in range(unp))
@table(20, unr, unr)
def uhh(l: Nat, p: Nat, q: Nat) -> Real:
    return (umm(1, 2, p, q) + real(l) * (real(l) + 1) * umm(0, 2, p, q)) / 2 - 28 * umm(0, 1, p, q)
@table(20, une + 3, unr)
def usr(l: Nat, n: Nat, p: Nat) -> Real:
    return sum(uraw(l, n, q) * umm(0, 0, p, q) for q in range(unr))
@table(une + 3, 20, unr)
def ugs(n: Nat, l: Nat, p: Nat) -> Real:
    return uraw(l, n, p) - sum(sum(ugs(b, l, q) * usr(l, n, q) for q in range(unr)) / sum(ugs(b, l, q) * usr(l, b, q) for q in range(unr)) * ugs(b, l, p) for b in range(n))
@table(20, une + 3)
def unm(l: Nat, n: Nat) -> Real:
    return sum(ugs(n, l, q) * usr(l, n, q) for q in range(unr))
assert all(0 < unm(l, n) for l in range(20) for n in range(une + 3))
@table(20, une + 3, unr)
def uu(l: Nat, n: Nat, p: Nat) -> Real:
    return ugs(n, l, p) / sqrt(unm(l, n))
@table(400)
def usq(x: Nat) -> Nat:
    return sum(1 if (j + 1) * (j + 1) <= x else 0 for j in range(19))
assert all(usq(l * l + m) == l for l in range(20) for m in range(2 * l + 1))
assert all(usq(x) < 20 and usq(x) * usq(x) <= x and x <= usq(x) * usq(x) + 2 * usq(x) for x in range(400))
def uth0(l: Nat, u: Nat, k: Nat, v: Nat, K: Nat, w: Nat) -> Real:
    return sum(qw(j) * (Theta(l, u, j) * Theta(k, v, j) * Theta(K, w, j)) for j in range(369))
def uthw(u: Nat, v: Nat, t: Nat) -> Nat:
    return u + v if t == 0 else (u - v) + (v - u)
@table(20, 20, 20, 20, 39, 2)
def uth1(l: Nat, u: Nat, k: Nat, v: Nat, K: Nat, t: Nat) -> Real:
    return uth0(l, u, k, v, K, uthw(u, v, t)) if k <= l and u <= l and v <= k and uthw(u, v, t) <= K and gsel(l, k, K) == 1 else 0
def uth2(l: Nat, u: Nat, k: Nat, v: Nat, K: Nat, w: Nat, t: Nat) -> Real:
    return (uth1(l, u, k, v, K, t) if k <= l and u <= l and v <= k and uthw(u, v, t) <= K and gsel(l, k, K) == 1 else uth0(l, u, k, v, K, w)) if w == uthw(u, v, t) else uth0(l, u, k, v, K, w)
def uth3(l: Nat, u: Nat, k: Nat, v: Nat, K: Nat, w: Nat, t: Nat) -> Real:
    return uth2(l, u, k, v, K, w, t) if k <= l else uth2(k, v, l, u, K, w, t)
def ugnt(l: Nat, m: Nat, k: Nat, n: Nat, K: Nat, t: Nat) -> Real:
    return qcf(m, n, t) * ((real(2) if qq(m, n, t) == 0 else real(1)) * pi) * uth3(l, mab(m), k, mab(n), K, mab(qq(m, n, t)), t) if m <= 2 * l and n <= 2 * k and qq(m, n, t) <= 2 * K and gsel(l, k, K) == 1 else 0
@table(400, 400, 39, 2)
def ugn(x: Nat, y: Nat, K: Nat, t: Nat) -> Real:
    return ugnt(usq(x), x - usq(x) * usq(x), usq(y), y - usq(y) * usq(y), K, t)
@table(39, 39, 2)
def uqq(m: Nat, n: Nat, t: Nat) -> Nat:
    return qq(m, n, t)
@table(39)
def ufp(K: Nat) -> Real:
    return 4 * pi / (2 * real(K) + 1)
def uang(K: Nat, l: Nat, m: Nat, k: Nat, n: Nat, a: Nat, b: Nat, c: Nat, d: Nat) -> Real:
    return ufp(K) * sum(ugn(l * l + m, k * k + n, K, t) * ugn(a * a + b, c * c + d, K, u) if uqq(m, n, t) == uqq(b, d, u) else 0 for t in range(2) for u in range(2))

def undd() -> Nat: ...
def uocd(d: Nat, i: Nat) -> Nat: ...
def ush(i: Nat) -> Nat: ...
def uim(i: Nat) -> Nat: ...
def uil(i: Nat) -> Nat: ...
def uin(i: Nat) -> Nat: ...
und = undd()
assert all(uil(ush(i)) < 20 and uim(i) <= 2 * uil(ush(i)) and uin(ush(i)) < 3 for i in range(28))
assert all(i == j or not (i % 2 == j % 2 and uil(ush(i)) == uil(ush(j)) and uim(i) == uim(j) and uin(ush(i)) == uin(ush(j))) for i in range(28) for j in range(28))
@table(und, 28)
def uoc(d: Nat, i: Nat) -> Nat:
    return 1 if uocd(d, i) == 1 and i < 28 else 0
@table(28)
def upw(i: Nat) -> Nat:
    return 2 ** i
@table(und)
def umk(d: Nat) -> Nat:
    return sum(upw(i) if uoc(d, i) == 1 else 0 for i in range(28))
@table(und, 2)
def uct(d: Nat, s: Nat) -> Nat:
    return sum(1 if uoc(d, i) == 1 and i % 2 == s else 0 for i in range(28))
@table(und, und)
def uds(d: Nat, e: Nat) -> Nat:
    return sum(uoc(d, i) - uoc(e, i) for i in range(28))
@table(und, 28)
def uph(d: Nat, i: Nat) -> Real:
    return prod((-1 if j < i else 1) if uoc(d, j) == 1 else 1 for j in range(28))
def upq(d: Nat, i: Nat, k: Nat) -> Real:
    return -uph(d, k) if i < k else uph(d, k)

def un0() -> Nat: ...
def un1() -> Nat: ...
def unf() -> Nat: ...
def un2d() -> Nat: ...
def unl() -> Nat: ...
def ud0(r: Nat) -> Nat: ...
def uc0(r: Nat) -> Real: ...
def ud1(s: Nat) -> Nat: ...
def us1(s: Nat) -> Nat: ...
def ul1(s: Nat) -> Nat: ...
def um1(s: Nat) -> Nat: ...
def usv(s: Nat, n: Nat) -> Real: ...
def ufl(f: Nat, b: Nat) -> Nat: ...
def ufo(f: Nat) -> Nat: ...
def ufn(f: Nat) -> Nat: ...
def ufv(f: Nat, n: Nat, k: Nat) -> Real: ...
def utd(x: Nat) -> Nat: ...
def uts(x: Nat, b: Nat) -> Nat: ...
def uta(x: Nat) -> Nat: ...
def utc(x: Nat) -> Real: ...
def ual(a: Nat) -> Nat: ...
def uamd(a: Nat, e: Nat, b: Nat) -> Nat: ...
def uavd(a: Nat, e: Nat) -> Real: ...
def ulid(a: Nat, b: Nat) -> Nat: ...
def ulA(x: Nat) -> Nat: ...
def ulB(x: Nat) -> Nat: ...
def uflg(f: Nat, g: Nat) -> Nat: ...
def uyk(f: Nat) -> Nat: ...
def uEn() -> Nat: ...
@table(2 * unf())
def ula(F: Nat) -> Nat:
    return ufl(F // 2, F % 2)
@table(2 * unf())
def ulb(F: Nat) -> Nat:
    return ufl(F // 2, 1 - F % 2)
def unt(F: Nat) -> Nat:
    return ufn(F // 2)
def ud2(F: Nat, t: Nat) -> Nat:
    return utd(ufo(F // 2) + t)
def usa(F: Nat, t: Nat) -> Nat:
    return uts(ufo(F // 2) + t, F % 2)
def usb(F: Nat, t: Nat) -> Nat:
    return uts(ufo(F // 2) + t, 1 - F % 2)
def uA(F: Nat, t: Nat) -> Nat:
    return 2 * uta(ufo(F // 2) + t) + F % 2
def uc2(F: Nat, t: Nat) -> Real:
    return utc(ufo(F // 2) + t) if F % 2 == 0 else -utc(ufo(F // 2) + t)
def uan(A: Nat) -> Nat:
    return ual(A // 2)
def uma(A: Nat, e: Nat) -> Nat:
    return uamd(A // 2, e, A % 2)
def umb(A: Nat, e: Nat) -> Nat:
    return uamd(A // 2, e, 1 - A % 2)
def uav(A: Nat, e: Nat) -> Real:
    return uavd(A // 2, e)
def uF(F: Nat, k: Nat, n: Nat) -> Real:
    return ufv(F // 2, n, k) if F % 2 == 0 else ufv(F // 2, k, n)
@table(2 * unf(), une, unr)
def uFh(F: Nat, k: Nat, p: Nat) -> Real:
    return sum(uF(F, k, n) * uu(ula(F), n + 3, p) for n in range(une))
@table(2 * unf(), unr, unr)
def uFc(F: Nat, p: Nat, q: Nat) -> Real:
    return sum(uFh(F, k, p) * uu(ulb(F), k + 3, q) for k in range(une))
@table(un1(), unr)
def uSc(s: Nat, p: Nat) -> Real:
    return sum(usv(s, n) * uu(ul1(s), n + 3, p) for n in range(une))
@table(5, 6, 6, unr, unr)
def uTJ(K: Nat, i: Nat, j: Nat, p: Nat, q: Nat) -> Real:
    return sum(uu(uil(i), uin(i), r) * sum(uu(uil(j), uin(j), s) * uri(K, q, s, p, r) for s in range(unr)) for r in range(unr))
@table(22, 6, 6, unr, unr)
def uTK(K: Nat, j: Nat, i: Nat, p: Nat, s: Nat) -> Real:
    return sum(uu(uil(j), uin(j), q) * sum(uu(uil(i), uin(i), r) * uri(K, q, s, p, r) for r in range(unr)) for q in range(unr))
@table(5, 6, 6, 6, unr)
def uT3(K: Nat, i: Nat, j: Nat, k: Nat, p: Nat) -> Real:
    return sum(uu(uil(i), uin(i), q) * uTJ(K, j, k, p, q) for q in range(unr))
@table(5, 6, 6, 6, 6)
def uT4(K: Nat, i: Nat, j: Nat, k: Nat, l: Nat) -> Real:
    return sum(uu(uil(i), uin(i), p) * uT3(K, j, k, l, p) for p in range(unr))
@table(20, 6, unr)
def uT1(l: Nat, i: Nat, p: Nat) -> Real:
    return sum(uu(uil(i), uin(i), q) * uhh(l, p, q) for q in range(unr))
def uYb0(f: Nat, K: Nat, q: Nat, s: Nat) -> Real:
    return sum(uFc(2 * f, p, r) * uri(K, q, s, p, r) for p in range(unr) for r in range(unr))
@table(unf(), 39, unr, unr)
def uYb1(f: Nat, K: Nat, q: Nat, s: Nat) -> Real:
    return uYb0(f, K, q, s) if K < uyk(f) else 0
def uYb(f: Nat, K: Nat, q: Nat, s: Nat) -> Real:
    return uYb1(f, K, q, s) if K < uyk(f) else uYb0(f, K, q, s)
def uY(F: Nat, K: Nat, q: Nat, s: Nat) -> Real:
    return uYb(F // 2, K, q, s) if F % 2 == 0 else uYb(F // 2, K, s, q)
@table(28, 28)
def uh1(i: Nat, j: Nat) -> Real:
    return ((sum(uu(uil(ush(i)), uin(ush(i)), p) * uT1(uil(ush(i)), ush(j), p) for p in range(unr)) if uim(i) == uim(j) else 0) if uil(ush(i)) == uil(ush(j)) and i % 2 == j % 2 else 0)
@table(28, 28, 28, 28)
def ug1(i: Nat, j: Nat, k: Nat, l: Nat) -> Real:
    return (sum(uang(K, uil(ush(i)), uim(i), uil(ush(j)), uim(j), uil(ush(k)), uim(k), uil(ush(l)), uim(l)) * uT4(K, ush(i), ush(j), ush(k), ush(l)) if gsel(uil(ush(i)), uil(ush(j)), K) == 1 and gsel(uil(ush(k)), uil(ush(l)), K) == 1 else 0 for K in range(39)) if i % 2 == j % 2 and k % 2 == l % 2 else 0)
ucc = real(uEn()) / 10000000
def uH(d: Nat, e: Nat) -> Real:
    return (ucc if umk(d) == umk(e) else 0) + (sum(uph(d, i) * sum(uph(e, j) * (uh1(i, j)) if umk(d) - upw(i) + upw(j) == umk(e) and uoc(e, j) == 1 else 0 for j in range(28)) if uoc(d, i) == 1 and uds(d, e) + uoc(e, i) <= 1 else 0 for i in range(28)) if uds(d, e) <= 1 else 0) + (sum(uph(d, i) * sum(upq(d, i, k) * sum(uph(e, j) * sum(upq(e, j, l) * (ug1(i, j, k, l)) if umk(d) - upw(i) - upw(k) + upw(j) + upw(l) == umk(e) and l != j and uoc(e, l) == 1 else 0 for l in range(28)) if uoc(e, j) == 1 else 0 for j in range(28)) if k != i and uoc(d, k) == 1 and uds(d, e) + uoc(e, i) + uoc(e, k) <= 2 else 0 for k in range(28)) if uoc(d, i) == 1 and uds(d, e) + uoc(e, i) <= 2 else 0 for i in range(28)) if uds(d, e) <= 2 else 0) / 2
@table(un2d(), un2d())
def uHT(d: Nat, e: Nat) -> Real:
    return uH(d, e)
ue1 = sum(uc0(r) * sum(uc0(q) * uH(ud0(r), ud0(q)) for q in range(un0())) for r in range(un0()))
ue2 = sum(sum((((sum(usv(s, n) * usv(z, n) for n in range(une)) * uH(ud1(s), ud1(z)) if um1(s) == um1(z) else 0) if us1(s) == us1(z) else 0) if ul1(s) == ul1(z) else 0) for z in range(un1())) for s in range(un1()))
def ub3(F: Nat, G: Nat) -> Real:
    w = sum(uF(F, k, n) * uF(G, k, n) for k in range(une) for n in range(une))
    return sum(uc2(F, t) * sum(uc2(G, u) * (sum(uav(uA(F, t), e) * sum(((uav(uA(G, u), g) if umb(uA(F, t), e) == umb(uA(G, u), g) else 0) if uma(uA(F, t), e) == uma(uA(G, u), g) else 0) for g in range(uan(uA(G, u)))) for e in range(uan(uA(F, t)))) * (w * uHT(ud2(F, t), ud2(G, u))) if usa(F, t) == usa(G, u) and usb(F, t) == usb(G, u) else 0) for u in range(unt(G))) for t in range(unt(F)))
ue3 = sum(sum(ub3(F, G) if ula(F) == ula(G) and ulb(F) == ulb(G) else 0 for G in range(2 * unf())) for F in range(2 * unf()))
ue4 = sum(sum((((sum(uSc(s, p) * sum(uSc(z, q) * uhh(ul1(s), p, q) for q in range(unr)) for p in range(unr)) if um1(s) == um1(z) else 0) if ul1(s) == ul1(z) and us1(s) == us1(z) else 0) if umk(ud1(s)) == umk(ud1(z)) else 0) for z in range(un1())) for s in range(un1()))
def ub5(z: Nat) -> Real:
    def wj0(K: Nat, i: Nat, j: Nat, p: Nat) -> Real:
        return sum(uSc(z, q) * uTJ(K, i, j, p, q) for q in range(unr))
    @table(5, 6, 6, unr)
    def wj1(K: Nat, i: Nat, j: Nat, p: Nat) -> Real:
        return wj0(K, i, j, p) if gsel(uil(i), uil(j), K) == 1 else 0
    def wj(K: Nat, i: Nat, j: Nat, p: Nat) -> Real:
        return wj1(K, i, j, p) if gsel(uil(i), uil(j), K) == 1 else wj0(K, i, j, p)
    def wk0(K: Nat, j: Nat, i: Nat, p: Nat) -> Real:
        return sum(uSc(z, q) * uTK(K, j, i, p, q) for q in range(unr))
    @table(ul1(z) + 3, 6, 6, unr)
    def wk1(K: Nat, j: Nat, i: Nat, p: Nat) -> Real:
        return wk0(K, j, i, p) if gsel(uil(i), ul1(z), K) == 1 else 0
    def wk(K: Nat, j: Nat, i: Nat, p: Nat) -> Real:
        return wk1(K, j, i, p) if gsel(uil(i), ul1(z), K) == 1 else wk0(K, j, i, p)
    return sum((sum(uph(ud1(s), i) * sum(uph(ud1(z), j) * ((sum(uang(K, ul1(s), um1(s), ul1(z), um1(z), uil(ush(i)), uim(i), uil(ush(j)), uim(j)) * sum(uSc(s, p) * wj(K, ush(i), ush(j), p) for p in range(unr)) if gsel(ul1(s), ul1(z), K) == 1 and gsel(uil(ush(i)), uil(ush(j)), K) == 1 else 0 for K in range(39)) if us1(s) == us1(z) and i % 2 == j % 2 else 0) - (sum(uang(K, ul1(s), um1(s), uil(ush(j)), uim(j), uil(ush(i)), uim(i), ul1(z), um1(z)) * sum(uSc(s, p) * wk(K, ush(j), ush(i), p) for p in range(unr)) if gsel(ul1(s), uil(ush(j)), K) == 1 and gsel(uil(ush(i)), ul1(z), K) == 1 else 0 for K in range(39)) if us1(s) == j % 2 and i % 2 == us1(z) else 0)) if umk(ud1(s)) - upw(i) + upw(j) == umk(ud1(z)) and uoc(ud1(z), j) == 1 else 0 for j in range(28)) if uoc(ud1(s), i) == 1 and uds(ud1(s), ud1(z)) + uoc(ud1(z), i) <= 1 else 0 for i in range(28)) if uds(ud1(s), ud1(z)) <= 1 else 0) for s in range(un1()))
ue5 = sum(ub5(z) for z in range(un1()))
def ub6(F: Nat, G: Nat) -> Real:
    def wd(p: Nat, q: Nat) -> Real:
        return sum(uFh(F, k, p) * uFh(G, k, q) for k in range(une))
    w = sum(wd(p, q) * uhh(ula(F), p, q) for p in range(unr) for q in range(unr))
    return sum(uc2(F, t) * sum(uc2(G, u) * (((sum(uav(uA(F, t), e) * sum(((uav(uA(G, u), g) if uma(uA(F, t), e) == uma(uA(G, u), g) else 0) if umb(uA(F, t), e) == umb(uA(G, u), g) else 0) for g in range(uan(uA(G, u)))) for e in range(uan(uA(F, t)))) * w if usa(F, t) == usa(G, u) else 0) if umk(ud2(F, t)) == umk(ud2(G, u)) else 0) if usb(F, t) == usb(G, u) else 0) for u in range(unt(G))) for t in range(unt(F)))
ue6 = sum(sum((ub6(F, G) if ulb(F) == ulb(G) else 0) if ula(F) == ula(G) else 0 for G in range(2 * unf())) for F in range(2 * unf()))
def ub7(F: Nat, G: Nat) -> Real:
    def wd0(p: Nat, q: Nat) -> Real:
        return sum(uFh(F, k, p) * uFh(G, k, q) for k in range(une))
    @table(unr, unr)
    def wd1(p: Nat, q: Nat) -> Real:
        return wd0(p, q) if 1 < uflg(F, G) else 0
    def wd(p: Nat, q: Nat) -> Real:
        return wd1(p, q) if 1 < uflg(F, G) else wd0(p, q)
    def wj0(K: Nat, i: Nat, j: Nat) -> Real:
        return sum(wd(p, q) * uTJ(K, i, j, p, q) for p in range(unr) for q in range(unr))
    @table(5, 6, 6)
    def wj1(K: Nat, i: Nat, j: Nat) -> Real:
        return wj0(K, i, j) if gsel(uil(i), uil(j), K) == 1 and gsel(ula(F), ula(G), K) == 1 and uflg(F, G) // 2 ** (6 * i + j + 1) % 2 == 1 else 0
    def wj(K: Nat, i: Nat, j: Nat) -> Real:
        return wj1(K, i, j) if gsel(uil(i), uil(j), K) == 1 and gsel(ula(F), ula(G), K) == 1 and uflg(F, G) // 2 ** (6 * i + j + 1) % 2 == 1 else wj0(K, i, j)
    def wk0(K: Nat, j: Nat, i: Nat) -> Real:
        return sum(wd(p, q) * uTK(K, j, i, p, q) for p in range(unr) for q in range(unr))
    @table(ula(F) + 3, 6, 6)
    def wk1(K: Nat, j: Nat, i: Nat) -> Real:
        return wk0(K, j, i) if gsel(uil(i), ula(G), K) == 1 and gsel(uil(j), ula(F), K) == 1 and uflg(F, G) // 2 ** (6 * i + j + 1) % 2 == 1 else 0
    def wk(K: Nat, j: Nat, i: Nat) -> Real:
        return wk1(K, j, i) if gsel(uil(i), ula(G), K) == 1 and gsel(uil(j), ula(F), K) == 1 and uflg(F, G) // 2 ** (6 * i + j + 1) % 2 == 1 else wk0(K, j, i)
    return sum(uc2(F, t) * sum(uc2(G, u) * ((sum(uph(ud2(F, t), i) * sum(uph(ud2(G, u), j) * ((sum(sum(uav(uA(F, t), e) * sum((uav(uA(G, u), g) * uang(K, ula(F), uma(uA(F, t), e), ula(G), uma(uA(G, u), g), uil(ush(i)), uim(i), uil(ush(j)), uim(j)) if umb(uA(F, t), e) == umb(uA(G, u), g) else 0) for g in range(uan(uA(G, u)))) for e in range(uan(uA(F, t)))) * wj(K, ush(i), ush(j)) if gsel(ula(F), ula(G), K) == 1 and gsel(uil(ush(i)), uil(ush(j)), K) == 1 else 0 for K in range(39)) if usa(F, t) == usa(G, u) and i % 2 == j % 2 else 0) - (sum(sum(uav(uA(F, t), e) * sum((uav(uA(G, u), g) * uang(K, ula(F), uma(uA(F, t), e), uil(ush(j)), uim(j), uil(ush(i)), uim(i), ula(G), uma(uA(G, u), g)) if umb(uA(F, t), e) == umb(uA(G, u), g) else 0) for g in range(uan(uA(G, u)))) for e in range(uan(uA(F, t)))) * wk(K, ush(j), ush(i)) if gsel(ula(F), uil(ush(j)), K) == 1 and gsel(uil(ush(i)), ula(G), K) == 1 else 0 for K in range(39)) if usa(F, t) == j % 2 and i % 2 == usa(G, u) else 0)) if umk(ud2(F, t)) - upw(i) + upw(j) == umk(ud2(G, u)) and uoc(ud2(G, u), j) == 1 else 0 for j in range(28)) if uoc(ud2(F, t), i) == 1 and uds(ud2(F, t), ud2(G, u)) + uoc(ud2(G, u), i) <= 1 else 0 for i in range(28)) if uds(ud2(F, t), ud2(G, u)) <= 1 else 0) if usb(F, t) == usb(G, u) else 0) for u in range(unt(G))) for t in range(unt(F)))
ue7 = sum(sum(ub7(F, G) if ulb(F) == ulb(G) else 0 for G in range(2 * unf())) for F in range(2 * unf()))
ue8 = sum(sum(uc0(r) * (sum(uph(ud0(r), i) * (((sum(uSc(s, p) * uT1(ul1(s), ush(i), p) for p in range(unr)) if um1(s) == uim(i) else 0) if ul1(s) == uil(ush(i)) and us1(s) == i % 2 else 0)) if umk(ud1(s)) + upw(i) == umk(ud0(r)) and uoc(ud0(r), i) == 1 else 0 for i in range(28)) if uds(ud1(s), ud0(r)) <= 0 else 0) for r in range(un0())) for s in range(un1()))
ue9 = sum(sum(uc0(r) * (sum(uph(ud1(s), j) * sum(uph(ud0(r), i) * sum(upq(ud0(r), i, k) * ((sum(uang(K, ul1(s), um1(s), uil(ush(i)), uim(i), uil(ush(j)), uim(j), uil(ush(k)), uim(k)) * sum(uSc(s, p) * uT3(K, ush(i), ush(j), ush(k), p) for p in range(unr)) if gsel(ul1(s), uil(ush(i)), K) == 1 and gsel(uil(ush(j)), uil(ush(k)), K) == 1 else 0 for K in range(39)) if us1(s) == i % 2 and j % 2 == k % 2 else 0)) if umk(ud1(s)) - upw(j) + upw(i) + upw(k) == umk(ud0(r)) and k != i and uoc(ud0(r), k) == 1 else 0 for k in range(28)) if uoc(ud0(r), i) == 1 else 0 for i in range(28)) if uoc(ud1(s), j) == 1 and uds(ud1(s), ud0(r)) + uoc(ud0(r), j) <= 1 else 0 for j in range(28)) if uds(ud1(s), ud0(r)) <= 1 else 0) for r in range(un0())) for s in range(un1()))
def ub10(F: Nat) -> Real:
    @table(6, une)
    def wx(i: Nat, n: Nat) -> Real:
        return sum(uFh(F, n, p) * uT1(ula(F), i, p) for p in range(unr))
    return sum((sum(uc2(F, t) * ((sum(uph(ud1(s), i) * ((sum(((uav(uA(F, t), e) if uma(uA(F, t), e) == uim(i) else 0) if umb(uA(F, t), e) == um1(s) else 0) for e in range(uan(uA(F, t)))) * sum(usv(s, n) * wx(ush(i), n) for n in range(une)) if ula(F) == uil(ush(i)) and usa(F, t) == i % 2 else 0)) if umk(ud2(F, t)) + upw(i) == umk(ud1(s)) and uoc(ud1(s), i) == 1 else 0 for i in range(28)) if uds(ud2(F, t), ud1(s)) <= 0 else 0) if usb(F, t) == us1(s) else 0) for t in range(unt(F))) if ulb(F) == ul1(s) else 0) for s in range(un1()))
ue10 = sum(ub10(F) for F in range(2 * unf()))
def ub11(F: Nat) -> Real:
    def wx0(K: Nat, i: Nat, j: Nat, k: Nat, n: Nat) -> Real:
        return sum(uFh(F, n, p) * uT3(K, i, j, k, p) for p in range(unr))
    @table(5, 6, 6, 6, une)
    def wx1(K: Nat, i: Nat, j: Nat, k: Nat, n: Nat) -> Real:
        return wx0(K, i, j, k, n) if gsel(ula(F), uil(i), K) == 1 and gsel(uil(j), uil(k), K) == 1 else 0
    def wx(K: Nat, i: Nat, j: Nat, k: Nat, n: Nat) -> Real:
        return wx1(K, i, j, k, n) if gsel(ula(F), uil(i), K) == 1 and gsel(uil(j), uil(k), K) == 1 else wx0(K, i, j, k, n)
    return sum((sum(uc2(F, t) * ((sum(uph(ud2(F, t), j) * sum(uph(ud1(s), i) * sum(upq(ud1(s), i, k) * ((sum(sum((uav(uA(F, t), e) * uang(K, ula(F), uma(uA(F, t), e), uil(ush(i)), uim(i), uil(ush(j)), uim(j), uil(ush(k)), uim(k)) if umb(uA(F, t), e) == um1(s) else 0) for e in range(uan(uA(F, t)))) * sum(usv(s, n) * wx(K, ush(i), ush(j), ush(k), n) for n in range(une)) if gsel(ula(F), uil(ush(i)), K) == 1 and gsel(uil(ush(j)), uil(ush(k)), K) == 1 else 0 for K in range(39)) if usa(F, t) == i % 2 and j % 2 == k % 2 else 0)) if umk(ud2(F, t)) - upw(j) + upw(i) + upw(k) == umk(ud1(s)) and k != i and uoc(ud1(s), k) == 1 else 0 for k in range(28)) if uoc(ud1(s), i) == 1 else 0 for i in range(28)) if uoc(ud2(F, t), j) == 1 and uds(ud2(F, t), ud1(s)) + uoc(ud1(s), j) <= 1 else 0 for j in range(28)) if uds(ud2(F, t), ud1(s)) <= 1 else 0) if usb(F, t) == us1(s) else 0) for t in range(unt(F))) if ulb(F) == ul1(s) else 0) for s in range(un1()))
ue11 = sum(ub11(F) for F in range(2 * unf()))
def ub12(F: Nat) -> Real:
    def wy0(K: Nat, j: Nat, q: Nat) -> Real:
        return sum(uu(uil(j), uin(j), p) * uY(F, K, q, p) for p in range(unr))
    @table(ulb(F) + 3, 6, unr)
    def wy1(K: Nat, j: Nat, q: Nat) -> Real:
        return wy0(K, j, q) if gsel(ulb(F), uil(j), K) == 1 else 0
    def wy(K: Nat, j: Nat, q: Nat) -> Real:
        return wy1(K, j, q) if gsel(ulb(F), uil(j), K) == 1 else wy0(K, j, q)
    return sum(uc2(F, t) * sum(uc0(r) * (sum(uph(ud0(r), i) * sum(upq(ud0(r), i, j) * ((sum(sum(uav(uA(F, t), e) * uang(K, ula(F), uma(uA(F, t), e), uil(ush(i)), uim(i), ulb(F), umb(uA(F, t), e), uil(ush(j)), uim(j)) for e in range(uan(uA(F, t)))) * sum(uu(uil(ush(i)), uin(ush(i)), q) * wy(K, ush(j), q) for q in range(unr)) if gsel(ula(F), uil(ush(i)), K) == 1 and gsel(ulb(F), uil(ush(j)), K) == 1 else 0 for K in range(39)) if usa(F, t) == i % 2 and usb(F, t) == j % 2 else 0)) if umk(ud2(F, t)) + upw(i) + upw(j) == umk(ud0(r)) and j != i and uoc(ud0(r), j) == 1 else 0 for j in range(28)) if uoc(ud0(r), i) == 1 else 0 for i in range(28)) if uds(ud2(F, t), ud0(r)) <= 0 else 0) for r in range(un0())) for t in range(unt(F)))
ue12 = sum(ub12(F) for F in range(2 * unf()))
def ub13(F: Nat) -> Real:
    def wy0(K: Nat, j: Nat, q: Nat) -> Real:
        return sum(uu(uil(j), uin(j), p) * uY(F, K, q, p) for p in range(unr))
    @table(ulb(F) + 3, 6, unr)
    def wy1(K: Nat, j: Nat, q: Nat) -> Real:
        return wy0(K, j, q) if gsel(ulb(F), uil(j), K) == 1 else 0
    def wy(K: Nat, j: Nat, q: Nat) -> Real:
        return wy1(K, j, q) if gsel(ulb(F), uil(j), K) == 1 else wy0(K, j, q)
    return sum(sum(uc2(F, t) * (sum(uph(ud1(s), j) * ((sum(sum(uav(uA(F, t), e) * uang(K, ula(F), uma(uA(F, t), e), ul1(s), um1(s), ulb(F), umb(uA(F, t), e), uil(ush(j)), uim(j)) for e in range(uan(uA(F, t)))) * sum(uSc(s, q) * wy(K, ush(j), q) for q in range(unr)) if gsel(ula(F), ul1(s), K) == 1 and gsel(ulb(F), uil(ush(j)), K) == 1 else 0 for K in range(39)) if usa(F, t) == us1(s) and usb(F, t) == j % 2 else 0)) if umk(ud2(F, t)) + upw(j) == umk(ud1(s)) and uoc(ud1(s), j) == 1 else 0 for j in range(28)) if uds(ud2(F, t), ud1(s)) <= 0 else 0) for t in range(unt(F))) for s in range(un1()))
ue13 = sum(ub13(F) for F in range(2 * unf()))
def ulad0(A: Nat, B: Nat, K: Nat, l: Nat, k: Nat, n: Nat, r: Nat) -> Real:
    return sum(uav(A, e) * sum(uav(B, g) * uang(K, l, uma(A, e), k, uma(B, g), n, umb(A, e), r, umb(B, g)) for g in range(uan(B))) for e in range(uan(A)))
def ull(x: Nat, i: Nat) -> Nat: ...
@table(unl(), 39)
def ulad1(x: Nat, K: Nat) -> Real:
    return ulad0(ulA(x), ulB(x), K, ull(x, 0), ull(x, 1), ull(x, 2), ull(x, 3)) if gsel(ull(x, 0), ull(x, 1), K) == 1 and gsel(ull(x, 2), ull(x, 3), K) == 1 else 0
def ulad(A: Nat, B: Nat, K: Nat, l: Nat, k: Nat, n: Nat, r: Nat) -> Real:
    return ulad1(ulid(A, B), K) if ulA(ulid(A, B)) == A and ulB(ulid(A, B)) == B and ull(ulid(A, B), 0) == l and ull(ulid(A, B), 1) == k and ull(ulid(A, B), 2) == n and ull(ulid(A, B), 3) == r and gsel(l, k, K) == 1 and gsel(n, r, K) == 1 else ulad0(A, B, K, l, k, n, r)
def ub14(F: Nat, G: Nat) -> Real:
    def wl0(K: Nat) -> Real:
        return sum(uFc(G, q, p) * uY(F, K, q, p) for q in range(unr) for p in range(unr))
    @table(39)
    def wl1(K: Nat) -> Real:
        return wl0(K) if uflg(F, G) % 2 == 1 and gsel(ula(F), ula(G), K) == 1 and gsel(ulb(F), ulb(G), K) == 1 else 0
    def wl(K: Nat) -> Real:
        return wl1(K) if uflg(F, G) % 2 == 1 and gsel(ula(F), ula(G), K) == 1 and gsel(ulb(F), ulb(G), K) == 1 else wl0(K)
    return sum(uc2(F, t) * sum(uc2(G, u) * ((sum(ulad(uA(F, t), uA(G, u), K, ula(F), ula(G), ulb(F), ulb(G)) * wl(K) if gsel(ula(F), ula(G), K) == 1 and gsel(ulb(F), ulb(G), K) == 1 else 0 for K in range(39)) if usa(F, t) == usa(G, u) and usb(F, t) == usb(G, u) else 0) if umk(ud2(F, t)) == umk(ud2(G, u)) else 0) for u in range(unt(G))) for t in range(unt(F)))
ue14 = sum(sum(ub14(F, G) for G in range(2 * unf())) for F in range(2 * unf()))
assert show(show(ue1) + show(ue2) + show(ue3) / 2 + show(ue4) + show(ue5) + show(ue6) + show(ue7) + 2 * show(ue8) + 2 * show(ue9) - 2 * show(ue10) - 2 * show(ue11) + show(ue12) + 2 * show(ue13) + show(ue14) / 2) < 0
assert all(ud0(r) < und and uct(ud0(r), 0) == 6 and uct(ud0(r), 1) == 6 for r in range(un0()))
assert all(ud1(s) < und and us1(s) < 2 and ul1(s) < 20 and um1(s) <= 2 * ul1(s) and uct(ud1(s), 0) + (1 - us1(s)) == 6 and uct(ud1(s), 1) + us1(s) == 6 for s in range(un1()))
assert all(ud2(F, t) < und and usa(F, t) < 2 and usb(F, t) < 2 and ula(F) < 20 and ulb(F) < 20 and uma(uA(F, t), e) <= 2 * ula(F) and umb(uA(F, t), e) <= 2 * ulb(F) and uct(ud2(F, t), 0) + (1 - usb(F, t)) + (1 - usa(F, t)) == 6 and uct(ud2(F, t), 1) + usb(F, t) + usa(F, t) == 6 for F in range(2 * unf()) for t in range(unt(F)) for e in range(uan(uA(F, t))))

assert -1381.4176178 < lowE
assert uEn() == 13814042621
```

The certificate's arrays, by value or by size: estep: 137; ebeta: 136; wres: 136; acap: 89 × 136; kin: 408 × 408; nrd = 63; la: 63; craw: 63 × 408; ctv: 63 × 408; hind: 63 × 63; mdd: 89 × 408; mlw: 1500 × 408; al1: 63; al2: 63; alod = 0.0004040634242349618; wdg: 81; nch: 89 × 89; chR: 89 × 89 × 17; chS: 89 × 89 × 17; chK: 89 × 89 × 17; rgd: 2 × 89 × 5 × 17 × 17; whd: 3 × 5 × 5 × 5 × 5; nrwd = 14285; ncld = 1326; rof: 15 × 2; rn: 15 × 2; ps: 15 × 63 × 63; pa: 14285; pb: 14285; rL: 14285; ndd = 5501; nkd = 663; dT: 5501; dK: 5501; dA: 5501; dC: 5501; dix: 3 × 15 × 63 × 63; yof: 14285; yun: 14285; ylo: 3234140; yhi: 3234140; lnX: 14285; ofX: 14285; xb0: 2632788; xb1: 2632788; xb2: 2632788; xex: 2632788; lnS: 14285; ofS: 14285; vaS: 191142; lnT: 14285; ofT: 14285; vaT: 166767; lnQ: 14285; ofQ: 14285; vaQ: 25210; oL: 63 × 63; oM: 63 × 63; oA: 63 × 63; oB: 63 × 63; oC: 63 × 63; oF: 63 × 63; msd = 11.60861838975766; unpd = 20; uned = 17; unrd = 20; ukd: 20; ucd: 20 × 20; uraw: 20 × 20 × 20; undd = 6582; uocd: 6582 × 28; ush = [0, 0, 1, 1, 3, 3, 3, 3, 3, 3, 2, 2, 4, 4, 4, 4, 4, 4, 5, 5, 5, 5, 5, 5, 5, 5, 5, 5]; uim = [0, 0, 0, 0, 0, 0, 1, 1, 2, 2, 0, 0, 0, 0, 1, 1, 2, 2, 0, 0, 1, 1, 2, 2, 3, 3, 4, 4]; uil = [0, 0, 0, 1, 1, 2]; uin = [0, 1, 2, 0, 1, 0]; un0 = 1452; ud0: 1452; uc0: 1452; un1 = 7518; ud1: 7518; ….

The calls to `show` printed:

```text
[0.001795929601424858307525472 +/- 1.97e-28]
[0.02110203151921582246327408 +/- 4.45e-18]
[0.001223598146982723910962182 +/- 1.95e-18]
[-0.6858076788463845775322713 +/- 2.24e-16]
[-0.007649512632763061065004933 +/- 9.66e-18]
[0.009367025950385297537176546 +/- 2.92e-25]
[-0.06166092044280848974684306 +/- 1.18e-16]
[-0.02670047431044060656902443 +/- 8.72e-25]
[0.1064114395044547068170275 +/- 1.77e-17]
[0.04442642444317979013313121 +/- 5.99e-22]
[0.03342581974452737972503197 +/- 9.18e-18]
[-0.02152811515494570876780627 +/- 1.17e-23]
[0.3640107444886182479528716 +/- 5.33e-17]
[0.07695824866054730700366825 +/- 2.13e-17]
[0.4312679741225266952274225 +/- 2.00e-14]
[-1.193699545899398771980234e-7 +/- 2.05e-14]
```

## Proof

Comments that start with `-->` or `/->` are Lean's own output: what is new in the first goal and its hypotheses before the next tactic, apart from very long entries. In them, … is a subterm that hasn't changed since that goal or hypothesis was last shown.

```lean
-- Left out here: 1139 repetitive declarations (Config, unit, unitOf, …, overlap_wave).
section
noncomputable section
namespace Ni
open QM QM.Harmonic Real Finset Filter Topology

structure Hom (d : ℤ) (f : Space → ℝ) : Prop where
  sm : ContDiff ℝ (⊤ : ℕ∞) f
  sc : ∀ t : ℝ, 0 < t → ∀ x, f (t • x) = t ^ d * f x

structure Harm (d : ℤ) (f : Space → ℝ) : Prop extends Hom d f where
  lap0 : ∀ x, lap f x = 0

section
variable {d l : ℤ} {f g H : Space → ℝ}

theorem Hom.diff (h : Hom d f) : Differentiable ℝ f := h.sm.differentiable (by simp)

theorem Hom.zero (h : Hom d f) (hd : d < 0) (x : Space) : f x = 0 := by
  obtain ⟨n, rfl⟩ := Int.eq_negSucc_of_lt_zero hd
  --> n : ℕ;  h : Hom (Int.negSucc n) f;  hd : Int.negSucc n < 0
  have hc := h.sm.continuous
  --> hc : Continuous f
  have h1 : Tendsto (fun t : ℝ => t ^ (n + 1) * f (t • x)) (𝓝[>] 0) (𝓝 0) :=
    (Continuous.tendsto' (by fun_prop) 0 0 (by simp)).mono_left nhdsWithin_le_nhds
  refine tendsto_nhds_unique (tendsto_const_nhds.congr' ?_) h1
  --> ⊢ (fun x_1 => f x) =ᶠ[𝓝[>] 0] fun t => t ^ (n + 1) * f (t • x)
  filter_upwards [self_mem_nhdsWithin] with t (ht : 0 < t)
  --> t : ℝ;  ht : 0 < t  ⊢ f x = t ^ (n + 1) * f (t • x)
  rw [h.sc t ht, zpow_negSucc]; /-> ⊢ f x = t ^ (n + 1) * ((t ^ (n + 1))⁻¹ * f x) -/ field_simp

theorem Hom.der (h : Hom d f) (v : Space) : Hom (d - 1) (pd v f) := by
  refine ⟨smooth_pd h.sm v, fun t ht x => ?_⟩
  --> t : ℝ;  ht : 0 < t;  x : Space  ⊢ pd v f (t • x) = t ^ (d - 1) * pd v f x
  have e : pd v (fun y => f (t • y)) x = t * pd v f (t • x) := by
    simp [pd, fderiv_comp_smul]
  simp only [h.sc t ht, pd_const_mul_fun] at e
  --> e : t ^ d * pd v f x = t * pd v f (t • x)
  rw [zpow_sub_one₀ ht.ne']; field_simp; /-> ⊢ pd v f (t • x) * t = t ^ d * pd v f x -/ linarith

theorem Hom.eul (h : Hom d f) (x : Space) : pd x f x = d * f x := by
  refine pd_of_line (h.diff x) ?_
  --> ⊢ HasDerivAt (fun t => f (x + t • x)) (↑d * f x) 0
  have h1 := ((hasDerivAt_zpow d (1 + 0 : ℝ) (Or.inl (by norm_num))).comp_const_add 1 0).mul_const (f x)
  --> h1 : HasDerivAt (fun y => (1 + y) ^ d * f x) (↑d * (1 + 0) ^ (d - 1) * f x) 0
  simp only [add_zero, one_zpow, mul_one] at h1
  --> h1 : HasDerivAt (fun y => (1 + y) ^ d * f x) (↑d * f x) 0
  refine h1.congr_of_eventuallyEq ?_
  --> ⊢ (fun t => f (x + t • x)) =ᶠ[𝓝 0] fun y => (1 + y) ^ d * f x
  filter_upwards [lt_mem_nhds (show (-1 : ℝ) < 0 by norm_num)] with t ht
  --> t : ℝ;  ht : -1 < t  ⊢ f (x + t • x) = (1 + t) ^ d * f x
  rw [← h.sc _ (by linarith), add_smul, one_smul]

theorem Hom.mul (h : Hom d f) (k : Hom l g) : Hom (d + l) fun x => f x * g x :=
  ⟨h.sm.mul k.sm, fun t ht x => by rw [h.sc t ht, k.sc t ht, zpow_add₀ ht.ne']; /-> ⊢ t ^ d * f x * (t ^ l * g x) = t ^ d * t ^ l * (f x * g x) -/ ring⟩

theorem Harm.der (h : Harm d f) (v : Space) : Harm (d - 1) (pd v f) := by
  refine ⟨h.toHom.der v, fun x => ?_⟩
  --> x : Space  ⊢ lap (pd v f) x = 0
  have e : pd v (fun y => ∑ k, pd (unit k) (pd (unit k) f) y) x = 0 := by
    have := h.lap0; simp only [lap] at this; simp only [this]; /-> this : ∀ (x : Space), ∑ k, pd (unit k) (pd (unit k) f) x = 0  ⊢ pd v (fun y => 0) x = 0 -/ simp [pd]
  rw [pd_sum] at e
  --> e : ∑ i, pd v (pd (unit i) (pd (unit i) f)) x = 0
  · rw [← e]
    --> ⊢ lap (pd v f) x = ∑ i, pd v (pd (unit i) (pd (unit i) f)) x
    refine sum_congr rfl fun k _ => ?_
    --> k : Fin 3;  x✝ : k ∈ univ
    --> ⊢ pd (unit k) (pd (unit k) (pd v f)) x = pd v (pd (unit k) (pd (unit k) f)) x
    rw [show pd (unit k) (pd v f) = pd v (pd (unit k) f) from funext fun y => pd_comm h.sm _]
    --> ⊢ pd (unit k) (pd v (pd (unit k) f)) x = pd v (pd (unit k) (pd (unit k) f)) x
    exact pd_comm (smooth_pd h.sm _) _
  --> ⊢ ∀ i ∈ univ, DifferentiableAt ℝ (pd (unit i) (pd (unit i) f)) x
  · exact fun k _ => ((h.toHom.der _).der _).diff x

def HasI (f : Space → ℝ) (v : ℝ) : Prop := Integrable f solidAngle ∧ ∫ ω, f ω ∂solidAngle = v

theorem hasI (h : Continuous f) : HasI f (∫ ω, f ω ∂solidAngle) := ⟨integrable_solidAngle h, rfl⟩
theorem HasI.add {a b : ℝ} (h : HasI f a) (k : HasI g b) : HasI (fun x => f x + g x) (a + b) :=
  ⟨h.1.add k.1, by rw [integral_add h.1 k.1, h.2, k.2]⟩
theorem HasI.mul {a : ℝ} (h : HasI f a) (c : ℝ) : HasI (fun x => c * f x) (c * a) :=
  ⟨h.1.const_mul c, by rw [integral_const_mul, h.2]⟩
theorem HasI.congr {a : ℝ} (h : HasI f a) (e : ∀ ω, ‖ω‖ = 1 → f ω = g ω) : HasI g a :=
  ⟨h.1.congr (Sphere.ae_norm.mono e), by rw [← solidAngle_congr e, h.2]⟩
theorem HasI.eq {a b : ℝ} (h : HasI f a) (k : HasI g b) (e : ∀ ω, ‖ω‖ = 1 → f ω = g ω) : a = b :=
  (h.congr e).2.symm.trans k.2
theorem HasI.sum {ι : Type*} (s : Finset ι) {f : ι → Space → ℝ} {a : ι → ℝ} (h : ∀ i ∈ s, HasI (f i) (a i)) :
    HasI (fun x => ∑ i ∈ s, f i x) (∑ i ∈ s, a i) := …  -- left out, as it's much like another proof

theorem inner_unit (k : Fin 3) (x : Space) : inner ℝ (unit k) x = x k := by
  simp [unit, EuclideanSpace.inner_single_left]

theorem parts (hf : ContDiff ℝ (⊤ : ℕ∞) f) (v : Space) :
    HasI (fun ω => pd v f ω - inner ℝ v ω * (pd ω f ω + 2 * f ω)) 0 := by
  refine ⟨integrable_solidAngle ?_, solidAngle_by_parts hf v⟩
  --> ⊢ Continuous fun ω => pd v f ω - inner ℝ v ω * (pd ω f ω + 2 * f ω)
  have h1 := (smooth_pd hf v).continuous
  --> h1 : Continuous (pd v f)
  have h2 : Continuous fun ω => pd ω f ω := (Sphere.continuous_pd hf).comp (continuous_id.prodMk continuous_id)
  exact h1.sub ((by fun_prop : Continuous fun ω : Space => inner ℝ v ω).mul (h2.add (continuous_const.mul hf.continuous)))

theorem Hom.int_lap (h : Hom d f) : HasI (lap f) (d * (d + 1) * ∫ ω, f ω ∂solidAngle) := by
  have := (HasI.sum univ fun k _ => parts (h.der (unit k)).sm (unit k)).add ((hasI h.sm.continuous).mul (d * (d + 1)))
  --> this : HasI (fun x => ∑ i, (pd (unit i) (pd (unit i) f) x - inner ℝ (unit i) x * (pd x (pd (unit i) f) x + 2 * pd (unit i) f x)) + ↑d * (↑d + 1) * f x) (∑ i, 0 + ↑d * (↑d + 1) * ∫ (ω : Space), f ω ∂solidAngle)
  simp only [sum_const_zero, zero_add] at this
  --> this : HasI … (↑d * (↑d + 1) * ∫ (ω : Space), f ω ∂solidAngle)
  refine this.congr fun ω _ => ?_
  --> ω : Space;  x✝ : ‖ω‖ = 1
  --> ⊢ ∑ i, (pd (unit i) (pd (unit i) f) ω - inner ℝ (unit i) ω * (pd ω (pd (unit i) f) ω + 2 * pd (unit i) f ω)) + ↑d * (↑d + 1) * f ω = lap f ω
  have e := h.eul ω
  --> e : pd ω f ω = ↑d * f ω
  rw [Sphere.pd_eq_sum] at e
  --> e : ∑ k, ω.ofLp k * pd (unit k) f ω = ↑d * f ω
  simp only [(h.der _).eul, inner_unit, lap, Fin.sum_univ_three] at e ⊢
  --> e : ω.ofLp 0 * pd (unit 0) f ω + ω.ofLp 1 * pd (unit 1) f ω + ω.ofLp 2 * pd (unit 2) f ω = ↑d * f ω
  --> ⊢ pd (unit 0) (pd (unit 0) f) ω - ω.ofLp 0 * (↑(d - 1) * pd (unit 0) f ω + 2 * pd (unit 0) f ω) + (pd (unit 1) (pd (unit 1) f) ω - ω.ofLp 1 * (↑(d - 1) * pd (unit 1) f ω + 2 * pd (unit 1) f ω)) + (pd (unit 2) (pd (unit 2) f) ω - ω.ofLp 2 * (↑(d - 1) * pd (unit 2) f ω + 2 * pd (unit 2) f ω)) + ↑d * (↑d + 1) * f ω = pd (unit 0) (pd (unit 0) f) ω + pd (unit 1) (pd (unit 1) f) ω + pd (unit 2) (pd (unit 2) f) ω
  push_cast
  --> ⊢ pd (unit 0) (pd (unit 0) f) ω - ω.ofLp 0 * ((↑d - 1) * pd (unit 0) f ω + 2 * pd (unit 0) f ω) + (pd (unit 1) (pd (unit 1) f) ω - ω.ofLp 1 * ((↑d - 1) * pd (unit 1) f ω + 2 * pd (unit 1) f ω)) + (pd (unit 2) (pd (unit 2) f) ω - ω.ofLp 2 * ((↑d - 1) * pd (unit 2) f ω + 2 * pd (unit 2) f ω)) + ↑d * (↑d + 1) * f ω = …
  linear_combination -(d + 1) * e

theorem hom_orth (h : Hom d f) (k : Harm l H) (c : d < l ∨ (d + l) % 2 = 1) : HasI (fun ω => f ω * H ω) 0 := by
  obtain ⟨n, hn⟩ : ∃ n : ℕ, d < n := ⟨d.toNat + 1, by omega⟩
  induction n generalizing d l f H with
  --> hn : d < ↑0
  | zero => simp [HasI, h.zero hn]
  | succ n ih =>
    --> ih : ∀ {d l : ℤ} {f H : Space → ℝ}, Hom d f → Harm l H → d < l ∨ (d + l) % 2 = 1 → d < ↑n → HasI (fun ω => f ω * H ω) 0
    --> hn : d < ↑(n + 1)
    by_cases hd : d < 0
    --> hd : d < 0
    · simp [HasI, h.zero hd]
    --> hd : ¬d < 0
    by_cases hl : l < 0
    --> hl : l < 0
    · simp [HasI, k.zero hl]
    --> hl : ¬l < 0
    have e := (h.mul k.toHom).int_lap.eq (HasI.sum univ fun j _ =>
      (ih ((h.der (unit j)).der (unit j)) k (by omega) (by omega)).add
      ((ih (h.der (unit j)) (k.der (unit j)) (by omega) (by omega)).mul 2)) fun ω _ => by
        --> ω : Space;  x✝ : ‖ω‖ = 1
        --> ⊢ lap (fun x => f x * H x) ω = ∑ i, (pd (unit i) (pd (unit i) f) ω * H ω + 2 * (pd (unit i) f ω * pd (unit i) H ω))
        rw [lap_mul h.sm k.sm, k.lap0]; simp only [lap, Fin.sum_univ_three]; ring
    --> e : ↑(d + l) * (↑(d + l) + 1) * ∫ (ω : Space), f ω * H ω ∂solidAngle = ∑ i, (0 + 2 * 0)
    have p : (0 : ℝ) < (d + l : ℤ) := by exact_mod_cast (by omega : 0 < d + l)
    refine ⟨integrable_solidAngle (h.mul k.toHom).sm.continuous, ?_⟩
    --> ⊢ ∫ (ω : Space), (fun ω => f ω * H ω) ω ∂solidAngle = 0
    simp only [mul_zero, add_zero, sum_const_zero] at e
    --> e : ↑(d + l) * (↑(d + l) + 1) * ∫ (ω : Space), f ω * H ω ∂solidAngle = 0
    exact (mul_eq_zero.1 e).resolve_left (by positivity)

theorem parts_local {R : ℝ} (hR : 1 < R) (hf : ∀ x, ‖x‖ < R → ContDiffAt ℝ (⊤ : ℕ∞) f x) (v : Space) :
    HasI (fun ω => pd v f ω - inner ℝ v ω * (pd ω f ω + 2 * f ω)) 0 := by
  let b : ContDiffBump (0 : Space) := ⟨(2 + R) / 3, (1 + 2 * R) / 3, by linarith, by linarith⟩
  have s : ContDiff ℝ (⊤ : ℕ∞) fun x => b x * f x := contDiff_iff_contDiffAt.2 fun x => by
    --> x : Space  ⊢ ContDiffAt ℝ (↑⊤) (fun x => ↑b x * f x) x
    by_cases hx : ‖x‖ < R
    --> hx : ‖x‖ < R
    · exact b.contDiff.contDiffAt.mul (hf x hx)
    --> hx : ¬‖x‖ < R
    · refine (contDiffAt_const (c := (0 : ℝ))).congr_of_eventuallyEq ?_
      --> ⊢ (fun x => ↑b x * f x) =ᶠ[𝓝 x] fun x => 0
      filter_upwards [continuous_norm.continuousAt.eventually (lt_mem_nhds (show (1 + 2 * R) / 3 < ‖x‖ by linarith))] with y hy
      --> y : Space;  hy : (1 + 2 * R) / 3 < ‖y‖  ⊢ ↑b y * f y = 0
      rw [b.zero_of_le_dist (by simpa using hy.le), zero_mul]
  refine (parts s v).congr fun ω hω => ?_
  --> ω : Space;  hω : ‖ω‖ = 1
  --> ⊢ pd v (fun x => ↑b x * f x) ω - inner ℝ v ω * (pd ω (fun x => ↑b x * f x) ω + 2 * (↑b ω * f ω)) = …
  have e : (fun x => b x * f x) =ᶠ[𝓝 ω] f := by
    filter_upwards [b.eventuallyEq_one_of_mem_ball (x := ω) (by simp [hω, b]; linarith)] with y hy
    --> y : Space;  hy : ↑b y = 1 y  ⊢ ↑b y * f y = f y
    simp [hy]
  simp only [pd, e.fderiv_eq, e.eq_of_nhds]

theorem funk {x : Space} (h0 : 0 < ‖x‖) (h1 : ‖x‖ < 1) (γ γ' : ℝ → ℝ) (s : ∀ d > 0, ContDiffAt ℝ (⊤ : ℕ∞) γ d)
    (hd : ∀ d > 0, HasDerivAt γ (γ' d) d) (h : Hom l f) (v : Space) :
    HasI (fun ω => -γ' ‖x - ω‖ / ‖x - ω‖ * (inner ℝ v x - inner ℝ v ω * inner ℝ x ω) * f ω +
      γ ‖x - ω‖ * (pd v f ω - (l + 2) * inner ℝ v ω * f ω)) 0 := by
  have hR : 1 < (1 + ‖x‖ ^ 2) / (2 * ‖x‖) := by rw [lt_div_iff₀ (by positivity)]; /-> ⊢ 1 * (2 * ‖x‖) < 1 + ‖x‖ ^ 2 -/ nlinarith
  have pos (y : Space) (hy : ‖y‖ < (1 + ‖x‖ ^ 2) / (2 * ‖x‖)) : 0 < 1 + ‖x‖ ^ 2 - 2 * inner ℝ x y := by
    rw [lt_div_iff₀ (by positivity)] at hy
    --> hy : ‖y‖ * (2 * ‖x‖) < 1 + ‖x‖ ^ 2
    nlinarith [real_inner_le_norm x y]
  have sm (y : Space) (hy : ‖y‖ < (1 + ‖x‖ ^ 2) / (2 * ‖x‖)) :
      ContDiffAt ℝ (⊤ : ℕ∞) (fun y => γ √(1 + ‖x‖ ^ 2 - 2 * inner ℝ x y)) y :=
    (s _ (sqrt_pos.2 (pos y hy))).comp y (ContDiffAt.sqrt (contDiffAt_const.sub (contDiffAt_const.mul
      (contDiffAt_const.inner ℝ contDiffAt_id))) (pos y hy).ne')
  refine (parts_local hR (fun y hy => (sm y hy).mul h.sm.contDiffAt) v).congr fun ω hω => ?_
  --> ω : Space;  hω : ‖ω‖ = 1
  --> ⊢ pd v (fun x_1 => γ √(1 + ‖x‖ ^ 2 - 2 * inner ℝ x x_1) * f x_1) ω - inner ℝ v ω * (pd ω (fun x_1 => γ √(1 + ‖x‖ ^ 2 - 2 * inner ℝ x x_1) * f x_1) ω + 2 * (γ √(1 + ‖x‖ ^ 2 - 2 * inner ℝ x ω) * f ω)) = …
  have hy : ‖ω‖ < (1 + ‖x‖ ^ 2) / (2 * ‖x‖) := by rwa [hω]
  have e : √(1 + ‖x‖ ^ 2 - 2 * inner ℝ x ω) = ‖x - ω‖ := by
    rw [← sqrt_sq (norm_nonneg (x - ω)), norm_sub_sq_real, hω]; congr 1; /-> ⊢ 1 + ‖x‖ ^ 2 - 2 * inner ℝ x ω = ‖x‖ ^ 2 - 2 * inner ℝ x ω + 1 ^ 2 -/ ring
  have df := (sm ω hy).differentiableAt (by simp)
  --> df : DifferentiableAt ℝ (fun y => γ √(1 + ‖x‖ ^ 2 - 2 * inner ℝ x y)) ω
  have D (u : Space) : pd u (fun y => γ √(1 + ‖x‖ ^ 2 - 2 * inner ℝ x y)) ω = -γ' ‖x - ω‖ / ‖x - ω‖ * inner ℝ x u := by
    refine pd_of_line df ?_
    --> ⊢ HasDerivAt (fun t => γ √(1 + ‖x‖ ^ 2 - 2 * inner ℝ x (ω + t • u))) (-γ' ‖x - ω‖ / ‖x - ω‖ * inner ℝ x u) 0
    simp only [inner_add_right, real_inner_smul_right]
    --> ⊢ HasDerivAt (fun t => γ √(1 + ‖x‖ ^ 2 - 2 * (inner ℝ x ω + t * inner ℝ x u))) … 0
    have a := (((((hasDerivAt_id' (0 : ℝ)).mul_const (inner ℝ x u)).const_add (inner ℝ x ω)).const_mul 2).const_sub
      (1 + ‖x‖ ^ 2)).sqrt (by simpa using (pos ω hy).ne')
    --> a : HasDerivAt (fun y => √(1 + ‖x‖ ^ 2 - 2 * (inner ℝ x ω + y * inner ℝ x u))) (-(2 * (1 * inner ℝ x u)) / (2 * √(1 + ‖x‖ ^ 2 - 2 * (inner ℝ x ω + 0 * inner ℝ x u)))) 0
    have b := (hd _ (sqrt_pos.2 (pos ω hy))).comp_of_eq 0 a (by simp)
    --> b : HasDerivAt (γ ∘ fun y => √(1 + ‖x‖ ^ 2 - 2 * (inner ℝ x ω + y * inner ℝ x u))) (γ' √(1 + ‖x‖ ^ 2 - 2 * inner ℝ x ω) * (-(2 * (1 * inner ℝ x u)) / (2 * √(1 + ‖x‖ ^ 2 - 2 * (inner ℝ x ω + 0 * inner ℝ x u))))) 0
    refine b.congr_deriv ?_
    --> ⊢ γ' √(1 + ‖x‖ ^ 2 - 2 * inner ℝ x ω) * (-(2 * (1 * inner ℝ x u)) / (2 * √(1 + ‖x‖ ^ 2 - 2 * (inner ℝ x ω + 0 * inner ℝ x u)))) = -γ' ‖x - ω‖ / ‖x - ω‖ * inner ℝ x u
    simp only [zero_mul, add_zero, e]; /-> ⊢ γ' ‖x - ω‖ * (-(2 * (1 * inner ℝ x u)) / (2 * ‖x - ω‖)) = -γ' ‖x - ω‖ / ‖x - ω‖ * inner ℝ x u -/ ring
  simp only [pd_mul df (h.diff ω), D, e, h.eul, real_inner_comm v x]; /-> ⊢ -γ' ‖x - ω‖ / ‖x - ω‖ * inner ℝ v x * f ω + γ ‖x - ω‖ * pd v f ω - inner ℝ v ω * (-γ' ‖x - ω‖ / ‖x - ω‖ * inner ℝ x ω * f ω + γ ‖x - ω‖ * (↑l * f ω) + 2 * (γ ‖x - ω‖ * f ω)) = … -/ ring

theorem hasI_one : HasI (fun _ => 1) (4 * π) := by
  refine ⟨integrable_const _, ?_⟩
  --> ⊢ ∫ (ω : Space), (fun x => 1) ω ∂solidAngle = 4 * π
  rw [integral_solidAngle continuous_const]; simp; /-> ⊢ (π + π) * (1 + 1) = 4 * π -/ ring

theorem laplace_in {x : Space} (h0 : 0 < ‖x‖) (h1 : ‖x‖ < 1) (n : ℕ) (h : Harm n H) :
    HasI (fun ω => H ω / ‖x - ω‖ ^ 3) (4 * π * H x / (1 - ‖x‖ ^ 2)) ∧
    HasI (fun ω => H ω / ‖x - ω‖) (4 * π * H x / (2 * n + 1)) ∧
    HasI (fun ω => H ω * ‖x - ω‖) (4 * π * H x / (2 * n + 1) * (‖x‖ ^ 2 / (2 * n + 3) - 1 / (2 * n - 1))) := by
  have lo (ω : Space) (hω : ‖ω‖ = 1) : 1 - ‖x‖ ≤ ‖x - ω‖ := by
    rw [norm_sub_rev, ← hω]; /-> ⊢ ‖ω‖ - ‖x‖ ≤ ‖ω - x‖ -/ exact norm_sub_norm_le _ _
  have dp (ω : Space) (hω : ‖ω‖ = 1) : 0 < ‖x - ω‖ := by linarith [lo ω hω]
  have tt (ω : Space) (hω : ‖ω‖ = 1) : inner ℝ x ω = (1 + ‖x‖ ^ 2 - ‖x - ω‖ ^ 2) / 2 := by
    rw [norm_sub_sq_real, hω]; /-> ⊢ inner ℝ x ω = (1 + ‖x‖ ^ 2 - (‖x‖ ^ 2 - 2 * inner ℝ x ω + 1 ^ 2)) / 2 -/ ring
  have r1 : 0 < 1 - ‖x‖ ^ 2 := by nlinarith
  have ex {H : Space → ℝ} (c : Continuous H) (k : ℕ) : ∃ A, HasI (fun ω => H ω / ‖x - ω‖ ^ k) A := by
    have : 0 < 1 - ‖x‖ := by linarith
    exact ⟨_, (hasI (f := fun ω => H ω / max ‖x - ω‖ (1 - ‖x‖) ^ k) (c.div (by fun_prop) fun ω => by positivity)).congr
      fun ω hω => by simp only [max_eq_left (lo ω hω)]⟩
  have ex3 {l : ℤ} {H : Space → ℝ} (h : Harm l H) : ∃ A B C, HasI (fun ω => H ω / ‖x - ω‖ ^ 3) A ∧
      HasI (fun ω => H ω / ‖x - ω‖) B ∧ HasI (fun ω => H ω * ‖x - ω‖) C ∧ ∀ B', HasI (fun ω => pd x H ω / ‖x - ω‖) B' →
      (1 - ‖x‖ ^ 2) ^ 2 * A + 2 * (l + 1) * (1 + ‖x‖ ^ 2) * B - (2 * l + 3) * C = 4 * B' := by
    have c := h.sm.continuous
    --> c : Continuous H
    obtain ⟨A, hA⟩ := ex c 3
    --> A : ℝ;  hA : HasI (fun ω => H ω / ‖x - ω‖ ^ 3) A
    obtain ⟨B, hB⟩ := ex c 1
    --> B : ℝ;  hB : HasI (fun ω => H ω / ‖x - ω‖ ^ 1) B
    simp only [pow_one] at hB
    --> hB : HasI (fun ω => H ω / ‖x - ω‖) B
    have hC := hasI (f := fun ω => H ω * ‖x - ω‖) (by fun_prop)
    --> hC : HasI (fun ω => H ω * ‖x - ω‖) (∫ (ω : Space), H ω * ‖x - ω‖ ∂solidAngle)
    refine ⟨A, B, _, hA, hB, hC, fun B' hB' => ?_⟩
    --> B' : ℝ;  hB' : HasI (fun ω => pd x H ω / ‖x - ω‖) B'
    --> ⊢ … - (2 * ↑l + 3) * ∫ (ω : Space), H ω * ‖x - ω‖ ∂solidAngle = 4 * B'
    have := ((((hA.mul ((1 - ‖x‖ ^ 2) ^ 2)).add (hB.mul (2 * (l + 1) * (1 + ‖x‖ ^ 2)))).add (hC.mul (-(2 * l + 3)))).add (hB'.mul (-4))).eq
      ((funk h0 h1 (·⁻¹) _ (fun d hd => contDiffAt_inv ℝ hd.ne') (fun d hd => hasDerivAt_inv hd.ne') h.toHom x).mul (-4)) fun ω hω => by
        --> ω : Space;  hω : ‖ω‖ = 1
        --> ⊢ (1 - ‖x‖ ^ 2) ^ 2 * (H ω / ‖x - ω‖ ^ 3) + 2 * (↑l + 1) * (1 + ‖x‖ ^ 2) * (H ω / ‖x - ω‖) + -(2 * ↑l + 3) * (H ω * ‖x - ω‖) + -4 * (pd x H ω / ‖x - ω‖) = -4 * (- -(‖x - ω‖ ^ 2)⁻¹ / ‖x - ω‖ * (inner ℝ x x - inner ℝ x ω * inner ℝ x ω) * H ω + ‖x - ω‖⁻¹ * (pd x H ω - (↑l + 2) * inner ℝ x ω * H ω))
        have := dp ω hω
        --> this : 0 < ‖x - ω‖
        simp only [tt ω hω, real_inner_self_eq_norm_sq]; field_simp; /-> ⊢ 2 ^ 2 * (H ω * ((1 - ‖x‖ ^ 2) ^ 2 + ‖x - ω‖ ^ 2 * 2 * (↑l + 1) * (1 + ‖x‖ ^ 2) + -(‖x - ω‖ ^ 4 * (2 * ↑l + 3))) + -(‖x - ω‖ ^ 2 * 4 * pd x H ω)) = -(4 * (H ω * (‖x‖ ^ 2 * 2 ^ 2 - (1 + ‖x‖ ^ 2 - ‖x - ω‖ ^ 2) ^ 2) + ‖x - ω‖ ^ 2 * 2 * (2 * pd x H ω - H ω * (1 + ‖x‖ ^ 2 - ‖x - ω‖ ^ 2) * (↑l + 2)))) -/ ring
    --> this : (1 - ‖x‖ ^ 2) ^ 2 * A + 2 * (↑l + 1) * (1 + ‖x‖ ^ 2) * B + -(2 * ↑l + 3) * ∫ (ω : Space), H ω * ‖x - ω‖ ∂solidAngle + -4 * B' = -4 * 0
    linarith
  induction n generalizing H with
  | zero =>
    --> h : Harm (↑0) H
    --> ⊢ … ∧ HasI (fun ω => H ω / ‖x - ω‖) (4 * π * H x / (2 * ↑0 + 1)) ∧ HasI (fun ω => H ω * ‖x - ω‖) (4 * π * H x / (2 * ↑0 + 1) * (‖x‖ ^ 2 / (2 * ↑0 + 3) - 1 / (2 * ↑0 - 1)))
    obtain ⟨A, B, C, hA, hB, hC, e⟩ := ex3 h
    --> A B C : ℝ;  hA : HasI (fun ω => H ω / ‖x - ω‖ ^ 3) A;  hB : HasI (fun ω => H ω / ‖x - ω‖) B
    --> hC : HasI (fun ω => H ω * ‖x - ω‖) C
    --> e : ∀ (B' : ℝ), HasI (fun ω => pd x H ω / ‖x - ω‖) B' → (1 - ‖x‖ ^ 2) ^ 2 * A + 2 * (↑↑0 + 1) * (1 + ‖x‖ ^ 2) * B - (2 * ↑↑0 + 3) * C = 4 * B'
    have z (v ω : Space) : pd v H ω = 0 := (h.der v).zero (by simp) ω
    have k (ω : Space) : H ω = H x := is_const_of_fderiv_eq_zero h.diff (fun y => by ext v; exact z v y) _ _
    have e3 := e 0 (by simp [HasI, z])
    --> e3 : (1 - ‖x‖ ^ 2) ^ 2 * A + 2 * (↑↑0 + 1) * (1 + ‖x‖ ^ 2) * B - (2 * ↑↑0 + 3) * C = 4 * 0
    have den (d : ℝ) (hd : 0 < d) : 0 < (d + 1) ^ 2 - ‖x‖ ^ 2 := by nlinarith
    have dd (d : ℝ) : HasDerivAt (fun d : ℝ => (d + 1) ^ 2 - ‖x‖ ^ 2) (2 * (d + 1)) d := by
      simpa using (((hasDerivAt_id' d).add_const 1).fun_pow 2).sub_const (‖x‖ ^ 2)
    have e1 := (hB.add ((funk h0 h1 (fun d => ((d + 1) ^ 2 - ‖x‖ ^ 2)⁻¹) _ (fun d hd => ContDiffAt.inv (by fun_prop) (den d hd).ne')
      (fun d hd => (dd d).inv (den d hd).ne') h.toHom x).mul 2)).eq (hasI_one.mul (H x)) fun ω hω => by
        --> ω : Space;  hω : ‖ω‖ = 1
        --> ⊢ H ω / ‖x - ω‖ + 2 * (-(-(2 * (‖x - ω‖ + 1)) / ((‖x - ω‖ + 1) ^ 2 - ‖x‖ ^ 2) ^ 2) / ‖x - ω‖ * (inner ℝ x x - inner ℝ x ω * inner ℝ x ω) * H ω + ((‖x - ω‖ + 1) ^ 2 - ‖x‖ ^ 2)⁻¹ * (pd x H ω - (↑↑0 + 2) * inner ℝ x ω * H ω)) = H x * 1
        have := dp ω hω
        --> this : 0 < ‖x - ω‖
        have := den _ this
        --> this : 0 < (‖x - ω‖ + 1) ^ 2 - ‖x‖ ^ 2
        simp only [tt ω hω, real_inner_self_eq_norm_sq, z, k ω]; push_cast; field_simp; /-> ⊢ H x * ((‖x - ω‖ + 1) ^ 2 - ‖x‖ ^ 2) ^ 2 + (H x * (‖x - ω‖ + 1) * (2 ^ 2 * ‖x‖ ^ 2 - (1 + ‖x‖ ^ 2 - ‖x - ω‖ ^ 2) ^ 2) + ‖x - ω‖ * ((‖x - ω‖ + 1) ^ 2 - ‖x‖ ^ 2) * (2 * 0 - H x * (1 + ‖x‖ ^ 2 - ‖x - ω‖ ^ 2) * (0 + 2))) = H x * ‖x - ω‖ * ((‖x - ω‖ + 1) ^ 2 - ‖x‖ ^ 2) ^ 2 -/ ring
    --> e1 : B + 2 * 0 = H x * (4 * π)
    have e2 := ((hA.mul (1 - ‖x‖ ^ 2)).add ((funk h0 h1 (fun d => (d * ((d + 1) ^ 2 - ‖x‖ ^ 2))⁻¹) _
      (fun d hd => ContDiffAt.inv (by fun_prop) (mul_pos hd (den d hd)).ne')
      (fun d hd => ((hasDerivAt_id' d).fun_mul (dd d)).inv (mul_pos hd (den d hd)).ne') h.toHom x).mul 4)).eq hB fun ω hω => by
        --> ω : Space;  hω : ‖ω‖ = 1
        --> ⊢ (1 - ‖x‖ ^ 2) * (H ω / ‖x - ω‖ ^ 3) + 4 * (-(-(1 * ((‖x - ω‖ + 1) ^ 2 - ‖x‖ ^ 2) + ‖x - ω‖ * (2 * (‖x - ω‖ + 1))) / (‖x - ω‖ * ((‖x - ω‖ + 1) ^ 2 - ‖x‖ ^ 2)) ^ 2) / ‖x - ω‖ * (inner ℝ x x - inner ℝ x ω * inner ℝ x ω) * H ω + (‖x - ω‖ * ((‖x - ω‖ + 1) ^ 2 - ‖x‖ ^ 2))⁻¹ * (pd x H ω - (↑↑0 + 2) * inner ℝ x ω * H ω)) = H ω / ‖x - ω‖
        have := dp ω hω
        --> this : 0 < ‖x - ω‖
        have := den _ this
        --> this : 0 < (‖x - ω‖ + 1) ^ 2 - ‖x‖ ^ 2
        simp only [tt ω hω, real_inner_self_eq_norm_sq, z]; push_cast; field_simp; /-> ⊢ (1 - ‖x‖ ^ 2) * H ω * ((‖x - ω‖ + 1) ^ 2 - ‖x‖ ^ 2) ^ 2 * 2 ^ 2 + 4 * (H ω * ((‖x - ω‖ + 1) ^ 2 - ‖x‖ ^ 2 + ‖x - ω‖ * (‖x - ω‖ + 1) * 2) * (‖x‖ ^ 2 * 2 ^ 2 - (1 + ‖x‖ ^ 2 - ‖x - ω‖ ^ 2) ^ 2) + ‖x - ω‖ ^ 2 * ((‖x - ω‖ + 1) ^ 2 - ‖x‖ ^ 2) * 2 * (2 * 0 - H ω * (1 + ‖x‖ ^ 2 - ‖x - ω‖ ^ 2) * (0 + 2))) = H ω * ‖x - ω‖ ^ 2 * ((‖x - ω‖ + 1) ^ 2 - ‖x‖ ^ 2) ^ 2 * 2 ^ 2 -/ ring
    --> e2 : (1 - ‖x‖ ^ 2) * A + 4 * 0 = B
    push_cast at e3 ⊢
    --> e3 : (1 - ‖x‖ ^ 2) ^ 2 * A + 2 * (0 + 1) * (1 + ‖x‖ ^ 2) * B - (2 * 0 + 3) * C = 4 * 0
    --> ⊢ … ∧ HasI (fun ω => H ω / ‖x - ω‖) (4 * π * H x / (2 * 0 + 1)) ∧ HasI (fun ω => H ω * ‖x - ω‖) (4 * π * H x / (2 * 0 + 1) * (‖x‖ ^ 2 / (2 * 0 + 3) - 1 / (2 * 0 - 1)))
    refine ⟨?_, ?_, ?_⟩
    --> ⊢ HasI (fun ω => H ω / ‖x - ω‖ ^ 3) (4 * π * H x / (1 - ‖x‖ ^ 2))
    · convert hA; field_simp; /-> ⊢ 4 * π * H x = (1 - ‖x‖ ^ 2) * A -/ linarith
    --> ⊢ HasI (fun ω => H ω / ‖x - ω‖) (4 * π * H x / (2 * 0 + 1))
    · convert hB; norm_num; /-> ⊢ 4 * π * H x = B -/ linarith
    --> ⊢ HasI (fun ω => H ω * ‖x - ω‖) (4 * π * H x / (2 * 0 + 1) * (‖x‖ ^ 2 / (2 * 0 + 3) - 1 / (2 * 0 - 1)))
    · convert hC; norm_num
      --> ⊢ 4 * π * H x * (‖x‖ ^ 2 / 3 + 1) = C
      linear_combination e3 / 3 - (1 - ‖x‖ ^ 2) / 3 * e2 - (3 + ‖x‖ ^ 2) / 3 * e1
  | succ n ih =>
    --> ih : ∀ {H : Space → ℝ}, Harm (↑n) H → HasI (fun ω => H ω / ‖x - ω‖ ^ 3) (4 * π * H x / (1 - ‖x‖ ^ 2)) ∧ HasI (fun ω => H ω / ‖x - ω‖) (4 * π * H x / (2 * ↑n + 1)) ∧ HasI (fun ω => H ω * ‖x - ω‖) (4 * π * H x / (2 * ↑n + 1) * (‖x‖ ^ 2 / (2 * ↑n + 3) - 1 / (2 * ↑n - 1)))
    --> h : Harm (↑(n + 1)) H
    --> ⊢ … ∧ HasI (fun ω => H ω / ‖x - ω‖) (4 * π * H x / (2 * ↑(n + 1) + 1)) ∧ HasI (fun ω => H ω * ‖x - ω‖) (4 * π * H x / (2 * ↑(n + 1) + 1) * (‖x‖ ^ 2 / (2 * ↑(n + 1) + 3) - 1 / (2 * ↑(n + 1) - 1)))
    obtain ⟨A, B, C, hA, hB, hC, e⟩ := ex3 h
    --> A B C : ℝ;  hA : HasI (fun ω => H ω / ‖x - ω‖ ^ 3) A;  hB : HasI (fun ω => H ω / ‖x - ω‖) B
    --> hC : HasI (fun ω => H ω * ‖x - ω‖) C
    --> e : ∀ (B' : ℝ), HasI (fun ω => pd x H ω / ‖x - ω‖) B' → (1 - ‖x‖ ^ 2) ^ 2 * A + 2 * (↑↑(n + 1) + 1) * (1 + ‖x‖ ^ 2) * B - (2 * ↑↑(n + 1) + 3) * C = 4 * B'
    obtain ⟨hA', hB', -⟩ := ih (H := pd x H) (by simpa using h.der x)
    --> hA' : HasI (fun ω => pd x H ω / ‖x - ω‖ ^ 3) (4 * π * pd x H x / (1 - ‖x‖ ^ 2))
    --> hB' : HasI (fun ω => pd x H ω / ‖x - ω‖) (4 * π * pd x H x / (2 * ↑n + 1))
    have e3 := e _ hB'
    --> e3 : (1 - ‖x‖ ^ 2) ^ 2 * A + 2 * (↑↑(n + 1) + 1) * (1 + ‖x‖ ^ 2) * B - (2 * ↑↑(n + 1) + 3) * C = 4 * (4 * π * pd x H x / (2 * ↑n + 1))
    have fk (γ γ' : ℝ → ℝ) (s : ∀ d > 0, ContDiffAt ℝ (⊤ : ℕ∞) γ d) (hd : ∀ d > 0, HasDerivAt γ (γ' d) d) :
        HasI (fun ω => -γ' ‖x - ω‖ / ‖x - ω‖ * (pd x H ω - inner ℝ x ω * (n + 1) * H ω) - γ ‖x - ω‖ * (n + 2) * (n + 1) * H ω) 0 := by
      have := HasI.sum univ fun k _ => funk h0 h1 γ γ' s hd (h.der (unit k)).toHom (unit k)
      --> this : HasI (fun x_1 => ∑ i, (-γ' ‖x - x_1‖ / ‖x - x_1‖ * (inner ℝ (unit i) x - inner ℝ (unit i) x_1 * inner ℝ x x_1) * pd (unit i) H x_1 + γ ‖x - x_1‖ * (pd (unit i) (pd (unit i) H) x_1 - (↑(↑(n + 1) - 1) + 2) * inner ℝ (unit i) x_1 * pd (unit i) H x_1))) (∑ i, 0)
      rw [sum_const_zero] at this
      --> this : HasI (fun x_1 => ∑ i, (-γ' ‖x - x_1‖ / ‖x - x_1‖ * (inner ℝ (unit i) x - inner ℝ (unit i) x_1 * inner ℝ x x_1) * pd (unit i) H x_1 + γ ‖x - x_1‖ * (pd (unit i) (pd (unit i) H) x_1 - (↑(↑(n + 1) - 1) + 2) * inner ℝ (unit i) x_1 * pd (unit i) H x_1))) 0
      refine this.congr fun ω _ => ?_
      --> ω : Space;  x✝ : ‖ω‖ = 1
      --> ⊢ ∑ i, (-γ' ‖x - ω‖ / ‖x - ω‖ * (inner ℝ (unit i) x - inner ℝ (unit i) ω * inner ℝ x ω) * pd (unit i) H ω + γ ‖x - ω‖ * (pd (unit i) (pd (unit i) H) ω - (↑(↑(n + 1) - 1) + 2) * inner ℝ (unit i) ω * pd (unit i) H ω)) = …
      have a := h.eul ω
      --> a : pd ω H ω = ↑↑(n + 1) * H ω
      have b := h.lap0 ω
      --> b : lap H ω = 0
      rw [Sphere.pd_eq_sum] at a
      --> a : ∑ k, ω.ofLp k * pd (unit k) H ω = ↑↑(n + 1) * H ω
      rw [Sphere.pd_eq_sum x]
      --> ⊢ … = -γ' ‖x - ω‖ / ‖x - ω‖ * (∑ k, x.ofLp k * pd (unit k) H ω - inner ℝ x ω * (↑n + 1) * H ω) - …
      simp only [lap, Fin.sum_univ_three, inner_unit] at a b ⊢
      --> a : ω.ofLp 0 * pd (unit 0) H ω + ω.ofLp 1 * pd (unit 1) H ω + ω.ofLp 2 * pd (unit 2) H ω = ↑↑(n + 1) * H ω
      --> b : pd (unit 0) (pd (unit 0) H) ω + pd (unit 1) (pd (unit 1) H) ω + pd (unit 2) (pd (unit 2) H) ω = 0
      --> ⊢ (long)
      push_cast at a ⊢
      --> a : ω.ofLp 0 * pd (unit 0) H ω + ω.ofLp 1 * pd (unit 1) H ω + ω.ofLp 2 * pd (unit 2) H ω = (↑n + 1) * H ω
      --> ⊢ (long)
      linear_combination γ ‖x - ω‖ * b + (γ' ‖x - ω‖ / ‖x - ω‖ * inner ℝ x ω - γ ‖x - ω‖ * (n + 2)) * a
    have e1 := (((hA.mul (1 + ‖x‖ ^ 2)).add (hB.mul (2 * n + 3))).add ((fk (·⁻¹) _ (fun d hd => contDiffAt_inv ℝ hd.ne')
      (fun d hd => hasDerivAt_inv hd.ne')).mul (2 / (n + 1)))).eq (hA'.mul (2 / (n + 1))) fun ω hω => by
        --> ω : Space;  hω : ‖ω‖ = 1
        --> ⊢ (1 + ‖x‖ ^ 2) * (H ω / ‖x - ω‖ ^ 3) + (2 * ↑n + 3) * (H ω / ‖x - ω‖) + 2 / (↑n + 1) * (- -(‖x - ω‖ ^ 2)⁻¹ / ‖x - ω‖ * (pd x H ω - inner ℝ x ω * (↑n + 1) * H ω) - ‖x - ω‖⁻¹ * (↑n + 2) * (↑n + 1) * H ω) = 2 / (↑n + 1) * (pd x H ω / ‖x - ω‖ ^ 3)
        have := dp ω hω
        --> this : 0 < ‖x - ω‖
        simp only [tt ω hω]; field_simp; /-> ⊢ H ω * (1 + ‖x‖ ^ 2 + ‖x - ω‖ ^ 2 * (2 * ↑n + 3)) * (↑n + 1) + (2 * pd x H ω - H ω * (↑n + 1) * (1 + ‖x‖ ^ 2 - ‖x - ω‖ ^ 2) - H ω * ‖x - ω‖ ^ 2 * 2 * (↑n + 1) * (↑n + 2)) = 2 * pd x H ω -/ ring
    --> e1 : (1 + ‖x‖ ^ 2) * A + (2 * ↑n + 3) * B + 2 / (↑n + 1) * 0 = 2 / (↑n + 1) * (4 * π * pd x H x / (1 - ‖x‖ ^ 2))
    simp only [h.eul] at e1 e3
    --> e1 : … = 2 / (↑n + 1) * (4 * π * (↑↑(n + 1) * H x) / (1 - ‖x‖ ^ 2))
    --> e3 : … = 4 * (4 * π * (↑↑(n + 1) * H x) / (2 * ↑n + 1))
    have e2 := (((hB.mul (1 + ‖x‖ ^ 2)).add (hC.mul (-(2 * n + 5)))).add ((fk (fun d => d) _ (fun d hd => contDiffAt_id)
      (fun d hd => hasDerivAt_id' d)).mul (-2 / (n + 1)))).eq (hB'.mul (2 / (n + 1))) fun ω hω => by
        --> ω : Space;  hω : ‖ω‖ = 1
        --> ⊢ (1 + ‖x‖ ^ 2) * (H ω / ‖x - ω‖) + -(2 * ↑n + 5) * (H ω * ‖x - ω‖) + -2 / (↑n + 1) * (-1 / ‖x - ω‖ * (pd x H ω - inner ℝ x ω * (↑n + 1) * H ω) - ‖x - ω‖ * (↑n + 2) * (↑n + 1) * H ω) = 2 / (↑n + 1) * (pd x H ω / ‖x - ω‖)
        have := dp ω hω
        --> this : 0 < ‖x - ω‖
        simp only [tt ω hω]; field_simp; /-> ⊢ H ω * (1 + ‖x‖ ^ 2 + -(‖x - ω‖ ^ 2 * (2 * ↑n + 5))) * (↑n + 1) + -(-(2 * pd x H ω - H ω * (↑n + 1) * (1 + ‖x‖ ^ 2 - ‖x - ω‖ ^ 2)) - H ω * ‖x - ω‖ ^ 2 * 2 * (↑n + 1) * (↑n + 2)) = 2 * pd x H ω -/ ring
    --> e2 : (1 + ‖x‖ ^ 2) * B + -(2 * ↑n + 5) * C + -2 / (↑n + 1) * 0 = 2 / (↑n + 1) * (4 * π * pd x H x / (2 * ↑n + 1))
    simp only [h.eul] at e2
    --> e2 : … = 2 / (↑n + 1) * (4 * π * (↑↑(n + 1) * H x) / (2 * ↑n + 1))
    push_cast at e1 e2 e3 ⊢
    --> e1 : … = 2 / (↑n + 1) * (4 * π * ((↑n + 1) * H x) / (1 - ‖x‖ ^ 2))
    --> e2 : … = 2 / (↑n + 1) * (4 * π * ((↑n + 1) * H x) / (2 * ↑n + 1))
    --> e3 : (1 - ‖x‖ ^ 2) ^ 2 * A + 2 * (↑n + 1 + 1) * (1 + ‖x‖ ^ 2) * B - (2 * (↑n + 1) + 3) * C = 4 * (4 * π * ((↑n + 1) * H x) / (2 * ↑n + 1))
    --> ⊢ … ∧ HasI (fun ω => H ω / ‖x - ω‖) (4 * π * H x / (2 * (↑n + 1) + 1)) ∧ HasI (fun ω => H ω * ‖x - ω‖) (4 * π * H x / (2 * (↑n + 1) + 1) * (‖x‖ ^ 2 / (2 * (↑n + 1) + 3) - 1 / (2 * (↑n + 1) - 1)))
    have n1 : (2 * (n + 1) - 1 : ℝ) = 2 * n + 1 := by ring
    have a : A = 4 * π * H x / (1 - ‖x‖ ^ 2) := by
      linear_combination (norm := skip) ((1 + ‖x‖ ^ 2) * e1 - e3 + e2) / (4 * ‖x‖ ^ 2)
      field_simp; ring
    have b : B = 4 * π * H x / (2 * (n + 1) + 1) := by
      linear_combination (norm := skip) (e1 - (1 + ‖x‖ ^ 2) * a) / (2 * n + 3)
      --> ⊢ B + (2 / (↑n + 1) * (4 * π * ((↑n + 1) * H x) / (1 - ‖x‖ ^ 2)) + (1 + ‖x‖ ^ 2) * A) / (2 * ↑n + 3) - (4 * π * H x / (2 * (↑n + 1) + 1) + ((1 + ‖x‖ ^ 2) * A + (2 * ↑n + 3) * B + 2 / (↑n + 1) * 0 + (1 + ‖x‖ ^ 2) * (4 * π * H x / (1 - ‖x‖ ^ 2))) / (2 * ↑n + 3)) = 0
      field_simp; /-> ⊢ (↑n + 1) * (B * (1 - ‖x‖ ^ 2) * (2 * ↑n + 3) + (2 * 4 * π * H x + (1 - ‖x‖ ^ 2) * (1 + ‖x‖ ^ 2) * A)) * (2 * (↑n + 1) + 1) - ((↑n + 1) * 4 * π * H x * (1 - ‖x‖ ^ 2) * (2 * ↑n + 3) + (2 * (↑n + 1) + 1) * ((1 - ‖x‖ ^ 2) * ((↑n + 1) * ((1 + ‖x‖ ^ 2) * A + B * (2 * ↑n + 3)) + 2 * 0) + (↑n + 1) * 4 * π * H x * (1 + ‖x‖ ^ 2))) = (↑n + 1) * (1 - ‖x‖ ^ 2) * (2 * ↑n + 3) * (2 * (↑n + 1) + 1) * 0 -/ ring
    refine ⟨a ▸ hA, b ▸ hB, ?_⟩
    --> ⊢ HasI (fun ω => H ω * ‖x - ω‖) (4 * π * H x / (2 * (↑n + 1) + 1) * (‖x‖ ^ 2 / (2 * (↑n + 1) + 3) - 1 / (2 * (↑n + 1) - 1)))
    convert hC
    --> ⊢ 4 * π * H x / (2 * (↑n + 1) + 1) * (‖x‖ ^ 2 / (2 * (↑n + 1) + 3) - 1 / (2 * (↑n + 1) - 1)) = C
    rw [n1]
    --> ⊢ 4 * π * H x / (2 * (↑n + 1) + 1) * (‖x‖ ^ 2 / (2 * (↑n + 1) + 3) - 1 / (2 * ↑n + 1)) = C
    linear_combination (norm := skip) (e2 - (1 + ‖x‖ ^ 2) * b) / (2 * n + 5)
    --> ⊢ … + (2 / (↑n + 1) * (4 * π * ((↑n + 1) * H x) / (2 * ↑n + 1)) + (1 + ‖x‖ ^ 2) * B) / (2 * ↑n + 5) - (C + ((1 + ‖x‖ ^ 2) * B + -(2 * ↑n + 5) * C + -2 / (↑n + 1) * 0 + (1 + ‖x‖ ^ 2) * (4 * π * H x / (2 * (↑n + 1) + 1))) / (2 * ↑n + 5)) = 0
    field_simp; ring
end

def vV (K : ℕ) (r s : ℝ) : ℝ := min r s ^ K / max r s ^ (K + 1)
def vR (K : ℕ) (r s : ℝ) : ℝ := vV K r s * (min r s ^ 2 / (2 * K + 3) - max r s ^ 2 / (2 * K - 1))

theorem laplace {H : Space → ℝ} {K : ℕ} (h : Harm K H) {r s : ℝ} (hr : 0 < r) (hs : 0 < s) (ne : r ≠ s) {n : Space} (hn : ‖n‖ = 1) :
    HasI (fun ω => H ω * ‖r • n - s • ω‖⁻¹) (4 * π / (2 * K + 1) * vV K r s * H n) ∧
    HasI (fun ω => H ω * ‖r • n - s • ω‖) (4 * π / (2 * K + 1) * vR K r s * H n) := by
  wlog lt : r < s generalizing r s
  --> this : ∀ {r s : ℝ}, 0 < r → 0 < s → r ≠ s → r < s → HasI (fun ω => H ω * ‖r • n - s • ω‖⁻¹) (4 * π / (2 * ↑K + 1) * vV K r s * H n) ∧ HasI (fun ω => H ω * ‖r • n - s • ω‖) (4 * π / (2 * ↑K + 1) * vR K r s * H n)
  --> lt : ¬r < s
  · obtain ⟨a, b⟩ := this hs hr ne.symm (lt_of_le_of_ne (not_lt.1 lt) ne.symm)
    --> a : HasI (fun ω => H ω * ‖s • n - r • ω‖⁻¹) (4 * π / (2 * ↑K + 1) * vV K s r * H n)
    --> b : HasI (fun ω => H ω * ‖s • n - r • ω‖) (4 * π / (2 * ↑K + 1) * vR K s r * H n)
    have e (ω : Space) (hω : ‖ω‖ = 1) : ‖s • n - r • ω‖ = ‖r • n - s • ω‖ := by
      rw [← sq_eq_sq₀ (norm_nonneg _) (norm_nonneg _)]
      --> ⊢ ‖s • n - r • ω‖ ^ 2 = ‖r • n - s • ω‖ ^ 2
      simp only [norm_sub_sq_real, norm_smul, hn, hω, real_inner_smul_left, real_inner_smul_right]; /-> ⊢ (‖s‖ * 1) ^ 2 - 2 * (r * (s * inner ℝ n ω)) + (‖r‖ * 1) ^ 2 = (‖r‖ * 1) ^ 2 - 2 * (s * (r * inner ℝ n ω)) + (‖s‖ * 1) ^ 2 -/ ring
    simp only [vV, vR, min_comm s r, max_comm s r] at a b ⊢
    --> a : HasI (fun ω => H ω * ‖s • n - r • ω‖⁻¹) (4 * π / (2 * ↑K + 1) * (min r s ^ K / max r s ^ (K + 1)) * H n)
    --> b : HasI (fun ω => H ω * ‖s • n - r • ω‖) (4 * π / (2 * ↑K + 1) * (min r s ^ K / max r s ^ (K + 1) * (min r s ^ 2 / (2 * ↑K + 3) - max r s ^ 2 / (2 * ↑K - 1))) * H n)
    --> ⊢ HasI (fun ω => H ω * ‖r • n - s • ω‖⁻¹) (4 * π / (2 * ↑K + 1) * (min r s ^ K / max r s ^ (K + 1)) * H n) ∧ HasI (fun ω => H ω * ‖r • n - s • ω‖) (4 * π / (2 * ↑K + 1) * (min r s ^ K / max r s ^ (K + 1) * (min r s ^ 2 / (2 * ↑K + 3) - max r s ^ 2 / (2 * ↑K - 1))) * H n)
    exact ⟨a.congr fun ω hω => by rw [e ω hω], b.congr fun ω hω => by rw [e ω hω]⟩
  --> lt : r < s
  have nx : ‖(r / s) • n‖ = r / s := by rw [norm_smul, hn, mul_one, norm_of_nonneg (by positivity)]
  obtain ⟨-, a, b⟩ := laplace_in (x := (r / s) • n) (by rw [nx]; positivity) (by rwa [nx, div_lt_one hs]) K h
  --> a : HasI (fun ω => H ω / ‖(r / s) • n - ω‖) (4 * π * H ((r / s) • n) / (2 * ↑K + 1))
  --> b : HasI (fun ω => H ω * ‖(r / s) • n - ω‖) (4 * π * H ((r / s) • n) / (2 * ↑K + 1) * (‖(r / s) • n‖ ^ 2 / (2 * ↑K + 3) - 1 / (2 * ↑K - 1)))
  have e (ω : Space) : ‖r • n - s • ω‖ = s * ‖(r / s) • n - ω‖ := by
    rw [← norm_smul_of_nonneg hs.le, smul_sub, smul_smul, mul_div_cancel₀ _ hs.ne']
  simp only [nx, h.sc _ (div_pos hr hs), zpow_natCast, vV, vR, min_eq_left lt.le, max_eq_right lt.le, e, div_pow] at a b ⊢
  --> a : HasI (fun ω => H ω / ‖(r / s) • n - ω‖) (4 * π * (r ^ K / s ^ K * H n) / (2 * ↑K + 1))
  --> b : HasI (fun ω => H ω * ‖(r / s) • n - ω‖) (4 * π * (r ^ K / s ^ K * H n) / (2 * ↑K + 1) * (r ^ 2 / s ^ 2 / (2 * ↑K + 3) - 1 / (2 * ↑K - 1)))
  --> ⊢ HasI (fun ω => H ω * (s * ‖(r / s) • n - ω‖)⁻¹) (4 * π / (2 * ↑K + 1) * (r ^ K / s ^ (K + 1)) * H n) ∧ HasI (fun ω => H ω * (s * ‖(r / s) • n - ω‖)) (4 * π / (2 * ↑K + 1) * (r ^ K / s ^ (K + 1) * (r ^ 2 / (2 * ↑K + 3) - s ^ 2 / (2 * ↑K - 1))) * H n)
  constructor
  --> ⊢ HasI (fun ω => H ω * (s * ‖(r / s) • n - ω‖)⁻¹) (4 * π / (2 * ↑K + 1) * (r ^ K / s ^ (K + 1)) * H n)
  · convert a.mul s⁻¹ using 1
    --> ⊢ (fun ω => H ω * (s * ‖(r / s) • n - ω‖)⁻¹) = fun x => s⁻¹ * (H x / ‖(r / s) • n - x‖)
    · ext ω; /-> ω : Space  ⊢ H ω * (s * ‖(r / s) • n - ω‖)⁻¹ = s⁻¹ * (H ω / ‖(r / s) • n - ω‖) -/ ring
    --> ⊢ 4 * π / (2 * ↑K + 1) * (r ^ K / s ^ (K + 1)) * H n = s⁻¹ * (4 * π * (r ^ K / s ^ K * H n) / (2 * ↑K + 1))
    · field_simp; /-> ⊢ H n * s * s ^ K = s ^ (K + 1) * H n -/ ring
  --> ⊢ HasI (fun ω => H ω * (s * ‖(r / s) • n - ω‖)) (4 * π / (2 * ↑K + 1) * (r ^ K / s ^ (K + 1) * (r ^ 2 / (2 * ↑K + 3) - s ^ 2 / (2 * ↑K - 1))) * H n)
  · convert b.mul s using 1
    --> ⊢ (fun ω => H ω * (s * ‖(r / s) • n - ω‖)) = fun x => s * (H x * ‖(r / s) • n - x‖)
    · ext ω; /-> ω : Space  ⊢ H ω * (s * ‖(r / s) • n - ω‖) = s * (H ω * ‖(r / s) • n - ω‖) -/ ring
    --> ⊢ … * H n = s * (4 * π * (r ^ K / s ^ K * H n) / (2 * ↑K + 1) * (r ^ 2 / s ^ 2 / (2 * ↑K + 3) - 1 / (2 * ↑K - 1)))
    · simp only [div_eq_mul_inv _ (2 * (K : ℝ) - 1)]
      --> ⊢ 4 * π / (2 * ↑K + 1) * (r ^ K / s ^ (K + 1) * (r ^ 2 / (2 * ↑K + 3) - s ^ 2 * (2 * ↑K - 1)⁻¹)) * H n = s * (… * (r ^ 2 / s ^ 2 / (2 * ↑K + 3) - 1 * (2 * ↑K - 1)⁻¹))
      generalize (2 * (K : ℝ) - 1)⁻¹ = z
      --> z : ℝ
      --> ⊢ 4 * π / (2 * ↑K + 1) * (r ^ K / s ^ (K + 1) * (r ^ 2 / (2 * ↑K + 3) - s ^ 2 * z)) * H n = s * (… * (r ^ 2 / s ^ 2 / (2 * ↑K + 3) - 1 * z))
      field_simp; /-> ⊢ s * (r ^ 2 - (2 * ↑K + 3) * s ^ 2 * z) * H n * s ^ K = s ^ (K + 1) * (r ^ 2 - (2 * ↑K + 3) * s ^ 2 * z) * H n -/ ring

end Ni
end
end

-- Module Ang
section
noncomputable section
namespace Ni
open QM QM.Harmonic Real Finset Numerics

def zm (m : ℕ) : ℤ := if m % 2 = 0 then (m / 2 : ℕ) else -((m + 1) / 2 : ℕ)
def Y (l m : ℕ) : Space → ℝ := solidHarmonic l (zm m)

section
variable {l m k n K Q : ℕ}
theorem zm_mem : zm m ∈ Icc (-l : ℤ) l ↔ m ≤ 2 * l := by rw [mem_Icc, zm]; /-> ⊢ (-↑l ≤ if m % 2 = 0 then ↑(m / 2) else -↑((m + 1) / 2)) ∧ (if m % 2 = 0 then ↑(m / 2) else -↑((m + 1) / 2)) ≤ ↑l ↔ m ≤ 2 * l -/ split_ifs <;> omega
theorem zm_inj : zm m = zm n ↔ m = n := by unfold zm; /-> ⊢ ((if m % 2 = 0 then ↑(m / 2) else -↑((m + 1) / 2)) = if n % 2 = 0 then ↑(n / 2) else -↑((n + 1) / 2)) ↔ m = n -/ split_ifs <;> omega
theorem zm_zero : zm m = 0 ↔ m = 0 := zm_inj (n := 0)
theorem zm_abs (m : ℕ) : (zm m).natAbs = mab m := by unfold zm mab; /-> ⊢ (if m % 2 = 0 then ↑(m / 2) else -↑((m + 1) / 2)).natAbs = (m + 1) / 2 -/ split_ifs <;> omega
theorem zm_surj (z : ℤ) : ∃ m, zm m = z := ⟨if 0 ≤ z then 2 * z.natAbs else 2 * z.natAbs - 1, by unfold zm; /-> ⊢ (if (if 0 ≤ z then 2 * z.natAbs else 2 * z.natAbs - 1) % 2 = 0 then ↑((if 0 ≤ z then 2 * z.natAbs else 2 * z.natAbs - 1) / 2) else -↑(((if 0 ≤ z then 2 * z.natAbs else 2 * z.natAbs - 1) + 1) / 2)) = z -/ split_ifs <;> omega⟩
theorem sum_zm (l : ℕ) (f : ℤ → ℝ) : ∑ z ∈ Icc (-l : ℤ) l, f z = ∑ m ∈ range (2 * l + 1), f (zm m) := by
  refine (sum_nbij zm (fun m h => zm_mem.2 (by grind)) (fun _ _ _ _ => zm_inj.1) (fun z h => ?_) fun _ _ => rfl).symm
  --> z : ℤ;  h : z ∈ ↑(Icc (-↑l) ↑l)  ⊢ z ∈ zm '' ↑(range (2 * l + 1))
  obtain ⟨m, rfl⟩ := zm_surj z
  --> m : ℕ;  h : zm m ∈ ↑(Icc (-↑l) ↑l)  ⊢ zm m ∈ zm '' ↑(range (2 * l + 1))
  exact ⟨m, by have := zm_mem.1 h; simp; omega, rfl⟩

@[fun_prop] theorem Y_cont (l m : ℕ) : Continuous (Y l m) := continuous_solidHarmonic _ _
theorem Y_harm (h : m ≤ 2 * l) : Harm l (Y l m) :=
  ⟨⟨contDiff_solidHarmonic _ _, fun t _ x => solidHarmonic_smul (zm_mem.2 h) t x⟩, lap_solidHarmonic _ _⟩
theorem Y_orth (h : m ≤ 2 * l) (h' : n ≤ 2 * k) : HasI (fun ω => Y l m ω * Y k n ω) (if l = k ∧ m = n then 1 else 0) :=
  ⟨integrable_solidAngle (by fun_prop), by simpa only [zm_inj, Y] using solidHarmonic_orthonormal (zm_mem.2 h) (zm_mem.2 h')⟩

def G (l m k n K Q : ℕ) : ℝ := ∫ ω, Y l m ω * Y k n ω * Y K Q ω ∂solidAngle

theorem G_sel (h : m ≤ 2 * l) (h' : n ≤ 2 * k) (hQ : Q ≤ 2 * K) (s : gsel l k K ≠ 1) : G l m k n K Q = 0 := by
  have c : ((l + k : ℤ) < K ∨ (l + k + K : ℤ) % 2 = 1) ∨ (l + K : ℤ) < k ∨ (k + K : ℤ) < l := by
    unfold gsel at s; /-> s : (if (l + k + K) % 2 = 0 ∧ l ≤ k + K ∧ k ≤ l + K ∧ K ≤ l + k then 1 else 0) ≠ 1 -/ split_ifs at s <;> omega
  rcases c with c | c | c
  --> c : ↑l + ↑k < ↑K ∨ (↑l + ↑k + ↑K) % 2 = 1
  · exact (hom_orth ((Y_harm h).mul (Y_harm h').1) (Y_harm hQ) c).2
  --> c : ↑l + ↑K < ↑k
  · exact ((hom_orth ((Y_harm h).mul (Y_harm hQ).1) (Y_harm h') (.inl c)).congr fun _ _ => by ring).2
  --> c : ↑k + ↑K < ↑l
  · exact ((hom_orth ((Y_harm h').mul (Y_harm hQ).1) (Y_harm h) (.inl c)).congr fun _ _ => by ring).2

theorem Y_coef (M : ℕ) (c : ℕ → ℕ → ℝ) (h : m ≤ 2 * l) :
    HasI (fun ω => Y l m ω * ∑ K ∈ range M, ∑ Q ∈ range (2 * K + 1), c K Q * Y K Q ω) (if l < M then c l m else 0) := by
  convert HasI.sum (range M) fun K _ => HasI.sum (range (2 * K + 1)) fun Q hQ => (Y_orth h (k := K) (n := Q) (by grind)).mul (c K Q) using 1
  --> ⊢ … = fun x => ∑ i ∈ range M, ∑ i_1 ∈ range (2 * i + 1), c i i_1 * (Y l m x * Y i i_1 x)
  · ext ω; simp only [mul_sum]; congr! 2; /-> ω : Space;  a✝¹ : x✝¹ ∈ range M;  a✝ : x✝ ∈ range (2 * x✝¹ + 1)  ⊢ Y l m ω * (c x✝¹ x✝ * Y x✝¹ x✝ ω) = c x✝¹ x✝ * (Y l m ω * Y x✝¹ x✝ ω) -/ ring
  --> ⊢ (if l < M then c l m else 0) = ∑ i ∈ range M, ∑ i_1 ∈ range (2 * i + 1), c i i_1 * if l = i ∧ m = i_1 then 1 else 0
  · simp [ite_and, h]

theorem Y_mul (h : m ≤ 2 * l) (h' : n ≤ 2 * k) {M : ℕ} (hM : l + k < M) : ∀ᵐ ω ∂solidAngle,
    Y l m ω * Y k n ω = ∑ K ∈ range M, ∑ Q ∈ range (2 * K + 1), G l m k n K Q * Y K Q ω := by
  refine (solidHarmonic_basis.complete (fun ω => Y l m ω * Y k n ω - ∑ K ∈ range M, ∑ Q ∈ range (2 * K + 1), G l m k n K Q * Y K Q ω)
    (Sphere.memLp (by fun_prop)) ?_).mono fun ω => sub_eq_zero.1
  --> ⊢ ∀ (i : (l : ℕ) × ↥(Icc (-↑l) ↑l)), ∫ (x : Space), solidHarmonic i.fst (↑i.snd) x * (Y l m x * Y k n x - ∑ K ∈ range M, ∑ Q ∈ range (2 * K + 1), G l m k n K Q * Y K Q x) ∂solidAngle = 0
  rintro ⟨K, z, hz⟩
  --> K : ℕ;  z : ℤ;  hz : z ∈ Icc (-↑K) ↑K
  --> ⊢ ∫ (x : Space), solidHarmonic ⟨K, ⟨z, hz⟩⟩.fst (↑⟨K, ⟨z, hz⟩⟩.snd) x * … ∂solidAngle = 0
  obtain ⟨Q, rfl⟩ := zm_surj z
  --> Q : ℕ;  hz : zm Q ∈ Icc (-↑K) ↑K
  --> ⊢ ∫ (x : Space), solidHarmonic ⟨K, ⟨zm Q, hz⟩⟩.fst (↑⟨K, ⟨zm Q, hz⟩⟩.snd) x * … ∂solidAngle = 0
  have hQ := zm_mem.1 hz
  --> hQ : Q ≤ 2 * K
  refine (((hasI (f := fun ω => Y l m ω * Y k n ω * Y K Q ω) (by fun_prop)).add ((Y_coef M (G l m k n) hQ).mul (-1))).congr
    fun ω _ => by simp only [Y]; ring).2.trans ?_
  --> ⊢ (∫ (ω : Space), Y l m ω * Y k n ω * Y K Q ω ∂solidAngle + -1 * if K < M then G l m k n K Q else 0) = 0
  change G l m k n K Q + _ = 0
  --> ⊢ (G l m k n K Q + -1 * if K < M then G l m k n K Q else 0) = 0
  split_ifs with c
  --> c : K < M  ⊢ G l m k n K Q + -1 * G l m k n K Q = 0
  · ring
  --> c : ¬K < M  ⊢ G l m k n K Q + -1 * 0 = 0
  · rw [G_sel h h' hQ (by unfold gsel; split_ifs <;> omega)]; /-> ⊢ 0 + -1 * 0 = 0 -/ ring

inductive TP (n : ℕ) : (ℝ → ℝ) → Prop
  | base (k : ℤ) (c a : ℝ) : k.natAbs ≤ n → TP n fun θ => c * cos (k * θ + a)
  | add {f g} : TP n f → TP n g → TP n fun θ => f θ + g θ

variable {f g : ℝ → ℝ}
theorem TP.mono (h : TP n f) (c : n ≤ m) (e : ∀ θ, g θ = f θ) : TP m g := by
  rw [funext e]; clear e
  --> ⊢ TP m f
  induction h with
  --> k : ℤ;  c' a : ℝ;  h : k.natAbs ≤ n  ⊢ TP m fun θ => c' * cos (↑k * θ + a)
  | base k c' a h => exact .base _ _ _ (by omega)
  --> a✝¹ : TP n f✝;  a✝ : TP n g✝;  a : TP m f✝;  b : TP m g✝  ⊢ TP m fun θ => f✝ θ + g✝ θ
  | add _ _ a b => exact a.add b
theorem TP.mul (h : TP n f) (h' : TP m g) : TP (n + m) fun θ => f θ * g θ := by
  induction h with
  --> a✝¹ : TP n f✝;  a✝ : TP n g✝;  a : TP (n + m) fun θ => f✝ θ * g θ;  b : TP (n + m) fun θ => g✝ θ * g θ
  --> ⊢ TP (n + m) fun θ => (fun θ => f✝ θ + g✝ θ) θ * g θ
  | add _ _ a b => exact (a.add b).mono le_rfl fun _ => by ring
  --> k : ℤ;  c a : ℝ;  h : k.natAbs ≤ n  ⊢ TP (n + m) fun θ => (fun θ => c * cos (↑k * θ + a)) θ * g θ
  | base k c a h => induction h' with
    --> a✝¹ : TP m f✝;  a✝ : TP m g✝;  a : TP (n + m) fun θ => (fun θ => c * cos (↑k * θ + a✝²)) θ * f✝ θ
    --> b : TP (n + m) fun θ => (fun θ => c * cos (↑k * θ + a✝²)) θ * g✝ θ
    --> ⊢ TP (n + m) fun θ => (fun θ => c * cos (↑k * θ + a✝²)) θ * (fun θ => f✝ θ + g✝ θ) θ
    | add _ _ a b => exact (a.add b).mono le_rfl fun _ => by ring
    | base j d b h' =>
      --> j : ℤ;  d b : ℝ;  h' : j.natAbs ≤ m
      --> ⊢ TP (n + m) fun θ => (fun θ => c * cos (↑k * θ + a)) θ * (fun θ => d * cos (↑j * θ + b)) θ
      refine ((TP.base (n := n + m) (k - j) (c * d / 2) (a - b) (by omega)).add (.base (k + j) (c * d / 2) (a + b) (by omega))).mono le_rfl fun θ => ?_
      --> θ : ℝ  ⊢ … = c * d / 2 * cos (↑(k - j) * θ + (a - b)) + c * d / 2 * cos (↑(k + j) * θ + (a + b))
      have := two_mul_cos_mul_cos (k * θ + a) (j * θ + b)
      --> this : 2 * cos (↑k * θ + a) * cos (↑j * θ + b) = cos (↑k * θ + a - (↑j * θ + b)) + cos (↑k * θ + a + (↑j * θ + b))
      push_cast; /-> ⊢ c * cos (↑k * θ + a) * (d * cos (↑j * θ + b)) = c * d / 2 * cos ((↑k - ↑j) * θ + (a - b)) + c * d / 2 * cos ((↑k + ↑j) * θ + (a + b)) -/ linear_combination (norm := ring_nf) c * d / 2 * this
theorem TP.const (c : ℝ) : TP 0 fun _ => c := (TP.base 0 c 0 le_rfl).mono le_rfl (by simp)
theorem TP.cs : TP 1 cos := (TP.base 1 1 0 le_rfl).mono le_rfl (by simp)
theorem TP.sn : TP 1 sin := (TP.base 1 (-1) (π / 2) le_rfl).mono le_rfl (by simp [cos_add])

theorem sum_qth (k : ℤ) (h : k.natAbs < 369) (a : ℝ) : ∑ j ∈ range 369, cos (k * qth j + a) = if k = 0 then 369 * cos a else 0 := by
  split_ifs with c
  --> c : k = 0  ⊢ ∑ j ∈ range 369, cos (↑k * qth j + a) = 369 * cos a
  · simp [c]
  --> c : ¬k = 0  ⊢ ∑ j ∈ range 369, cos (↑k * qth j + a) = 0
  have s : sin (k * π / 369) ≠ 0 := fun e => by
    --> e : sin (↑k * π / 369) = 0  ⊢ False
    obtain ⟨n, hn⟩ := sin_eq_zero_iff.1 e
    --> n : ℤ;  hn : ↑n * π = ↑k * π / 369
    have : n * 369 = k := by field_simp at hn; /-> hn : ↑n * 369 = ↑k -/ exact_mod_cast hn
    omega
  refine mul_left_cancel₀ (mul_ne_zero two_ne_zero s) ?_
  --> ⊢ 2 * sin (↑k * π / 369) * ∑ j ∈ range 369, cos (↑k * qth j + a) = 2 * sin (↑k * π / 369) * 0
  rw [mul_sum, sum_congr rfl (g := fun j => sin (k * qth (j + 1) + a - k * π / 369) - sin (k * qth j + a - k * π / 369)),
    sum_range_sub fun j => sin (k * qth j + a - k * π / 369)]
  --> ⊢ sin (↑k * qth 369 + a - ↑k * π / 369) - sin (↑k * qth 0 + a - ↑k * π / 369) = 2 * sin (↑k * π / 369) * 0
  · rw [← sin_add_int_mul_two_pi (k * qth 0 + a - _) k]; simp only [qth]; push_cast; /-> ⊢ sin (↑k * (2 * π * 369 / 369) + a - ↑k * π / 369) - sin (↑k * (2 * π * 0 / 369) + a - ↑k * π / 369 + ↑k * (2 * π)) = 2 * sin (↑k * π / 369) * 0 -/ ring_nf
  --> ⊢ ∀ x ∈ range 369, 2 * sin (↑k * π / 369) * cos (↑k * qth x + a) = sin (↑k * qth (x + 1) + a - ↑k * π / 369) - sin (↑k * qth x + a - ↑k * π / 369)
  · intro j _; rw [sin_sub_sin]; simp only [qth]; push_cast; /-> j : ℕ;  a✝ : j ∈ range 369  ⊢ 2 * sin (↑k * π / 369) * cos (↑k * (2 * π * ↑j / 369) + a) = 2 * sin ((↑k * (2 * π * (↑j + 1) / 369) + a - ↑k * π / 369 - (↑k * (2 * π * ↑j / 369) + a - ↑k * π / 369)) / 2) * cos ((↑k * (2 * π * (↑j + 1) / 369) + a - ↑k * π / 369 + (↑k * (2 * π * ↑j / 369) + a - ↑k * π / 369)) / 2) -/ ring_nf

def qw0 (j : ℕ) : ℝ := ∫ θ in 0..π, (∑ i ∈ range 369, cos ((i - 184 : ℝ) * (θ - qth j))) / 369

theorem qw_eq (j : ℕ) : qw j = sin (qth j) * qw0 j := by
  rw [qw0, intervalIntegral.integral_div, intervalIntegral.integral_finsetSum fun _ _ => Continuous.intervalIntegrable (by fun_prop) .., qw, qsin]
  --> ⊢ sin (qth j) * ((∑ i ∈ range 369, if i = 184 then π else (sin ((↑i - 184) * (π - qth j)) + sin ((↑i - 184) * qth j)) / (↑i - 184)) / 369) = sin (qth j) * ((∑ i ∈ range 369, ∫ (x : ℝ) in 0..π, cos ((↑i - 184) * (x - qth j))) / 369)
  congr 2
  --> ⊢ … = ∑ i ∈ range 369, …
  refine sum_congr rfl fun i _ => ?_
  --> i : ℕ;  x✝ : i ∈ range 369  ⊢ (if i = 184 then π else …) = …
  split_ifs with c
  --> c : i = 184  ⊢ π = ∫ (x : ℝ) in 0..π, cos ((↑i - 184) * (x - qth j))
  · simp [c]
  --> c : ¬i = 184
  --> ⊢ (sin ((↑i - 184) * (π - qth j)) + sin ((↑i - 184) * qth j)) / (↑i - 184) = ∫ (x : ℝ) in 0..π, cos ((↑i - 184) * (x - qth j))
  have : (i - 184 : ℝ) ≠ 0 := sub_ne_zero.2 (by exact_mod_cast c)
  rw [intervalIntegral.integral_comp_sub_right (fun θ => cos ((i - 184 : ℝ) * θ)), intervalIntegral.integral_comp_mul_left cos this]
  --> ⊢ … = (↑i - 184)⁻¹ • ∫ (x : ℝ) in (↑i - 184) * (0 - qth j)..(↑i - 184) * (π - qth j), cos x
  simp; /-> ⊢ … = (↑i - 184)⁻¹ * (sin ((↑i - 184) * (π - qth j)) + sin ((↑i - 184) * qth j)) -/ ring

theorem TP.cont (h : TP n f) : Continuous f := by induction h <;> fun_prop

theorem TP.quad (h : TP 184 f) : ∫ θ in 0..π, f θ = ∑ j ∈ range 369, qw0 j * f (qth j) := by
  simp only [qw0, ← intervalIntegral.integral_mul_const]
  --> ⊢ ∫ (θ : ℝ) in 0..π, f θ = ∑ j ∈ range 369, ∫ (x : ℝ) in 0..π, (∑ i ∈ range 369, cos ((↑i - 184) * (x - qth j))) / 369 * f (qth j)
  rw [← intervalIntegral.integral_finsetSum fun _ _ => Continuous.intervalIntegrable (by fun_prop) ..]
  --> ⊢ ∫ (θ : ℝ) in 0..π, f θ = ∫ (x : ℝ) in 0..π, ∑ i ∈ range 369, (∑ i_1 ∈ range 369, cos ((↑i_1 - 184) * (x - qth i))) / 369 * f (qth i)
  congr 1; ext θ
  --> θ : ℝ
  --> ⊢ f θ = ∑ i ∈ range 369, (∑ i_1 ∈ range 369, cos ((↑i_1 - 184) * (θ - qth i))) / 369 * f (qth i)
  induction h with
  --> a✝¹ : TP 184 f✝;  a✝ : TP 184 g✝
  --> a : f✝ θ = ∑ i ∈ range 369, (∑ i_1 ∈ range 369, cos ((↑i_1 - 184) * (θ - qth i))) / 369 * f✝ (qth i)
  --> b : g✝ θ = ∑ i ∈ range 369, (∑ i_1 ∈ range 369, cos ((↑i_1 - 184) * (θ - qth i))) / 369 * g✝ (qth i)
  --> ⊢ (fun θ => f✝ θ + g✝ θ) θ = ∑ i ∈ range 369, … * (fun θ => f✝ θ + g✝ θ) (qth i)
  | add _ _ a b => simp only [mul_add, sum_add_distrib, ← a, ← b]
  | base k c a h =>
    --> k : ℤ;  c a : ℝ;  h : k.natAbs ≤ 184
    --> ⊢ (fun θ => c * cos (↑k * θ + a)) θ = ∑ i ∈ range 369, … * (fun θ => c * cos (↑k * θ + a)) (qth i)
    simp only [sum_div, sum_mul]
    --> ⊢ c * cos (↑k * θ + a) = ∑ x ∈ range 369, ∑ i ∈ range 369, cos ((↑i - 184) * (θ - qth x)) / 369 * (c * cos (↑k * qth x + a))
    rw [sum_comm, sum_congr rfl (g := fun i => (if i = (184 + k).toNat then c * cos (k * θ + a) / 2 else 0) + if i = (184 - k).toNat then c * cos (k * θ + a) / 2 else 0)]
    --> ⊢ c * cos (↑k * θ + a) = ∑ i ∈ range 369, ((if i = (184 + k).toNat then c * cos (↑k * θ + a) / 2 else 0) + if i = (184 - k).toNat then c * cos (↑k * θ + a) / 2 else 0)
    · rw [sum_add_distrib, sum_ite_eq', sum_ite_eq', if_pos (mem_range.2 (by omega)), if_pos (mem_range.2 (by omega))]; /-> ⊢ c * cos (↑k * θ + a) = c * cos (↑k * θ + a) / 2 + c * cos (↑k * θ + a) / 2 -/ ring
    --> ⊢ ∀ x ∈ range 369, ∑ x_1 ∈ range 369, cos ((↑x - 184) * (θ - qth x_1)) / 369 * (c * cos (↑k * qth x_1 + a)) = (if x = (184 + k).toNat then c * cos (↑k * θ + a) / 2 else 0) + if x = (184 - k).toNat then c * cos (↑k * θ + a) / 2 else 0
    intro i hi
    --> i : ℕ;  hi : i ∈ range 369
    --> ⊢ ∑ x ∈ range 369, cos ((↑i - 184) * (θ - qth x)) / 369 * (c * cos (↑k * qth x + a)) = (if i = (184 + k).toNat then c * cos (↑k * θ + a) / 2 else 0) + if i = (184 - k).toNat then c * cos (↑k * θ + a) / 2 else 0
    rw [mem_range] at hi
    --> hi : i < 369
    trans c / 738 * ∑ j ∈ range 369, cos ((k - (i - 184) : ℤ) * qth j + ((i - 184 : ℤ) * θ + a)) +
      c / 738 * ∑ j ∈ range 369, cos ((k - (184 - i) : ℤ) * qth j + ((184 - i : ℤ) * θ + a))
    --> ⊢ … = c / 738 * ∑ j ∈ range 369, cos (↑(k - (↑i - 184)) * qth j + (↑(↑i - 184) * θ + a)) + c / 738 * ∑ j ∈ range 369, cos (↑(k - (184 - ↑i)) * qth j + (↑(184 - ↑i) * θ + a))
    · simp only [mul_sum, ← sum_add_distrib]
      --> ⊢ … = ∑ x ∈ range 369, (c / 738 * cos (↑(k - (↑i - 184)) * qth x + (↑(↑i - 184) * θ + a)) + c / 738 * cos (↑(k - (184 - ↑i)) * qth x + (↑(184 - ↑i) * θ + a)))
      refine sum_congr rfl fun j _ => ?_
      --> j : ℕ;  x✝ : j ∈ range 369
      --> ⊢ cos ((↑i - 184) * (θ - qth j)) / 369 * (c * cos (↑k * qth j + a)) = c / 738 * cos (↑(k - (↑i - 184)) * qth j + (↑(↑i - 184) * θ + a)) + c / 738 * cos (↑(k - (184 - ↑i)) * qth j + (↑(184 - ↑i) * θ + a))
      have := two_mul_cos_mul_cos (k * qth j + a) ((i - 184 : ℝ) * (θ - qth j))
      --> this : 2 * cos (↑k * qth j + a) * cos ((↑i - 184) * (θ - qth j)) = cos (↑k * qth j + a - (↑i - 184) * (θ - qth j)) + cos (↑k * qth j + a + (↑i - 184) * (θ - qth j))
      push_cast; /-> ⊢ … = c / 738 * cos ((↑k - (↑i - 184)) * qth j + ((↑i - 184) * θ + a)) + c / 738 * cos ((↑k - (184 - ↑i)) * qth j + ((184 - ↑i) * θ + a)) -/ linear_combination (norm := ring_nf) c / 738 * this
    --> ⊢ c / 738 * ∑ j ∈ range 369, cos (↑(k - (↑i - 184)) * qth j + (↑(↑i - 184) * θ + a)) + c / 738 * ∑ j ∈ range 369, cos (↑(k - (184 - ↑i)) * qth j + (↑(184 - ↑i) * θ + a)) = …
    rw [sum_qth _ (by omega), sum_qth _ (by omega)]
    --> ⊢ ((c / 738 * if k - (↑i - 184) = 0 then 369 * cos (↑(↑i - 184) * θ + a) else 0) + c / 738 * if k - (184 - ↑i) = 0 then 369 * cos (↑(184 - ↑i) * θ + a) else 0) = …
    congr 1 <;> split_ifs with p q <;> first | omega | (rw [← sub_eq_zero.1 p]; ring) | ring

def Th (l u : ℕ) (θ : ℝ) : ℝ := ysc l u * (legendreFactor u (cos θ) 1 (l - u) * sin θ ^ u)

theorem Theta_eq (l u j : ℕ) : Theta l u j = Th l u (qth j) := by
  have (n : ℕ) : legF n u j = legendreFactor u (cos (qth j)) 1 n := by
    induction n using Nat.twoStepInduction with
    --> ⊢ legF 0 u j = legendreFactor u (cos (qth j)) 1 0
    | zero => rw [legF]; /-> ⊢ (if 0 = 0 then ∏ i ∈ range u, (2 * ↑i + 1) else if 0 = 1 then (2 * ↑u + 1) * qcos j * legF (0 - 1) u j else ((2 * ↑0 + ↑(2 * u) - 1) * qcos j * legF (0 - 1) u j - (↑0 + ↑(2 * u) - 1) * legF (0 - 2) u j) / ↑0) = legendreFactor u (cos (qth j)) 1 0 -/ simp [legendreFactor]
    --> ⊢ legF 1 u j = legendreFactor u (cos (qth j)) 1 1
    | one => rw [legF, legF]; simp [legendreFactor, qcos]
    --> a : legF n u j = legendreFactor u (cos (qth j)) 1 n
    --> b : legF (n + 1) u j = legendreFactor u (cos (qth j)) 1 (n + 1)
    --> ⊢ legF (n + 2) u j = legendreFactor u (cos (qth j)) 1 (n + 2)
    | more n a b => rw [legF]; simp [legendreFactor, qcos, a, b]; /-> ⊢ ((2 * (↑n + 2) + 2 * ↑u - 1) * cos (qth j) * legendreFactor u (cos (qth j)) 1 (n + 1) - (↑n + 2 + 2 * ↑u - 1) * legendreFactor u (cos (qth j)) 1 n) / (↑n + 2) = ((2 * ↑n + 2 * ↑u + 3) * cos (qth j) * legendreFactor u (cos (qth j)) 1 (n + 1) - (↑n + 2 * ↑u + 1) * legendreFactor u (cos (qth j)) 1 n) / (↑n + 2) -/ ring
  rw [Theta, this]; /-> ⊢ ysc l u * (legendreFactor u (cos (qth j)) 1 (l - u) * qsin j ^ u) = Th l u (qth j) -/ rfl

theorem Th_tp {u : ℕ} (h : u ≤ l) : TP l (Th l u) := by
  have a (n : ℕ) : TP n fun θ => legendreFactor u (cos θ) 1 n := by
    induction n using Nat.twoStepInduction with
    --> ⊢ TP 0 fun θ => legendreFactor u (cos θ) 1 0
    | zero => exact .const _
    --> ⊢ TP 1 fun θ => legendreFactor u (cos θ) 1 1
    | one => exact ((TP.const _).mul .cs).mul (.const _)
    | more n a b =>
      --> a : TP n fun θ => legendreFactor u (cos θ) 1 n
      --> b : TP (n + 1) fun θ => legendreFactor u (cos θ) 1 (n + 1)
      --> ⊢ TP (n + 2) fun θ => legendreFactor u (cos θ) 1 (n + 2)
      exact ((((TP.const ((2 * n + 2 * u + 3) / (n + 2))).mul (b.mul .cs))).add
        (((TP.const (-(n + 2 * u + 1) / (n + 2))).mul a).mono (by omega) fun _ => rfl)).mono (by omega) fun θ => by rw [legendreFactor]; /-> θ : ℝ  ⊢ ((2 * ↑n + 2 * ↑u + 3) * cos θ * legendreFactor u (cos θ) 1 (n + 1) - (↑n + 2 * ↑u + 1) * 1 * legendreFactor u (cos θ) 1 n) / (↑n + 2) = (2 * ↑n + 2 * ↑u + 3) / (↑n + 2) * (legendreFactor u (cos θ) 1 (n + 1) * cos θ) + -(↑n + 2 * ↑u + 1) / (↑n + 2) * legendreFactor u (cos θ) 1 n -/ ring
  have b (n : ℕ) : TP n fun θ => sin θ ^ n := by
    induction n with
    --> ⊢ TP 0 fun θ => sin θ ^ 0
    | zero => simpa using TP.const 1
    --> a : TP n fun θ => sin θ ^ n  ⊢ TP (n + 1) fun θ => sin θ ^ (n + 1)
    | succ n a => exact (a.mul .sn).mono le_rfl fun _ => by ring
  exact ((TP.const (ysc l u)).mul ((a (l - u)).mul (b u))).mono (by omega) fun _ => rfl

theorem Y_dir (l m : ℕ) (θ φ : ℝ) : Y l m (direction θ φ) = Th l (mab m) θ * trig (zm m) φ := by
  have : mab m = 0 ↔ m = 0 := by unfold mab; /-> ⊢ (m + 1) / 2 = 0 ↔ m = 0 -/ omega
  simp only [Y, solid_eq, raw, planar_direction]
  --> ⊢ scale l (zm m) * (legendreFactor (zm m).natAbs ((direction θ φ).ofLp 2) (‖direction θ φ‖ ^ 2) (l - (zm m).natAbs) * (sin θ ^ (zm m).natAbs * trig (zm m) φ)) = Th l (mab m) θ * trig (zm m) φ
  simp only [Th, ysc, scale, zm_abs, zm_zero, this, Sphere.norm_direction, one_pow]
  --> ⊢ √((2 * ↑l + 1) * ↑(l - mab m).factorial / ((if m = 0 then 4 else 2) * π * ↑(l + mab m).factorial)) * (legendreFactor (mab m) ((direction θ φ).ofLp 2) 1 (l - mab m) * (sin θ ^ mab m * trig (zm m) φ)) = √((2 * ↑l + 1) * ↑(l - mab m).factorial / ((if m = 0 then 4 else 2) * π * ↑(l + mab m).factorial)) * (legendreFactor (mab m) (cos θ) 1 (l - mab m) * sin θ ^ mab m) * trig (zm m) φ
  simp only [direction, Matrix.cons_val]; /-> ⊢ … * (… * (sin θ ^ mab m * trig (zm m) φ)) = √((2 * ↑l + 1) * ↑(l - mab m).factorial / ((if m = 0 then 4 else 2) * π * ↑(l + mab m).factorial)) * (legendreFactor (mab m) (cos θ) 1 (l - mab m) * sin θ ^ mab m) * trig (zm m) φ -/ ring

theorem trig_zm (m : ℕ) (φ : ℝ) : trig (zm m) φ = if m % 2 = 0 then cos (mab m * φ) else sin (mab m * φ) := by
  split_ifs with c
  --> c : m % 2 = 0  ⊢ trig (zm m) φ = cos (↑(mab m) * φ)
  · have : zm m = mab m := by unfold zm mab; split_ifs; /-> ⊢ ↑(m / 2) = ↑((m + 1) / 2) -/ omega
    simp [trig, this]
  --> c : ¬m % 2 = 0  ⊢ trig (zm m) φ = sin (↑(mab m) * φ)
  · have : zm m = -mab m := by unfold zm mab; split_ifs; /-> ⊢ -↑((m + 1) / 2) = -↑((m + 1) / 2) -/ omega
    rw [trig, this, if_neg (by unfold mab; omega)]; /-> ⊢ cos (↑(-↑(mab m)) * φ + π / 2) = sin (↑(mab m) * φ) -/ simp [cos_add]

theorem trig_mul (m n : ℕ) (φ : ℝ) : trig (zm m) φ * trig (zm n) φ = ∑ t ∈ range 2, qcf m n t * trig (zm (qq m n t)) φ := by
  wlog h : n ≤ m generalizing m n
  --> this : ∀ (m n : ℕ), n ≤ m → trig (zm m) φ * trig (zm n) φ = ∑ t ∈ range 2, qcf m n t * trig (zm (qq m n t)) φ
  --> h : ¬n ≤ m
  · rw [mul_comm, this n m (by omega)]
    --> ⊢ ∑ t ∈ range 2, qcf n m t * trig (zm (qq n m t)) φ = ∑ t ∈ range 2, qcf m n t * trig (zm (qq m n t)) φ
    simp only [qcf, qq, add_comm, max_comm, and_comm, eq_comm (a := mab n)]
  --> h : n ≤ m
  have le : mab n ≤ mab m := by unfold mab; /-> ⊢ (n + 1) / 2 ≤ (m + 1) / 2 -/ omega
  have a0 : mab (qq m n 0) = mab m + mab n := by simp only [qq, mab, if_true]; /-> ⊢ (2 * ((m + 1) / 2 + (n + 1) / 2) - (m + n) % 2 + 1) / 2 = (m + 1) / 2 + (n + 1) / 2 -/ omega
  have a1 : mab (qq m n 1) = mab m - mab n := by simp only [qq, mab, one_ne_zero, if_false]; /-> ⊢ (2 * ((m + 1) / 2 - (n + 1) / 2 + ((n + 1) / 2 - (m + 1) / 2)) - (m + n) % 2 + 1) / 2 = (m + 1) / 2 - (n + 1) / 2 -/ omega
  have b0 : qq m n 0 % 2 = (m + n) % 2 := by simp only [qq, mab, if_true]; /-> ⊢ (2 * ((m + 1) / 2 + (n + 1) / 2) - (m + n) % 2) % 2 = (m + n) % 2 -/ omega
  have b1 : qq m n 1 % 2 = if mab m = mab n then 0 else (m + n) % 2 := by split_ifs with c <;> simp only [qq, mab, one_ne_zero, if_false] at * <;> omega
  simp only [sum_range_succ, sum_range_zero, trig_zm, a0, a1, b0, b1, qcf, max_eq_left h, Nat.cast_sub le, Nat.cast_add, add_mul, sub_mul, cos_add, cos_sub, sin_add, sin_sub, Nat.add_mod m n]
  rcases Nat.mod_two_eq_zero_or_one m with p | p <;> rcases Nat.mod_two_eq_zero_or_one n with q | q <;>
    by_cases e : mab m = mab n <;> simp only [p, q, e] <;> norm_num <;> ring

theorem G_eq (h : m ≤ 2 * l) (h' : n ≤ 2 * k) (hQ : Q ≤ 2 * K) (b : l + k + K ≤ 183) :
    G l m k n K Q = ∑ t ∈ range 2, if Q = qq m n t then gnt l m k n K t else 0 := by
  by_cases s : gsel l k K = 1
  swap
  --> s : ¬gsel l k K = 1
  · simp [G_sel h h' hQ s, gnt, s]
  --> s : gsel l k K = 1
  have q := ((TP.sn.mul (((Th_tp (l := l) (u := mab m) (by unfold mab; omega)).mul (Th_tp (l := k) (u := mab n) (by unfold mab; omega))).mul
    (Th_tp (l := K) (u := mab Q) (by unfold mab; omega)))).mono (m := 184) (by omega) fun _ => rfl).quad
  --> q : ∫ (θ : ℝ) in 0..π, sin θ * (Th l (mab m) θ * Th k (mab n) θ * Th K (mab Q) θ) = ∑ j ∈ range 369, qw0 j * (sin (qth j) * (Th l (mab m) (qth j) * Th k (mab n) (qth j) * Th K (mab Q) (qth j)))
  rw [G, integral_solidAngle (by fun_prop)]
  --> ⊢ ∫ (θ : ℝ) in 0..π, ∫ (φ : ℝ) in -π..π, sin θ * (Y l m (direction θ φ) * Y k n (direction θ φ) * Y K Q (direction θ φ)) = …
  trans (∫ θ in 0..π, sin θ * (Th l (mab m) θ * Th k (mab n) θ * Th K (mab Q) θ)) * ∫ φ in -π..π, trig (zm m) φ * trig (zm n) φ * trig (zm Q) φ
  --> ⊢ … = (∫ (θ : ℝ) in 0..π, sin θ * (Th l (mab m) θ * Th k (mab n) θ * Th K (mab Q) θ)) * ∫ (φ : ℝ) in -π..π, trig (zm m) φ * trig (zm n) φ * trig (zm Q) φ
  · rw [← intervalIntegral.integral_mul_const]; simp only [← intervalIntegral.integral_const_mul, Y_dir]; congr! 4; /-> x✝¹ x✝ : ℝ  ⊢ sin x✝¹ * (Th l (mab m) x✝¹ * trig (zm m) x✝ * (Th k (mab n) x✝¹ * trig (zm n) x✝) * (Th K (mab Q) x✝¹ * trig (zm Q) x✝)) = sin x✝¹ * (Th l (mab m) x✝¹ * Th k (mab n) x✝¹ * Th K (mab Q) x✝¹) * (trig (zm m) x✝ * trig (zm n) x✝ * trig (zm Q) x✝) -/ ring
  --> ⊢ (∫ (θ : ℝ) in 0..π, sin θ * (Th l (mab m) θ * Th k (mab n) θ * Th K (mab Q) θ)) * ∫ (φ : ℝ) in -π..π, trig (zm m) φ * trig (zm n) φ * trig (zm Q) φ = …
  simp only [q, trig_mul m n, sum_mul (range 2)]
  --> ⊢ (∑ j ∈ range 369, qw0 j * (sin (qth j) * (Th l (mab m) (qth j) * Th k (mab n) (qth j) * Th K (mab Q) (qth j)))) * ∫ (φ : ℝ) in -π..π, ∑ i ∈ range 2, qcf m n i * trig (zm (qq m n i)) φ * trig (zm Q) φ = …
  rw [intervalIntegral.integral_finsetSum fun _ _ => Continuous.intervalIntegrable (by unfold trig; fun_prop) .., mul_sum]
  --> ⊢ ∑ i ∈ range 2, … * ∫ (x : ℝ) in -π..π, qcf m n i * trig (zm (qq m n i)) x * trig (zm Q) x = …
  refine sum_congr rfl fun t _ => ?_
  --> t : ℕ;  x✝ : t ∈ range 2
  --> ⊢ … * ∫ (x : ℝ) in -π..π, qcf m n t * trig (zm (qq m n t)) x * trig (zm Q) x = …
  simp only [mul_assoc (qcf m n t), intervalIntegral.integral_const_mul, integral_trig, zm_inj, zm_zero]
  --> ⊢ … * (qcf m n t * if qq m n t = Q then (if qq m n t = 0 then 2 else 1) * π else 0) = …
  by_cases e : Q = qq m n t
  --> e : Q = qq m n t
  · subst e
    --> hQ : qq m n t ≤ 2 * K
    --> q : ∫ (θ : ℝ) in 0..π, sin θ * (Th l (mab m) θ * Th k (mab n) θ * Th K (mab (qq m n t)) θ) = ∑ j ∈ range 369, qw0 j * (sin (qth j) * (… * Th K (mab (qq m n t)) (qth j)))
    --> ⊢ (∑ j ∈ range 369, qw0 j * (sin (qth j) * (… * Th K (mab (qq m n t)) (qth j)))) * (qcf m n t * if qq m n t = qq m n t then (if qq m n t = 0 then 2 else 1) * π else 0) = if qq m n t = qq m n t then gnt l m k n K t else 0
    simp only [if_true, gnt, h, h', hQ, s, and_self, Theta_eq, qw_eq]
    --> ⊢ … * (qcf m n t * ((if qq m n t = 0 then 2 else 1) * π)) = qcf m n t * ((if qq m n t = 0 then 2 else 1) * π) * ∑ x ∈ range 369, sin (qth x) * qw0 x * (Th l (mab m) (qth x) * Th k (mab n) (qth x) * Th K (mab (qq m n t)) (qth x))
    rw [mul_comm]; congr 1; /-> ⊢ ∑ j ∈ range 369, … = … -/ exact sum_congr rfl fun _ _ => by ring
  --> e : ¬Q = qq m n t
  · simp [e, Ne.symm e]

/-- The angular factor of multipole `K`, for the densities `Y l m * Y k n` and `Y l' m' * Y k' n'`. -/
def AngK (K l m k n l' m' k' n' : ℕ) : ℝ := 4 * π / (2 * K + 1) *
  ∑ t ∈ range 2, ∑ u ∈ range 2, if qq m n t = qq m' n' u then gnt l m k n K t * gnt l' m' k' n' K u else 0

theorem AngK_eq {l' m' k' n' : ℕ} (h : m ≤ 2 * l) (h' : n ≤ 2 * k) (g : m' ≤ 2 * l') (g' : n' ≤ 2 * k')
    (b : l + k + K ≤ 183) (b' : l' + k' + K ≤ 183) :
    AngK K l m k n l' m' k' n' = 4 * π / (2 * K + 1) * ∑ Q ∈ range (2 * K + 1), G l m k n K Q * G l' m' k' n' K Q := by
  rw [AngK, sum_congr (s₁ := range (2 * K + 1)) rfl fun Q hQ => by rw [G_eq h h' (by grind) b, G_eq g g' (by grind) b', sum_mul_sum]]
  --> ⊢ (4 * π / (2 * ↑K + 1) * ∑ t ∈ range 2, ∑ u ∈ range 2, if qq m n t = qq m' n' u then gnt l m k n K t * gnt l' m' k' n' K u else 0) = 4 * π / (2 * ↑K + 1) * ∑ Q ∈ range (2 * K + 1), ∑ i ∈ range 2, ∑ j ∈ range 2, (if Q = qq m n i then gnt l m k n K i else 0) * if Q = qq m' n' j then gnt l' m' k' n' K j else 0
  rw [sum_comm (s := range (2 * K + 1))]; congr! 2 with t
  --> t : ℕ;  a✝ : t ∈ range 2
  --> ⊢ (∑ u ∈ range 2, …) = ∑ x ∈ range (2 * K + 1), ∑ j ∈ range 2, (if x = qq m n t then gnt l m k n K t else 0) * if x = qq m' n' j then gnt l' m' k' n' K j else 0
  rw [sum_comm]; congr! 1 with u
  --> u : ℕ;  a✝ : u ∈ range 2
  --> ⊢ (if qq m n t = qq m' n' u then … else 0) = ∑ x ∈ range (2 * K + 1), … * if x = qq m' n' u then gnt l' m' k' n' K u else 0
  simp only [ite_mul, zero_mul, sum_ite_eq', mem_range]
  --> ⊢ … = if qq m n t < 2 * K + 1 then gnt l m k n K t * if qq m n t = qq m' n' u then gnt l' m' k' n' K u else 0 else 0
  by_cases c : qq m n t ≤ 2 * K
  --> c : qq m n t ≤ 2 * K
  · simp [Nat.lt_succ_of_le c]
  --> c : ¬qq m n t ≤ 2 * K
  · simp [gnt, c]
end

def hat (x : Space) : Space := ‖x‖⁻¹ • x
@[fun_prop] theorem hat_meas : Measurable hat := by unfold hat; fun_prop
theorem norm_rs {r : ℝ} {ω : Space} (h : 0 < r) (k : ‖ω‖ = 1) : ‖r • ω‖ = r := by rw [norm_smul_of_nonneg h.le, k, mul_one]
theorem hat_rs {r : ℝ} {ω : Space} (h : 0 < r) (k : ‖ω‖ = 1) : hat (r • ω) = ω := by rw [hat, norm_rs h k, inv_smul_smul₀ h.ne']

theorem hat_bdd {A : Space → ℝ} (h : Continuous A) : ∃ C, ∀ x, |A (hat x)| ≤ C := by
  obtain ⟨C, hC⟩ := (isCompact_closedBall (0 : Space) 1).exists_bound_of_continuousOn h.continuousOn
  exact ⟨C, fun x => hC _ (by simp [hat, norm_smul, inv_mul_le_one])⟩

theorem rapid_bdd {f g : Space → ℝ} (h : Rapid f) (m : Measurable g) (b : ∃ C, ∀ x, |g x| ≤ C) : Rapid fun x => f x * g x := by
  obtain ⟨C, hC⟩ := b
  --> C : ℝ;  hC : ∀ (x : Space), |g x| ≤ C
  refine ⟨h.measurable.mul m, fun n => ?_⟩
  --> n : ℕ  ⊢ ∃ C, ∀ (x : Space), (1 + ‖x‖) ^ n * |f x * g x| ≤ C
  obtain ⟨D, hD⟩ := h.decay n
  --> D : ℝ;  hD : ∀ (x : Space), (1 + ‖x‖) ^ n * |f x| ≤ D
  refine ⟨D * C, fun x => ?_⟩
  --> x : Space  ⊢ (1 + ‖x‖) ^ n * |f x * g x| ≤ D * C
  rw [abs_mul, ← mul_assoc]
  --> ⊢ (1 + ‖x‖) ^ n * |f x| * |g x| ≤ D * C
  exact mul_le_mul (hD x) (hC x) (abs_nonneg _) (le_trans (by positivity) (hD x))

theorem rapid_hat {f A : Space → ℝ} (h : Rapid f) (c : Continuous A) : Rapid fun x => f x * A (hat x) :=
  rapid_bdd h (by fun_prop) (hat_bdd c)

theorem int_polar {f : Space → ℝ} (hf : Integrable f) (R : ℝ → ℝ) (A : Space → ℝ)
    (e : ∀ r > 0, ∀ ω, ‖ω‖ = 1 → f (r • ω) = R r * A ω) : ∫ x, f x = (∫ r in Set.Ioi 0, r ^ 2 * R r) * ∫ ω, A ω ∂solidAngle := …  -- left out, as it's much like another proof

structure Ker (k : ℝ → ℝ) (v : ℕ → ℝ → ℝ → ℝ) : Prop where
  one : ∀ g : Space → ℝ, Rapid g → ∀ x, Integrable fun y => g y * k ‖x - y‖
  two : ∀ f g : Space → ℝ, Rapid f → Rapid g → Integrable fun p : Space × Space => f p.1 * g p.2 * k ‖p.1 - p.2‖
  eig : ∀ K Q, Q ≤ 2 * K → ∀ r > 0, ∀ s > 0, r ≠ s → ∀ n, ‖n‖ = 1 →
    HasI (fun ω => Y K Q ω * k ‖r • n - s • ω‖) (4 * π / (2 * K + 1) * v K r s * Y K Q n)

theorem kerV : Ker (·⁻¹) vV :=
  ⟨fun g h x => by simp only [← div_eq_mul_inv]; fun_prop, fun f g a b => by simp only [← div_eq_mul_inv]; /-> ⊢ Integrable (fun p => f p.1 * g p.2 / ‖p.1 - p.2‖) volume -/ fun_prop,
    fun _ _ h _ a _ b c _ d => (laplace (Y_harm h) a b c d).1⟩
theorem kerR : Ker (fun r => r) vR :=
  ⟨fun g h x => by fun_prop, fun f g a b => by fun_prop, fun _ _ h _ a _ b c _ d => (laplace (Y_harm h) a b c d).2⟩

def Rad (v : ℝ → ℝ → ℝ) (ρ σ : ℝ → ℝ) : ℝ := ∫ r in Set.Ioi 0, ρ r * ∫ s in Set.Ioi 0, σ s * v r s
def two (k : ℝ → ℝ) (f g : Space → ℝ) : ℝ := ∫ p : Space × Space, f p.1 * g p.2 * k ‖p.1 - p.2‖
def orb (R : ℝ → ℝ) (l m : ℕ) (x : Space) : ℝ := R ‖x‖ * Y l m (hat x)

theorem rapid_orb {R : ℝ → ℝ} (h : Rapid fun x : Space => R ‖x‖) (l m : ℕ) : Rapid (orb R l m) := rapid_hat h (Y_cont l m)

section
variable {κ : ℝ → ℝ} {v : ℕ → ℝ → ℝ → ℝ} {ρ σ : ℝ → ℝ} {A : Space → ℝ}

theorem Ker.iter (h : Ker κ v) {f g : Space → ℝ} (a : Rapid f) (b : Rapid g) :
    Integrable (fun x => f x * ∫ y, g y * κ ‖x - y‖) ∧ Ni.two κ f g = ∫ x, f x * ∫ y, g y * κ ‖x - y‖ := by
  simp only [← integral_const_mul, ← mul_assoc]
  --> ⊢ Integrable (fun x => ∫ (a : Space), f x * g a * κ ‖x - a‖) volume ∧ Ni.two κ f g = ∫ (x : Space) (a : Space), f x * g a * κ ‖x - a‖
  exact ⟨(h.two f g a b).integral_prod_left, integral_prod _ (h.two f g a b)⟩

theorem Ker.base (h : Ker κ v) (a : Rapid fun x : Space => ρ ‖x‖) (b : Rapid fun x : Space => σ ‖x‖) (c : Continuous A) {K Q : ℕ} (hQ : Q ≤ 2 * K) :
    Ni.two κ (fun x => ρ ‖x‖ * A (hat x)) (orb σ K Q) =
      4 * π / (2 * K + 1) * (∫ ω, A ω * Y K Q ω ∂solidAngle) * Rad (v K) (fun r => r ^ 2 * ρ r) fun r => r ^ 2 * σ r := by
  obtain ⟨i, e⟩ := h.iter (rapid_hat a c) (rapid_orb b K Q)
  --> i : Integrable (fun x => ρ ‖x‖ * A (hat x) * ∫ (y : Space), orb σ K Q y * κ ‖x - y‖) volume
  --> e : Ni.two κ (fun x => ρ ‖x‖ * A (hat x)) (orb σ K Q) = ∫ (x : Space), ρ ‖x‖ * A (hat x) * ∫ (y : Space), orb σ K Q y * κ ‖x - y‖
  rw [e, int_polar i (fun r => ρ r * ∫ s in Set.Ioi 0, s ^ 2 * σ s * v K r s) (fun ω => 4 * π / (2 * K + 1) * (A ω * Y K Q ω))]
  --> ⊢ (∫ (r : ℝ) in Set.Ioi 0, r ^ 2 * (ρ r * ∫ (s : ℝ) in Set.Ioi 0, s ^ 2 * σ s * v K r s)) * ∫ (ω : Space), 4 * π / (2 * ↑K + 1) * (A ω * Y K Q ω) ∂solidAngle = …
  · rw [integral_const_mul, mul_comm, Rad]; /-> ⊢ (4 * π / (2 * ↑K + 1) * ∫ (a : Space), A a * Y K Q a ∂solidAngle) * ∫ (r : ℝ) in Set.Ioi 0, … = … * ∫ (r : ℝ) in Set.Ioi 0, r ^ 2 * ρ r * ∫ (s : ℝ) in Set.Ioi 0, s ^ 2 * σ s * v K r s -/ simp only [mul_assoc]
  --> ⊢ ∀ r > 0, ∀ (ω : Space), ‖ω‖ = 1 → ρ ‖r • ω‖ * A (hat (r • ω)) * ∫ (y : Space), orb σ K Q y * κ ‖r • ω - y‖ = (ρ r * ∫ (s : ℝ) in Set.Ioi 0, s ^ 2 * σ s * v K r s) * (4 * π / (2 * ↑K + 1) * (A ω * Y K Q ω))
  intro r hr n hn
  --> r : ℝ;  hr : r > 0;  n : Space;  hn : ‖n‖ = 1
  --> ⊢ ρ ‖r • n‖ * A (hat (r • n)) * ∫ (y : Space), orb σ K Q y * κ ‖r • n - y‖ = … * (4 * π / (2 * ↑K + 1) * (A n * Y K Q n))
  rw [norm_rs hr hn, hat_rs hr hn, integral_radius_solidAngle (h.one _ (rapid_orb b K Q) _),
    setIntegral_congr_ae measurableSet_Ioi (g := fun s => s ^ 2 * σ s * v K r s * (4 * π / (2 * K + 1) * Y K Q n)), integral_mul_const]
  --> ⊢ ρ r * A n * ((∫ (a : ℝ) in Set.Ioi 0, a ^ 2 * σ a * v K r a ∂volume) * (4 * π / (2 * ↑K + 1) * Y K Q n)) = …
  · ring
  --> ⊢ ∀ᵐ (x : ℝ), x ∈ Set.Ioi 0 → x ^ 2 * ∫ (ω : Space), orb σ K Q (x • ω) * κ ‖r • n - x • ω‖ ∂solidAngle = x ^ 2 * σ x * v K r x * (4 * π / (2 * ↑K + 1) * Y K Q n)
  filter_upwards [volume.ae_ne r] with s ne hs
  --> s : ℝ;  ne : s ≠ r;  hs : s ∈ Set.Ioi 0
  --> ⊢ s ^ 2 * ∫ (ω : Space), orb σ K Q (s • ω) * κ ‖r • n - s • ω‖ ∂solidAngle = s ^ 2 * σ s * v K r s * (4 * π / (2 * ↑K + 1) * Y K Q n)
  rw [(((h.eig K Q hQ r hr s hs ne.symm n hn).mul (σ s)).congr (g := fun ω => orb σ K Q (s • ω) * κ ‖r • n - s • ω‖) fun ω hω => by
    --> ω : Space;  hω : ‖ω‖ = 1
    --> ⊢ σ s * (Y K Q ω * κ ‖r • n - s • ω‖) = orb σ K Q (s • ω) * κ ‖r • n - s • ω‖
    rw [orb, norm_rs hs hω, hat_rs hs hω]; ring).2]
  --> ⊢ s ^ 2 * (σ s * (4 * π / (2 * ↑K + 1) * v K r s * Y K Q n)) = …
  ring

theorem Ker.four (h : Ker κ v) {R S R' S' : ℝ → ℝ} (a : Rapid fun x : Space => R ‖x‖) (b : Rapid fun x : Space => S ‖x‖)
    (a' : Rapid fun x : Space => R' ‖x‖) (b' : Rapid fun x : Space => S' ‖x‖) {l m k n l' m' k' n' M : ℕ}
    (h1 : m ≤ 2 * l) (h2 : n ≤ 2 * k) (h3 : m' ≤ 2 * l') (h4 : n' ≤ 2 * k') (hM : l' + k' < M) (u : l + k + M ≤ 184) (u' : l' + k' + M ≤ 184) :
    Ni.two κ (fun x => orb R l m x * orb S k n x) (fun x => orb R' l' m' x * orb S' k' n' x) =
      ∑ K ∈ range M, AngK K l m k n l' m' k' n' * Rad (v K) (fun r => r ^ 2 * (R r * S r)) fun r => r ^ 2 * (R' r * S' r) := by
  have p : Rapid fun x : Space => R ‖x‖ * S ‖x‖ := b.slow_mul a.slow
  have p' : Rapid fun x : Space => R' ‖x‖ * S' ‖x‖ := b'.slow_mul a'.slow
  have c : Continuous fun ω => Y l m ω * Y k n ω := by fun_prop
  have q := rapid_hat p c
  --> q : Rapid fun x => R ‖x‖ * S ‖x‖ * (Y l m (hat x) * Y k n (hat x))
  have q1 := rapid_hat p' (A := fun ω => Y l' m' ω * Y k' n' ω) (by fun_prop)
  --> q1 : Rapid fun x => R' ‖x‖ * S' ‖x‖ * (Y l' m' (hat x) * Y k' n' (hat x))
  have q2 := rapid_hat p' (A := fun ω => ∑ K ∈ range M, ∑ Q ∈ range (2 * K + 1), G l' m' k' n' K Q * Y K Q ω) (by fun_prop)
  --> q2 : Rapid fun x => R' ‖x‖ * S' ‖x‖ * ∑ K ∈ range M, ∑ Q ∈ range (2 * K + 1), G l' m' k' n' K Q * Y K Q (hat x)
  simp only [orb, mul_mul_mul_comm _ (Y _ _ _) _ (Y _ _ _)]
  --> ⊢ (Ni.two κ (fun x => R ‖x‖ * S ‖x‖ * (Y l m (hat x) * Y k n (hat x))) fun x => R' ‖x‖ * S' ‖x‖ * (Y l' m' (hat x) * Y k' n' (hat x))) = …
  trans ∑ K ∈ range M, ∑ Q ∈ range (2 * K + 1), G l' m' k' n' K Q *
    Ni.two κ (fun x => R ‖x‖ * S ‖x‖ * (Y l m (hat x) * Y k n (hat x))) (orb (fun r => R' r * S' r) K Q)
  --> ⊢ … = ∑ K ∈ range M, ∑ Q ∈ range (2 * K + 1), G l' m' k' n' K Q * Ni.two κ (fun x => R ‖x‖ * S ‖x‖ * (Y l m (hat x) * Y k n (hat x))) (orb (fun r => R' r * S' r) K Q)
  · refine ((h.iter q q1).2.trans (Eq.trans ?_ (h.iter q q2).2.symm)).trans ?_
    --> ⊢ ∫ (x : Space), … * ∫ (y : Space), R' ‖y‖ * S' ‖y‖ * (Y l' m' (hat y) * Y k' n' (hat y)) * κ ‖x - y‖ = ∫ (x : Space), … * ∫ (y : Space), (R' ‖y‖ * S' ‖y‖ * ∑ K ∈ range M, ∑ Q ∈ range (2 * K + 1), G l' m' k' n' K Q * Y K Q (hat y)) * κ ‖x - y‖
    · congr 1; ext x; congr 1
      --> x : Space
      --> ⊢ ∫ (y : Space), R' ‖y‖ * S' ‖y‖ * (Y l' m' (hat y) * Y k' n' (hat y)) * κ ‖x - y‖ = ∫ (y : Space), (R' ‖y‖ * S' ‖y‖ * ∑ K ∈ range M, ∑ Q ∈ range (2 * K + 1), G l' m' k' n' K Q * Y K Q (hat y)) * κ ‖x - y‖
      rw [integral_radius_solidAngle (h.one _ q1 x), integral_radius_solidAngle (h.one _ q2 x)]
      --> ⊢ ∫ (r : ℝ) in Set.Ioi 0, r ^ 2 * ∫ (ω : Space), R' ‖r • ω‖ * S' ‖r • ω‖ * (Y l' m' (hat (r • ω)) * Y k' n' (hat (r • ω))) * κ ‖x - r • ω‖ ∂solidAngle = ∫ (r : ℝ) in Set.Ioi 0, r ^ 2 * ∫ (ω : Space), (R' ‖r • ω‖ * S' ‖r • ω‖ * ∑ K ∈ range M, ∑ Q ∈ range (2 * K + 1), G l' m' k' n' K Q * Y K Q (hat (r • ω))) * κ ‖x - r • ω‖ ∂solidAngle
      refine setIntegral_congr_fun measurableSet_Ioi fun r hr => congrArg _ (integral_congr_ae ?_)
      --> r : ℝ;  hr : r ∈ Set.Ioi 0  ⊢ (fun ω => …) =ᵐ[solidAngle] fun ω => …
      filter_upwards [Sphere.ae_norm, Y_mul h3 h4 hM] with ω hω e
      --> ω : Space;  hω : ‖ω‖ = 1
      --> e : Y l' m' ω * Y k' n' ω = ∑ K ∈ range M, ∑ Q ∈ range (2 * K + 1), G l' m' k' n' K Q * Y K Q ω
      --> ⊢ R' ‖r • ω‖ * S' ‖r • ω‖ * (Y l' m' (hat (r • ω)) * Y k' n' (hat (r • ω))) * κ ‖x - r • ω‖ = (R' ‖r • ω‖ * S' ‖r • ω‖ * ∑ K ∈ range M, ∑ Q ∈ range (2 * K + 1), G l' m' k' n' K Q * Y K Q (hat (r • ω))) * κ ‖x - r • ω‖
      simp only [hat_rs hr hω, e]
    --> ⊢ (Ni.two κ … fun x => R' ‖x‖ * S' ‖x‖ * ∑ K ∈ range M, ∑ Q ∈ range (2 * K + 1), G l' m' k' n' K Q * Y K Q (hat x)) = …
    have i (K Q) := (h.two _ _ q (rapid_orb (R := fun r => R' r * S' r) p' K Q)).const_mul (G l' m' k' n' K Q)
    --> i : ∀ (K Q : ℕ), Integrable (fun x => G l' m' k' n' K Q * (R ‖x.1‖ * S ‖x.1‖ * (Y l m (hat x.1) * Y k n (hat x.1)) * orb (fun r => R' r * S' r) K Q x.2 * κ ‖x.1 - x.2‖)) volume
    simp only [Ni.two, ← integral_const_mul]
    --> ⊢ ∫ (p : Space × Space), R ‖p.1‖ * S ‖p.1‖ * (Y l m (hat p.1) * Y k n (hat p.1)) * (R' ‖p.2‖ * S' ‖p.2‖ * ∑ K ∈ range M, ∑ Q ∈ range (2 * K + 1), G l' m' k' n' K Q * Y K Q (hat p.2)) * κ ‖p.1 - p.2‖ = ∑ x ∈ range M, ∑ Q ∈ range (2 * x + 1), ∫ (a : Space × Space), G l' m' k' n' x Q * (R ‖a.1‖ * S ‖a.1‖ * (Y l m (hat a.1) * Y k n (hat a.1)) * orb (fun r => R' r * S' r) x Q a.2 * κ ‖a.1 - a.2‖)
    rw [sum_congr rfl fun K _ => (integral_finsetSum _ fun Q _ => i K Q).symm, ← integral_finsetSum _ fun K _ => integrable_finsetSum _ fun Q _ => i K Q]
    --> ⊢ … = ∫ (a : Space × Space), ∑ i ∈ range M, ∑ i_1 ∈ range (2 * i + 1), G l' m' k' n' i i_1 * (… * orb (fun r => R' r * S' r) i i_1 a.2 * κ ‖a.1 - a.2‖) ∂volume
    simp only [mul_sum, sum_mul, orb]; congr! 4; /-> x✝² : Space × Space;  a✝¹ : x✝¹ ∈ range M;  a✝ : x✝ ∈ range (2 * x✝¹ + 1)  ⊢ R ‖x✝².1‖ * S ‖x✝².1‖ * (Y l m (hat x✝².1) * Y k n (hat x✝².1)) * (R' ‖x✝².2‖ * S' ‖x✝².2‖ * (G l' m' k' n' x✝¹ x✝ * Y x✝¹ x✝ (hat x✝².2))) * κ ‖x✝².1 - x✝².2‖ = G l' m' k' n' x✝¹ x✝ * (R ‖x✝².1‖ * S ‖x✝².1‖ * (Y l m (hat x✝².1) * Y k n (hat x✝².1)) * (R' ‖x✝².2‖ * S' ‖x✝².2‖ * Y x✝¹ x✝ (hat x✝².2)) * κ ‖x✝².1 - x✝².2‖) -/ ring
  --> ⊢ ∑ K ∈ range M, ∑ Q ∈ range (2 * K + 1), G l' m' k' n' K Q * Ni.two κ … (orb (fun r => R' r * S' r) K Q) = …
  refine sum_congr rfl fun K hK => ?_
  --> K : ℕ;  hK : K ∈ range M
  --> ⊢ ∑ Q ∈ range (2 * K + 1), G l' m' k' n' K Q * Ni.two κ (fun x => R ‖x‖ * S ‖x‖ * (Y l m (hat x) * Y k n (hat x))) (orb (fun r => R' r * S' r) K Q) = AngK K l m k n l' m' k' n' * Rad (v K) (fun r => r ^ 2 * (R r * S r)) fun r => r ^ 2 * (R' r * S' r)
  rw [AngK_eq h1 h2 h3 h4 (by grind) (by grind), mul_sum, sum_mul]
  --> ⊢ … = ∑ i ∈ range (2 * K + 1), 4 * π / (2 * ↑K + 1) * (G l m k n K i * G l' m' k' n' K i) * …
  refine sum_congr rfl fun Q hQ => ?_
  --> Q : ℕ;  hQ : Q ∈ range (2 * K + 1)
  --> ⊢ … = 4 * π / (2 * ↑K + 1) * (G l m k n K Q * G l' m' k' n' K Q) * …
  rw [h.base (ρ := fun r => R r * S r) (σ := fun r => R' r * S' r) p p' c (by grind)]; simp only [G]; /-> ⊢ (∫ (ω : Space), Y l' m' ω * Y k' n' ω * Y K Q ω ∂solidAngle) * ((4 * π / (2 * ↑K + 1) * ∫ (ω : Space), Y l m ω * Y k n ω * Y K Q ω ∂solidAngle) * …) = 4 * π / (2 * ↑K + 1) * ((∫ (ω : Space), Y l m ω * Y k n ω * Y K Q ω ∂solidAngle) * ∫ (ω : Space), Y l' m' ω * Y k' n' ω * Y K Q ω ∂solidAngle) * Rad (v K) (fun r => r ^ 2 * (R r * S r)) fun r => r ^ 2 * (R' r * S' r) -/ ring

theorem int_orb {R S : ℝ → ℝ} {l m k n : ℕ} (h1 : m ≤ 2 * l) (h2 : n ≤ 2 * k) (i : Integrable fun x => orb R l m x * orb S k n x) :
    ∫ x, orb R l m x * orb S k n x = if l = k ∧ m = n then ∫ r in Set.Ioi 0, r ^ 2 * (R r * S r) else 0 := by
  have := integral_timesHarmonic_mul_timesHarmonic (zm_mem.2 h1) (zm_mem.2 h2) i
  --> this : ∫ (x : Space), timesHarmonic R l (zm m) x * timesHarmonic S k (zm n) x = if l = k ∧ zm m = zm n then ∫ (r : ℝ) in Set.Ioi 0, r ^ 2 * (R r * S r) else 0
  simp only [zm_inj] at this
  --> this : … = if l = k ∧ m = n then … else 0
  exact this
end

end Ni
end
end

-- Module Fem
section
noncomputable section
namespace Ni
open QM Real Finset Numerics

section
variable {X : Type*} [MeasurableSpace X] {μ : Measure X} {f g : X → ℝ} {a b : ℝ}
def Has (μ : Measure X) (f : X → ℝ) (v : ℝ) : Prop := Integrable f μ ∧ ∫ x, f x ∂μ = v
theorem Has.add (h : Has μ f a) (k : Has μ g b) : Has μ (fun x => f x + g x) (a + b) :=
  ⟨h.1.add k.1, by rw [integral_add h.1 k.1, h.2, k.2]⟩
theorem Has.sub (h : Has μ f a) (k : Has μ g b) : Has μ (fun x => f x - g x) (a - b) :=
  ⟨h.1.sub k.1, by rw [integral_sub h.1 k.1, h.2, k.2]⟩
theorem Has.mul (h : Has μ f a) (c : ℝ) : Has μ (fun x => c * f x) (c * a) :=
  ⟨h.1.const_mul c, by rw [integral_const_mul, h.2]⟩
theorem Has.sum {ι : Type*} (s : Finset ι) {f : ι → X → ℝ} {a : ι → ℝ} (h : ∀ i ∈ s, Has μ (f i) (a i)) :
    Has μ (fun x => ∑ i ∈ s, f i x) (∑ i ∈ s, a i) := …  -- left out, as it's much like another proof
theorem Has.ae (h : Has μ f a) (e : ∀ᵐ x ∂μ, f x = g x) (v : a = b) : Has μ g b :=
  ⟨h.1.congr e, by rw [← integral_congr_ae e, h.2, v]⟩
theorem Has.congr (h : Has μ f a) (e : ∀ x, f x = g x) (v : a = b) : Has μ g b := h.ae (.of_forall e) v
theorem Has.le (h : Has μ f a) (k : Has μ g b) (e : ∀ᵐ x ∂μ, f x ≤ g x) : a ≤ b := by
  rw [← h.2, ← k.2]; exact integral_mono_ae h.1 k.1 e
theorem Has.zero : Has μ (fun _ => 0) 0 := ⟨by simp, by simp⟩
theorem Has.nonneg (h : Has μ f a) (e : ∀ x, 0 ≤ f x) : 0 ≤ a := Has.zero.le h (.of_forall e)
end

theorem sum_rmul (k n : ℕ) (f : ℕ → ℝ) : ∑ p ∈ range (k * n), f p = ∑ e ∈ range n, ∑ i ∈ range k, f (k * e + i) := by
  induction n with
  | zero => simp
  | succ n ih => rw [Nat.mul_succ, sum_range_add, ih, sum_range_succ]
theorem sum408 (f : ℕ → ℝ) : ∑ p ∈ range 408, f p = ∑ e ∈ range 136, ∑ i ∈ range 3, f (3 * e + i) := sum_rmul 3 136 f
theorem sum3 (f : ℕ → ℝ) : ∑ i ∈ range 3, f i = f 0 + f 1 + f 2 := by simp [sum_range_succ]
theorem sum4 (f : ℕ → ℝ) : ∑ i ∈ range 4, f i = f 0 + f 1 + f 2 + f 3 := by simp [sum_range_succ]
theorem sum5 (f : ℕ → ℝ) : ∑ i ∈ range 5, f i = f 0 + f 1 + f 2 + f 3 + f 4 := by simp [sum_range_succ]

theorem edge_pos (e : ℕ) : 0 < edge e := by
  unfold edge; /-> ⊢ 0 < ∑ k ∈ range (e + 1), max (estep k) 1e-9 -/ exact sum_pos (fun _ _ => lt_max_of_lt_right (by norm_num)) (by simp)
theorem edge_lt (e : ℕ) : edge e < edge (e + 1) := by
  unfold edge; rw [sum_range_succ _ (e + 1)]; /-> ⊢ ∑ k ∈ range (e + 1), max (estep k) 1e-9 < ∑ x ∈ range (e + 1), max (estep x) 1e-9 + max (estep (e + 1)) 1e-9 -/ exact lt_add_of_pos_right _ (lt_max_of_lt_right (by norm_num))
theorem edge_mono : Monotone edge := monotone_nat_of_le_succ fun e => (edge_lt e).le
theorem ewid_pos (e : ℕ) : 0 < ewid e := sub_pos.2 (edge_lt e)
theorem bsc_pos (e i : ℕ) : 0 < bsc e i := by have := ewid_pos e; unfold bsc; /-> this : 0 < ewid e  ⊢ 0 < √((2 * ↑i + 1) / ewid e) -/ positivity
theorem bsc_sq (e i : ℕ) : bsc e i ^ 2 = (2 * i + 1) / ewid e := by
  have := ewid_pos e; unfold bsc; /-> this : 0 < ewid e  ⊢ √((2 * ↑i + 1) / ewid e) ^ 2 = (2 * ↑i + 1) / ewid e -/ rw [sq_sqrt (by positivity)]

def cell (e : ℕ) : Set ℝ := Set.Ioc (edge e) (edge (e + 1))
def ind (e : ℕ) : ℝ → ℝ := (cell e).indicator 1
variable {e f : ℕ} {r : ℝ}
theorem cell_pos (h : r ∈ cell e) : 0 < r := (edge_pos e).trans h.1
theorem cell_lt {s : ℝ} (h : r ∈ cell e) (k : s ∈ cell f) (l : e < f) : r < s := (h.2.trans (edge_mono l)).trans_lt k.1
theorem cell_eq (h : r ∈ cell e) (k : r ∈ cell f) : e = f :=
  le_antisymm (not_lt.1 fun l => lt_irrefl _ (cell_lt k h l)) (not_lt.1 fun l => lt_irrefl _ (cell_lt h k l))
theorem ind_on (h : r ∈ cell e) : ind e r = 1 := by simp [ind, h]
theorem ind_off (h : r ∉ cell e) : ind e r = 0 := by simp [ind, h]
theorem ind_eq (h : r ∈ cell e) (f : ℕ) : ind f r = if f = e then 1 else 0 := by
  split_ifs with k
  --> k : f = e  ⊢ ind f r = 1
  exacts [k ▸ ind_on h, ind_off fun a => k (cell_eq a h)]
theorem ind_nn (e r) : 0 ≤ ind e r := by by_cases h : r ∈ cell e <;> simp [ind, h]
@[fun_prop] theorem ind_meas (e : ℕ) : Measurable (ind e) := measurable_one.indicator measurableSet_Ioc

def stp (g : ℕ → ℝ) (r : ℝ) : ℝ := ∑ e ∈ range 136, ind e r * g e
theorem stp_on (h : r ∈ cell e) (k : e < 136) (g : ℕ → ℝ) : stp g r = g e := by simp [stp, ind_eq h, k]
theorem stp_cases (r : ℝ) : (∃ e < 136, r ∈ cell e ∧ ∀ g, stp g r = g e) ∨ ∀ g, stp g r = 0 := by
  by_cases h : ∃ e < 136, r ∈ cell e
  --> h : ∃ e < 136, r ∈ cell e
  · obtain ⟨e, k, h⟩ := h; /-> e : ℕ;  k : e < 136;  h : r ∈ cell e -/ exact .inl ⟨e, k, h, stp_on h k⟩
  --> h : ¬∃ e < 136, r ∈ cell e
  · exact .inr fun g => sum_eq_zero fun e he => by rw [ind_off fun a => h ⟨e, mem_range.1 he, a⟩, zero_mul]

abbrev HasC (e : ℕ) := Has (volume.restrict (cell e))
theorem ae_cell {P : ℝ → Prop} (h : ∀ r ∈ cell e, P r) : ∀ᵐ r ∂volume.restrict (cell e), P r :=
  ae_restrict_of_forall_mem measurableSet_Ioc h
theorem has_ftc {a b : ℝ} (l : a ≤ b) {g G : ℝ → ℝ} (c : ∀ r ∈ Set.Icc a b, ContinuousAt g r)
    (d : ∀ r ∈ Set.Icc a b, HasDerivAt G (g r) r) : Has (volume.restrict (Set.Ioc a b)) g (G b - G a) := by
  have i : IntervalIntegrable g volume a b := (continuousOn_of_forall_continuousAt c).intervalIntegrable_of_Icc l
  refine ⟨i.1, ?_⟩
  --> ⊢ ∫ (x : ℝ) in Set.Ioc a b, g x = G b - G a
  rw [← intervalIntegral.integral_of_le l, intervalIntegral.integral_eq_sub_of_hasDerivAt (by rwa [Set.uIcc_of_le l]) i]

theorem Has.ind {g : ℝ → ℝ} {v : ℝ} (h : HasC e g v) : Has volume (fun r => ind e r * g r) v := by
  have : (fun r => Ni.ind e r * g r) = (cell e).indicator g := by
    ext r; /-> r : ℝ  ⊢ Ni.ind e r * g r = (cell e).indicator g r -/ by_cases h : r ∈ cell e <;> simp [Ni.ind, h]
  rw [this]
  --> ⊢ Has volume ((cell e).indicator g) v
  exact ⟨(integrable_indicator_iff measurableSet_Ioc).2 h.1, (integral_indicator measurableSet_Ioc).trans h.2⟩

theorem stp_neg (h : r ∉ Set.Ioi 0) (g) : stp g r = 0 := by
  rcases stp_cases r with ⟨e, _, k, _⟩ | k
  --> e : ℕ;  left✝ : e < 136;  k : r ∈ cell e;  right✝ : ∀ (g : ℕ → ℝ), stp g r = g e
  exacts [absurd (cell_pos k) h, k g]

theorem has_stp {g : ℕ → ℝ → ℝ} {v : ℕ → ℝ} (h : ∀ e ∈ range 136, HasC e (g e) (v e)) :
    Has (volume.restrict (Set.Ioi 0)) (fun r => stp (g · r) r) (∑ e ∈ range 136, v e) := by
  have k := Has.sum _ fun e he => (h e he).ind
  --> k : Has volume (fun x => ∑ i ∈ range 136, ind i x * g i x) (∑ i ∈ range 136, v i)
  exact ⟨k.1.integrableOn, (setIntegral_eq_integral_of_forall_compl_eq_zero fun r hr => stp_neg hr _).trans k.2⟩

theorem has_mono (e a b : ℕ) : HasC e (fun r => r ^ a / r ^ b) (mono e a b) := by
  have p (r) (h : r ∈ Set.Icc (edge e) (edge (e + 1))) : r ≠ 0 := ((edge_pos e).trans_le h.1).ne'
  have c (r) (h : r ∈ Set.Icc (edge e) (edge (e + 1))) : ContinuousAt (fun r : ℝ => r ^ a / r ^ b) r :=
    ContinuousAt.div (by fun_prop) (by fun_prop) (pow_ne_zero _ (p r h))
  unfold mono; split_ifs with h
  --> h : a + 1 = b  ⊢ HasC e (fun r => r ^ a / r ^ b) (log (edge (e + 1) / edge e))
  · rw [log_div (edge_pos _).ne' (edge_pos _).ne']
    --> ⊢ HasC e (fun r => r ^ a / r ^ b) (log (edge (e + 1)) - log (edge e))
    refine has_ftc (edge_lt e).le c fun r hr => (hasDerivAt_log (p r hr)).congr_deriv ?_
    --> r : ℝ;  hr : r ∈ Set.Icc (edge e) (edge (e + 1))  ⊢ r⁻¹ = r ^ a / r ^ b
    have := p r hr; rw [← h]; field_simp; /-> this : r ≠ 0  ⊢ r ^ (a + 1) = r * r ^ a -/ ring
  --> h : ¬a + 1 = b
  --> ⊢ HasC e (fun r => r ^ a / r ^ b) ((edge (e + 1) ^ (a + 1) / edge (e + 1) ^ b - edge e ^ (a + 1) / edge e ^ b) / (↑a + 1 - ↑b))
  · rw [sub_div]
    --> ⊢ HasC e (fun r => r ^ a / r ^ b) (… / (↑a + 1 - ↑b) - edge e ^ (a + 1) / edge e ^ b / (↑a + 1 - ↑b))
    refine has_ftc (G := fun r => r ^ (a + 1) / r ^ b / (a + 1 - b)) (edge_lt e).le c fun r hr =>
      (((hasDerivAt_pow (a + 1) r).div (hasDerivAt_pow b r) (pow_ne_zero _ (p r hr))).div_const _).congr_deriv ?_
    --> r : ℝ;  hr : r ∈ Set.Icc (edge e) (edge (e + 1))
    --> ⊢ (↑(a + 1) * r ^ (a + 1 - 1) * r ^ b - r ^ (a + 1) * (↑b * r ^ (b - 1))) / (r ^ b) ^ 2 / (↑a + 1 - ↑b) = r ^ a / r ^ b
    have := p r hr
    --> this : r ≠ 0
    have n : (a + 1 - b : ℝ) ≠ 0 := sub_ne_zero.2 (by exact_mod_cast h)
    rw [div_eq_iff n]
    --> ⊢ … = r ^ a / r ^ b * (↑a + 1 - ↑b)
    rcases b with _ | b
    --> c : ∀ r ∈ Set.Icc (edge e) (edge (e + 1)), ContinuousAt (fun r => r ^ a / r ^ 0) r;  h : ¬a + 1 = 0
    --> n : ↑a + 1 - ↑0 ≠ 0
    --> ⊢ (↑(a + 1) * r ^ (a + 1 - 1) * r ^ 0 - r ^ (a + 1) * (↑0 * r ^ (0 - 1))) / (r ^ 0) ^ 2 = r ^ a / r ^ 0 * (↑a + 1 - ↑0)
    · simp [mul_comm]
    --> c : ∀ r ∈ Set.Icc (edge e) (edge (e + 1)), ContinuousAt (fun r => r ^ a / r ^ (b + 1)) r
    --> h : ¬a + 1 = b + 1;  n : ↑a + 1 - ↑(b + 1) ≠ 0
    --> ⊢ (↑(a + 1) * r ^ (a + 1 - 1) * r ^ (b + 1) - r ^ (a + 1) * (↑(b + 1) * r ^ (b + 1 - 1))) / (r ^ (b + 1)) ^ 2 = r ^ a / r ^ (b + 1) * (↑a + 1 - ↑(b + 1))
    · simp only [Nat.add_sub_cancel]; push_cast; field_simp; /-> ⊢ (↑a + 1) * r ^ a * r ^ (b + 1) - r ^ (a + 1) * (↑b + 1) * r ^ b = r ^ a * r ^ (b + 1) * (↑a + 1 - (↑b + 1)) -/ ring

def TT (e a f j b : ℕ) : ℝ := if e < f then mono e a 0 * mono f j b else if e = f then tri2 e a j b else 0

theorem has_TT (e a f j b : ℕ) : Has volume
    (fun p : ℝ × ℝ => if p.1 < p.2 then ind e p.1 * p.1 ^ a * (ind f p.2 * (p.2 ^ j / p.2 ^ b)) else 0) (TT e a f j b) := by
  have h1 := (has_mono e a 0).ind; simp only [pow_zero, div_one] at h1
  --> h1 : Has volume (fun r => ind e r * r ^ a) (mono e a 0)
  have h2 := (has_mono f j b).ind
  --> h2 : Has volume (fun r => ind f r * (r ^ j / r ^ b)) (mono f j b)
  have h : Has volume (fun p : ℝ × ℝ => ind e p.1 * p.1 ^ a * (ind f p.2 * (p.2 ^ j / p.2 ^ b))) (mono e a 0 * mono f j b) :=
    ⟨h1.1.mul_prod h2.1, by rw [← h1.2, ← h2.2, ← integral_prod_mul]; /-> ⊢ ∫ (x : ℝ × ℝ), (fun p => …) x = ∫ (z : ℝ × ℝ), ind e z.1 * z.1 ^ a * (ind f z.2 * (z.2 ^ j / z.2 ^ b)) ∂volume.prod volume -/ rfl⟩
  unfold TT; split_ifs with l q
  --> l : e < f  ⊢ Has volume … (mono e a 0 * mono f j b)
  · refine h.congr (fun p => ?_) rfl
    --> p : ℝ × ℝ  ⊢ … = if p.1 < p.2 then ind e p.1 * p.1 ^ a * (ind f p.2 * (p.2 ^ j / p.2 ^ b)) else 0
    by_cases x : p.1 ∈ cell e; swap; /-> x : p.1 ∉ cell e -/ simp [ind_off x]
    --> x : p.1 ∈ cell e
    by_cases y : p.2 ∈ cell f; swap; /-> y : p.2 ∉ cell f -/ simp [ind_off y]
    --> y : p.2 ∈ cell f
    rw [if_pos (cell_lt x y l)]
  --> l : ¬e < f;  q : e = f  ⊢ Has volume … (tri2 e a j b)
  · subst q
    --> h2 : Has volume (fun r => ind e r * (r ^ j / r ^ b)) (mono e j b)
    --> h : Has volume (fun p => ind e p.1 * p.1 ^ a * (ind e p.2 * (p.2 ^ j / p.2 ^ b))) (mono e a 0 * mono e j b)
    --> l : ¬e < e
    --> ⊢ Has volume (fun p => if p.1 < p.2 then ind e p.1 * p.1 ^ a * (ind e p.2 * (p.2 ^ j / p.2 ^ b)) else 0) (tri2 e a j b)
    have i : Integrable (fun p : ℝ × ℝ => if p.1 < p.2 then ind e p.1 * p.1 ^ a * (ind e p.2 * (p.2 ^ j / p.2 ^ b)) else 0) :=
      (h.1.indicator (measurableSet_lt measurable_fst measurable_snd)).congr (.of_forall fun p => by simp [Set.indicator_apply])
    refine ⟨i, (integral_prod_symm _ i).trans ((((has_mono e (a + 1 + j) b).sub ((has_mono e j b).mul (edge e ^ (a + 1)))).mul (a + 1 : ℝ)⁻¹).ind.congr (fun r => ?_) ?_).2⟩
    swap; rw [tri2]; /-> ⊢ (↑a + 1)⁻¹ * (mono e (a + 1 + j) b - edge e ^ (a + 1) * mono e j b) = (mono e (a + 1 + j) b - edge e ^ (a + 1) * mono e j b) / (↑a + 1) -/ ring
    --> r : ℝ
    --> ⊢ ind e r * ((↑a + 1)⁻¹ * (r ^ (a + 1 + j) / r ^ b - edge e ^ (a + 1) * (r ^ j / r ^ b))) = ∫ (x : ℝ), if (x, r).1 < (x, r).2 then ind e (x, r).1 * (x, r).1 ^ a * (ind e (x, r).2 * ((x, r).2 ^ j / (x, r).2 ^ b)) else 0
    by_cases y : r ∈ cell e; swap; /-> y : r ∉ cell e -/ simp [ind_off y]
    --> y : r ∈ cell e
    have : (fun x => if x < r then ind e x * x ^ a * (r ^ j / r ^ b) else 0) = (Set.Ioo (edge e) r).indicator fun x => x ^ a * (r ^ j / r ^ b) := by
      ext x; by_cases u : x < r; swap; /-> x : ℝ;  u : ¬x < r  ⊢ (if x < r then ind e x * x ^ a * (r ^ j / r ^ b) else 0) = (Set.Ioo (edge e) r).indicator (fun x => x ^ a * (r ^ j / r ^ b)) x -/ simp [u]
      --> x : ℝ;  u : x < r
      --> ⊢ (if x < r then ind e x * x ^ a * (r ^ j / r ^ b) else 0) = (Set.Ioo (edge e) r).indicator (fun x => x ^ a * (r ^ j / r ^ b)) x
      by_cases v : edge e < x
      --> v : edge e < x
      · simp [u, v, ind_on (e := e) ⟨v, u.le.trans y.2⟩]
      --> v : ¬edge e < x
      · simp [v, ind_off (e := e) fun k => v k.1]
    simp only [ind_on y, one_mul]
    --> ⊢ (↑a + 1)⁻¹ * … = ∫ (x : ℝ), if x < r then ind e x * x ^ a * (r ^ j / r ^ b) else 0
    rw [this, integral_indicator measurableSet_Ioo, ← integral_Ioc_eq_integral_Ioo, ← intervalIntegral.integral_of_le y.1.le,
      intervalIntegral.integral_mul_const, integral_pow]; /-> ⊢ … = (r ^ (a + 1) - edge e ^ (a + 1)) / (↑a + 1) * (r ^ j / r ^ b) -/ ring
  --> l : ¬e < f;  q : ¬e = f
  --> ⊢ Has volume (fun p => if p.1 < p.2 then ind e p.1 * p.1 ^ a * (ind f p.2 * (p.2 ^ j / p.2 ^ b)) else 0) 0
  · refine Has.zero.congr (fun p => ?_) rfl
    --> p : ℝ × ℝ  ⊢ 0 = if p.1 < p.2 then ind e p.1 * p.1 ^ a * (ind f p.2 * (p.2 ^ j / p.2 ^ b)) else 0
    by_cases x : p.1 ∈ cell e; swap; simp [ind_off x]
    --> x : p.1 ∈ cell e
    by_cases y : p.2 ∈ cell f; swap; simp [ind_off y]
    --> y : p.2 ∈ cell f
    rw [if_neg (cell_lt y x (by omega)).not_gt]

def kk (a w b : ℕ) (r s : ℝ) : ℝ := min r s ^ a * max r s ^ w / max r s ^ b
def KK (a w b e i f j : ℕ) : ℝ := TT e (a + i) f (j + w) b + TT f (a + j) e (i + w) b

theorem ae_ne2 : ∀ᵐ p : ℝ × ℝ, p.1 ≠ p.2 :=
  (Measure.ae_prod_iff_ae_ae (measurableSet_eq_fun measurable_fst measurable_snd).compl).2
    (.of_forall fun x => (Measure.ae_ne volume x).mono fun _ h => h.symm)

theorem has_KK (a w b e i f j : ℕ) : Has volume
    (fun p : ℝ × ℝ => ind e p.1 * p.1 ^ i * (ind f p.2 * p.2 ^ j) * kk a w b p.1 p.2) (KK a w b e i f j) := by
  have h := has_TT f (a + j) e (i + w) b
  --> h : Has volume (fun p => if p.1 < p.2 then ind f p.1 * p.1 ^ (a + j) * (ind e p.2 * (p.2 ^ (i + w) / p.2 ^ b)) else 0) (TT f (a + j) e (i + w) b)
  refine ((has_TT e (a + i) f (j + w) b).add ⟨h.1.swap, (integral_prod_swap _).trans h.2⟩).ae (ae_ne2.mono fun p n => ?_) rfl
  --> p : ℝ × ℝ;  n : p.1 ≠ p.2
  --> ⊢ (if p.1 < p.2 then ind e p.1 * p.1 ^ (a + i) * (ind f p.2 * (p.2 ^ (j + w) / p.2 ^ b)) else 0) + ((fun p => if p.1 < p.2 then ind f p.1 * p.1 ^ (a + j) * (ind e p.2 * (p.2 ^ (i + w) / p.2 ^ b)) else 0) ∘ Prod.swap) p = …
  rcases n.lt_or_gt with l | l <;> simp [kk, l, l.le, l.not_gt] <;> ring

def pw (P : ℕ → ℕ → ℝ) (r : ℝ) : ℝ := stp (fun e => ∑ k ∈ range 5, P e k * r ^ k) r
def RD (a w b : ℕ) (P Q : ℕ → ℕ → ℝ) : ℝ :=
  ∑ f ∈ range 136, ∑ j ∈ range 5, Q f j * ∑ e ∈ range 136, ∑ i ∈ range 5, P e i * KK a w b e i f j

theorem has_RD (a w b : ℕ) (P Q) : Has volume (fun p : ℝ × ℝ => pw P p.1 * pw Q p.2 * kk a w b p.1 p.2) (RD a w b P Q) := by
  refine (Has.sum _ fun f _ => Has.sum _ fun j _ => (Has.sum _ fun e _ => Has.sum _ fun i _ =>
    (has_KK a w b e i f j).mul (P e i)).mul (Q f j)).congr (fun p => ?_) rfl
  --> p : ℝ × ℝ
  --> ⊢ ∑ i ∈ range 136, ∑ i_1 ∈ range 5, Q i i_1 * ∑ i_2 ∈ range 136, ∑ i_3 ∈ range 5, P i_2 i_3 * (ind i_2 p.1 * p.1 ^ i_3 * (ind i p.2 * p.2 ^ i_1) * kk a w b p.1 p.2) = …
  have k (P r) (c : ℝ) : pw P r * c = ∑ e ∈ range 136, ∑ i ∈ range 5, P e i * (ind e r * r ^ i * c) := by
    simp only [pw, stp, mul_sum, sum_mul]; /-> ⊢ ∑ x ∈ range 136, ∑ i ∈ range 5, ind x r * (P x i * r ^ i) * c = … -/ exact sum_congr rfl fun _ _ => sum_congr rfl fun _ _ => by ring
  rw [mul_comm (pw P _), mul_assoc, k]
  --> ⊢ … = ∑ e ∈ range 136, ∑ i ∈ range 5, Q e i * (ind e p.2 * p.2 ^ i * (pw P p.1 * kk a w b p.1 p.2))
  refine sum_congr rfl fun _ _ => sum_congr rfl fun _ _ => ?_
  --> x✝² : x✝³ ∈ range 136;  x✝ : x✝¹ ∈ range 5
  --> ⊢ Q x✝³ x✝¹ * ∑ i ∈ range 136, ∑ i_1 ∈ range 5, P i i_1 * (ind i p.1 * p.1 ^ i_1 * (ind x✝³ p.2 * p.2 ^ x✝¹) * kk a w b p.1 p.2) = Q x✝³ x✝¹ * (ind x✝³ p.2 * p.2 ^ x✝¹ * (pw P p.1 * kk a w b p.1 p.2))
  rw [mul_left_comm _ (pw P _), k]; /-> ⊢ … = Q x✝³ x✝¹ * ∑ e ∈ range 136, ∑ i ∈ range 5, P e i * (ind e p.1 * p.1 ^ i * (ind x✝³ p.2 * p.2 ^ x✝¹ * kk a w b p.1 p.2)) -/ simp only [mul_assoc]

theorem RD_comm (a w b : ℕ) (P Q) : RD a w b P Q = RD a w b Q P := by
  rw [← (has_RD a w b P Q).2, ← (has_RD a w b Q P).2]
  --> ⊢ ∫ (x : ℝ × ℝ), (fun p => pw P p.1 * pw Q p.2 * kk a w b p.1 p.2) x = ∫ (x : ℝ × ℝ), (fun p => pw Q p.1 * pw P p.2 * kk a w b p.1 p.2) x
  refine (integral_prod_swap _).symm.trans (integral_congr_ae (.of_forall fun p => ?_))
  --> p : ℝ × ℝ  ⊢ (fun z => pw P z.swap.1 * pw Q z.swap.2 * kk a w b z.swap.1 z.swap.2) p = … p
  simp only [Prod.swap, kk, min_comm p.2, max_comm p.2]; /-> ⊢ pw P p.2 * pw Q p.1 * (min p.1 p.2 ^ a * max p.1 p.2 ^ w / max p.1 p.2 ^ b) = pw Q p.1 * pw P p.2 * (min p.1 p.2 ^ a * max p.1 p.2 ^ w / max p.1 p.2 ^ b) -/ ring

theorem Rad_pw {v : ℝ → ℝ → ℝ} {P Q} {x : ℝ} (h : Has volume (fun p : ℝ × ℝ => pw P p.1 * pw Q p.2 * v p.1 p.2) x) :
    Rad v (pw P) (pw Q) = x := by
  rw [← h.2, Measure.volume_eq_prod, integral_prod _ h.1, Rad, setIntegral_eq_integral_of_forall_compl_eq_zero fun r hr => by rw [pw, stp_neg hr, zero_mul]]
  --> ⊢ ∫ (x : ℝ), pw P x * ∫ (s : ℝ) in Set.Ioi 0, pw Q s * v x s = ∫ (x : ℝ) (y : ℝ), pw P (x, y).1 * pw Q (x, y).2 * v (x, y).1 (x, y).2
  congr 1; ext r
  --> r : ℝ
  --> ⊢ pw P r * ∫ (s : ℝ) in Set.Ioi 0, pw Q s * v r s = ∫ (y : ℝ), pw P (r, y).1 * pw Q (r, y).2 * v (r, y).1 (r, y).2
  rw [setIntegral_eq_integral_of_forall_compl_eq_zero fun r hr => by rw [pw, stp_neg hr, zero_mul], ← integral_const_mul]
  --> ⊢ ∫ (a : ℝ), pw P r * (pw Q a * v r a) = ∫ (y : ℝ), pw P (r, y).1 * pw Q (r, y).2 * v (r, y).1 (r, y).2
  simp only [mul_assoc]

theorem Rad_V (K P Q) : Rad (vV K) (pw P) (pw Q) = RD K 0 (K + 1) P Q :=
  Rad_pw ((has_RD ..).congr (fun p => by simp [kk, vV]) rfl)
theorem Rad_R (K : ℕ) (P Q) : Rad (vR K) (pw P) (pw Q) = RD (K + 2) 0 (K + 1) P Q / (2 * K + 3) - RD K 2 (K + 1) P Q / (2 * K - 1) :=
  Rad_pw ((((has_RD (K + 2) 0 (K + 1) P Q).mul (2 * K + 3 : ℝ)⁻¹).sub ((has_RD K 2 (K + 1) P Q).mul (2 * K - 1 : ℝ)⁻¹)).congr
    (fun p => by simp only [kk, vR, vV]; ring) (by ring))

def lg (i : ℕ) (x : ℝ) : ℝ := if i = 0 then 1 else if i = 1 then 2 * x - 1 else 6 * x ^ 2 - 6 * x + 1
@[fun_prop] theorem lg_cont (i) : Continuous (lg i) := by unfold lg; /-> ⊢ Continuous fun x => if i = 0 then 1 else if i = 1 then 2 * x - 1 else 6 * x ^ 2 - 6 * x + 1 -/ split_ifs <;> fun_prop
def bp (e i : ℕ) (r : ℝ) : ℝ := ∑ k ∈ range 3, bc e i k * r ^ k
@[fun_prop] theorem bp_cont (e i) : Continuous (bp e i) := by unfold bp; /-> ⊢ Continuous fun r => ∑ k ∈ range 3, bc e i k * r ^ k -/ fun_prop
theorem bp_eq (e i : ℕ) (x : ℝ) : bp e i (edge e + ewid e * x) = bsc e i * lg i x := by
  have := ewid_pos e
  --> this : 0 < ewid e
  have k (u v r : ℝ) : ∑ k ∈ range 3, lgc u v i k * r ^ k = lg i ((u + v * r + 1) / 2) := by
    simp only [sum3, lgc, lg]; norm_num; /-> ⊢ (((if i = 0 then 1 else if i = 1 then u else (3 * u * u - 1) / 2) + if i = 0 then 0 else if i = 1 then v * r else 3 * u * v * r) + if i = 0 then 0 else if i = 1 then 0 else 3 * v * v / 2 * r ^ 2) = if i = 0 then 1 else if i = 1 then 2 * ((u + v * r + 1) / 2) - 1 else 6 * ((u + v * r + 1) / 2) ^ 2 - 6 * ((u + v * r + 1) / 2) + 1 -/ split_ifs <;> ring
  simp only [bp, bc, mul_assoc, ← mul_sum, k]; congr 2; field_simp; /-> ⊢ -(2 * edge e) - ewid e + 2 * (edge e + ewid e * x) + ewid e = 2 * ewid e * x -/ ring

theorem has_unit (e : ℕ) {g : ℝ → ℝ} (c : Continuous g) : HasC e g (ewid e * ∫ x in (0:ℝ)..1, g (edge e + ewid e * x)) := by
  refine ⟨c.integrableOn_Ioc, ?_⟩
  --> ⊢ ∫ (x : ℝ) in cell e, g x = ewid e * ∫ (x : ℝ) in 0..1, g (edge e + ewid e * x)
  rw [intervalIntegral.mul_integral_comp_add_mul, mul_zero, add_zero, mul_one, ewid, add_sub_cancel,
    intervalIntegral.integral_of_le (edge_lt e).le]; /-> ⊢ ∫ (x : ℝ) in cell e, g x = ∫ (x : ℝ) in Set.Ioc (edge e) (edge (e + 1)), g x ∂volume -/ rfl

theorem has_bp (e : ℕ) {i j : ℕ} (hi : i < 3) (hj : j < 3) : HasC e (fun r => bp e i r * bp e j r) (if i = j then 1 else 0) := by
  refine (has_unit e (g := fun r => bp e i r * bp e j r) (by fun_prop)).congr (fun _ => rfl) ?_
  --> ⊢ ewid e * ∫ (x : ℝ) in 0..1, bp e i (edge e + ewid e * x) * bp e j (edge e + ewid e * x) = if i = j then 1 else 0
  have k : ∫ x in (0:ℝ)..1, lg i x * lg j x = if i = j then 1 / (2 * i + 1 : ℝ) else 0 := by
    have p (i x) : lg i x = ∑ k ∈ range 3, lgc (-1) 2 i k * x ^ k := by
      simp only [sum3, lgc, lg]; norm_num; /-> ⊢ (if i = 0 then 1 else if i = 1 then 2 * x - 1 else 6 * x ^ 2 - 6 * x + 1) = ((if i = 0 then 1 else if i = 1 then -1 else 1) + if i = 0 then 0 else if i = 1 then 2 * x else -(6 * x)) + if i = 0 then 0 else if i = 1 then 0 else 6 * x ^ 2 -/ split_ifs <;> ring
    simp only [p, sum_mul_sum, ← sum_product', mul_mul_mul_comm _ (_ ^ _), ← pow_add]
    --> ⊢ ∫ (x : ℝ) in 0..1, ∑ x_1 ∈ range 3 ×ˢ range 3, lgc (-1) 2 i x_1.1 * lgc (-1) 2 j x_1.2 * x ^ (x_1.1 + x_1.2) = …
    rw [intervalIntegral.integral_finset_sum fun _ _ => Continuous.intervalIntegrable (by fun_prop) _ _]
    --> ⊢ ∑ i_1 ∈ range 3 ×ˢ range 3, ∫ (x : ℝ) in 0..1, lgc (-1) 2 i i_1.1 * lgc (-1) 2 j i_1.2 * x ^ (i_1.1 + i_1.2) = …
    simp only [intervalIntegral.integral_const_mul, integral_pow, sum_product, sum3]
    interval_cases i <;> interval_cases j <;> norm_num [lgc]
  simp only [bp_eq, mul_mul_mul_comm _ (lg _ _), intervalIntegral.integral_const_mul, k]
  --> ⊢ ewid e * (bsc e i * bsc e j * if i = j then 1 / (2 * ↑i + 1) else 0) = if i = j then 1 else 0
  split_ifs with h
  --> h : i = j  ⊢ ewid e * (bsc e i * bsc e j * (1 / (2 * ↑i + 1))) = 1
  · have := ewid_pos e; rw [h, ← sq, bsc_sq]; /-> this : 0 < ewid e  ⊢ ewid e * ((2 * ↑j + 1) / ewid e * (1 / (2 * ↑j + 1))) = 1 -/ field_simp
  --> h : ¬i = j  ⊢ ewid e * (bsc e i * bsc e j * 0) = 0
  · simp

def cl (e : ℕ) (c : ℕ → ℝ) (r : ℝ) : ℝ := ∑ i ∈ range 3, c i * bp e i r
@[fun_prop] theorem cl_cont (e c) : Continuous (cl e c) := by unfold cl; /-> ⊢ Continuous fun r => ∑ i ∈ range 3, c i * bp e i r -/ fun_prop
theorem has_cl (e : ℕ) (c d : ℕ → ℝ) : HasC e (fun r => cl e c r * cl e d r) (∑ i ∈ range 3, c i * d i) :=
  (Has.sum (range 3) fun i hi => Has.sum (range 3) fun j hj => (has_bp e (mem_range.1 hi) (mem_range.1 hj)).mul (c i * d j)).congr
    (fun r => by simp only [cl, sum3]; ring) (by simp [sum3])

theorem cl_le (h : r ∈ cell e) (c : ℕ → ℝ) : |cl e c r| ≤ ∑ i ∈ range 3, |c i| * bsc e i := by
  refine (abs_sum_le_sum_abs _ _).trans (sum_le_sum fun i _ => ?_)
  --> i : ℕ;  x✝ : i ∈ range 3  ⊢ |c i * bp e i r| ≤ |c i| * bsc e i
  have w := ewid_pos e
  --> w : 0 < ewid e
  obtain ⟨x, x0, x1, rfl⟩ : ∃ x, 0 ≤ x ∧ x ≤ 1 ∧ r = edge e + ewid e * x :=
    ⟨(r - edge e) / ewid e, div_nonneg (sub_nonneg.2 h.1.le) w.le, (div_le_one w).2 (sub_le_sub_right h.2 _), by field_simp; /-> ⊢ r = edge e + (r - edge e) -/ ring⟩
  --> ⊢ |c i * bp e i (edge e + ewid e * x)| ≤ |c i| * bsc e i
  rw [abs_mul, bp_eq, abs_mul, abs_of_pos (bsc_pos e i)]
  --> ⊢ |c i| * (bsc e i * |lg i x|) ≤ |c i| * bsc e i
  refine mul_le_mul_of_nonneg_left (mul_le_of_le_one_right (bsc_pos e i).le (abs_le.2 ?_)) (abs_nonneg _)
  --> ⊢ -1 ≤ lg i x ∧ lg i x ≤ 1
  unfold lg; /-> ⊢ (-1 ≤ if i = 0 then 1 else if i = 1 then 2 * x - 1 else 6 * x ^ 2 - 6 * x + 1) ∧ (if i = 0 then 1 else if i = 1 then 2 * x - 1 else 6 * x ^ 2 - 6 * x + 1) ≤ 1 -/ split_ifs <;> constructor <;> nlinarith [sq_nonneg (2 * x - 1)]

def uf (v : ℕ → ℝ) (r : ℝ) : ℝ := stp (fun e => cl e (fun i => v (3 * e + i)) r) r
def Rf (v : ℕ → ℝ) (r : ℝ) : ℝ := uf v r / r
def dn (v w : ℕ → ℝ) (e k : ℕ) : ℝ := ∑ a ∈ range 3, ∑ b ∈ range 3,
  if a + b = k then (∑ i ∈ range 3, v (3 * e + i) * bc e i a) * ∑ i ∈ range 3, w (3 * e + i) * bc e i b else 0

theorem Rf_mul (v w r) : r ^ 2 * (Rf v r * Rf w r) = stp (fun e => cl e (fun i => v (3 * e + i)) r * cl e (fun i => w (3 * e + i)) r) r := by
  rcases stp_cases r with ⟨e, _, h, k⟩ | k <;> simp only [Rf, uf, k]
  --> e : ℕ;  left✝ : e < 136;  h : r ∈ cell e;  k : ∀ (g : ℕ → ℝ), stp g r = g e
  --> ⊢ r ^ 2 * (cl e (fun i => v (3 * e + i)) r / r * (cl e (fun i => w (3 * e + i)) r / r)) = …
  · have := cell_pos h; /-> this : 0 < r -/ field_simp
  --> k : ∀ (g : ℕ → ℝ), stp g r = 0  ⊢ r ^ 2 * (0 / r * (0 / r)) = 0
  · simp

theorem Rf_pw (v w) : (fun r => r ^ 2 * (Rf v r * Rf w r)) = pw (dn v w) := by
  ext r; rw [Rf_mul, pw]; congr 1; ext e
  --> r : ℝ;  e : ℕ
  --> ⊢ cl e (fun i => v (3 * e + i)) r * cl e (fun i => w (3 * e + i)) r = ∑ k ∈ range 5, dn v w e k * r ^ k
  simp only [cl, bp, dn, sum3, sum5]; norm_num; ring

theorem rapid_Rf (v : ℕ → ℝ) : Rapid fun x : Space => Rf v ‖x‖ := by
  simp only [Rf, uf, stp, sum_div]
  --> ⊢ Rapid fun x => ∑ i ∈ range 136, ind i ‖x‖ * cl i (fun i_1 => v (3 * i + i_1)) ‖x‖ / ‖x‖
  refine Rapid.sum _ fun e _ => ⟨by fun_prop, fun n => ⟨(1 + edge (e + 1)) ^ n * ((∑ i ∈ range 3, |v (3 * e + i)| * bsc e i) / edge e), fun x => ?_⟩⟩
  --> e : ℕ;  x✝ : e ∈ range 136;  n : ℕ;  x : Space
  --> ⊢ (1 + ‖x‖) ^ n * |ind e ‖x‖ * cl e (fun i => v (3 * e + i)) ‖x‖ / ‖x‖| ≤ (1 + edge (e + 1)) ^ n * ((∑ i ∈ range 3, |v (3 * e + i)| * bsc e i) / edge e)
  have a := edge_pos e; have b := edge_pos (e + 1)
  --> a : 0 < edge e;  b : 0 < edge (e + 1)
  have s : 0 ≤ ∑ i ∈ range 3, |v (3 * e + i)| * bsc e i := sum_nonneg fun i _ => mul_nonneg (abs_nonneg _) (bsc_pos _ _).le
  by_cases h : ‖x‖ ∈ cell e
  --> h : ‖x‖ ∈ cell e
  · rw [ind_on h, one_mul, abs_div, abs_norm]
    --> ⊢ (1 + ‖x‖) ^ n * (|cl e (fun i => v (3 * e + i)) ‖x‖| / ‖x‖) ≤ …
    gcongr
    --> ⊢ ‖x‖ ≤ edge (e + 1)
    exacts [h.2, cl_le h _, h.1.le]
  --> h : ‖x‖ ∉ cell e
  · rw [ind_off h, zero_mul, zero_div, abs_zero, mul_zero]; /-> ⊢ 0 ≤ (1 + edge (e + 1)) ^ n * ((∑ i ∈ range 3, |v (3 * e + i)| * bsc e i) / edge e) -/ positivity

def ob (v : ℕ → ℝ) (l m : ℕ) : Space → ℝ := orb (Rf v) l m
theorem rapid_ob (v l m) : Rapid (ob v l m) := rapid_orb (rapid_Rf v) l m
theorem int_ob (v w : ℕ → ℝ) {l m k n : ℕ} (h1 : m ≤ 2 * l) (h2 : n ≤ 2 * k) :
    ∫ x, ob v l m x * ob w k n x = if l = k ∧ m = n then ∑ p ∈ range 408, v p * w p else 0 := by
  refine (int_orb h1 h2 ((rapid_ob v l m).mul_slow (rapid_ob w k n).slow).integrable).trans ?_
  --> ⊢ (if l = k ∧ m = n then ∫ (r : ℝ) in Set.Ioi 0, r ^ 2 * (Rf v r * Rf w r) else 0) = …
  simp only [Rf_mul]; /-> ⊢ (if l = k ∧ m = n then ∫ (r : ℝ) in Set.Ioi 0, stp (fun e => cl e (fun i => v (3 * e + i)) r * cl e (fun i => w (3 * e + i)) r) r else 0) = … -/ rw [(has_stp fun e _ => has_cl e _ _).2, sum408]

def Ix (n : ℕ) (l : ℕ → ℕ) := (a : Fin n) × Fin (2 * l a + 1)
namespace Ix
variable {n : ℕ} {l : ℕ → ℕ}
@[irreducible] instance fin : Fintype (Ix n l) := inferInstanceAs (Fintype ((a : Fin n) × Fin (2 * l a + 1)))
instance : DecidableEq (Ix n l) := Classical.decEq _
def a (p : Ix n l) : ℕ := p.1
def m (p : Ix n l) : ℕ := p.2
theorem lt (p : Ix n l) : p.a < n := p.1.2
theorem le (p : Ix n l) : p.m ≤ 2 * l p.a := Nat.le_of_lt_succ p.2.2
theorem eq_iff (p q : Ix n l) : p = q ↔ p.a = q.a ∧ p.m = q.m := by
  refine ⟨fun h => by simp [h], fun ⟨h, k⟩ => ?_⟩
  --> x✝ : p.a = q.a ∧ p.m = q.m;  h : p.a = q.a;  k : p.m = q.m  ⊢ p = q
  obtain ⟨a, m⟩ := p; obtain ⟨b, j⟩ := q
  --> a : Fin n;  m : Fin (2 * l ↑a + 1);  b : Fin n;  j : Fin (2 * l ↑b + 1)
  --> x✝ : Ix.a ⟨a, m⟩ = Ix.a ⟨b, j⟩ ∧ Ix.m ⟨a, m⟩ = Ix.m ⟨b, j⟩;  h : Ix.a ⟨a, m⟩ = Ix.a ⟨b, j⟩
  --> k : Ix.m ⟨a, m⟩ = Ix.m ⟨b, j⟩  ⊢ ⟨a, m⟩ = ⟨b, j⟩
  obtain rfl : a = b := Fin.ext h
  --> ⊢ ⟨a, m⟩ = ⟨a, j⟩
  obtain rfl : m = j := Fin.ext k
  --> ⊢ ⟨a, m⟩ = ⟨a, m⟩
  rfl
theorem sum (f : ℕ → ℕ → ℝ) : ∑ p : Ix n l, f p.a p.m = ∑ a ∈ range n, ∑ m ∈ range (2 * l a + 1), f a m := by
  simp only [sum_range]
  --> ⊢ ∑ p, f p.a p.m = ∑ i, ∑ i_1, f ↑i ↑i_1
  rw [← Fintype.sum_sigma' fun (a : Fin n) (m : Fin (2 * l a + 1)) => f a m]
  --> ⊢ ∑ p, f p.a p.m = ∑ x, f ↑x.fst ↑x.snd
  exact @Fintype.sum_equiv (Ix n l) ((a : Fin n) × Fin (2 * l a + 1)) ℝ fin _ _ (Equiv.refl _) _ _ fun _ => rfl
end Ix

abbrev LM := Ix 89 fun l => l
abbrev TB := LM × Fin 408
def dl (n : ℕ) (k : ℕ) : ℝ := if k = n then 1 else 0
def tb (p : TB) : Space → ℝ := ob (dl p.2) p.1.a p.1.m
def vec (v : ℕ → ℝ) (l m : ℕ) (p : TB) : ℝ := if p.1.a = l ∧ p.1.m = m then v p.2 else 0

theorem sum_TB (f : ℕ → ℕ → ℕ → ℝ) : ∑ p : TB, f p.1.a p.1.m p.2 = ∑ l ∈ range 89, ∑ m ∈ range (2 * l + 1), ∑ n ∈ range 408, f l m n := by
  rw [← Ix.sum (l := fun l => l) fun l m => ∑ n ∈ range 408, f l m n, Fintype.sum_prod_type]; /-> ⊢ ∑ x, ∑ y, f (Ix.a (x, y).1) (Ix.m (x, y).1) ↑(x, y).2 = ∑ p, ∑ n ∈ range 408, f p.a p.m n -/ simp only [sum_range]

theorem sum_vec (v : ℕ → ℝ) {l m : ℕ} (hl : l < 89) (hm : m ≤ 2 * l) (f : ℕ → ℕ → ℕ → ℝ) :
    ∑ p : TB, vec v l m p * f p.1.a p.1.m p.2 = ∑ n ∈ range 408, v n * f l m n := by
  refine (sum_TB fun a b n => (if a = l ∧ b = m then v n else 0) * f a b n).trans ?_
  --> ⊢ ∑ l_1 ∈ range 89, ∑ m_1 ∈ range (2 * l_1 + 1), ∑ n ∈ range 408, (if l_1 = l ∧ m_1 = m then v n else 0) * f l_1 m_1 n = ∑ n ∈ range 408, v n * f l m n
  simp [ite_and, hl, hm]

theorem vec_dot (v w : ℕ → ℝ) {l m : ℕ} (hl : l < 89) (hm : m ≤ 2 * l) (k n : ℕ) :
    vec v l m ⬝ᵥ vec w k n = if l = k ∧ m = n then ∑ p ∈ range 408, v p * w p else 0 := by
  refine (sum_vec v hl hm fun a b p => if a = k ∧ b = n then w p else 0).trans ?_
  --> ⊢ (∑ n_1 ∈ range 408, v n_1 * if l = k ∧ m = n then w n_1 else 0) = …
  split_ifs <;> simp

theorem uf_lin (v : ℕ → ℝ) (r) : uf v r = ∑ n ∈ range 408, v n * uf (dl n) r := by
  rcases stp_cases r with ⟨e, he, h, k⟩ | k <;> simp only [uf, k]
  --> e : ℕ;  he : e < 136;  h : r ∈ cell e;  k : ∀ (g : ℕ → ℝ), stp g r = g e
  --> ⊢ cl e (fun i => v (3 * e + i)) r = ∑ x ∈ range 408, v x * cl e (fun i => dl x (3 * e + i)) r
  · simp only [cl, mul_sum]; rw [sum_comm]
    --> ⊢ ∑ x ∈ range 3, v (3 * e + x) * bp e x r = ∑ y ∈ range 3, ∑ x ∈ range 408, v x * (dl x (3 * e + y) * bp e y r)
    refine sum_congr rfl fun i hi => ?_
    --> i : ℕ;  hi : i ∈ range 3
    --> ⊢ v (3 * e + i) * bp e i r = ∑ x ∈ range 408, v x * (dl x (3 * e + i) * bp e i r)
    have : 3 * e + i < 408 := by have := mem_range.1 hi; /-> this : i < 3 -/ omega
    simp [dl, this]
  --> k : ∀ (g : ℕ → ℝ), stp g r = 0  ⊢ 0 = ∑ x ∈ range 408, v x * 0
  · simp

theorem ob_lin (v : ℕ → ℝ) {l m : ℕ} (hl : l < 89) (hm : m ≤ 2 * l) (x) : ob v l m x = ∑ p, vec v l m p * tb p x := by
  refine Eq.trans ?_ (sum_vec v hl hm fun l m n => ob (dl n) l m x).symm
  --> ⊢ ob v l m x = ∑ n ∈ range 408, v n * ob (dl n) l m x
  simp only [ob, orb, Rf]; rw [uf_lin, sum_div, sum_mul]; /-> ⊢ ∑ i ∈ range 408, v i * uf (dl i) ‖x‖ / ‖x‖ * Y l m (hat x) = ∑ n ∈ range 408, v n * (uf (dl n) ‖x‖ / ‖x‖ * Y l m (hat x)) -/ exact sum_congr rfl fun _ _ => by ring

theorem uf_dl {n : ℕ} (hn : n < 408) (r) : uf (dl n) r = ind (n / 3) r * bp (n / 3) (n % 3) r := by
  rw [uf, stp, sum_eq_single_of_mem (n / 3) (mem_range.2 (by omega)), cl, sum_eq_single_of_mem (n % 3) (mem_range.2 (by omega))]
  --> ⊢ ind (n / 3) r * (dl n (3 * (n / 3) + n % 3) * bp (n / 3) (n % 3) r) = ind (n / 3) r * bp (n / 3) (n % 3) r
  · simp [dl, Nat.div_add_mod]
  --> ⊢ ∀ b ∈ range 3, b ≠ n % 3 → dl n (3 * (n / 3) + b) * bp (n / 3) b r = 0
  · intro i _ h; /-> i : ℕ;  a✝ : i ∈ range 3;  h : i ≠ n % 3  ⊢ dl n (3 * (n / 3) + i) * bp (n / 3) i r = 0 -/ rw [dl, if_neg (by omega), zero_mul]
  --> ⊢ ∀ b ∈ range 136, b ≠ n / 3 → ind b r * cl b (fun i => dl n (3 * b + i)) r = 0
  · intro e _ h; refine mul_eq_zero_of_right _ (sum_eq_zero fun i hi => ?_)
    --> e : ℕ;  a✝ : e ∈ range 136;  h : e ≠ n / 3;  i : ℕ;  hi : i ∈ range 3
    --> ⊢ (fun i => dl n (3 * e + i)) i * bp e i r = 0
    have := mem_range.1 hi; beta_reduce; /-> this : i < 3  ⊢ dl n (3 * e + i) * bp e i r = 0 -/ rw [dl, if_neg (by omega), zero_mul]

end Ni
end
end

-- Module Pair
section
noncomputable section
namespace Ni
open QM Finset
open scoped RealInnerProductSpace

section
variable {E : Type*} [NormedAddCommGroup E] [NormedSpace ℝ E] [MeasureSpace E] [BorelSpace E] [FiniteDimensional ℝ E]
  [(volume : Measure E).IsAddHaarMeasure] {ι β : Type*} [Fintype ι] [DecidableEq ι] [Fintype β] [DecidableEq β]

structure ONB (e : ι → E → ℝ) : Prop where
  rap : ∀ p, Rapid (e p)
  orth : ∀ p q, ∫ x, e p x * e q x = if p = q then 1 else 0
def cf (e : ι → E → ℝ) (u : E → ℝ) (p : ι) : ℝ := ∫ x, e p x * u x
def lc (s : Finset ι) (e : ι → E → ℝ) (v : ι → ℝ) (x : E) : ℝ := ∑ p ∈ s, v p * e p x

variable {e : ι → E → ℝ} {u θ : E → ℝ}
theorem rapid_lc (h : ∀ p, Rapid (e p)) (s v) : Rapid (lc s e v) := by unfold lc; /-> ⊢ Rapid fun x => ∑ p ∈ s, v p * e p x -/ fun_prop

theorem int_lc (h : ∀ p, Rapid (e p)) (hu : Weight u) (s v) : ∫ x, lc s e v x * u x = ∑ p ∈ s, v p * cf e u p := by
  simp only [lc, sum_mul, mul_assoc, cf, ← integral_const_mul]
  --> ⊢ ∫ (x : E), ∑ x_1 ∈ s, v x_1 * (e x_1 x * u x) = ∑ p ∈ s, ∫ (a : E), v p * (e p a * u a)
  exact integral_finsetSum _ fun p _ => by have := h p; /-> p : ι;  x✝ : p ∈ s;  this : Rapid (e p)  ⊢ Integrable (fun x => v p * (e p x * u x)) volume -/ fun_prop

theorem int_lc2 {C : β → E → ℝ} (h : ∀ p, Rapid (e p)) (k : ∀ p, Rapid (C p)) (hu : Weight u) (s t v w) :
    ∫ x, lc s e v x * lc t C w x * u x = ∑ p ∈ s, ∑ q ∈ t, (∫ x, e p x * C q x * u x) * (v p * w q) := by
  have := integral_sum_mul_sum (μ := volume) (u := e) (w := fun q x => C q x * u x) s t v w fun p _ q _ => by
    --> p : ι;  x✝¹ : p ∈ s;  q : β;  x✝ : q ∈ t  ⊢ Integrable (fun x => e p x * (C q x * u x)) volume
    have := h p; have := k q; /-> this✝ : Rapid (e p);  this : Rapid (C q) -/ fun_prop
  --> this : ∫ (x : E), (∑ i ∈ s, v i * e i x) * ∑ j ∈ t, w j * (C j x * u x) = ∑ i ∈ s, ∑ j ∈ t, (v i * ∫ (x : E), e i x * (C j x * u x)) * w j
  simp only [← mul_assoc, ← sum_mul] at this
  --> this : ∫ (x : E), ((∑ i ∈ s, v i * e i x) * ∑ i ∈ t, w i * C i x) * u x = ∑ x ∈ s, ∑ x_1 ∈ t, (v x * ∫ (x_2 : E), e x x_2 * C x_1 x_2 * u x_2) * w x_1
  exact this.trans (by congr! 2; /-> x✝¹ : ι;  a✝¹ : x✝¹ ∈ s;  x✝ : β;  a✝ : x✝ ∈ t  ⊢ (v x✝¹ * ∫ (x : E), e x✝¹ x * C x✝ x * u x) * w x✝ = (∫ (x : E), e x✝¹ x * C x✝ x * u x) * (v x✝¹ * w x✝) -/ ring)

theorem ONB.cf_lc (h : ONB e) (s v p) : cf e (lc s e v) p = if p ∈ s then v p else 0 := by
  simp only [cf, mul_comm (e p _)]
  --> ⊢ ∫ (x : E), lc s e v x * e p x = if p ∈ s then v p else 0
  rw [int_lc h.rap (h.rap p).weight]; /-> ⊢ ∑ p_1 ∈ s, v p_1 * cf e (e p) p_1 = if p ∈ s then v p else 0 -/ simp [cf, h.orth]

theorem ONB.cf_sub (h : ONB e) (hu : Rapid u) (s v p) : cf e (fun x => u x - lc s e v x) p = cf e u p - if p ∈ s then v p else 0 := by
  have := h.rap p; have := rapid_lc h.rap s v
  --> this✝ : Rapid (e p);  this : Rapid (lc s e v)
  rw [← h.cf_lc]; simp only [cf, mul_sub]; /-> ⊢ ∫ (x : E), e p x * u x - e p x * lc s e v x = (∫ (x : E), e p x * u x) - ∫ (x : E), e p x * lc s e v x -/ exact integral_sub (by fun_prop) (by fun_prop)

theorem ONB.rem (h : ONB e) (hu : Rapid u) (hθ : Weight θ) (t : ι → ℝ) (ht : ∀ p x, θ x * e p x = t p * e p x) :
    ∫ x, θ x * (u x - lc univ e (cf e u) x) ^ 2 = (∫ x, θ x * u x ^ 2) - ∑ p, t p * cf e u p ^ 2 := by
  have a := rapid_lc h.rap univ (cf e u)
  --> a : Rapid (lc univ e (cf e u))
  have b := rapid_lc h.rap univ fun p => t p * cf e u p
  --> b : Rapid (lc univ e fun p => t p * cf e u p)
  have c (x) : θ x * (u x - lc univ e (cf e u) x) ^ 2 = θ x * u x ^ 2 - lc univ e (fun p => t p * cf e u p) x * u x -
      lc univ e (fun p => t p * cf e u p) x * (u x - lc univ e (cf e u) x) := by
    have : lc univ e (fun p => t p * cf e u p) x = θ x * lc univ e (cf e u) x := by
      simp only [lc, mul_sum]; /-> ⊢ ∑ x_1, t x_1 * cf e u x_1 * e x_1 x = ∑ i, θ x * (cf e u i * e i x) -/ exact sum_congr rfl fun p _ => by linear_combination -cf e u p * ht p x
    rw [this]; /-> ⊢ … = θ x * u x ^ 2 - θ x * lc univ e (cf e u) x * u x - θ x * lc univ e (cf e u) x * (u x - lc univ e (cf e u) x) -/ ring
  simp only [c]
  --> ⊢ ∫ (x : E), θ x * u x ^ 2 - lc univ e (fun p => t p * cf e u p) x * u x - lc univ e (fun p => t p * cf e u p) x * (u x - lc univ e (cf e u) x) = …
  rw [integral_sub (by fun_prop) (by fun_prop), integral_sub (by fun_prop) (by fun_prop), int_lc h.rap hu.weight, int_lc h.rap (by fun_prop)]
  --> ⊢ (∫ (a : E), θ a * u a ^ 2) - ∑ p, t p * cf e u p * cf e u p - ∑ p, t p * cf e u p * cf e (fun a => u a - lc univ e (cf e u) a) p = …
  simp [h.cf_sub hu, sq, mul_assoc]

theorem ONB.bazley (h : ONB e) {C : β → E → ℝ} (k : ONB C) (J : Finset β) (Y : β → β → ℝ) {R Vt ω : E → ℝ} (hu : Rapid u)
    (hR : Weight R) (hV : Weight fun x => (R x)⁻¹) (hk : Weight fun x => ((R x)⁻¹ - Vt x) ^ 2 / ω x) (hω : Weight ω) (hVt : Weight Vt)
    (pR : ∀ᵐ x, 0 < R x) (pω : ∀ x, 0 < ω x) (sp : ∀ r ∈ J, ∃ v, ∀ᵐ x, C r x * Vt x = lc univ e v x) :
    2 * ∑ p, ∑ r ∈ J, (∫ x, e p x * C r x * (R x)⁻¹) * (cf e u p * cf C u r) +
      ∑ a ∈ Jᶜ, ∑ b ∈ Jᶜ, (2 * Y a b - ∑ c, ∑ d, Y c a * (∫ x, C c x * C d x * R x) * Y d b) * (cf C u a * cf C u b) ≤
    (∫ x, (R x)⁻¹ * u x ^ 2) + 11⁻¹ * (∫ x, ω x * (u x - lc univ e (cf e u) x) ^ 2) +
      ∑ r ∈ J, ∑ s ∈ J, (∫ x, C r x * C s x * (R x)⁻¹) * (cf C u r * cf C u s) +
      11 * ∑ r ∈ J, ∑ s ∈ J, (∫ x, C r x * C s x * (((R x)⁻¹ - Vt x) ^ 2 / ω x)) * (cf C u r * cf C u s) := by
  let y (a) := ∑ b ∈ Jᶜ, Y a b * cf C u b
  have r1 := rapid_lc h.rap univ (cf e u)
  --> r1 : Rapid (lc univ e (cf e u))
  have r2 := rapid_lc k.rap J (cf C u)
  --> r2 : Rapid (lc J C (cf C u))
  have r3 := rapid_lc k.rap univ y
  --> r3 : Rapid (lc univ C y)
  have e1 : ∑ a ∈ Jᶜ, ∑ b ∈ Jᶜ, (2 * Y a b - ∑ c, ∑ d, Y c a * (∫ x, C c x * C d x * R x) * Y d b) * (cf C u a * cf C u b) =
      2 * (∫ x, lc univ C y x * (u x - lc J C (cf C u) x)) - ∫ x, lc univ C y x * lc univ C y x * R x := by
    rw [int_lc k.rap (by fun_prop), int_lc2 k.rap k.rap hR]
    --> ⊢ … = 2 * ∑ p, y p * cf C (fun x => u x - lc J C (cf C u) x) p - ∑ p, ∑ q, (∫ (x : E), C p x * C q x * R x) * (y p * y q)
    simp only [sub_mul, sum_sub_distrib, k.cf_sub hu]; congr 1
    --> ⊢ ∑ x ∈ Jᶜ, ∑ x_1 ∈ Jᶜ, 2 * Y x x_1 * (cf C u x * cf C u x_1) = 2 * ∑ x, y x * (cf C u x - if x ∈ J then cf C u x else 0)
    · rw [← sum_add_sum_compl J, sum_eq_zero (s := J) fun a ha => by simp [ha], zero_add, mul_sum]
      --> ⊢ … = ∑ i ∈ Jᶜ, 2 * (y i * (cf C u i - if i ∈ J then cf C u i else 0))
      refine sum_congr rfl fun a ha => ?_
      --> a : β;  ha : a ∈ Jᶜ
      --> ⊢ ∑ x ∈ Jᶜ, 2 * Y a x * (cf C u a * cf C u x) = 2 * (y a * (cf C u a - if a ∈ J then cf C u a else 0))
      simp only [mem_compl.1 ha, if_false, y, sum_mul, mul_sum]; congr! 1; /-> a✝ : x✝ ∈ Jᶜ  ⊢ 2 * Y a x✝ * (cf C u a * cf C u x✝) = 2 * (Y a x✝ * cf C u x✝ * (cf C u a - 0)) -/ ring
    --> ⊢ ∑ x ∈ Jᶜ, ∑ x_1 ∈ Jᶜ, (∑ c, ∑ d, (Y c x * ∫ (x : E), C c x * C d x * R x) * Y d x_1) * (cf C u x * cf C u x_1) = …
    · simp only [y, sum_mul_sum]
      --> ⊢ … = ∑ x, ∑ x_1, (∫ (x_2 : E), C x x_2 * C x_1 x_2 * R x_2) * ∑ i ∈ Jᶜ, ∑ j ∈ Jᶜ, Y x i * cf C u i * (Y x_1 j * cf C u j)
      simp only [sum_mul, mul_sum, sum_comm (s := Jᶜ) (t := (univ : Finset β))]; congr! 4; /-> x✝³ : β;  a✝³ : x✝³ ∈ univ;  x✝² : β;  a✝² : x✝² ∈ univ;  x✝¹ : β;  a✝¹ : x✝¹ ∈ Jᶜ;  x✝ : β;  a✝ : x✝ ∈ Jᶜ  ⊢ (Y x✝³ x✝¹ * ∫ (x : E), C x✝³ x * C x✝² x * R x) * Y x✝² x✝ * (cf C u x✝¹ * cf C u x✝) = (∫ (x : E), C x✝³ x * C x✝² x * R x) * (Y x✝³ x✝¹ * cf C u x✝¹ * (Y x✝² x✝ * cf C u x✝)) -/ ring
  have e2 : ∫ x, lc J C (cf C u) x * (Vt x * (u x - lc univ e (cf e u) x)) = 0 := by
    rw [int_lc k.rap (by fun_prop)]
    --> ⊢ ∑ p ∈ J, cf C u p * cf C (fun x => Vt x * (u x - lc univ e (cf e u) x)) p = 0
    refine sum_eq_zero fun r hr => mul_eq_zero_of_right _ ?_
    --> r : β;  hr : r ∈ J  ⊢ cf C (fun x => Vt x * (u x - lc univ e (cf e u) x)) r = 0
    obtain ⟨v, hv⟩ := sp r hr
    --> v : ι → ℝ;  hv : ∀ᵐ (x : E), C r x * Vt x = lc univ e v x
    rw [cf, integral_congr_ae (g := fun x => lc univ e v x * (u x - lc univ e (cf e u) x)) (hv.mono fun x hx => by simp only [← mul_assoc, hx])]
    --> ⊢ ∫ (a : E), lc univ e v a * (u a - lc univ e (cf e u) a) = 0
    rw [int_lc h.rap (by fun_prop)]; /-> ⊢ ∑ p, v p * cf e (fun a => u a - lc univ e (cf e u) a) p = 0 -/ simp [h.cf_sub hu]
  rw [e1, ← int_lc2 h.rap k.rap hV, ← int_lc2 k.rap k.rap hV, ← int_lc2 k.rap k.rap hk]
  --> ⊢ (2 * ∫ (x : E), lc univ e (cf e u) x * lc J C (cf C u) x * (R x)⁻¹) + ((2 * ∫ (x : E), lc univ C y x * (u x - lc J C (cf C u) x)) - ∫ (x : E), lc univ C y x * lc univ C y x * R x) ≤ (… + ∫ (x : E), lc J C (cf C u) x * lc J C (cf C u) x * (R x)⁻¹) + 11 * ∫ (x : E), lc J C (cf C u) x * lc J C (cf C u) x * (((R x)⁻¹ - Vt x) ^ 2 / ω x)
  generalize lc univ e (cf e u) = P at *
  --> P : E → ℝ;  r1 : Rapid P;  e2 : ∫ (x : E), lc J C (cf C u) x * (Vt x * (u x - P x)) = 0
  --> ⊢ (2 * ∫ (x : E), P x * lc J C (cf C u) x * (R x)⁻¹) + … ≤ (((∫ (x : E), (R x)⁻¹ * u x ^ 2) + 11⁻¹ * ∫ (x : E), ω x * (u x - P x) ^ 2) + …) + …
  generalize lc J C (cf C u) = f at *
  --> f : E → ℝ;  r2 : Rapid f;  e1 : … = (2 * ∫ (x : E), lc univ C y x * (u x - f x)) - …
  --> e2 : ∫ (x : E), f x * (Vt x * (u x - P x)) = 0
  --> ⊢ (2 * ∫ (x : E), P x * f x * (R x)⁻¹) + ((2 * ∫ (x : E), lc univ C y x * (u x - f x)) - …) ≤ (… + ∫ (x : E), f x * f x * (R x)⁻¹) + 11 * ∫ (x : E), f x * f x * (((R x)⁻¹ - Vt x) ^ 2 / ω x)
  generalize lc univ C y = g at *
  --> g : E → ℝ;  r3 : Rapid g;  e1 : … = (2 * ∫ (x : E), g x * (u x - f x)) - ∫ (x : E), g x * g x * R x
  --> ⊢ … + ((2 * ∫ (x : E), g x * (u x - f x)) - ∫ (x : E), g x * g x * R x) ≤ …
  obtain ⟨V, eV⟩ : ∃ V : E → ℝ, ∀ x, (R x)⁻¹ = V x := ⟨_, fun _ => rfl⟩
  obtain ⟨κ, eκ⟩ : ∃ κ : E → ℝ, ∀ x, (V x - Vt x) ^ 2 / ω x = κ x := ⟨_, fun _ => rfl⟩
  simp only [eV, eκ] at hV hk ⊢
  --> hV : Weight fun x => V x;  hk : Weight fun x => κ x
  --> ⊢ (2 * ∫ (x : E), P x * f x * V x) + … ≤ (((∫ (x : E), V x * u x ^ 2) + …) + ∫ (x : E), f x * f x * V x) + 11 * ∫ (x : E), f x * f x * κ x
  have : 0 ≤ ∫ x, V x * u x ^ 2 + 11⁻¹ * (ω x * (u x - P x) ^ 2) + f x * f x * V x + 11 * (f x * f x * κ x) + g x * g x * R x -
      2 * (P x * f x * V x) - 2 * (g x * (u x - f x)) - 2 * (f x * (Vt x * (u x - P x))) := integral_nonneg_of_ae <| pR.mono fun x p => by
    --> x : E;  p : 0 < R x
    --> ⊢ 0 x ≤ (fun x => V x * u x ^ 2 + 11⁻¹ * (ω x * (u x - P x) ^ 2) + f x * f x * V x + 11 * (f x * f x * κ x) + g x * g x * R x - 2 * (P x * f x * V x) - 2 * (g x * (u x - f x)) - 2 * (f x * (Vt x * (u x - P x)))) x
    have := pω x
    --> this : 0 < ω x
    refine le_of_le_of_eq (b := (u x - f x - R x * g x) ^ 2 / R x + (ω x * (u x - P x) + 11 * (V x - Vt x) * f x) ^ 2 / (11 * ω x))
      (by simp only [Pi.zero_apply]; positivity) ?_
    --> ⊢ (u x - f x - R x * g x) ^ 2 / R x + (ω x * (u x - P x) + 11 * (V x - Vt x) * f x) ^ 2 / (11 * ω x) = …
    simp only [← eκ, ← eV]; field_simp; /-> ⊢ R x * (u x - f x - R x * g x) ^ 2 * ω x * 11 + (R x * ω x * (u x - P x) + f x * 11 * (1 - R x * Vt x)) ^ 2 = R x * ω x * (u x ^ 2 * 11 + R x * ω x * (u x - P x) ^ 2 + f x ^ 2 * 11) + f x ^ 2 * 11 ^ 2 * (1 - R x * Vt x) ^ 2 + R x ^ 3 * g x ^ 2 * ω x * 11 - f x * R x * ω x * P x * 11 * 2 - (u x - f x) * R x ^ 2 * g x * ω x * 11 * 2 - f x * R x ^ 2 * ω x * (u x - P x) * 11 * Vt x * 2 -/ ring
  simp (disch := fun_prop) only [integral_add, integral_sub, integral_const_mul] at this
  --> this : 0 ≤ (((((((∫ (a : E), V a * u a ^ 2) + 11⁻¹ * ∫ (a : E), ω a * (u a - P a) ^ 2) + ∫ (a : E), f a * f a * V a) + 11 * ∫ (a : E), f a * f a * κ a) + ∫ (a : E), g a * g a * R a) - 2 * ∫ (a : E), P a * f a * V a) - 2 * ∫ (a : E), g a * (u a - f a)) - 2 * ∫ (a : E), f a * (Vt a * (u a - P a))
  linarith

theorem slow_bdd (m : Measurable u) (b : ∃ C, ∀ x, |u x| ≤ C) : Slow u := by
  obtain ⟨C, h⟩ := b
  --> C : ℝ;  h : ∀ (x : E), |u x| ≤ C
  exact Slow.of_bounded m C h
end

section
variable {ι α : Type*} [Fintype ι] [DecidableEq ι] [Fintype α] [DecidableEq α] {e : ι → Space → ℝ} {U : Space × Space → ℝ}

def tens (e : ι → Space → ℝ) (p : ι × ι) (x : Space × Space) : ℝ := e p.1 x.1 * e p.2 x.2

theorem ONB.two (h : ONB e) : ONB (tens e) := by
  refine ⟨fun p => (h.rap p.1).tensor (h.rap p.2), fun p q => ?_⟩
  --> p q : ι × ι  ⊢ ∫ (x : Space × Space), tens e p x * tens e q x = if p = q then 1 else 0
  simp only [tens, mul_mul_mul_comm (e p.1 _)]
  --> ⊢ ∫ (x : Space × Space), e p.1 x.1 * e q.1 x.1 * (e p.2 x.2 * e q.2 x.2) = if p = q then 1 else 0
  refine (integral_prod_mul (fun x => e p.1 x * e q.1 x) fun x => e p.2 x * e q.2 x).trans ?_
  --> ⊢ (∫ (x : Space), e p.1 x * e q.1 x ∂volume) * ∫ (y : Space), e p.2 y * e q.2 y ∂volume = if p = q then 1 else 0
  simp only [h.orth, Prod.ext_iff]; /-> ⊢ ((if p.1 = q.1 then 1 else 0) * if p.2 = q.2 then 1 else 0) = if p.1 = q.1 ∧ p.2 = q.2 then 1 else 0 -/ grind

theorem rapid_comp {E F : Type*} [NormedAddCommGroup E] [NormedAddCommGroup F] [MeasurableSpace E] [MeasurableSpace F] {U : F → ℝ} (h : Rapid U) {g : E → F}
    (m : Measurable g) (le : ∀ x, ‖x‖ ≤ ‖g x‖) : Rapid fun x => U (g x) :=
  ⟨h.measurable.comp m, fun n => (h.decay n).imp fun C k x => le_trans (by gcongr; exact le x) (k (g x))⟩
theorem rapid_l (h : Rapid U) (y) : Rapid fun x => U (x, y) := rapid_comp h (by fun_prop) fun x => norm_fst_le (x, y)
theorem rapid_r (h : Rapid U) (x) : Rapid fun y => U (x, y) := rapid_comp h (by fun_prop) fun y => norm_snd_le (x, y)
theorem rapid_sw (h : Rapid U) : Rapid fun p : Space × Space => U (p.2, p.1) := rapid_comp h (by fun_prop) fun _ => (max_comm _ _).le
theorem rapid_int {f : Space → ℝ} (k : Rapid f) (h : Rapid U) : Rapid fun y => ∫ x, f x * U (x, y) := by
  refine ⟨((k.measurable.comp measurable_fst).mul h.measurable).stronglyMeasurable.integral_prod_left'.measurable, fun n => ?_⟩
  --> n : ℕ  ⊢ ∃ C, ∀ (x : Space), (1 + ‖x‖) ^ n * |∫ (x_1 : Space), f x_1 * U (x_1, x)| ≤ C
  obtain ⟨C, hC⟩ := h.decay n
  --> C : ℝ;  hC : ∀ (x : Space × Space), (1 + ‖x‖) ^ n * |U x| ≤ C
  refine ⟨∫ x, |f x| * C, fun y => ?_⟩
  --> y : Space  ⊢ (1 + ‖y‖) ^ n * |∫ (x : Space), f x * U (x, y)| ≤ ∫ (x : Space), |f x| * C
  rw [← abs_of_nonneg (a := (1 + ‖y‖) ^ n) (by positivity), ← abs_mul, ← integral_const_mul, ← Real.norm_eq_abs]
  --> ⊢ ‖∫ (a : Space), (1 + ‖y‖) ^ n * (f a * U (a, y))‖ ≤ ∫ (x : Space), |f x| * C
  refine norm_integral_le_of_norm_le (k.integrable.abs.mul_const C) (.of_forall fun x => ?_)
  --> x : Space  ⊢ ‖(1 + ‖y‖) ^ n * (f x * U (x, y))‖ ≤ |f x| * C
  rw [Real.norm_eq_abs, mul_left_comm, abs_mul, abs_mul, abs_of_nonneg (a := (1 + ‖y‖) ^ n) (by positivity)]
  --> ⊢ |f x| * ((1 + ‖y‖) ^ n * |U (x, y)|) ≤ |f x| * C
  gcongr; /-> ⊢ (1 + ‖y‖) ^ n * |U (x, y)| ≤ C -/ exact le_trans (by gcongr; exact norm_snd_le (x, y)) (hC (x, y))

structure Step (e : ι → Space → ℝ) (w : Space → ℝ) (wp : ι → ℝ) : Prop where
  meas : Measurable w
  one : ∀ x, 1 ≤ w x
  bdd : ∃ C, ∀ x, w x ≤ C
  eq : ∀ p x, e p x ≠ 0 → w x = wp p

variable {w : Space → ℝ} {wp : ι → ℝ}
theorem Step.mul (s : Step e w wp) (τ : ℝ → ℝ) (p x) : τ (w x) * e p x = τ (wp p) * e p x := by
  by_cases c : e p x = 0
  --> c : e p x = 0
  · simp [c]
  --> c : ¬e p x = 0
  · rw [s.eq p x c]
theorem Step.slow (s : Step e w wp) (τ : ℝ → ℝ) (c : Continuous τ) : Slow fun x => τ (w x) := by
  obtain ⟨B, b⟩ := s.bdd
  --> B : ℝ;  b : ∀ (x : Space), w x ≤ B
  obtain ⟨C, h⟩ := (isCompact_Icc (a := 1) (b := B)).exists_bound_of_continuousOn c.continuousOn
  --> C : ℝ;  h : ∀ x ∈ Set.Icc 1 B, ‖τ x‖ ≤ C
  exact slow_bdd (c.measurable.comp s.meas) ⟨C, fun x => h _ ⟨s.one x, b x⟩⟩
theorem Step.slow2 (s : Step e w wp) (τ : ℝ → ℝ → ℝ) (c : Continuous fun p : ℝ × ℝ => τ p.1 p.2) : Slow fun x : Space × Space => τ (w x.1) (w x.2) := by
  obtain ⟨B, b⟩ := s.bdd
  --> B : ℝ;  b : ∀ (x : Space), w x ≤ B
  obtain ⟨C, h⟩ := (isCompact_Icc (a := (1, 1)) (b := (B, B))).exists_bound_of_continuousOn c.continuousOn
  --> C : ℝ;  h : ∀ x ∈ Set.Icc (1, 1) (B, B), ‖τ x.1 x.2‖ ≤ C
  exact slow_bdd (c.measurable.comp (s.meas.prodMap s.meas)) ⟨C, fun x => h (w x.1, w x.2) ⟨⟨s.one _, s.one _⟩, b _, b _⟩⟩

theorem Step.left (s : Step e w wp) (h : ONB e) (hU : Rapid U) (τ : ℝ → ℝ → ℝ) (c : Continuous fun p : ℝ × ℝ => τ p.1 p.2) :
    ∫ x, τ (w x.1) (w x.2) * (U x - lc univ e (cf e fun z => U (z, x.2)) x.1) ^ 2 =
      (∫ x, τ (w x.1) (w x.2) * U x ^ 2) - ∑ p, ∫ y, τ (wp p) (w y) * (∫ x, e p x * U (x, y)) ^ 2 := by
  have a := (s.slow2 τ c).weight
  --> a : Weight fun x => τ (w x.1) (w x.2)
  have r (p) := (h.rap p).tensor (rapid_int (h.rap p) hU)
  --> r : ∀ (p : ι), Rapid fun x => e p x.1 * ∫ (x_1 : Space), e p x_1 * U (x_1, x.2)
  have b : Rapid fun x : Space × Space => U x - lc univ e (cf e fun z => U (z, x.2)) x.1 := by
    simp only [lc, cf, mul_comm (∫ _, _)]; /-> ⊢ Rapid fun x => U x - ∑ p, e p x.1 * ∫ (x_1 : Space), e p x_1 * U (x_1, x.2) -/ exact hU.sub (Rapid.sum _ fun p _ => r p)
  have i {θ U : Space × Space → ℝ} (a : Weight θ) (b : Rapid U) : Integrable fun x => θ x * U x ^ 2 := by fun_prop
  have i' {θ U : Space → ℝ} (a : Weight θ) (b : Rapid U) : Integrable fun x => θ x * U x ^ 2 := by fun_prop
  have j (p) := i' (s.slow (τ (wp p)) (c.comp (Continuous.prodMk_right _))).weight (rapid_int (h.rap p) hU)
  --> j : ∀ (p : ι), Integrable (fun x => τ (wp p) (w x) * (∫ (x_1 : Space), e p x_1 * U (x_1, x)) ^ 2) volume
  erw [integral_prod_symm _ (i a b), integral_prod_symm _ (i a hU)]
  --> ⊢ ∫ (y : Space) (x : Space), τ (w (x, y).1) (w (x, y).2) * (U (x, y) - lc univ e (cf e fun z => U (z, (x, y).2)) (x, y).1) ^ 2 = (∫ (y : Space) (x : Space), τ (w (x, y).1) (w (x, y).2) * U (x, y) ^ 2) - …
  rw [← integral_finsetSum _ fun p _ => j p, ← integral_sub (i a hU).integral_prod_right (integrable_finsetSum _ fun p _ => j p)]
  --> ⊢ … = ∫ (a : Space), (∫ (x : Space), τ (w (x, a).1) (w (x, a).2) * U (x, a) ^ 2) - ∑ i, τ (wp i) (w a) * (∫ (x : Space), e i x * U (x, a)) ^ 2
  congr 1; ext y
  --> y : Space
  --> ⊢ ∫ (x : Space), … = (∫ (x : Space), τ (w (x, y).1) (w (x, y).2) * U (x, y) ^ 2) - ∑ i, τ (wp i) (w y) * (∫ (x : Space), e i x * U (x, y)) ^ 2
  exact h.rem (rapid_l hU y) (s.slow (τ · (w y)) (c.comp (Continuous.prodMk_left _))).weight _ (s.mul (τ · (w y)))

def resv (e : ι → Space → ℝ) (w : Space → ℝ) (wp : ι → ℝ) (U : Space × Space → ℝ) : ℝ :=
  (∫ x, w x.1 * U x ^ 2) + ∑ p, -wp p * ∫ y, (∫ x, e p x * U (x, y)) ^ 2

theorem int_sw (f : Space × Space → ℝ) : ∫ x : Space × Space, f (x.2, x.1) = ∫ x, f x := integral_prod_swap f

theorem Step.key (s : Step e w wp) (h : ONB e) (hU : Rapid U) :
    ∫ x, min (w x.1) (w x.2) * (U x - lc univ (tens e) (cf (tens e) U) x) ^ 2 ≤ resv e w wp U + resv e w wp fun p => U (p.2, p.1) := by
  have i {θ U : Space × Space → ℝ} (a : Slow θ) (b : Rapid U) : Integrable fun x => θ x * U x ^ 2 := by fun_prop
  have i' {θ U : Space → ℝ} (a : Slow θ) (b : Rapid U) : Integrable fun x => θ x * U x ^ 2 := by fun_prop
  have sm := s.slow2 min (by fun_prop)
  --> sm : Slow fun x => min (w x.1) (w x.2)
  have sp (p) := s.slow (min (wp p)) (by fun_prop)
  --> sp : ∀ (p : ι), Slow fun x => min (wp p) (w x)
  rw [h.two.rem hU sm.weight (fun p => min (wp p.1) (wp p.2)) fun p x => by
    --> p : ι × ι;  x : Space × Space
    --> ⊢ min (w x.1) (w x.2) * tens e p x = min (wp p.1) (wp p.2) * tens e p x
    simp only [tens]; /-> ⊢ min (w x.1) (w x.2) * (e p.1 x.1 * e p.2 x.2) = min (wp p.1) (wp p.2) * (e p.1 x.1 * e p.2 x.2) -/ linear_combination e p.2 x.2 * s.mul (min · (w x.2)) p.1 x.1 + e p.1 x.1 * s.mul (min (wp p.1)) p.2 x.2]
  --> ⊢ (∫ (x : Space × Space), min (w x.1) (w x.2) * U x ^ 2) - ∑ p, min (wp p.1) (wp p.2) * cf (tens e) U p ^ 2 ≤ …
  have a := (integral_nonneg fun x => mul_nonneg (sub_nonneg.2 (min_le_left _ _)) (sq_nonneg _)).trans_eq (s.left h hU (fun a b => a - min a b) (by fun_prop))
  --> a : 0 ≤ (∫ (x : Space × Space), (w x.1 - min (w x.1) (w x.2)) * U x ^ 2) - ∑ p, ∫ (y : Space), (wp p - min (wp p) (w y)) * (∫ (x : Space), e p x * U (x, y)) ^ 2
  simp only [sub_mul] at a
  --> a : 0 ≤ (∫ (x : Space × Space), w x.1 * U x ^ 2 - min (w x.1) (w x.2) * U x ^ 2) - ∑ x, ∫ (y : Space), wp x * (∫ (x_1 : Space), e x x_1 * U (x_1, y)) ^ 2 - min (wp x) (w y) * (∫ (x_1 : Space), e x x_1 * U (x_1, y)) ^ 2
  rw [integral_sub (i (s.slow2 (fun a _ => a) (by fun_prop)) hU) (i sm hU),
    sum_congr rfl fun p _ => integral_sub (i' (Slow.const (wp p)) (rapid_int (h.rap p) hU)) (i' (sp p) (rapid_int (h.rap p) hU))] at a
  --> a : 0 ≤ ((∫ (a : Space × Space), w a.1 * U a ^ 2) - ∫ (a : Space × Space), min (w a.1) (w a.2) * U a ^ 2) - ∑ p, (∫ (a : Space), wp p * (∫ (x : Space), e p x * U (x, a)) ^ 2 ∂volume - ∫ (a : Space), min (wp p) (w a) * (∫ (x : Space), e p x * U (x, a)) ^ 2 ∂volume)
  have rq (q) := rapid_int (h.rap q) (rapid_sw hU)
  --> rq : ∀ (q : ι), Rapid fun y => ∫ (x : Space), e q x * U ((x, y).2, (x, y).1)
  let U' (x : Space × Space) := U x - lc univ e (cf e fun z => U (x.1, z)) x.2
  have hU' : Rapid U' := hU.sub (Rapid.sum _ fun q _ => (rq q).tensor (h.rap q))
  have b := (int_sw fun x => w x.2 * U' x ^ 2).symm.trans (s.left h (rapid_sw hU) (fun a _ => a) (by fun_prop))
  --> b : ∫ (x : Space × Space), w x.2 * U' x ^ 2 = (∫ (x : Space × Space), w x.1 * U (x.2, x.1) ^ 2) - ∑ p, ∫ (y : Space), wp p * (∫ (x : Space), e p x * U ((x, y).2, (x, y).1)) ^ 2
  have c : ∫ x, min (w x.1) (w x.2) * U' x ^ 2 ≤ ∫ x, w x.2 * U' x ^ 2 :=
    integral_mono (i sm hU') (i (s.slow2 (fun _ a => a) (by fun_prop)) hU') fun x => mul_le_mul_of_nonneg_right (min_le_right _ _) (sq_nonneg _)
  have d := (integral_nonneg fun x => mul_nonneg (zero_le_one.trans (le_min (s.one _) (s.one _))) (sq_nonneg _)).trans_eq (s.left h hU' min (by fun_prop))
  --> d : 0 ≤ (∫ (x : Space × Space), min (w x.1) (w x.2) * U' x ^ 2) - ∑ p, ∫ (y : Space), min (wp p) (w y) * (∫ (x : Space), e p x * U' (x, y)) ^ 2
  have f (p) : ∫ y, min (wp p) (w y) * (∫ x, e p x * U' (x, y)) ^ 2 =
      (∫ y, min (wp p) (w y) * (∫ x, e p x * U (x, y)) ^ 2) - ∑ q, min (wp p) (wp q) * cf (tens e) U (p, q) ^ 2 := by
    have j (q) : Integrable fun x => tens e (p, q) x * U x := (hU.slow_mul (h.two.rap _).slow).integrable
    have e1 (q) : cf (tens e) U (p, q) = cf e (fun y => ∫ x, e p x * U (x, y)) q := (integral_prod_symm _ (j q)).trans <| by
      --> q : ι
      --> ⊢ ∫ (y : Space) (x : Space), tens e (p, q) (x, y) * U (x, y) = cf e (fun y => ∫ (x : Space), e p x * U (x, y)) q
      simp only [cf, tens, ← integral_const_mul]; congr! 4; /-> x✝¹ x✝ : Space  ⊢ e p x✝ * e q x✝¹ * U (x✝, x✝¹) = e q x✝¹ * (e p x✝ * U (x✝, x✝¹)) -/ ring
    have e2 (q) : cf (tens e) U (p, q) = ∫ x, (∫ y, e q y * U (x, y)) * e p x := (integral_prod _ (j q)).trans <| by
      --> q : ι
      --> ⊢ ∫ (x : Space) (y : Space), tens e (p, q) (x, y) * U (x, y) = ∫ (x : Space), (∫ (y : Space), e q y * U (x, y)) * e p x
      simp only [tens, ← integral_mul_const]; congr! 4; /-> x✝¹ x✝ : Space  ⊢ e p x✝¹ * e q x✝ * U (x✝¹, x✝) = e q x✝ * U (x✝¹, x✝) * e p x✝¹ -/ ring
    simp only [e1]
    --> ⊢ … = … - ∑ x, min (wp p) (wp x) * cf e (fun y => ∫ (x : Space), e p x * U (x, y)) x ^ 2
    rw [← h.rem (rapid_int (h.rap p) hU) (sp p).weight _ (s.mul (min (wp p)))]
    --> ⊢ … = ∫ (x : Space), min (wp p) (w x) * ((∫ (x_1 : Space), e p x_1 * U (x_1, x)) - lc univ e (cf e fun y => ∫ (x : Space), e p x * U (x, y)) x) ^ 2
    congr! 4 with y
    --> y : Space  ⊢ ∫ (x : Space), e p x * U' (x, y) = (∫ (x : Space), e p x * U (x, y)) - lc univ e … y
    have k := int_lc (e := fun q x => ∫ y, e q y * U (x, y)) rq (h.rap p).weight univ (e · y)
    --> k : ∫ (x : Space), lc univ (fun q x => ∫ (y : Space), e q y * U (x, y)) (fun x => e x y) x * e p x = ∑ p_1, e p_1 y * cf (fun q x => ∫ (y : Space), e q y * U (x, y)) (e p) p_1
    simp only [U', mul_sub]
    --> ⊢ ∫ (x : Space), e p x * U (x, y) - e p x * lc univ e (cf e fun z => U (x, z)) y = …
    rw [integral_sub ((rapid_l hU y).slow_mul (h.rap p).slow).integrable]
    --> ⊢ (∫ (a : Space), e p a * U (a, y)) - ∫ (a : Space), e p a * lc univ e (cf e fun z => U (a, z)) y = …
    · congr 1
      --> ⊢ ∫ (a : Space), e p a * lc univ e (cf e fun z => U (a, z)) y = lc univ e (cf e fun y => ∫ (x : Space), e p x * U (x, y)) y
      simp only [lc, ← e1, e2]; /-> ⊢ ∫ (a : Space), e p a * ∑ p, cf e (fun z => U (a, z)) p * e p y = ∑ x, (∫ (x_1 : Space), (∫ (y : Space), e x y * U (x_1, y)) * e p x_1) * e x y -/ simpa only [lc, cf, mul_comm] using k
    --> ⊢ Integrable (fun x => e p x * lc univ e (cf e fun z => U (x, z)) y) volume
    · exact ((rapid_l (Rapid.sum univ fun q _ => (rq q).tensor (h.rap q)) y).slow_mul (h.rap p).slow).integrable
  simp only [f, resv, Fintype.sum_prod_type, sum_sub_distrib, integral_const_mul, neg_mul, sum_neg_distrib] at a b d ⊢
  --> a : 0 ≤ … - (∑ x, wp x * ∫ (a : Space), (∫ (x_1 : Space), e x x_1 * U (x_1, a)) ^ 2 ∂volume - ∑ x, ∫ (a : Space), min (wp x) (w a) * (∫ (x_1 : Space), e x x_1 * U (x_1, a)) ^ 2 ∂volume)
  --> b : … = … - ∑ x, wp x * ∫ (a : Space), (∫ (x_1 : Space), e x x_1 * U (a, x_1)) ^ 2
  --> d : 0 ≤ … - ((∑ x, ∫ (y : Space), min (wp x) (w y) * (∫ (x_1 : Space), e x x_1 * U (x_1, y)) ^ 2) - ∑ x, ∑ q, min (wp x) (wp q) * cf (tens e) U (x, q) ^ 2)
  --> ⊢ … - ∑ x, ∑ x_1, min (wp x) (wp x_1) * cf (tens e) U (x, x_1) ^ 2 ≤ ((∫ (x : Space × Space), w x.1 * U x ^ 2) + -∑ x, wp x * ∫ (y : Space), (∫ (x_1 : Space), e x x_1 * U (x_1, y)) ^ 2) + ((∫ (x : Space × Space), w x.1 * U (x.2, x.1) ^ 2) + -∑ x, wp x * ∫ (y : Space), (∫ (x_1 : Space), e x x_1 * U (y, x_1)) ^ 2)
  linarith
end
end Ni
end
end

-- Module One
def One.Facts : Prop :=
  (Numerics.psd (545 : ℕ) fun «i» «k» : ℕ => ((∑ «e» ∈ Finset.range (136 : ℕ), (∑ «j» ∈ Finset.range (4 : ℕ), ((Numerics.«dwt» «e» «j») * ((Numerics.«drow» «e» «j» «i») * (Numerics.«drow» «e» «j» «k»))))) + (Numerics.«kinb» «i» «k»))) ∧
  (∀ «l» : ℕ, «l» < (89 : ℕ) → (∀ «e» : ℕ, «e» < (136 : ℕ) → ((((2 : ℕ) * (Numerics.«acap» «l» «e»)) ≤ («l» * («l» + (1 : ℕ)))) ∧ ((0 : ℝ) < (Numerics.«kap» «l» «e»))))) ∧
  (∀ «e» : ℕ, «e» < (136 : ℕ) → (((0 : ℝ) < (Numerics.«ebeta» «e»)) ∧ (((1 : ℝ) ≤ (Numerics.«wres» «e»)) ∧ ((((28 : ℝ) / (Numerics.«edge» «e»)) + (Numerics.«wres» «e»)) ≤ (((4005 : ℝ) / ((Numerics.«edge» («e» + (1 : ℕ))) ^ (2 : ℕ))) + (18.5 : ℝ)))))) ∧
  (((Numerics.«edge» (0 : ℕ)) ≤ (0.004 : ℝ)) ∧ ((2 : ℝ) ≤ (Numerics.«edge» (136 : ℕ)))) ∧
  True
section
noncomputable section
namespace Ni
open QM Real Finset Numerics

abbrev HasU (x : ℝ) := Has (volume.restrict (Set.Ioc (0:ℝ) x))
def LQ (a b c d e x : ℝ) : ℝ := a + b * (2 * x - 1) + c * (6 * x ^ 2 - 6 * x + 1) + d * (20 * x ^ 3 - 30 * x ^ 2 + 12 * x - 1) +
  e * (70 * x ^ 4 - 140 * x ^ 3 + 90 * x ^ 2 - 20 * x + 1)
@[fun_prop] theorem LQ_cont (a b c d e) : Continuous (LQ a b c d e) := by unfold LQ; /-> ⊢ Continuous fun x => a + b * (2 * x - 1) + c * (6 * x ^ 2 - 6 * x + 1) + d * (20 * x ^ 3 - 30 * x ^ 2 + 12 * x - 1) + e * (70 * x ^ 4 - 140 * x ^ 3 + 90 * x ^ 2 - 20 * x + 1) -/ fun_prop
theorem LQ_eq (a b c d e x) : LQ a b c d e x = ∑ i : Fin 5,
    ![a - b + c - d + e, 2 * b - 6 * c + 12 * d - 20 * e, 6 * c - 30 * d + 90 * e, 20 * d - 140 * e, 70 * e] i * x ^ i.1 := by
  simp [Fin.sum_univ_succ, LQ]; /-> ⊢ a + b * (2 * x - 1) + c * (6 * x ^ 2 - 6 * x + 1) + d * (20 * x ^ 3 - 30 * x ^ 2 + 12 * x - 1) + e * (70 * x ^ 4 - 140 * x ^ 3 + 90 * x ^ 2 - 20 * x + 1) = a - b + c - d + e + ((2 * b - 6 * c + 12 * d - 20 * e) * x + ((6 * c - 30 * d + 90 * e) * x ^ 2 + ((20 * d - 140 * e) * x ^ 3 + 70 * e * x ^ 4))) -/ ring
theorem has_cont {g : ℝ → ℝ} (c : Continuous g) (a b : ℝ) : Has (volume.restrict (Set.Ioc a b)) g (∫ x in Set.Ioc a b, g x) :=
  ⟨c.integrableOn_Ioc, rfl⟩
theorem has_LQ (a b c d e a' b' c' d' e') : HasU 1 (fun x => LQ a b c d e x * LQ a' b' c' d' e' x)
    (a * a' + b * b' / 3 + c * c' / 5 + d * d' / 7 + e * e' / 9) := by
  have p (n : ℕ) : HasU 1 (fun x => x ^ n) (1 / (n + 1)) :=
    (has_cont (continuous_pow n) 0 1).congr (fun _ => rfl) (by rw [← intervalIntegral.integral_of_le zero_le_one]; /-> n : ℕ  ⊢ ∫ (x : ℝ) in 0..1, x ^ n = 1 / (↑n + 1) -/ simp)
  have q (u v : Fin 5 → ℝ) : HasU 1 (fun x => (∑ i, u i * x ^ i.1) * ∑ i, v i * x ^ i.1) (∑ i, ∑ j, u i * v j * (1 / ((i.1 + j.1 : ℕ) + 1))) :=
    (Has.sum _ fun i _ => Has.sum _ fun j _ => (p (i.1 + j.1)).mul (u i * v j)).congr
      (fun x => by rw [sum_mul_sum]; exact sum_congr rfl fun _ _ => sum_congr rfl fun _ _ => by ring) rfl
  simp only [LQ_eq]
  --> ⊢ HasU 1 (fun x => (∑ i, ![a - b + c - d + e, 2 * b - 6 * c + 12 * d - 20 * e, 6 * c - 30 * d + 90 * e, 20 * d - 140 * e, 70 * e] i * x ^ ↑i) * ∑ i, ![a' - b' + c' - d' + e', 2 * b' - 6 * c' + 12 * d' - 20 * e', 6 * c' - 30 * d' + 90 * e', 20 * d' - 140 * e', 70 * e'] i * x ^ ↑i) …
  refine (q _ _).congr (fun _ => rfl) ?_
  --> ⊢ ∑ i, ∑ j, … * … j * (1 / (↑(↑i + ↑j) + 1)) = … + e * e' / 9
  simp [Fin.sum_univ_succ]; ring
theorem LQ_der (a b c d e x) : HasDerivAt (LQ a b c d e) (LQ (2 * b + 2 * d) (6 * c + 6 * e) (10 * d) (14 * e) 0 x) x := by
  rw [funext (LQ_eq a b c d e)]
  --> ⊢ HasDerivAt (fun x => ∑ i, ![a - b + c - d + e, 2 * b - 6 * c + 12 * d - 20 * e, 6 * c - 30 * d + 90 * e, 20 * d - 140 * e, 70 * e] i * x ^ ↑i) … x
  refine (HasDerivAt.fun_sum fun (i : Fin 5) _ => (hasDerivAt_pow i.1 x).const_mul _).congr_deriv ?_
  --> ⊢ ∑ i, … * (↑↑i * x ^ (↑i - 1)) = LQ (2 * b + 2 * d) (6 * c + 6 * e) (10 * d) (14 * e) 0 x
  simp [Fin.sum_univ_succ, LQ]; /-> ⊢ 2 * b - 6 * c + 12 * d - 20 * e + ((6 * c - 30 * d + 90 * e) * ((1 + 1) * x) + ((20 * d - 140 * e) * ((1 + 1 + 1) * x ^ 2) + 70 * e * ((1 + 1 + 1 + 1) * x ^ 3))) = 2 * b + 2 * d + (6 * c + 6 * e) * (2 * x - 1) + 10 * d * (6 * x ^ 2 - 6 * x + 1) + 14 * e * (20 * x ^ 3 - 30 * x ^ 2 + 12 * x - 1) -/ ring
theorem has_ftc' {a b : ℝ} (l : a ≤ b) {g G : ℝ → ℝ} (d : ∀ r, HasDerivAt G (g r) r) (c : Continuous g) :
    Has (volume.restrict (Set.Ioc a b)) g (G b - G a) := has_ftc l (fun _ _ => c.continuousAt) fun r _ => d r

theorem poinA {t t' : ℝ → ℝ} (d : ∀ x, HasDerivAt t (t' x) x) (c : Continuous t') (z : t 0 = 0)
    (o : ∀ a b c d, HasU 1 (fun x => LQ a b c d 0 x * t' x) 0) {T S : ℝ} (hT : HasU 1 (fun x => t' x ^ 2) T)
    (hS : HasU 1 (fun x => t x ^ 2) S) : 63 * S ≤ 2 * T := by
  have K : HasU 1 (fun x => x - (x ^ 2 + 3 * (x ^ 2 - x) ^ 2 + 5 * (2 * x ^ 3 - 3 * x ^ 2 + x) ^ 2 + 7 * (5 * x ^ 4 - 10 * x ^ 3 + 6 * x ^ 2 - x) ^ 2)) (2 / 63) :=
    (((((has_LQ 1 1 0 0 0 1 (-1) 0 0 0).mul (1 / 4)).sub ((has_LQ (-1) 0 1 0 0 (-1) 0 1 0 0).mul (3 / 36))).sub
      ((has_LQ 0 (-1) 0 1 0 0 (-1) 0 1 0).mul (5 / 100))).sub ((has_LQ 0 0 (-1) 0 1 0 0 (-1) 0 1).mul (7 / 196))).congr
      (fun x => by simp only [LQ]; ring) (by norm_num)
  suffices S ≤ T * (2 / 63) by linarith
  refine hS.le (K.mul T) (ae_restrict_of_forall_mem measurableSet_Ioc fun x hx => ?_)
  --> x : ℝ;  hx : x ∈ Set.Ioc 0 1
  --> ⊢ t x ^ 2 ≤ T * (x - (x ^ 2 + 3 * (x ^ 2 - x) ^ 2 + 5 * (2 * x ^ 3 - 3 * x ^ 2 + x) ^ 2 + 7 * (5 * x ^ 4 - 10 * x ^ 3 + 6 * x ^ 2 - x) ^ 2))
  generalize e1 : x ^ 2 - x = i1
  --> i1 : ℝ;  e1 : x ^ 2 - x = i1
  --> ⊢ t x ^ 2 ≤ T * (x - (x ^ 2 + 3 * i1 ^ 2 + 5 * (2 * x ^ 3 - 3 * x ^ 2 + x) ^ 2 + …))
  generalize e2 : 2 * x ^ 3 - 3 * x ^ 2 + x = i2
  --> i2 : ℝ;  e2 : 2 * x ^ 3 - 3 * x ^ 2 + x = i2
  --> ⊢ t x ^ 2 ≤ T * (x - (x ^ 2 + 3 * i1 ^ 2 + 5 * i2 ^ 2 + 7 * (5 * x ^ 4 - 10 * x ^ 3 + 6 * x ^ 2 - x) ^ 2))
  generalize e3 : 5 * x ^ 4 - 10 * x ^ 3 + 6 * x ^ 2 - x = i3
  --> i3 : ℝ;  e3 : 5 * x ^ 4 - 10 * x ^ 3 + 6 * x ^ 2 - x = i3
  --> ⊢ t x ^ 2 ≤ T * (x - (x ^ 2 + 3 * i1 ^ 2 + 5 * i2 ^ 2 + 7 * i3 ^ 2))
  have q : HasU x (LQ x (3 * i1) (5 * i2) (7 * i3) 0) (x ^ 2 + 3 * i1 ^ 2 + 5 * i2 ^ 2 + 7 * i3 ^ 2) :=
    (has_ftc' hx.1.le (LQ_der 0 ((x - i2) / 2) ((i1 - i3) / 2) (i2 / 2) (i3 / 2)) (by fun_prop)).congr
      (fun y => by simp only [LQ]; ring) (by simp only [LQ, ← e1, ← e2, ← e3]; ring)
  have one : HasU x (fun _ => 1) (x - 0) := has_ftc' hx.1.le hasDerivAt_id' (by fun_prop)
  --> one : HasU x (fun x => 1) (x - 0)
  have := discrim_le_zero (a := x - (x ^ 2 + 3 * i1 ^ 2 + 5 * i2 ^ 2 + 7 * i3 ^ 2)) (b := -2 * t x) (c := T) fun k => by
    --> k : ℝ  ⊢ 0 ≤ (x - (x ^ 2 + 3 * i1 ^ 2 + 5 * i2 ^ 2 + 7 * i3 ^ 2)) * (k * k) + -2 * t x * k + T
    have A : HasU 1 (fun y => (t' y + k * LQ x (3 * i1) (5 * i2) (7 * i3) 0 y) ^ 2) _ :=
      ((hT.add ((o x (3 * i1) (5 * i2) (7 * i3)).mul (2 * k))).add
        ((has_LQ x (3 * i1) (5 * i2) (7 * i3) 0 x (3 * i1) (5 * i2) (7 * i3) 0).mul (k ^ 2))).congr (fun y => by ring) rfl
    --> A : HasU 1 (fun y => (t' y + k * LQ x (3 * i1) (5 * i2) (7 * i3) 0 y) ^ 2) (T + 2 * k * 0 + k ^ 2 * (x * x + 3 * i1 * (3 * i1) / 3 + 5 * i2 * (5 * i2) / 5 + 7 * i3 * (7 * i3) / 7 + 0 * 0 / 9))
    have B := has_cont (g := fun y => (t' y + k * LQ x (3 * i1) (5 * i2) (7 * i3) 0 y) ^ 2) (by fun_prop) 0 x
    --> B : Has (volume.restrict (Set.Ioc 0 x)) (fun y => (t' y + k * LQ x (3 * i1) (5 * i2) (7 * i3) 0 y) ^ 2) (∫ (x_1 : ℝ) in Set.Ioc 0 x, (t' x_1 + k * LQ x (3 * i1) (5 * i2) (7 * i3) 0 x_1) ^ 2)
    have C := (setIntegral_mono_set A.1 (.of_forall fun _ => sq_nonneg _) (Set.Ioc_subset_Ioc_right hx.2).eventuallyLE).trans A.2.le
    --> C : ∫ (x_1 : ℝ) in Set.Ioc 0 x, (t' x_1 + k * LQ x (3 * i1) (5 * i2) (7 * i3) 0 x_1) ^ 2 ≤ T + 2 * k * 0 + k ^ 2 * (x * x + 3 * i1 * (3 * i1) / 3 + 5 * i2 * (5 * i2) / 5 + 7 * i3 * (7 * i3) / 7 + 0 * 0 / 9)
    have D := ((B.sub (((has_ftc' hx.1.le d c).add (q.mul k)).mul (2 * k))).add (one.mul (k ^ 2))).nonneg fun y => by
      --> y : ℝ
      --> ⊢ 0 ≤ (t' y + k * LQ x (3 * i1) (5 * i2) (7 * i3) 0 y) ^ 2 - 2 * k * (t' y + k * LQ x (3 * i1) (5 * i2) (7 * i3) 0 y) + k ^ 2 * 1
      nlinarith only [sq_nonneg (t' y + k * LQ x (3 * i1) (5 * i2) (7 * i3) 0 y - k)]
    --> D : 0 ≤ (∫ (x_1 : ℝ) in Set.Ioc 0 x, (t' x_1 + k * LQ x (3 * i1) (5 * i2) (7 * i3) 0 x_1) ^ 2) - 2 * k * (t x - t 0 + k * (x ^ 2 + 3 * i1 ^ 2 + 5 * i2 ^ 2 + 7 * i3 ^ 2)) + k ^ 2 * (x - 0)
    rw [z] at D; /-> D : 0 ≤ … - 2 * k * (t x - 0 + …) + k ^ 2 * (x - 0) -/ linarith
  --> this : discrim (x - (x ^ 2 + 3 * i1 ^ 2 + 5 * i2 ^ 2 + 7 * i3 ^ 2)) (-2 * t x) T ≤ 0
  unfold discrim at this; /-> this : (-2 * t x) ^ 2 - 4 * (x - (x ^ 2 + 3 * i1 ^ 2 + 5 * i2 ^ 2 + 7 * i3 ^ 2)) * T ≤ 0 -/ linarith

theorem poinB {f f' : ℝ → ℝ} (d : ∀ x, HasDerivAt f (f' x) x) (c : Continuous f') {a0 a1 a2 β T S : ℝ} (hβ : 0 < β)
    (o : ∀ a b c, HasU 1 (fun x => LQ a b c 0 0 x * f x) (a * a0 + b * a1 / 3 + c * a2 / 5))
    (hT : HasU 1 (fun x => f' x ^ 2) T) (hS : HasU 1 (fun x => (f x - LQ a0 a1 a2 0 0 x) ^ 2) S) :
    (f 1 - f 0) ^ 2 + 3 * (f 1 + f 0 - 2 * a0) ^ 2 + (5 - β / 28) * (f 1 - f 0 - 2 * a1) ^ 2 +
      (7 - β / 36) * (f 1 + f 0 - 2 * a0 - 2 * a2) ^ 2 + 31.5 * β / (31.5 + β) * S ≤ T := by
  have cf : Continuous f := continuous_iff_continuousAt.2 fun x => (d x).continuousAt
  generalize e3 : f 1 + f 0 - 2 * a0 - 2 * a2 = d3
  --> d3 : ℝ;  e3 : f 1 + f 0 - 2 * a0 - 2 * a2 = d3
  --> ⊢ … + (7 - β / 36) * d3 ^ 2 + 31.5 * β / (31.5 + β) * S ≤ T
  generalize e2 : f 1 - f 0 - 2 * a1 = d2
  --> d2 : ℝ;  e2 : f 1 - f 0 - 2 * a1 = d2
  --> ⊢ … + (5 - β / 28) * d2 ^ 2 + (7 - β / 36) * d3 ^ 2 + 31.5 * β / (31.5 + β) * S ≤ T
  generalize e1 : f 1 + f 0 - 2 * a0 = d1
  --> d1 : ℝ;  e1 : f 1 + f 0 - 2 * a0 = d1
  --> ⊢ (f 1 - f 0) ^ 2 + 3 * d1 ^ 2 + (5 - β / 28) * d2 ^ 2 + (7 - β / 36) * d3 ^ 2 + 31.5 * β / (31.5 + β) * S ≤ T
  generalize e0 : f 1 - f 0 = d0
  --> d0 : ℝ;  e0 : f 1 - f 0 = d0
  --> ⊢ d0 ^ 2 + 3 * d1 ^ 2 + (5 - β / 28) * d2 ^ 2 + (7 - β / 36) * d3 ^ 2 + 31.5 * β / (31.5 + β) * S ≤ T
  have m (p q r s) : HasU 1 (fun x => LQ p q r s 0 x * f' x) (p * d0 + q * d1 + r * d2 + s * d3) :=
    ((has_ftc' zero_le_one (fun x => (LQ_der p q r s 0 x).fun_mul (d x)) (by fun_prop)).sub (o (2 * q + 2 * s) (6 * r) (10 * s))).congr
      (fun x => by simp only [LQ]; ring) (by simp only [LQ, ← e0, ← e1, ← e2, ← e3]; /-> p q r s : ℝ  ⊢ (long) -/ ring)
  have ht := has_cont (g := fun x => (f x - LQ a0 a1 a2 (d2 / 2) (d3 / 2) x) ^ 2) (by fun_prop) 0 1
  --> ht : Has (volume.restrict (Set.Ioc 0 1)) (fun x => (f x - LQ a0 a1 a2 (d2 / 2) (d3 / 2) x) ^ 2) (∫ (x : ℝ) in Set.Ioc 0 1, (f x - LQ a0 a1 a2 (d2 / 2) (d3 / 2) x) ^ 2)
  have A := poinA (t := fun x => f x - LQ a0 a1 a2 (d2 / 2) (d3 / 2) x) (t' := fun x => f' x - LQ d0 (3 * d1) (5 * d2) (7 * d3) 0 x)
    (fun x => ((d x).fun_sub (LQ_der _ _ _ _ _ x)).congr_deriv (by simp only [LQ, ← e0, ← e1, ← e2, ← e3]; ring)) (by fun_prop)
    (by simp only [LQ, ← e2, ← e3]; /-> ⊢ f 0 - (a0 + a1 * (2 * 0 - 1) + a2 * (6 * 0 ^ 2 - 6 * 0 + 1) + (f 1 - f 0 - 2 * a1) / 2 * (20 * 0 ^ 3 - 30 * 0 ^ 2 + 12 * 0 - 1) + (f 1 + f 0 - 2 * a0 - 2 * a2) / 2 * (70 * 0 ^ 4 - 140 * 0 ^ 3 + 90 * 0 ^ 2 - 20 * 0 + 1)) = 0 -/ ring)
    (fun p q r s => ((m p q r s).sub (has_LQ p q r s 0 d0 (3 * d1) (5 * d2) (7 * d3) 0)).congr (fun _ => by ring) (by ring))
    (((hT.sub ((m d0 (3 * d1) (5 * d2) (7 * d3)).mul 2)).add (has_LQ d0 (3 * d1) (5 * d2) (7 * d3) 0 d0 (3 * d1) (5 * d2) (7 * d3) 0)).congr
      (fun _ => by ring) rfl) ht
  --> A : 63 * ∫ (x : ℝ) in Set.Ioc 0 1, (f x - LQ a0 a1 a2 (d2 / 2) (d3 / 2) x) ^ 2 ≤ 2 * (T - 2 * (d0 * d0 + 3 * d1 * d1 + 5 * d2 * d2 + 7 * d3 * d3) + (d0 * d0 + 3 * d1 * (3 * d1) / 3 + 5 * d2 * (5 * d2) / 5 + 7 * d3 * (7 * d3) / 7 + 0 * 0 / 9))
  have B := (hS.mul (31.5 * β / (31.5 + β))).le ((ht.mul 31.5).add ((has_LQ 0 0 0 (d2 / 2) (d3 / 2) 0 0 0 (d2 / 2) (d3 / 2)).mul β))
    (.of_forall fun x => by
      --> x : ℝ
      --> ⊢ 31.5 * β / (31.5 + β) * (f x - LQ a0 a1 a2 0 0 x) ^ 2 ≤ 31.5 * (f x - LQ a0 a1 a2 (d2 / 2) (d3 / 2) x) ^ 2 + β * (LQ 0 0 0 (d2 / 2) (d3 / 2) x * LQ 0 0 0 (d2 / 2) (d3 / 2) x)
      have : f x - LQ a0 a1 a2 0 0 x = (f x - LQ a0 a1 a2 (d2 / 2) (d3 / 2) x) + LQ 0 0 0 (d2 / 2) (d3 / 2) x := by simp only [LQ]; ring
      rw [this]
      --> ⊢ 31.5 * β / (31.5 + β) * (f x - LQ a0 a1 a2 (d2 / 2) (d3 / 2) x + LQ 0 0 0 (d2 / 2) (d3 / 2) x) ^ 2 ≤ …
      generalize f x - LQ a0 a1 a2 (d2 / 2) (d3 / 2) x = u
      --> u : ℝ  ⊢ 31.5 * β / (31.5 + β) * (u + LQ 0 0 0 (d2 / 2) (d3 / 2) x) ^ 2 ≤ 31.5 * u ^ 2 + …
      generalize LQ 0 0 0 (d2 / 2) (d3 / 2) x = v
      --> v : ℝ  ⊢ 31.5 * β / (31.5 + β) * (u + v) ^ 2 ≤ 31.5 * u ^ 2 + β * (v * v)
      rw [div_mul_eq_mul_div, div_le_iff₀ (by positivity)]; /-> ⊢ 31.5 * β * (u + v) ^ 2 ≤ (31.5 * u ^ 2 + β * (v * v)) * (31.5 + β) -/ nlinarith only [sq_nonneg (31.5 * u - β * v)])
  --> B : 31.5 * β / (31.5 + β) * S ≤ (31.5 * ∫ (x : ℝ) in Set.Ioc 0 1, (f x - LQ a0 a1 a2 (d2 / 2) (d3 / 2) x) ^ 2) + β * (0 * 0 + 0 * 0 / 3 + 0 * 0 / 5 + d2 / 2 * (d2 / 2) / 7 + d3 / 2 * (d3 / 2) / 9)
  linarith

theorem Has.unit {e : ℕ} {g : ℝ → ℝ} {v : ℝ} (h : HasC e g v) (c : Continuous g) : HasU 1 (fun x => g (edge e + ewid e * x)) (v / ewid e) := by
  refine (has_cont (g := fun x => g (edge e + ewid e * x)) (by fun_prop) 0 1).congr (fun _ => rfl) ?_
  --> ⊢ ∫ (x : ℝ) in Set.Ioc 0 1, g (edge e + ewid e * x) = v / ewid e
  rw [← h.2, (has_unit e c).2, mul_div_cancel_left₀ _ (ewid_pos e).ne', intervalIntegral.integral_of_le zero_le_one]

def kinE (e : ℕ) (c : ℕ → ℝ) (a b : ℝ) : ℝ := ((b - a) ^ 2 + 3 * (b + a - 2 * (c 0 * bsc e 0)) ^ 2 +
  (5 - ebeta e / 28) * (b - a - 2 * (c 1 * bsc e 1)) ^ 2 + (7 - ebeta e / 36) * (b + a - 2 * (c 0 * bsc e 0) - 2 * (c 2 * bsc e 2)) ^ 2) / (2 * ewid e)

theorem has_mom (e z i j : ℕ) : HasC e (fun r => bp e i r * bp e j r / r ^ z) (mom e z i j) :=
  (Has.sum _ fun a _ => Has.sum _ fun b _ => (has_mono e (a + b) z).mul (bc e i a * bc e j b)).congr
    (fun r => by simp only [bp, sum3]; ring) rfl

theorem cell_low {u u' : ℝ → ℝ} (d : ∀ x, HasDerivAt u (u' x) x) (c' : Continuous u') (l e : ℕ) (hβ : 0 < ebeta e) (hk : 0 < kap l e)
    {c : ℕ → ℝ} (hc : ∀ i ∈ range 3, HasC e (fun r => bp e i r * u r) (c i)) {g : ℝ → ℝ} {v : ℝ} (hg : HasC e g v)
    (le : ∀ r ∈ cell e, u' r ^ 2 / 2 + (acap l e / r ^ 2 - 28 / r + 18.5 - wres e) * u r ^ 2 ≤ g r) :
    kinE e c (u (edge e)) (u (edge (e + 1))) + ∑ i ∈ range 3, ∑ j ∈ range 3, Sm l e i j * (c i * c j) + ∑ i ∈ range 3, -wres e * (c i * c i) ≤ v := by
  have cu : Continuous u := continuous_iff_continuousAt.2 fun x => (d x).continuousAt
  have w := ewid_pos e
  --> w : 0 < ewid e
  have m (b : ℕ → ℝ) : HasC e (fun r => cl e b r * u r) (∑ i ∈ range 3, b i * c i) :=
    (Has.sum _ fun i hi => (hc i hi).mul (b i)).congr (fun r => by simp only [cl, sum3]; ring) rfl
  obtain ⟨T, hT⟩ : ∃ T, HasC e (fun r => u' r ^ 2) T := ⟨∫ r in cell e, u' r ^ 2, Continuous.integrableOn_Ioc (by fun_prop), rfl⟩
  obtain ⟨S, hS⟩ : ∃ S, HasC e (fun r => (u r - cl e c r) ^ 2) S := ⟨∫ r in cell e, (u r - cl e c r) ^ 2, Continuous.integrableOn_Ioc (by fun_prop), rfl⟩
  have A : kinE e c (u (edge e)) (u (edge (e + 1))) + poin e * S ≤ T / 2 := by
    have q (i) (hi : i ∈ range 3) : HasU 1 (fun x => lg i x * u (edge e + ewid e * x)) (c i * bsc e i / (2 * i + 1)) := by
      have p := bsc_pos e i
      --> p : 0 < bsc e i
      refine (((hc i hi).unit (by fun_prop)).mul (bsc e i)⁻¹).congr (fun x => by rw [bp_eq]; field_simp) ?_
      --> ⊢ (bsc e i)⁻¹ * (c i / ewid e) = c i * bsc e i / (2 * ↑i + 1)
      rw [← (eq_div_iff w.ne').1 (bsc_sq e i)]; /-> ⊢ (bsc e i)⁻¹ * (c i / ewid e) = c i * bsc e i / (bsc e i ^ 2 * ewid e) -/ field_simp
    have := poinB (f := fun x => u (edge e + ewid e * x)) (f' := fun x => u' (edge e + ewid e * x) * (ewid e * 1))
      (fun x => (d _).comp x (((hasDerivAt_id' x).const_mul (ewid e)).const_add (edge e))) (by fun_prop)
      (a0 := c 0 * bsc e 0) (a1 := c 1 * bsc e 1) (a2 := c 2 * bsc e 2) hβ
      (fun a b c => ((((q 0 (by simp)).mul a).add ((q 1 (by simp)).mul b)).add ((q 2 (by simp)).mul c)).congr
        (fun x => by norm_num [lg, LQ]; ring) (by norm_num; ring))
      (((hT.unit (by fun_prop)).mul (ewid e ^ 2)).congr (fun _ => by ring) rfl)
      ((hS.unit (by fun_prop)).congr (fun x => by congr 2; simp only [cl, sum3, bp_eq]; norm_num [lg, LQ]; ring) rfl)
    have k : edge e + ewid e = edge (e + 1) := by simp [ewid]
    simp only [mul_one, mul_zero, add_zero, k] at this
    --> this : (u (edge (e + 1)) - u (edge e)) ^ 2 + 3 * (u (edge (e + 1)) + u (edge e) - 2 * (c 0 * bsc e 0)) ^ 2 + (5 - ebeta e / 28) * (u (edge (e + 1)) - u (edge e) - 2 * (c 1 * bsc e 1)) ^ 2 + (7 - ebeta e / 36) * (u (edge (e + 1)) + u (edge e) - 2 * (c 0 * bsc e 0) - 2 * (c 2 * bsc e 2)) ^ 2 + 31.5 * ebeta e / (31.5 + ebeta e) * (S / ewid e) ≤ ewid e ^ 2 * (T / ewid e)
    have := div_le_div_of_nonneg_right this (show 0 ≤ 2 * ewid e by positivity)
    --> this : (… + …) / (2 * ewid e) ≤ ewid e ^ 2 * (T / ewid e) / (2 * ewid e)
    rw [add_div] at this
    --> this : (… + …) / (2 * ewid e) + … / (2 * ewid e) ≤ …
    refine le_of_eq_of_le (congrArg _ ?_) (this.trans_eq (by field_simp))
    --> ⊢ poin e * S = 31.5 * ebeta e / (31.5 + ebeta e) * (S / ewid e) / (2 * ewid e)
    unfold poin; generalize 31.5 * ebeta e / (31.5 + ebeta e) = z; /-> z : ℝ  ⊢ z / (2 * ewid e ^ 2) * S = z * (S / ewid e) / (2 * ewid e) -/ field_simp
  let U (r : ℝ) : ℝ := acap l e / r ^ 2 - 28 / r
  have u1 (b : ℕ → ℝ) : HasC e (fun r => U r * (cl e b r * cl e c r)) (∑ i ∈ range 3, ∑ j ∈ range 3, b i * c j * Um l e i j) :=
    (Has.sum _ fun i _ => Has.sum _ fun j _ => (((has_mom e 2 i j).mul (acap l e)).sub ((has_mom e 1 i j).mul 28)).mul (b i * c j)).congr
      (fun r => by simp only [cl, sum3, U]; ring) rfl
  have u2 : HasC e (fun r => (U r * cl e c r) ^ 2) (∑ i ∈ range 3, ∑ j ∈ range 3, c i * c j * Um2 l e i j) :=
    (Has.sum _ fun i _ => Has.sum _ fun j _ => ((((has_mom e 4 i j).mul (acap l e ^ 2)).sub ((has_mom e 3 i j).mul (56 * acap l e))).add
      ((has_mom e 2 i j).mul 784)).mul (c i * c j)).congr (fun r => by simp only [cl, sum3, U]; ring) rfl
  let b (k : ℕ) : ℝ := ∑ j ∈ range 3, Um l e k j * c j
  have B := (((((u1 c).sub (((u2.sub ((u1 b).mul 2)).add (has_cl e b b)).mul (kap l e)⁻¹)).add (((m b).sub (has_cl e b c)).mul 2)).add
    ((((m c).mul 2).sub (has_cl e c c)).mul (18.5 - wres e))).add (hT.mul 2⁻¹)).le (hg.add (hS.mul (poin e))) (ae_cell fun r hr => by
      --> r : ℝ;  hr : r ∈ cell e
      --> ⊢ U r * (cl e c r * cl e c r) - (kap l e)⁻¹ * ((U r * cl e c r) ^ 2 - 2 * (U r * (cl e b r * cl e c r)) + cl e b r * cl e b r) + 2 * (cl e b r * u r - cl e b r * cl e c r) + (18.5 - wres e) * (2 * (cl e c r * u r) - cl e c r * cl e c r) + 2⁻¹ * u' r ^ 2 ≤ g r + poin e * (u r - cl e c r) ^ 2
      have k : kap l e ≤ poin e + U r + 18.5 - wres e := by
        have := cell_pos hr; have := edge_pos e
        --> this✝ : 0 < r;  this : 0 < edge e
        have a : acap l e / edge (e + 1) ^ 2 ≤ (acap l e : ℝ) / r ^ 2 := by gcongr; /-> ⊢ r ≤ edge (e + 1) -/ exact hr.2
        have b : 28 / r ≤ 28 / edge e := by gcongr; /-> ⊢ edge e ≤ r -/ exact hr.1.le
        simp only [kap, U]; /-> ⊢ poin e + ↑(acap l e) / edge (e + 1) ^ 2 - 28 / edge e + 18.5 - wres e ≤ poin e + (↑(acap l e) / r ^ 2 - 28 / r) + 18.5 - wres e -/ linarith
      have l1 : u' r ^ 2 / 2 + (U r + 18.5 - wres e) * u r ^ 2 ≤ g r := le r hr
      have l2 := mul_le_mul_of_nonneg_right k (sq_nonneg (u r - cl e c r))
      --> l2 : kap l e * (u r - cl e c r) ^ 2 ≤ (poin e + U r + 18.5 - wres e) * (u r - cl e c r) ^ 2
      have l3 (x y : ℝ) : 0 ≤ kap l e * x ^ 2 + 2 * x * y + (kap l e)⁻¹ * y ^ 2 :=
        (show 0 ≤ (kap l e * x + y) ^ 2 / kap l e by positivity).trans_eq (by field_simp; /-> x y : ℝ  ⊢ (kap l e * x + y) ^ 2 = kap l e * x * (kap l e * x + y * 2) + y ^ 2 -/ ring)
      have := l3 (u r - cl e c r) (U r * cl e c r - cl e b r)
      --> this : 0 ≤ kap l e * (u r - cl e c r) ^ 2 + 2 * (u r - cl e c r) * (U r * cl e c r - cl e b r) + (kap l e)⁻¹ * (U r * cl e c r - cl e b r) ^ 2
      linarith)
  --> B : ∑ i ∈ range 3, ∑ j ∈ range 3, c i * c j * Um l e i j - (kap l e)⁻¹ * (∑ i ∈ range 3, ∑ j ∈ range 3, c i * c j * Um2 l e i j - 2 * ∑ i ∈ range 3, ∑ j ∈ range 3, b i * c j * Um l e i j + ∑ i ∈ range 3, b i * b i) + 2 * (∑ i ∈ range 3, b i * c i - ∑ i ∈ range 3, b i * c i) + (18.5 - wres e) * (2 * ∑ i ∈ range 3, c i * c i - ∑ i ∈ range 3, c i * c i) + 2⁻¹ * T ≤ v + poin e * S
  simp only [Sm, sum3, b, dlt, div_eq_mul_inv _ (kap l e)] at B ⊢
  norm_num at B ⊢
  linarith

theorem psd_iff' {n : ℕ} {f : ℕ → ℕ → ℝ} : psd n f ↔ ∀ z : ℕ → ℝ, 0 ≤ ∑ i ∈ range n, ∑ j ∈ range n, f i j * (z i * z j) := by
  unfold psd
  refine forall_congr' fun z => ?_
  --> z : ℕ → ℝ
  rw [sum_congr rfl fun i _ => sum_congr rfl fun j _ => (?_ : _ = f i j * (z i * z j))]; /-> i : ℕ;  x✝¹ : i ∈ range n;  j : ℕ;  x✝ : j ∈ range n  ⊢ z i * f i j * z j = f i j * (z i * z j) -/ ring

theorem sum_dlt {n k : ℕ} (h : k < n) (z : ℕ → ℝ) : ∑ i ∈ range n, dlt i k * z i = z k := by simp [dlt, h]
theorem quad_one {ι : Type*} (s : Finset ι) (w : ℝ) (a z : ι → ℝ) :
    ∑ i ∈ s, ∑ j ∈ s, w * (a i * a j) * (z i * z j) = w * (∑ i ∈ s, a i * z i) ^ 2 := by
  rw [sq, sum_mul_sum]; simp only [mul_sum]; /-> ⊢ ∑ i ∈ s, ∑ j ∈ s, w * (a i * a j) * (z i * z j) = ∑ x ∈ s, ∑ i ∈ s, w * (a x * z x * (a i * z i)) -/ exact sum_congr rfl fun _ _ => sum_congr rfl fun _ _ => by ring
theorem quad_sum {ι κ : Type*} (s : Finset ι) (t : Finset κ) (f : κ → ι → ι → ℝ) (z : ι → ℝ) :
    ∑ i ∈ s, ∑ j ∈ s, (∑ k ∈ t, f k i j) * (z i * z j) = ∑ k ∈ t, ∑ i ∈ s, ∑ j ∈ s, f k i j * (z i * z j) := by
  simp only [sum_mul]; /-> ⊢ ∑ x ∈ s, ∑ x_1 ∈ s, ∑ i ∈ t, f i x x_1 * (z x * z x_1) = ∑ k ∈ t, ∑ i ∈ s, ∑ j ∈ s, f k i j * (z i * z j) -/ exact (sum_congr rfl fun _ _ => sum_comm).trans sum_comm
theorem sum_lt {n k : ℕ} (h : k ≤ n) (f : ℕ → ℝ) : ∑ i ∈ range n, (if i < k then f i else 0) = ∑ i ∈ range k, f i := by
  rw [← sum_filter]; congr 1; ext i; simp only [mem_filter, mem_range]; omega

theorem kin_low (F : One.Facts) (c y : ℕ → ℝ) : ∑ p ∈ range 408, ∑ q ∈ range 408, kin p q * (c p * c q) ≤
    ∑ e ∈ range 136, kinE e (fun i => c (3 * e + i)) (y e) (y (e + 1)) + (1 / (2 * edge 0) - 15) * y 0 ^ 2 - 1 / (2 * edge 136) * y 136 ^ 2 := by
  obtain ⟨z, z1, z2⟩ : ∃ z : ℕ → ℝ, (∀ p < 408, z p = c p) ∧ ∀ e, z (408 + e) = y e :=
    ⟨fun p => if p < 408 then c p else y (p - 408), fun p h => if_pos h, fun e => by simp⟩
  have h := psd_iff'.1 F.1 z
  --> h : 0 ≤ ∑ i ∈ range 545, ∑ j ∈ range 545, (∑ e ∈ range 136, ∑ j_1 ∈ range 4, dwt e j_1 * (drow e j_1 i * drow e j_1 j) + kinb i j) * (z i * z j)
  have a : ∑ i ∈ range 545, ∑ j ∈ range 545, (if i < 408 ∧ j < 408 then kin i j else 0) * (z i * z j) =
      ∑ p ∈ range 408, ∑ q ∈ range 408, kin p q * (c p * c q) := by
    simp only [ite_and, ite_mul, zero_mul, sum_ite_irrel, sum_const_zero, sum_lt (show 408 ≤ 545 by norm_num)]
    --> ⊢ ∑ i ∈ range 408, ∑ i_1 ∈ range 408, kin i i_1 * (z i * z i_1) = …
    exact sum_congr rfl fun p hp => sum_congr rfl fun q hq => by rw [z1 p (mem_range.1 hp), z1 q (mem_range.1 hq)]
  have b (e) (he : e ∈ range 136) : ∑ j ∈ range 4, dwt e j * (∑ i ∈ range 545, drow e j i * z i) ^ 2 =
      kinE e (fun i => c (3 * e + i)) (y e) (y (e + 1)) := by
    have := mem_range.1 he
    --> this : e < 136
    simp (disch := omega) only [drow, add_mul, sub_mul, mul_assoc, sum_add_distrib, sum_sub_distrib, ← mul_sum, sum_dlt, z2, z1]
    --> ⊢ ∑ x ∈ range 4, dwt e x * (y (e + 1) + (if x % 2 = 0 then -1 else 1) * y e - (if x % 2 = 0 then 0 else 2 * bsc e 0) * c (3 * e) - (if x = 2 then 2 * bsc e 1 else 0) * c (3 * e + 1) - (if x = 3 then 2 * bsc e 2 else 0) * c (3 * e + 2)) ^ 2 = …
    simp only [sum4, kinE, dwt]; norm_num; ring
  unfold kinb at h
  --> h : 0 ≤ ∑ i ∈ range 545, ∑ j ∈ range 545, (… + ((1 / (2 * edge 0) - 15) * (dlt i 408 * dlt j 408) - 1 / (2 * edge 136) * (dlt i 544 * dlt j 544) - if i < 408 ∧ j < 408 then kin i j else 0)) * (z i * z j)
  generalize (1 / (2 * edge 0) - 15) = k at *
  --> k : ℝ
  --> h : 0 ≤ ∑ i ∈ range 545, ∑ j ∈ range 545, (… + (k * (dlt i 408 * dlt j 408) - … - …)) * (z i * z j)
  --> ⊢ … ≤ … + k * y 0 ^ 2 - 1 / (2 * edge 136) * y 136 ^ 2
  simp only [add_mul, sub_mul, sum_add_distrib, sum_sub_distrib, quad_sum, quad_one, a] at h
  --> h : 0 ≤ ∑ x ∈ range 136, ∑ x_1 ∈ range 4, dwt x x_1 * (∑ i ∈ range 545, drow x x_1 i * z i) ^ 2 + (k * (∑ i ∈ range 545, dlt i 408 * z i) ^ 2 - 1 / (2 * edge 136) * (∑ i ∈ range 545, dlt i 544 * z i) ^ 2 - ∑ p ∈ range 408, ∑ q ∈ range 408, kin p q * (c p * c q))
  rw [sum_congr rfl b, sum_dlt (by norm_num), sum_dlt (by norm_num), z2 0, z2 136] at h
  --> h : 0 ≤ ∑ x ∈ range 136, kinE x (fun i => c (3 * x + i)) (y x) (y (x + 1)) + (k * y 0 ^ 2 - 1 / (2 * edge 136) * y 136 ^ 2 - …)
  linarith

def wfun (r : ℝ) : ℝ := 1 + stp (fun e => wres e - 1) r
def vfun (r : ℝ) : ℝ := -28 / r + 18.5 - wfun r
@[fun_prop] theorem wfun_meas : Measurable wfun := by unfold wfun stp; /-> ⊢ Measurable fun r => 1 + ∑ e ∈ range 136, ind e r * (fun e => wres e - 1) e -/ fun_prop
theorem wfun_on {e : ℕ} {r : ℝ} (h : r ∈ cell e) (k : e < 136) : wfun r = wres e := by simp [wfun, stp_on h k]
theorem wfun_cases (r : ℝ) : (∃ e < 136, r ∈ cell e ∧ wfun r = wres e) ∨ wfun r = 1 := by
  rcases stp_cases r with ⟨e, a, b, _⟩ | k
  --> e : ℕ;  a : e < 136;  b : r ∈ cell e;  right✝ : ∀ (g : ℕ → ℝ), stp g r = g e
  exacts [.inl ⟨e, a, b, wfun_on b a⟩, .inr (by simp [wfun, k])]
theorem wfun_bdd : ∃ C, ∀ r, |wfun r| ≤ C := by
  refine ⟨max 1 (∑ e ∈ range 136, |wres e|), fun r => ?_⟩
  --> r : ℝ  ⊢ |wfun r| ≤ max 1 (∑ e ∈ range 136, |wres e|)
  rcases wfun_cases r with ⟨e, a, _, k⟩ | k <;> rw [k]
  --> e : ℕ;  a : e < 136;  left✝ : r ∈ cell e;  k : wfun r = wres e
  --> ⊢ |wres e| ≤ max 1 (∑ e ∈ range 136, |wres e|)
  exacts [le_max_of_le_right (single_le_sum (f := fun e => |wres e|) (fun _ _ => abs_nonneg _) (mem_range.2 a)), by simp]
theorem vfun_eq (r : ℝ) : r ^ 2 * vfun r = (-28 * r + 18.5 * r ^ 2) - wfun r * r ^ 2 := by
  unfold vfun; by_cases h : r = 0
  --> h : r = 0  ⊢ r ^ 2 * (-28 / r + 18.5 - wfun r) = -28 * r + 18.5 * r ^ 2 - wfun r * r ^ 2
  · simp [h]
  --> h : ¬r = 0  ⊢ r ^ 2 * (-28 / r + 18.5 - wfun r) = -28 * r + 18.5 * r ^ 2 - wfun r * r ^ 2
  · field_simp
theorem wfun_int {μ : Measure ℝ} {g : ℝ → ℝ} (h : Integrable g μ) : Integrable (fun r => wfun r * g r) μ := by
  obtain ⟨C, k⟩ := wfun_bdd
  --> C : ℝ;  k : ∀ (r : ℝ), |wfun r| ≤ C
  exact h.bdd_mul wfun_meas.aestronglyMeasurable (.of_forall k)

theorem rad_low (F : One.Facts) {l : ℕ} (hl : l < 89) {R : ℝ → ℝ} (hR : Test R) (c : ℕ → ℝ)
    (hc : ∀ p < 408, c p = ∫ r in cell (p / 3), bp (p / 3) (p % 3) r * (r * R r)) :
    ∑ p ∈ range 408, ∑ q ∈ range 408, hlow l p q * (c p * c q) + ∑ p ∈ range 408, -wres (p / 3) * (c p * c p) ≤
      radialEnergy (fun _ => 1) vfun l R := by
  have c0 := hR.continuous
  --> c0 : Continuous R
  have hD : Test (deriv R) := ⟨(contDiff_infty_iff_deriv.1 hR.smooth).2, hR.compact.deriv⟩
  have c1 := hD.continuous
  --> c1 : Continuous (deriv R)
  have d (r) : HasDerivAt R (deriv R r) r := (hR.differentiable r).hasDerivAt
  unfold radialEnergy
  --> ⊢ … ≤ ∫ (r : ℝ) in Set.Ioi 0, (fun x => 1) r * ((r ^ 2 * deriv R r ^ 2 + ↑l * (↑l + 1) * R r ^ 2) / 2) + r ^ 2 * vfun r * R r ^ 2
  generalize deriv R = D at *
  --> D : ℝ → ℝ;  hD : Test D;  c1 : Continuous D;  d : ∀ (r : ℝ), HasDerivAt R (D r) r
  --> ⊢ … ≤ ∫ (r : ℝ) in Set.Ioi 0, (fun x => 1) r * ((r ^ 2 * D r ^ 2 + ↑l * (↑l + 1) * R r ^ 2) / 2) + r ^ 2 * vfun r * R r ^ 2
  set g : ℝ → ℝ := fun r => 1 * ((r ^ 2 * D r ^ 2 + l * (l + 1) * R r ^ 2) / 2) + r ^ 2 * vfun r * R r ^ 2 with hg
  --> ⊢ … ≤ integral (volume.restrict (Set.Ioi 0)) g
  have ig : Integrable g := by
    have a := (((((hD.pow 2).smooth_mul (g := fun r => r ^ 2) (by fun_prop)).add ((hR.pow 2).const_mul (l * (l + 1)))).div_const 2).add
      ((hR.pow 2).smooth_mul (g := fun r => -28 * r + 18.5 * r ^ 2) (by fun_prop))).integrable
    --> a : Integrable (fun x => (x ^ 2 * D x ^ 2 + ↑l * (↑l + 1) * R x ^ 2) / 2 + (-28 * x + 18.5 * x ^ 2) * R x ^ 2) volume
    refine (a.sub (wfun_int ((hR.pow 2).smooth_mul (g := fun r => r ^ 2) (by fun_prop)).integrable)).congr (.of_forall fun r => ?_)
    --> r : ℝ
    --> ⊢ ((fun x => (x ^ 2 * D x ^ 2 + ↑l * (↑l + 1) * R x ^ 2) / 2 + (-28 * x + 18.5 * x ^ 2) * R x ^ 2) - fun r => wfun r * (r ^ 2 * R r ^ 2)) r = g r
    simp only [hg, vfun_eq, Pi.sub_apply]; /-> ⊢ (r ^ 2 * D r ^ 2 + ↑l * (↑l + 1) * R r ^ 2) / 2 + (-28 * r + 18.5 * r ^ 2) * R r ^ 2 - wfun r * (r ^ 2 * R r ^ 2) = 1 * ((r ^ 2 * D r ^ 2 + ↑l * (↑l + 1) * R r ^ 2) / 2) + (-28 * r + 18.5 * r ^ 2 - wfun r * r ^ 2) * R r ^ 2 -/ ring
  have H (s : Set ℝ) : Has (volume.restrict s) g (∫ r in s, g r) := ⟨ig.integrableOn, rfl⟩
  have sp {a b : ℝ} (h : a ≤ b) : ∫ r in Set.Ioi a, g r = (∫ r in Set.Ioc a b, g r) + ∫ r in Set.Ioi b, g r := by
    rw [← setIntegral_union Set.Ioc_disjoint_Ioi_same measurableSet_Ioi ig.integrableOn ig.integrableOn, Set.Ioc_union_Ioi_eq_Ioi h]
  have sp2 (n : ℕ) : ∫ r in Set.Ioi (edge 0), g r = (∑ e ∈ range n, ∫ r in cell e, g r) + ∫ r in Set.Ioi (edge n), g r := by
    induction n with
    --> ⊢ ∫ (r : ℝ) in Set.Ioi (edge 0), g r = (∑ e ∈ range 0, ∫ (r : ℝ) in cell e, g r) + ∫ (r : ℝ) in Set.Ioi (edge 0), g r
    | zero => simp
    --> ih : ∫ (r : ℝ) in Set.Ioi (edge 0), g r = (∑ e ∈ range n, ∫ (r : ℝ) in cell e, g r) + ∫ (r : ℝ) in Set.Ioi (edge n), g r
    --> ⊢ ∫ (r : ℝ) in Set.Ioi (edge 0), g r = (∑ e ∈ range (n + 1), ∫ (r : ℝ) in cell e, g r) + ∫ (r : ℝ) in Set.Ioi (edge (n + 1)), g r
    | succ n ih => rw [ih, sum_range_succ, sp (edge_lt n).le, add_assoc]; /-> ⊢ (∑ e ∈ range n, ∫ (r : ℝ) in cell e, g r) + ((∫ (r : ℝ) in Set.Ioc (edge n) (edge (n + 1)), g r) + …) = (∑ x ∈ range n, ∫ (r : ℝ) in cell x, g r) + ((∫ (r : ℝ) in cell n, g r) + ∫ (r : ℝ) in Set.Ioi (edge (n + 1)), g r) -/ rfl
  have ll (r) : 0 ≤ (l * (l + 1) : ℝ) * R r ^ 2 := by positivity
  have A : 0 ≤ ∫ r in Set.Ioi (edge 136), g r := setIntegral_nonneg measurableSet_Ioi fun r (hr : _ < r) => by
    --> r : ℝ;  hr : edge 136 < r  ⊢ 0 ≤ g r
    have w := (wfun_cases r).resolve_left fun ⟨e, a, b, _⟩ => (b.2.trans (edge_mono a)).not_gt hr
    --> w : wfun r = 1
    have : 2 ≤ r := F.2.2.2.1.2.trans hr.le
    have : 0 ≤ r ^ 2 * vfun r := by rw [vfun_eq, w]; /-> ⊢ 0 ≤ -28 * r + 18.5 * r ^ 2 - 1 * r ^ 2 -/ nlinarith
    simp only [hg]; /-> ⊢ 0 ≤ 1 * ((r ^ 2 * D r ^ 2 + ↑l * (↑l + 1) * R r ^ 2) / 2) + r ^ 2 * vfun r * R r ^ 2 -/ positivity
  have B := Has.zero.le ((H _).add (has_ftc' (edge_pos 0).le (fun r => (((hasDerivAt_id' r).fun_mul (d r)).fun_pow 2).const_mul 15) (by fun_prop)))
    (ae_restrict_of_forall_mem measurableSet_Ioc fun r hr => by
      --> r : ℝ;  hr : r ∈ Set.Ioc 0 (edge 0)
      --> ⊢ 0 ≤ g r + 15 * (↑2 * (r * R r) ^ (2 - 1) * (1 * R r + r * D r))
      have w := (wfun_cases r).resolve_left fun ⟨e, a, b, _⟩ => (hr.2.trans (edge_mono e.zero_le)).not_gt b.1
      --> w : wfun r = 1
      have := mul_nonneg (mul_nonneg hr.1.le (sq_nonneg (R r))) (sub_nonneg.2 (hr.2.trans F.2.2.2.1.1))
      --> this : 0 ≤ r * R r ^ 2 * (4e-3 - r)
      simp only [hg, vfun_eq, w]; norm_num at this ⊢
      --> this : 0 ≤ r * R r ^ 2 * (1 / 250 - r)
      --> ⊢ 0 ≤ (r ^ 2 * D r ^ 2 + ↑l * (↑l + 1) * R r ^ 2) / 2 + (-(28 * r) + 37 / 2 * r ^ 2 - r ^ 2) * R r ^ 2 + 15 * (2 * (r * R r) * (R r + r * D r))
      nlinarith only [this, ll r, sq_nonneg (r * D r + 30 * r * R r), sq_nonneg (r * R r)])
  --> B : 0 ≤ (∫ (r : ℝ) in Set.Ioc 0 (edge 0), g r) + (15 * (edge 0 * R (edge 0)) ^ 2 - 15 * (0 * R 0) ^ 2)
  have C := sum_le_sum fun e (he : e ∈ range 136) =>
    have he := mem_range.1 he
    cell_low (fun r => (hasDerivAt_id' r).fun_mul (d r)) (by fun_prop) l e (F.2.2.1 e he).1 (F.2.1 l hl e he).2 (c := fun i => c (3 * e + i))
      (fun i hi => by
        --> e : ℕ;  he✝ : e ∈ range 136;  he : e < 136;  i : ℕ;  hi : i ∈ range 3
        --> ⊢ HasC e (fun r => bp e i r * (r * R r)) (c (3 * e + i))
        have := mem_range.1 hi
        --> this : i < 3
        rw [hc _ (by omega), show (3 * e + i) / 3 = e by omega, show (3 * e + i) % 3 = i by omega]
        --> ⊢ HasC e (fun r => bp e i r * (r * R r)) (∫ (r : ℝ) in cell e, bp e i r * (r * R r))
        exact has_cont (by fun_prop) _ _)
      ((H (cell e)).add (has_ftc' (edge_lt e).le (fun r => ((hasDerivAt_id' r).fun_mul ((d r).fun_pow 2)).div_const 2) (by fun_prop)))
      fun r hr => by
        --> e : ℕ;  he✝ : e ∈ range 136;  he : e < 136;  r : ℝ;  hr : r ∈ cell e
        --> ⊢ (1 * R r + r * D r) ^ 2 / 2 + (↑(acap l e) / r ^ 2 - 28 / r + 18.5 - wres e) * (r * R r) ^ 2 ≤ g r + (1 * R r ^ 2 + r * (↑2 * R r ^ (2 - 1) * D r)) / 2
        have p := cell_pos hr
        --> p : 0 < r
        have a : (2 * acap l e : ℝ) ≤ l * (l + 1) := by exact_mod_cast (F.2.1 l hl e he).1
        have b := mul_le_mul_of_nonneg_right a (sq_nonneg (R r))
        --> b : 2 * ↑(acap l e) * R r ^ 2 ≤ ↑l * (↑l + 1) * R r ^ 2
        have : (acap l e / r ^ 2 - 28 / r + 18.5 - wres e) * (r * R r) ^ 2 = (acap l e - 28 * r + (18.5 - wres e) * r ^ 2) * R r ^ 2 := by
          field_simp; /-> ⊢ (↑(acap l e) - r * 28 + r ^ 2 * 18.5 - r ^ 2 * wres e) * R r ^ 2 = R r ^ 2 * (↑(acap l e) - r * 28 + r ^ 2 * (18.5 - wres e)) -/ ring
        rw [this]; simp only [hg, vfun_eq, wfun_on hr he]; norm_num; /-> ⊢ (R r + r * D r) ^ 2 / 2 + (↑(acap l e) - 28 * r + (37 / 2 - wres e) * r ^ 2) * R r ^ 2 ≤ (r ^ 2 * D r ^ 2 + ↑l * (↑l + 1) * R r ^ 2) / 2 + (-(28 * r) + 37 / 2 * r ^ 2 - wres e * r ^ 2) * R r ^ 2 + (R r ^ 2 + r * (2 * R r * D r)) / 2 -/ linarith
  --> C : ∑ i ∈ range 136, (kinE i (fun i_1 => c (3 * i + i_1)) (edge i * R (edge i)) (edge (i + 1) * R (edge (i + 1))) + ∑ i_1 ∈ range 3, ∑ j ∈ range 3, Sm l i i_1 j * (c (3 * i + i_1) * c (3 * i + j)) + ∑ i_1 ∈ range 3, -wres i * (c (3 * i + i_1) * c (3 * i + i_1))) ≤ ∑ i ∈ range 136, ((∫ (r : ℝ) in cell i, g r) + (edge (i + 1) * R (edge (i + 1)) ^ 2 / 2 - edge i * R (edge i) ^ 2 / 2))
  have K := kin_low F c fun e => edge e * R (edge e)
  --> K : ∑ p ∈ range 408, ∑ q ∈ range 408, kin p q * (c p * c q) ≤ ∑ e ∈ range 136, kinE e (fun i => c (3 * e + i)) (edge e * R (edge e)) (edge (e + 1) * R (edge (e + 1))) + (1 / (2 * edge 0) - 15) * (edge 0 * R (edge 0)) ^ 2 - 1 / (2 * edge 136) * (edge 136 * R (edge 136)) ^ 2
  simp only [sum_add_distrib] at C
  --> C : ∑ x ∈ range 136, kinE x (fun i => c (3 * x + i)) (edge x * R (edge x)) (edge (x + 1) * R (edge (x + 1))) + ∑ x ∈ range 136, ∑ i ∈ range 3, ∑ j ∈ range 3, Sm l x i j * (c (3 * x + i) * c (3 * x + j)) + ∑ x ∈ range 136, ∑ i ∈ range 3, -wres x * (c (3 * x + i) * c (3 * x + i)) ≤ (∑ x ∈ range 136, ∫ (r : ℝ) in cell x, g r) + ∑ x ∈ range 136, (edge (x + 1) * R (edge (x + 1)) ^ 2 / 2 - edge x * R (edge x) ^ 2 / 2)
  rw [sum_range_sub fun e => edge e * R (edge e) ^ 2 / 2] at C
  --> C : … ≤ … + (edge 136 * R (edge 136) ^ 2 / 2 - edge 0 * R (edge 0) ^ 2 / 2)
  have q (e) (i) (h : i ∈ range 3) : (3 * e + i) / 3 = e ∧ (3 * e + i) % 3 = i := by have := mem_range.1 h; omega
  have e1 : ∑ p ∈ range 408, -wres (p / 3) * (c p * c p) = ∑ e ∈ range 136, ∑ i ∈ range 3, -wres e * (c (3 * e + i) * c (3 * e + i)) := by
    rw [sum408]; /-> ⊢ ∑ e ∈ range 136, ∑ i ∈ range 3, -wres ((3 * e + i) / 3) * (c (3 * e + i) * c (3 * e + i)) = … -/ exact sum_congr rfl fun e _ => sum_congr rfl fun i hi => by rw [(q e i hi).1]
  have e2 : ∑ p ∈ range 408, ∑ q ∈ range 408, (if p / 3 = q / 3 then Sm l (p / 3) (p % 3) (q % 3) else 0) * (c p * c q) =
      ∑ e ∈ range 136, ∑ i ∈ range 3, ∑ j ∈ range 3, Sm l e i j * (c (3 * e + i) * c (3 * e + j)) := by
    rw [sum408]; refine sum_congr rfl fun e he => sum_congr rfl fun i hi => ?_
    --> e : ℕ;  he : e ∈ range 136;  i : ℕ;  hi : i ∈ range 3
    --> ⊢ ∑ q ∈ range 408, (if (3 * e + i) / 3 = q / 3 then Sm l ((3 * e + i) / 3) ((3 * e + i) % 3) (q % 3) else 0) * (c (3 * e + i) * c q) = …
    rw [sum408, sum_comm]; refine sum_congr rfl fun j hj => ?_
    --> j : ℕ;  hj : j ∈ range 3
    --> ⊢ ∑ x ∈ range 136, (if (3 * e + i) / 3 = (3 * x + j) / 3 then Sm l ((3 * e + i) / 3) ((3 * e + i) % 3) ((3 * x + j) % 3) else 0) * (c (3 * e + i) * c (3 * x + j)) = …
    simp only [q _ i hi, q _ j hj, ite_mul, zero_mul, sum_ite_eq, if_pos he]
  have e3 (e) : 1 / (2 * edge e) * (edge e * R (edge e)) ^ 2 = edge e * R (edge e) ^ 2 / 2 := by have := edge_pos e; /-> this : 0 < edge e -/ field_simp
  rw [sub_mul, e3, e3] at K
  --> K : … ≤ … + (edge 0 * R (edge 0) ^ 2 / 2 - 15 * (edge 0 * R (edge 0)) ^ 2) - edge 136 * R (edge 136) ^ 2 / 2
  rw [sp (edge_pos 0).le, sp2 136, e1]; simp only [hlow, add_mul, sum_add_distrib, e2]
  --> ⊢ ∑ x ∈ range 408, ∑ x_1 ∈ range 408, kin x x_1 * (c x * c x_1) + ∑ e ∈ range 136, ∑ i ∈ range 3, ∑ j ∈ range 3, Sm l e i j * (c (3 * e + i) * c (3 * e + j)) + ∑ e ∈ range 136, ∑ i ∈ range 3, -wres e * (c (3 * e + i) * c (3 * e + i)) ≤ (∫ (r : ℝ) in Set.Ioc 0 (edge 0), g r) + ((∑ e ∈ range 136, ∫ (r : ℝ) in cell e, g r) + ∫ (r : ℝ) in Set.Ioi (edge 136), g r)
  linarith

theorem TB.eq_iff (p q : TB) : p = q ↔ (p.1.a = q.1.a ∧ p.1.m = q.1.m) ∧ p.2.1 = q.2.1 := by
  rw [Prod.ext_iff, Ix.eq_iff, Fin.ext_iff]

theorem tb_onb : ONB tb := ⟨fun _ => rapid_ob _ _ _, fun p q => by
  --> ⊢ ∫ (x : Space), tb p x * tb q x = if p = q then 1 else 0
  rw [tb, tb, int_ob _ _ p.1.le q.1.le]
  --> ⊢ (if Ix.a p.1 = Ix.a q.1 ∧ Ix.m p.1 = Ix.m q.1 then ∑ p_1 ∈ range 408, dl (↑p.2) p_1 * dl (↑q.2) p_1 else 0) = if p = q then 1 else 0
  simp only [TB.eq_iff p q, ite_and _ (p.2.1 = q.2.1), dl, ite_mul, one_mul, zero_mul, sum_ite_eq', mem_range, p.2.2, if_true]⟩

theorem tb_step (F : One.Facts) : Step tb (fun x => wfun ‖x‖) fun p => wres (p.2.1 / 3) := by
  refine ⟨by fun_prop, fun x => ?_, wfun_bdd.imp fun C h x => (le_abs_self _).trans (h _), fun p x h => ?_⟩
  --> x : Space  ⊢ 1 ≤ wfun ‖x‖
  · rcases wfun_cases ‖x‖ with ⟨e, a, _, k⟩ | k <;> rw [k]; /-> e : ℕ;  a : e < 136;  left✝ : ‖x‖ ∈ cell e;  k : wfun ‖x‖ = wres e  ⊢ 1 ≤ wres e -/ exact (F.2.2.1 e a).2.1
  --> p : TB;  x : Space;  h : tb p x ≠ 0  ⊢ wfun ‖x‖ = wres (↑p.2 / 3)
  · refine wfun_on (by_contra fun k => h ?_) (by have := p.2.2; /-> this : ↑p.2 < 408  ⊢ ↑p.2 / 3 < 136 -/ omega)
    --> k : ‖x‖ ∉ cell (↑p.2 / 3)  ⊢ tb p x = 0
    simp [tb, ob, orb, Rf, uf_dl p.2.2, ind_off k]

def hlT (p q : TB) : ℝ := if p.1 = q.1 then hlow p.1.a p.2 q.2 else 0

theorem one_low (F : One.Facts) (u : Space → ℝ) (hu : Test u) : ∑ p, ∑ q, hlT p q * (cf tb u p * cf tb u q) +
    ((∫ x, wfun ‖x‖ * u x ^ 2) + ∑ p : TB, -wres (p.2.1 / 3) * (cf tb u p * cf tb u p)) + -18.5 * ∫ x, u x ^ 2 ≤ form₁ (fun x => -28 / ‖x‖) u u := by
  have A := sum_radialEnergy_le (w := fun _ => 1) (v := vfun) 0 89 hu (by simp) (locallyIntegrable_const _) (by
      --> ⊢ LocallyIntegrable (fun r => r ^ 2 * vfun r) volume
      simp only [vfun_eq]
      --> ⊢ LocallyIntegrable (fun r => -28 * r + 18.5 * r ^ 2 - wfun r * r ^ 2) volume
      refine (Continuous.locallyIntegrable (by fun_prop)).sub (locallyIntegrable_iff.2 fun k hk => wfun_int ?_)
      --> k : Set ℝ;  hk : IsCompact k  ⊢ Integrable (fun r => r ^ 2) (volume.restrict k)
      exact (continuous_pow 2).continuousOn.integrableOn_compact hk) (by fun_prop) (by unfold vfun; /-> ⊢ Measurable fun r => -28 / r + 18.5 - wfun r -/ fun_prop)
    fun R _ => setIntegral_nonneg measurableSet_Ioi fun r (hr : 0 < r) => by
      --> R : ℝ → ℝ;  x✝ : Test R;  r : ℝ;  hr : 0 < r
      --> ⊢ 0 ≤ (fun x => 1) r * ((r ^ 2 * deriv R r ^ 2 + ↑89 * (↑89 + 1) * R r ^ 2) / 2) + r ^ 2 * vfun r * R r ^ 2
      have : 0 ≤ 4005 + r ^ 2 * vfun r := by
        rcases wfun_cases r with ⟨e, a, h, k⟩ | k
        --> e : ℕ;  a : e < 136;  h : r ∈ cell e;  k : wfun r = wres e
        · have := (F.2.2.1 e a).2.2; have p := edge_pos e
          --> this : 28 / edge e + wres e ≤ 4005 / edge (e + 1) ^ 2 + 18.5;  p : 0 < edge e
          have a : 4005 / edge (e + 1) ^ 2 ≤ 4005 / r ^ 2 := by gcongr; exact h.2
          have b : 28 / r ≤ 28 / edge e := by gcongr; exact h.1.le
          have : -vfun r ≤ 4005 / r ^ 2 := by rw [vfun, k, neg_div]; /-> ⊢ -(-(28 / r) + 18.5 - wres e) ≤ 4005 / r ^ 2 -/ linarith
          rw [le_div_iff₀ (by positivity)] at this; /-> this : -vfun r * r ^ 2 ≤ 4005 -/ linarith
        --> k : wfun r = 1
        · rw [vfun_eq, k]; /-> ⊢ 0 ≤ 4005 + (-28 * r + 18.5 * r ^ 2 - 1 * r ^ 2) -/ nlinarith [sq_nonneg (r - 1)]
      push_cast; /-> ⊢ 0 ≤ 1 * ((r ^ 2 * deriv R r ^ 2 + 89 * (89 + 1) * R r ^ 2) / 2) + r ^ 2 * vfun r * R r ^ 2 -/ nlinarith only [mul_nonneg this (sq_nonneg (R r)), sq_nonneg (r * deriv R r)]
  --> A : ∑ l ∈ range 89, ∑ m ∈ Icc (-↑l) ↑l, radialEnergy (fun x => 1) vfun l (partialWave 0 l m u) ≤ ∫ (x : Space), 1 * (gradSq u x / 2) + vfun ‖x - 0‖ * u x ^ 2
  let c (l m n : ℕ) := ∫ x, ob (dl n) l m x * u x
  have B (l) (hl : l ∈ range 89) (m) := rad_low F (mem_range.1 hl) (test_partialWave hu 0 l (zm m)) (c l m) fun p hp => by
    --> l : ℕ;  hl : l ∈ range 89;  m p : ℕ;  hp : p < 408
    --> ⊢ c l m p = ∫ (r : ℝ) in cell (p / 3), bp (p / 3) (p % 3) r * (r * partialWave 0 l (zm m) u r)
    have k := integral_timesHarmonic_mul (R := Rf (dl p)) (l := l) (m := zm m) (f := u) 0
    --> k : Integrable (fun x => timesHarmonic (Rf (dl p)) l (zm m) (x - 0) * u x) volume → ∫ (x : Space), timesHarmonic (Rf (dl p)) l (zm m) (x - 0) * u x = ∫ (r : ℝ) in Set.Ioi 0, r ^ 2 * (Rf (dl p) r * partialWave 0 l (zm m) u r)
    simp only [sub_zero] at k
    --> k : Integrable (fun x => timesHarmonic (Rf (dl p)) l (zm m) x * u x) volume → ∫ (x : Space), timesHarmonic (Rf (dl p)) l (zm m) x * u x = …
    refine (k ((rapid_ob (dl p) l m).mul_slow hu.slow).integrable).trans ?_
    --> ⊢ ∫ (r : ℝ) in Set.Ioi 0, r ^ 2 * (Rf (dl p) r * partialWave 0 l (zm m) u r) = …
    rw [setIntegral_eq_of_subset_of_forall_diff_eq_zero (s := cell (p / 3)) measurableSet_Ioi (fun r hr => cell_pos hr)
      fun r hr => by simp [Rf, uf_dl hp, ind_off hr.2]]
    --> ⊢ ∫ (x : ℝ) in cell (p / 3), x ^ 2 * (Rf (dl p) x * partialWave 0 l (zm m) u x) ∂volume = …
    refine setIntegral_congr_fun measurableSet_Ioc fun r hr => ?_
    --> r : ℝ;  hr : r ∈ cell (p / 3)
    --> ⊢ r ^ 2 * (Rf (dl p) r * partialWave 0 l (zm m) u r) = bp (p / 3) (p % 3) r * (r * partialWave 0 l (zm m) u r)
    have := cell_pos hr; simp only [Rf, uf_dl hp, ind_on hr]; /-> this : 0 < r  ⊢ r ^ 2 * (1 * bp (p / 3) (p % 3) r / r * partialWave 0 l (zm m) u r) = … -/ field_simp
  --> B : ∀ l ∈ range 89, ∀ (m : ℕ), ∑ p ∈ range 408, ∑ q ∈ range 408, hlow l p q * (c l m p * c l m q) + ∑ p ∈ range 408, -wres (p / 3) * (c l m p * c l m p) ≤ radialEnergy (fun x => 1) vfun l (partialWave 0 l (zm m) u)
  simp only [sum_zm] at A
  --> A : ∑ x ∈ range 89, ∑ m ∈ range (2 * x + 1), radialEnergy (fun x => 1) vfun x (partialWave 0 x (zm m) u) ≤ …
  have C := (sum_le_sum fun l hl => sum_le_sum fun m _ => B l hl m).trans A
  --> C : ∑ i ∈ range 89, ∑ i_1 ∈ range (2 * i + 1), (∑ p ∈ range 408, ∑ q ∈ range 408, hlow i p q * (c i i_1 p * c i i_1 q) + ∑ p ∈ range 408, -wres (p / 3) * (c i i_1 p * c i i_1 p)) ≤ ∫ (x : Space), 1 * (gradSq u x / 2) + vfun ‖x - 0‖ * u x ^ 2
  have e1 : ∑ p, ∑ q, hlT p q * (cf tb u p * cf tb u q) = ∑ p : TB, ∑ q ∈ range 408, hlow p.1.a p.2 q * (c p.1.a p.1.m p.2 * c p.1.a p.1.m q) :=
    sum_congr rfl fun p _ => by
      --> p : TB;  x✝ : p ∈ univ
      --> ⊢ … = ∑ q ∈ range 408, hlow (Ix.a p.1) (↑p.2) q * (c (Ix.a p.1) (Ix.m p.1) ↑p.2 * c (Ix.a p.1) (Ix.m p.1) q)
      rw [Fintype.sum_prod_type, sum_eq_single p.1 (fun b _ h => sum_eq_zero fun _ _ => by rw [hlT, if_neg h.symm, zero_mul]) (by simp), sum_range]
      --> ⊢ ∑ x, hlT p (p.1, x) * (cf tb u p * cf tb u (p.1, x)) = ∑ i, hlow (Ix.a p.1) ↑p.2 ↑i * (c (Ix.a p.1) (Ix.m p.1) ↑p.2 * c (Ix.a p.1) (Ix.m p.1) ↑i)
      exact sum_congr rfl fun _ _ => by rw [hlT, if_pos rfl]; /-> x✝¹ : Fin 408;  x✝ : x✝¹ ∈ univ  ⊢ hlow (Ix.a p.1) ↑p.2 ↑(p.1, x✝¹).2 * (cf tb u p * cf tb u (p.1, x✝¹)) = hlow (Ix.a p.1) ↑p.2 ↑x✝¹ * (c (Ix.a p.1) (Ix.m p.1) ↑p.2 * c (Ix.a p.1) (Ix.m p.1) ↑x✝¹) -/ rfl
  have e2 : ∑ p : TB, -wres (p.2.1 / 3) * (cf tb u p * cf tb u p) = _ := sum_TB fun l m p => -wres (p / 3) * (c l m p * c l m p)
  --> e2 : ∑ p, -wres (↑p.2 / 3) * (cf tb u p * cf tb u p) = ∑ l ∈ range 89, ∑ m ∈ range (2 * l + 1), ∑ n ∈ range 408, -wres (n / 3) * (c l m n * c l m n)
  rw [e1, e2, sum_TB fun l m p => ∑ q ∈ range 408, hlow l p q * (c l m p * c l m q)]
  --> ⊢ ∑ l ∈ range 89, ∑ m ∈ range (2 * l + 1), ∑ n ∈ range 408, ∑ q ∈ range 408, hlow l n q * (c l m n * c l m q) + ((∫ (x : Space), wfun ‖x‖ * u x ^ 2) + ∑ l ∈ range 89, ∑ m ∈ range (2 * l + 1), ∑ n ∈ range 408, -wres (n / 3) * (c l m n * c l m n)) + -18.5 * ∫ (x : Space), u x ^ 2 ≤ form₁ (fun x => -28 / ‖x‖) u u
  have i1 := (hu.pow 2).integrable
  --> i1 : Integrable (fun x => u x ^ 2) volume
  have i2 : Integrable fun x => wfun ‖x‖ * u x ^ 2 := by
    obtain ⟨C, k⟩ := wfun_bdd
    --> C : ℝ;  k : ∀ (r : ℝ), |wfun r| ≤ C
    exact i1.bdd_mul (Measurable.aestronglyMeasurable (by fun_prop)) (.of_forall fun x => k ‖x‖)
  have i3 : Integrable fun x => gradSq u x / 2 + -28 / ‖x‖ * (u x * u x) :=
    (hu.gradSq.div_const 2).integrable.add (((kerV.one _ (hu.pow 2).rapid 0).const_mul (-28)).congr (.of_forall fun x => by
      --> x : Space  ⊢ (fun x => -28 * (u x ^ 2 * ‖0 - x‖⁻¹)) x = (fun x => -28 / ‖x‖ * (u x * u x)) x
      simp only [zero_sub, norm_neg]; /-> ⊢ -28 * (u x ^ 2 * ‖x‖⁻¹) = -28 / ‖x‖ * (u x * u x) -/ ring))
  have f : Has volume _ (form₁ (fun x => -28 / ‖x‖) u u) := ⟨i3, by simp only [form₁, gradSq, sq, sum_div]⟩
  --> f : Has volume (fun x => gradSq u x / 2 + -28 / ‖x‖ * (u x * u x)) (form₁ (fun x => -28 / ‖x‖) u u)
  rw [(((f.add (Has.mul ⟨i1, rfl⟩ 18.5)).sub ⟨i2, rfl⟩).congr (fun x => by simp only [vfun, sub_zero]; ring) rfl).2] at C
  --> C : … ≤ (form₁ (fun x => -28 / ‖x‖) u u + 18.5 * ∫ (x : Space), u x ^ 2) - ∫ (x : Space), wfun ‖x‖ * u x ^ 2
  simp only [sum_add_distrib] at C
  --> C : ∑ x ∈ range 89, ∑ x_1 ∈ range (2 * x + 1), ∑ p ∈ range 408, ∑ q ∈ range 408, hlow x p q * (c x x_1 p * c x x_1 q) + ∑ x ∈ range 89, ∑ x_1 ∈ range (2 * x + 1), ∑ p ∈ range 408, -wres (p / 3) * (c x x_1 p * c x x_1 p) ≤ …
  linarith

end Ni
end
end

-- Module Far
def Far.Facts : Prop :=
  (∀ «a» : ℕ, «a» < Numerics.«nr» → (((0 : ℝ) < (Numerics.«cnm» «a»)) ∧ ((Numerics.«la» «a») ≤ (8 : ℕ)))) ∧
  (((5 : ℕ) ≤ Numerics.«nr») ∧ (∀ «a» : ℕ, «a» < (5 : ℕ) → ((Numerics.«la» «a») = («a» / (3 : ℕ))))) ∧
  ((0 : ℝ) < (((22 : ℝ) * Numerics.«far»))) ∧
  True
section
noncomputable section
namespace Ni
open QM Real Finset Numerics

theorem gs_orth {n : ℕ} (l : ℕ → ℕ) (B : (ℕ → ℝ) → (ℕ → ℝ) → ℝ) (sy : ∀ u v, B u v = B v u)
    (li : ∀ (u : ℕ → ℝ) (k : ℕ) (c : ℕ → ℝ) (g : ℕ → ℕ → ℝ) v, B (fun p => u p - ∑ b ∈ range k, c b * g b p) v = B u v - ∑ b ∈ range k, c b * B (g b) v)
    (r g : ℕ → ℕ → ℝ) (h : ∀ a, g a = fun p => r a p - ∑ b ∈ range a, (if l b = l a then B (r a) (g b) / B (g b) (g b) else 0) * g b p)
    (p : ∀ a < n, 0 < B (g a) (g a)) {a b : ℕ} (ha : a < n) (hb : b < n) (e : l a = l b) :
    B (g a) (g b) / (√(B (g a) (g a)) * √(B (g b) (g b))) = if a = b then 1 else 0 := by
  have k (a) : a < n → ∀ b < a, l b = l a → B (g a) (g b) = 0 := by
    induction a using Nat.strong_induction_on with | _ a ih
    --> ih : ∀ m < a, m < n → ∀ b < m, l b = l m → B (g m) (g b) = 0
    intro ha b hb e
    --> hb✝ : b✝ < n;  e✝ : l a✝ = l b✝;  ha : a < n;  hb : b < a;  e : l b = l a
    rw [h a, li, sum_eq_single_of_mem b (mem_range.2 hb), if_pos e, div_mul_cancel₀ _ (p b (by omega)).ne', sub_self]
    --> ⊢ ∀ b_1 ∈ range a, b_1 ≠ b → (if l b_1 = l a then B (r a) (g b_1) / B (g b_1) (g b_1) else 0) * B (g b_1) (g b) = 0
    intro c hc ne; have hc := mem_range.1 hc
    --> c : ℕ;  hc✝ : c ∈ range a;  ne : c ≠ b;  hc : c < a
    --> ⊢ (if l c = l a then B (r a) (g c) / B (g c) (g c) else 0) * B (g c) (g b) = 0
    split_ifs with q
    --> q : l c = l a  ⊢ B (r a) (g c) / B (g c) (g c) * B (g c) (g b) = 0
    · rcases ne.lt_or_gt with t | t
      --> t : c < b
      · rw [sy (g c) (g b), ih b hb (by omega) c t (by omega), mul_zero]
      --> t : b < c
      · rw [ih c hc (by omega) b t (by omega), mul_zero]
    --> q : ¬l c = l a  ⊢ 0 * B (g c) (g b) = 0
    · simp
  rcases lt_trichotomy a b with t | rfl | t
  --> t : a < b
  · rw [sy (g a) (g b), k b hb a t e, if_neg t.ne, zero_div]
  --> hb : a < n;  e : l a = l a
  --> ⊢ B (g a) (g a) / (√(B (g a) (g a)) * √(B (g a) (g a))) = if a = a then 1 else 0
  · rw [mul_self_sqrt (p a ha).le, div_self (p a ha).ne', if_pos rfl]
  --> t : b < a
  · rw [k a ha b t e.symm, if_neg t.ne', zero_div]

abbrev AI := Ix nr la
def cI (p : AI) : TB → ℝ := vec (cv p.a) (la p.a) p.m
def CI (p : AI) : Space → ℝ := ob (cv p.a) (la p.a) p.m
def II : Finset AI := univ.filter (·.a < 5)

theorem cI_orth (F : Far.Facts) (p q : AI) : cI p ⬝ᵥ cI q = if p = q then 1 else 0 := by
  rw [cI, cI, vec_dot _ _ (by have := (F.1 _ p.lt).2; omega) p.le]
  --> ⊢ (if la (Ix.a p) = la (Ix.a q) ∧ Ix.m p = Ix.m q then ∑ p_1 ∈ range 408, cv (Ix.a p) p_1 * cv (Ix.a q) p_1 else 0) = if p = q then 1 else 0
  by_cases h : la p.a = la q.a
  --> h : la (Ix.a p) = la (Ix.a q)
  · have := gs_orth la (fun u v => ∑ q ∈ range 408, u q * v q) (fun u v => by simp only [mul_comm])
      (fun u k c g v => by simp only [sub_mul, sum_sub_distrib, sum_mul, mul_sum, mul_assoc]; rw [sum_comm]) craw cgs
      (fun a => funext fun p => by rw [cgs]) (fun a h => (F.1 a h).1) p.lt q.lt h
    --> this : (∑ q_1 ∈ range 408, cgs (Ix.a p) q_1 * cgs (Ix.a q) q_1) / (√(∑ q ∈ range 408, cgs (Ix.a p) q * cgs (Ix.a p) q) * √(∑ q_1 ∈ range 408, cgs (Ix.a q) q_1 * cgs (Ix.a q) q_1)) = if Ix.a p = Ix.a q then 1 else 0
    simp only [cv, cnm, div_mul_div_comm, ← sum_div, this, h, true_and, Ix.eq_iff]
    --> ⊢ (if Ix.m p = Ix.m q then if Ix.a p = Ix.a q then 1 else 0 else 0) = if Ix.a p = Ix.a q ∧ Ix.m p = Ix.m q then 1 else 0
    split_ifs <;> first | rfl | omega
  --> h : ¬la (Ix.a p) = la (Ix.a q)
  · rw [if_neg (h ·.1), if_neg fun k => h (by rw [k])]

theorem sum_II (F : Far.Facts) (f : ℕ → ℕ → ℝ) : ∑ p ∈ II, f p.a p.m = ∑ a ∈ range 5, ∑ m ∈ range (2 * la a + 1), f a m := by
  rw [II, sum_filter, Ix.sum fun a m => if a < 5 then f a m else 0]
  --> ⊢ (∑ a ∈ range nr, ∑ m ∈ range (2 * la a + 1), if a < 5 then f a m else 0) = …
  simp only [sum_ite_irrel, sum_const_zero, sum_lt F.2.1.1]

theorem hat_norm {x : Space} (h : 0 < ‖x‖) : ‖hat x‖ = 1 := by rw [hat, norm_smul, norm_inv, norm_norm, inv_mul_cancel₀ h.ne']

theorem unsold {l : ℕ} (h : l ≤ 1) {ω : Space} (n : ‖ω‖ = 1) : ∑ m ∈ range (2 * l + 1), Y l m ω ^ 2 = (2 * l + 1) / (4 * π) := by
  have k := EuclideanSpace.norm_sq_eq ω
  --> k : ‖ω‖ ^ 2 = ∑ i, ‖ω.ofLp i‖ ^ 2
  simp only [n, Fin.sum_univ_three, Real.norm_eq_abs, sq_abs] at k
  --> k : 1 ^ 2 = ω.ofLp 0 ^ 2 + ω.ofLp 1 ^ 2 + ω.ofLp 2 ^ 2
  have s (l : ℕ) (m : ℤ) := sq_sqrt (show 0 ≤ (2 * l + 1) * (l - m.natAbs).factorial / ((if m = 0 then 4 else 2) * π * (l + m.natAbs).factorial) by
    split_ifs <;> positivity)
  --> s : ∀ (l : ℕ) (m : ℤ), √((2 * ↑l + 1) * ↑(l - m.natAbs).factorial / ((if m = 0 then 4 else 2) * π * ↑(l + m.natAbs).factorial)) ^ 2 = (2 * ↑l + 1) * ↑(l - m.natAbs).factorial / ((if m = 0 then 4 else 2) * π * ↑(l + m.natAbs).factorial)
  simp only [Y, solidHarmonic, mul_pow, s]
  --> ⊢ ∑ m ∈ range (2 * l + 1), (2 * ↑l + 1) * ↑(l - (zm m).natAbs).factorial / ((if zm m = 0 then 4 else 2) * π * ↑(l + (zm m).natAbs).factorial) * (legendreFactor (zm m).natAbs (ω.ofLp 2) (‖ω‖ ^ 2) (l - (zm m).natAbs) ^ 2 * ((if 0 ≤ zm m then 1 else -Complex.I) * (↑(ω.ofLp 0) + ↑(ω.ofLp 1) * Complex.I) ^ (zm m).natAbs).re ^ 2) = (2 * ↑l + 1) / (4 * π)
  interval_cases l <;> norm_num [sum_range_succ, zm, legendreFactor]
  --> h : 1 ≤ 1
  --> ⊢ 3 / (4 * π) * ω.ofLp 2 ^ 2 + 3 / (2 * π * 2) * ω.ofLp 1 ^ 2 + 3 / (2 * π * 2) * ω.ofLp 0 ^ 2 = 3 / (4 * π)
  field_simp; /-> ⊢ ω.ofLp 2 ^ 2 * 2 ^ 2 + 4 * ω.ofLp 1 ^ 2 + 4 * ω.ofLp 0 ^ 2 = 2 ^ 2 -/ linarith

def Vc (c : ℕ → ℝ) (n ω : Space) : ℝ := ∑ K ∈ range 88, ∑ Q ∈ range (2 * K + 1), 4 * π / (2 * K + 1) * c K * Y K Q n * Y K Q ω
def Vt (x : Space × Space) : ℝ := stp (fun e => stp (fun f => Vc (cK e f) (hat x.1) (hat x.2)) ‖x.2‖) ‖x.1‖

theorem slow_Vt : Slow Vt := by
  have b {g : Space → ℝ} (m : Measurable g) (h : ∃ C, ∀ x, |g x| ≤ C) : (Slow fun x : Space × Space => g x.1) ∧ Slow fun x : Space × Space => g x.2 := by
    obtain ⟨C, h⟩ := h
    --> C : ℝ;  h : ∀ (x : Space), |g x| ≤ C
    exact ⟨⟨by fun_prop, C, 0, fun x => by simpa using h _⟩, ⟨by fun_prop, C, 0, fun x => by simpa using h _⟩⟩
  have i (e) := b (g := fun x => ind e ‖x‖) (by fun_prop) ⟨1, fun x => by by_cases h : ‖x‖ ∈ cell e <;> simp [ind, h]⟩
  --> i : ∀ (e : ℕ), (Slow fun x => ind e ‖x.1‖) ∧ Slow fun x => ind e ‖x.2‖
  have y (K Q) := b (g := fun x => Y K Q (hat x)) (by fun_prop) (hat_bdd (by fun_prop))
  --> y : ∀ (K Q : ℕ), (Slow fun x => Y K Q (hat x.1)) ∧ Slow fun x => Y K Q (hat x.2)
  unfold Vt stp Vc; beta_reduce
  --> ⊢ Slow fun x => ∑ e ∈ range 136, ind e ‖x.1‖ * ∑ e_1 ∈ range 136, ind e_1 ‖x.2‖ * ∑ K ∈ range 88, ∑ Q ∈ range (2 * K + 1), 4 * π / (2 * ↑K + 1) * cK e e_1 K * Y K Q (hat x.1) * Y K Q (hat x.2)
  exact Slow.sum _ fun e _ => (i e).1.mul (Slow.sum _ fun f _ => (i f).2.mul (Slow.sum _ fun K _ => Slow.sum _ fun Q _ =>
    ((Slow.const (4 * π / (2 * (K : ℕ) + 1) * cK e f K)).mul (y K Q).1).mul (y K Q).2))

def Spn {X ι : Type*} [MeasureSpace X] [Fintype ι] (e : ι → X → ℝ) (f : X → ℝ) : Prop := ∃ v : ι → ℝ, ∀ᵐ x, f x = ∑ p, v p * e p x
section
variable {X ι : Type*} [MeasureSpace X] [Fintype ι] {e : ι → X → ℝ} {f g : X → ℝ}
theorem Spn.ae (h : Spn e f) (k : ∀ᵐ x, g x = f x) : Spn e g := h.imp fun _ h => by filter_upwards [h, k] with x a b; /-> x : X;  a : f x = ∑ p, x✝ p * e p x;  b : g x = f x  ⊢ g x = ∑ p, x✝ p * e p x -/ rw [b, a]
theorem Spn.mul (h : Spn e f) (c : ℝ) : Spn e fun x => c * f x := by
  obtain ⟨v, h⟩ := h; /-> v : ι → ℝ;  h : ∀ᵐ (x : X), f x = ∑ p, v p * e p x -/ exact ⟨fun p => c * v p, h.mono fun x a => by simp only [a, mul_sum, mul_assoc]⟩
theorem Spn.sum (n : ℕ) {f : ℕ → X → ℝ} (h : ∀ i < n, Spn e (f i)) : Spn e fun x => ∑ i ∈ range n, f i x := by
  induction n with
  --> h : ∀ i < 0, Spn e (f i)  ⊢ Spn e fun x => ∑ i ∈ range 0, f i x
  | zero => exact ⟨0, by simp⟩
  | succ n ih =>
    --> ih : (∀ i < n, Spn e (f i)) → Spn e fun x => ∑ i ∈ range n, f i x;  h : ∀ i < n + 1, Spn e (f i)
    --> ⊢ Spn e fun x => ∑ i ∈ range (n + 1), f i x
    obtain ⟨v, a⟩ := ih fun i k => h i (by omega)
    --> v : ι → ℝ;  a : ∀ᵐ (x : X), (fun x => ∑ i ∈ range n, f i x) x = ∑ p, v p * e p x
    obtain ⟨w, b⟩ := h n (by omega)
    --> w : ι → ℝ;  b : ∀ᵐ (x : X), f n x = ∑ p, w p * e p x
    exact ⟨fun p => v p + w p, by filter_upwards [a, b] with x a b; /-> x : X;  a : ∑ i ∈ range n, f i x = ∑ p, v p * e p x;  b : f n x = ∑ p, w p * e p x  ⊢ ∑ i ∈ range (n + 1), f i x = ∑ p, (v p + w p) * e p x -/ simp only [sum_range_succ, a, b, add_mul, sum_add_distrib]⟩
end

theorem ae_hat {f g : Space → ℝ} (a : Continuous f) (b : Continuous g) (h : ∀ᵐ ω ∂solidAngle, f ω = g ω) : ∀ᵐ x, f (hat x) = g (hat x) := by
  rw [Sphere.volume_eq, ae_map_iff (by fun_prop) (measurableSet_eq_fun (by fun_prop) (by fun_prop))]
  refine (withDensity_absolutelyContinuous _ _).ae_le ?_
  filter_upwards [Measure.quasiMeasurePreserving_snd.ae (h.and Sphere.ae_norm), Measure.quasiMeasurePreserving_fst.ae (ae_restrict_mem measurableSet_Ioi)] with p u v
  rw [hat_rs v u.2]; exact u.1

theorem Vt_span (F : Far.Facts) : ∀ r ∈ II ×ˢ II, ∃ v, ∀ᵐ x, tens CI r x * Vt x = lc univ (tens tb) v x := by
  have one (p : AI) (hp : p ∈ II) (e : ℕ) {K Q : ℕ} (hK : K < 88) (hQ : Q < 2 * K + 1) : Spn tb fun x => CI p x * ind e ‖x‖ * Y K Q (hat x) := by
    have h5 : p.a < 5 := (mem_filter.1 hp).2
    have := F.2.1.2 _ h5
    --> this : la (Ix.a p) = Ix.a p / 3
    obtain ⟨w, hw⟩ : ∃ w, ∀ r, uf w r = uf (cv p.a) r * ind e r := ⟨fun n => if e = n / 3 then cv p.a n else 0, fun r => by
      --> r : ℝ  ⊢ uf (fun n => if e = n / 3 then cv (Ix.a p) n else 0) r = uf (cv (Ix.a p)) r * ind e r
      rcases stp_cases r with ⟨f, _, h, k⟩ | k <;> simp only [uf, k, zero_mul]
      --> f : ℕ;  left✝ : f < 136;  h : r ∈ cell f;  k : ∀ (g : ℕ → ℝ), stp g r = g f
      --> ⊢ cl f (fun i => if e = (3 * f + i) / 3 then cv (Ix.a p) (3 * f + i) else 0) r = cl f (fun i => cv (Ix.a p) (3 * f + i)) r * ind e r
      rw [ind_eq h, cl, cl, sum_mul]; refine sum_congr rfl fun i hi => ?_
      --> i : ℕ;  hi : i ∈ range 3
      --> ⊢ (if e = (3 * f + i) / 3 then cv (Ix.a p) (3 * f + i) else 0) * bp f i r = cv (Ix.a p) (3 * f + i) * bp f i r * if e = f then 1 else 0
      have := mem_range.1 hi; rw [show (3 * f + i) / 3 = f by omega]; /-> this : i < 3  ⊢ (if e = f then cv (Ix.a p) (3 * f + i) else 0) * bp f i r = … -/ split_ifs <;> simp⟩
    refine (Spn.sum 89 fun L hL => Spn.sum (2 * L + 1) fun M hM =>
      Spn.mul ⟨_, .of_forall (ob_lin w hL (Nat.le_of_lt_succ hM))⟩ (G (la p.a) p.m K Q L M)).ae ?_
    --> ⊢ ∀ᵐ (x : Space), CI p x * ind e ‖x‖ * Y K Q (hat x) = ∑ i ∈ range 89, ∑ i_1 ∈ range (2 * i + 1), G (la (Ix.a p)) (Ix.m p) K Q i i_1 * ob w i i_1 x
    filter_upwards [ae_hat (by fun_prop) (by fun_prop) (Y_mul p.le (Nat.le_of_lt_succ hQ) (M := 89) (by omega))] with x hx
    --> x : Space
    --> hx : Y (la (Ix.a p)) (Ix.m p) (hat x) * Y K Q (hat x) = ∑ K_1 ∈ range 89, ∑ Q_1 ∈ range (2 * K_1 + 1), G (la (Ix.a p)) (Ix.m p) K Q K_1 Q_1 * Y K_1 Q_1 (hat x)
    trans Rf w ‖x‖ * (Y (la p.a) p.m (hat x) * Y K Q (hat x))
    --> ⊢ CI p x * ind e ‖x‖ * Y K Q (hat x) = Rf w ‖x‖ * (Y (la (Ix.a p)) (Ix.m p) (hat x) * Y K Q (hat x))
    · simp only [CI, ob, orb, Rf, hw]; /-> ⊢ uf (cv (Ix.a p)) ‖x‖ / ‖x‖ * Y (la (Ix.a p)) (Ix.m p) (hat x) * ind e ‖x‖ * Y K Q (hat x) = uf (cv (Ix.a p)) ‖x‖ * ind e ‖x‖ / ‖x‖ * … -/ ring
    --> ⊢ Rf w ‖x‖ * (Y (la (Ix.a p)) (Ix.m p) (hat x) * Y K Q (hat x)) = …
    · simp only [hx, mul_sum, ob, orb, mul_left_comm]
  have two {f g : Space → ℝ} (a : Spn tb f) (b : Spn tb g) : Spn (tens tb) fun x => f x.1 * g x.2 := by
    obtain ⟨v, a⟩ := a; obtain ⟨w, b⟩ := b
    --> v : TB → ℝ;  a : ∀ᵐ (x : Space), f x = ∑ p, v p * tb p x;  w : TB → ℝ
    --> b : ∀ᵐ (x : Space), g x = ∑ p, w p * tb p x
    refine ⟨fun p => v p.1 * w p.2, ?_⟩
    --> ⊢ ∀ᵐ (x : Space × Space), (fun x => f x.1 * g x.2) x = ∑ p, (fun p => v p.1 * w p.2) p * tens tb p x
    filter_upwards [Measure.quasiMeasurePreserving_fst.ae a, Measure.quasiMeasurePreserving_snd.ae b] with x a b
    --> x : Space × Space;  a : f x.1 = ∑ p, v p * tb p x.1;  b : g x.2 = ∑ p, w p * tb p x.2
    --> ⊢ f x.1 * g x.2 = ∑ p, v p.1 * w p.2 * tens tb p x
    rw [a, b, sum_mul_sum, Fintype.sum_prod_type (α₁ := TB) (α₂ := TB)]; /-> ⊢ ∑ i, ∑ j, v i * tb i x.1 * (w j * tb j x.2) = ∑ x_1, ∑ y, v (x_1, y).1 * w (x_1, y).2 * tens tb (x_1, y) x -/ simp only [tens, mul_mul_mul_comm (v _) (w _)]
  intro r hr; rw [mem_product] at hr
  --> r : AI × AI;  hr : r.1 ∈ II ∧ r.2 ∈ II
  refine (Spn.sum 136 fun e _ => Spn.sum 136 fun f _ => Spn.sum 88 fun K hK => Spn.sum (2 * K + 1) fun Q hQ =>
    (two (one _ hr.1 e hK hQ) (one _ hr.2 f hK hQ)).mul (4 * π / (2 * K + 1) * cK e f K)).ae (.of_forall fun x => ?_)
  --> x : Space × Space
  --> ⊢ tens CI r x * Vt x = ∑ i ∈ range 136, ∑ i_1 ∈ range 136, ∑ i_2 ∈ range 88, ∑ i_3 ∈ range (2 * i_2 + 1), 4 * π / (2 * ↑i_2 + 1) * cK i i_1 i_2 * (CI r.1 x.1 * ind i ‖x.1‖ * Y i_2 i_3 (hat x.1) * (CI r.2 x.2 * ind i_1 ‖x.2‖ * Y i_2 i_3 (hat x.2)))
  simp only [Vt, stp, Vc, mul_sum, tens]
  --> ⊢ ∑ x_1 ∈ range 136, ∑ x_2 ∈ range 136, ∑ x_3 ∈ range 88, ∑ i ∈ range (2 * x_3 + 1), CI r.1 x.1 * CI r.2 x.2 * (ind x_1 ‖x.1‖ * (ind x_2 ‖x.2‖ * (4 * π / (2 * ↑x_3 + 1) * cK x_1 x_2 x_3 * Y x_3 i (hat x.1) * Y x_3 i (hat x.2)))) = …
  exact sum_congr rfl fun _ _ => sum_congr rfl fun _ _ => sum_congr rfl fun _ _ => sum_congr rfl fun _ _ => by ring

theorem parseval (c : ℕ → ℝ) (c0 : ∀ K, ¬K < 88 → c K = 0) {r s : ℝ} (hr : 0 < r) (hs : 0 < s) (ne : r ≠ s) {n : Space} (hn : ‖n‖ = 1) {k : ℝ} (hk : 0 ≤ k) :
    ∫⁻ ω, .ofReal (k * (‖r • n - s • ω‖⁻¹ - Vc c n ω) ^ 2) ∂solidAngle =
      ∑' K : ℕ, .ofReal (k * (4 * π / (2 * K + 1) * (vV K r s - c K)) ^ 2 * ∑ Q ∈ range (2 * K + 1), Y K Q n ^ 2) := by
  have cv : Continuous (Vc c n) := by unfold Vc; /-> ⊢ Continuous fun ω => ∑ K ∈ range 88, ∑ Q ∈ range (2 * K + 1), 4 * π / (2 * ↑K + 1) * c K * Y K Q n * Y K Q ω -/ fun_prop
  have m : MemLp (fun ω => ‖r • n - s • ω‖⁻¹ - Vc c n ω) 2 solidAngle := by
    refine MemLp.sub (f := fun ω : Space => ‖r • n - s • ω‖⁻¹) (.of_bound (Measurable.aestronglyMeasurable (by fun_prop)) |r - s|⁻¹ (Sphere.ae_norm.mono fun ω h => ?_))
      ((memLp_two_iff_integrable_sq cv.aestronglyMeasurable).2 (integrable_solidAngle (by fun_prop)))
    --> ω : Space;  h : ‖ω‖ = 1  ⊢ ‖‖r • n - s • ω‖⁻¹‖ ≤ |r - s|⁻¹
    rw [norm_inv, norm_norm]
    --> ⊢ ‖r • n - s • ω‖⁻¹ ≤ |r - s|⁻¹
    refine inv_anti₀ (abs_pos.2 (sub_ne_zero.2 ne)) ?_
    --> ⊢ |r - s| ≤ ‖r • n - s • ω‖
    simpa only [norm_rs hr hn, norm_rs hs h] using abs_norm_sub_norm_le (r • n) (s • ω)
  have H := (solidHarmonic_basis.hasSum m).mul_left k
  --> H : HasSum (fun i => k * (∫ (x : Space), solidHarmonic i.fst (↑i.snd) x * (‖r • n - s • x‖⁻¹ - Vc c n x) ∂solidAngle) ^ 2) (k * ∫ (x : Space), (‖r • n - s • x‖⁻¹ - Vc c n x) ^ 2 ∂solidAngle)
  rw [← ofReal_integral_eq_lintegral_ofReal (m.integrable_sq.const_mul k) (.of_forall fun _ => by positivity), integral_const_mul, ← H.tsum_eq,
    ENNReal.ofReal_tsum_of_nonneg (fun _ => by positivity) H.summable, ENNReal.tsum_sigma']
  --> ⊢ ∑' (a : ℕ) (b : ↥(Icc (-↑a) ↑a)), ENNReal.ofReal (k * (∫ (x : Space), solidHarmonic ⟨a, b⟩.fst (↑⟨a, b⟩.snd) x * (‖r • n - s • x‖⁻¹ - Vc c n x) ∂solidAngle) ^ 2) = …
  refine tsum_congr fun K => ?_
  --> K : ℕ
  --> ⊢ ∑' (b : ↥(Icc (-↑K) ↑K)), ENNReal.ofReal (k * (∫ (x : Space), solidHarmonic ⟨K, b⟩.fst (↑⟨K, b⟩.snd) x * (‖r • n - s • x‖⁻¹ - Vc c n x) ∂solidAngle) ^ 2) = …
  rw [tsum_fintype, ← ENNReal.ofReal_sum_of_nonneg fun _ _ => by positivity]; congr 1
  --> ⊢ ∑ i, k * (∫ (x : Space), solidHarmonic ⟨K, i⟩.fst (↑⟨K, i⟩.snd) x * (‖r • n - s • x‖⁻¹ - Vc c n x) ∂solidAngle) ^ 2 = … * …
  rw [sum_coe_sort (Icc (-K : ℤ) K) fun z => k * (∫ ω, solidHarmonic K z ω * (‖r • n - s • ω‖⁻¹ - Vc c n ω) ∂solidAngle) ^ 2, sum_zm, mul_sum]
  --> ⊢ ∑ m ∈ range (2 * K + 1), k * (∫ (ω : Space), solidHarmonic K (zm m) ω * (‖r • n - s • ω‖⁻¹ - Vc c n ω) ∂solidAngle) ^ 2 = ∑ i ∈ range (2 * K + 1), … * Y K i n ^ 2
  refine sum_congr rfl fun Q hQ => ?_
  --> Q : ℕ;  hQ : Q ∈ range (2 * K + 1)
  --> ⊢ k * (∫ (ω : Space), solidHarmonic K (zm Q) ω * (‖r • n - s • ω‖⁻¹ - Vc c n ω) ∂solidAngle) ^ 2 = … * Y K Q n ^ 2
  have q := Nat.le_of_lt_succ (mem_range.1 hQ)
  --> q : Q ≤ 2 * K
  have a : Has solidAngle (fun ω => solidHarmonic K (zm Q) ω * (‖r • n - s • ω‖⁻¹ - Vc c n ω)) _ :=
    (Has.sub (kerV.eig K Q q r hr s hs ne n hn) (Y_coef 88 (fun K Q => 4 * π / (2 * K + 1) * c K * Y K Q n) q)).congr (fun _ => (mul_sub _ _ _).symm) rfl
  --> a : Has solidAngle (fun ω => solidHarmonic K (zm Q) ω * (‖r • n - s • ω‖⁻¹ - Vc c n ω)) (4 * π / (2 * ↑K + 1) * vV K r s * Y K Q n - if K < 88 then 4 * π / (2 * ↑K + 1) * c K * Y K Q n else 0)
  rw [a.2]; split_ifs with h
  --> h : K < 88
  --> ⊢ k * (4 * π / (2 * ↑K + 1) * vV K r s * Y K Q n - 4 * π / (2 * ↑K + 1) * c K * Y K Q n) ^ 2 = …
  · ring
  --> h : ¬K < 88  ⊢ k * (4 * π / (2 * ↑K + 1) * vV K r s * Y K Q n - 0) ^ 2 = …
  · rw [c0 K h]; /-> ⊢ … = k * (4 * π / (2 * ↑K + 1) * (vV K r s - 0)) ^ 2 * Y K Q n ^ 2 -/ ring

theorem lint_polar {g : Space → ENNReal} (m : Measurable g) (G : ℝ → Space → ENNReal)
    (h : ∀ r > 0, ∀ ω, ‖ω‖ = 1 → .ofReal (r ^ 2) * g (r • ω) = G r ω) : ∫⁻ x, g x = ∫⁻ r in Set.Ioi 0, ∫⁻ ω, G r ω ∂solidAngle := by
  first | rw [lintegral_polar m] | rw [Sphere.lintegral_polar m]
  --> ⊢ ∫⁻ (r : ℝ) in Set.Ioi 0, ENNReal.ofReal (r ^ 2) * ∫⁻ (ω : Space), g (r • ω) ∂solidAngle = …
  refine setLIntegral_congr_fun measurableSet_Ioi fun r hr => ?_
  --> r : ℝ;  hr : r ∈ Set.Ioi 0
  --> ⊢ ENNReal.ofReal (r ^ 2) * ∫⁻ (ω : Space), g (r • ω) ∂solidAngle = ∫⁻ (ω : Space), G r ω ∂solidAngle
  rw [← lintegral_const_mul' _ _ ENNReal.ofReal_ne_top]
  --> ⊢ ∫⁻ (a : Space), ENNReal.ofReal (r ^ 2) * g (r • a) ∂solidAngle = ∫⁻ (ω : Space), G r ω ∂solidAngle
  exact lintegral_congr_ae (Sphere.ae_norm.mono (h r hr))

def gK (e f K : ℕ) (p : ℝ × ℝ) : ℝ := ind e p.1 * ind f p.2 * (vV K p.1 p.2 - cK e f K) ^ 2 / (2 * K + 1)
theorem gK_nn (e f K p) : 0 ≤ gK e f K p := by have := ind_nn e p.1; have := ind_nn f p.2; unfold gK; /-> this✝ : 0 ≤ ind e p.1;  this : 0 ≤ ind f p.2  ⊢ 0 ≤ ind e p.1 * ind f p.2 * (vV K p.1 p.2 - cK e f K) ^ 2 / (2 * ↑K + 1) -/ positivity
@[fun_prop] theorem gK_meas (e f K) : Measurable (gK e f K) := by unfold gK vV; /-> ⊢ Measurable fun p => ind e p.1 * ind f p.2 * (min p.1 p.2 ^ K / max p.1 p.2 ^ (K + 1) - cK e f K) ^ 2 / (2 * ↑K + 1) -/ fun_prop
theorem has_gK (e f K : ℕ) : Has volume (gK e f K) (GK e f K) := by
  refine ((((has_KK (2 * K) 0 (2 * K + 2) e 0 f 0).sub ((has_KK K 0 (K + 1) e 0 f 0).mul (2 * cK e f K))).add
    ((has_KK 0 0 0 e 0 f 0).mul (cK e f K ^ 2))).mul (2 * K + 1)⁻¹).congr (fun p => ?_) (inv_mul_eq_div _ _)
  --> p : ℝ × ℝ
  --> ⊢ (2 * ↑K + 1)⁻¹ * (ind e p.1 * p.1 ^ 0 * (ind f p.2 * p.2 ^ 0) * kk (2 * K) 0 (2 * K + 2) p.1 p.2 - 2 * cK e f K * (ind e p.1 * p.1 ^ 0 * (ind f p.2 * p.2 ^ 0) * kk K 0 (K + 1) p.1 p.2) + cK e f K ^ 2 * (ind e p.1 * p.1 ^ 0 * (ind f p.2 * p.2 ^ 0) * kk 0 0 0 p.1 p.2)) = gK e f K p
  simp only [gK, kk, vV]; /-> ⊢ (2 * ↑K + 1)⁻¹ * (… * (min p.1 p.2 ^ (2 * K) * max p.1 p.2 ^ 0 / max p.1 p.2 ^ (2 * K + 2)) - 2 * cK e f K * (… * (min p.1 p.2 ^ K * max p.1 p.2 ^ 0 / max p.1 p.2 ^ (K + 1))) + cK e f K ^ 2 * (… * (min p.1 p.2 ^ 0 * max p.1 p.2 ^ 0 / max p.1 p.2 ^ 0))) = ind e p.1 * ind f p.2 * (min p.1 p.2 ^ K / max p.1 p.2 ^ (K + 1) - cK e f K) ^ 2 / (2 * ↑K + 1) -/ ring

theorem T0_le (e f : ℕ) {K : ℕ} (h : 3000 ≤ K) : T0 e (2 * K) f (2 * K + 2) ≤ ftl e f / (2 * K + 1) := by
  have a := edge_pos e; have b := edge_pos f; have c := edge_pos (e + 1); have d := edge_pos (f + 1)
  --> a : 0 < edge e;  b : 0 < edge f;  c : 0 < edge (e + 1);  d : 0 < edge (f + 1)
  have nn (e a b) : 0 ≤ mono e a b := Has.zero.le (has_mono e a b) (ae_cell fun r hr => by have := cell_pos hr; /-> a✝ : 0 < edge e✝;  c : 0 < edge (e✝ + 1);  a b : ℕ;  r : ℝ;  hr : r ∈ cell e;  this : 0 < r  ⊢ 0 ≤ r ^ a / r ^ b -/ positivity)
  unfold T0 ftl mup mdn; split_ifs with l
  --> l : e < f  ⊢ mono e (2 * K) 0 * mono f 0 (2 * K + 2) ≤ 1 / 6001 / (2 * ↑K + 1)
  · have u : mono e (2 * K) 0 ≤ edge f ^ (2 * K + 1) / 6001 := by
      rw [mono, if_neg (by omega)]; simp only [pow_zero, div_one]
      --> ⊢ (edge (e + 1) ^ (2 * K + 1) - edge e ^ (2 * K + 1)) / (↑(2 * K) + 1 - ↑0) ≤ edge f ^ (2 * K + 1) / 6001
      refine div_le_div₀ (by positivity) ((sub_le_self _ (by positivity)).trans (pow_le_pow_left₀ c.le (edge_mono l) _)) (by norm_num) ?_
      --> ⊢ 6001 ≤ ↑(2 * K) + 1 - ↑0
      have : (3000 : ℝ) ≤ K := by exact_mod_cast h
      push_cast; /-> ⊢ 6001 ≤ 2 * ↑K + 1 - 0 -/ linarith
    have v : mono f 0 (2 * K + 2) ≤ edge f / edge f ^ (2 * K + 2) / (2 * K + 1) := by
      rw [mono, if_neg (by omega), show ((0 : ℕ) + 1 - (2 * K + 2 : ℕ) : ℝ) = -(2 * K + 1) by push_cast; ring, div_neg, ← neg_div, neg_sub, zero_add, pow_one]
      --> ⊢ (edge f / edge f ^ (2 * K + 2) - edge (f + 1) ^ 1 / edge (f + 1) ^ (2 * K + 2)) / (2 * ↑K + 1) ≤ …
      exact div_le_div_of_nonneg_right (sub_le_self _ (by positivity)) (by positivity)
    refine (mul_le_mul u v (nn _ _ _) (by positivity)).trans_eq ?_
    --> ⊢ edge f ^ (2 * K + 1) / 6001 * (edge f / edge f ^ (2 * K + 2) / (2 * ↑K + 1)) = 1 / 6001 / (2 * ↑K + 1)
    field_simp; /-> ⊢ edge f ^ (2 * K + 1) * edge f = edge f ^ (2 * K + 2) -/ ring
  --> l : ¬e < f;  h✝ : e = f  ⊢ tri2 e (2 * K) 0 (2 * K + 2) ≤ log (edge (e + 1) / edge e) / (2 * ↑K + 1)
  · rw [tri2, mono, if_pos (by omega)]; push_cast
    --> ⊢ (log (edge (e + 1) / edge e) - edge e ^ (2 * K + 1) * mono e 0 (2 * K + 2)) / (2 * ↑K + 1) ≤ …
    exact div_le_div_of_nonneg_right (sub_le_self _ (mul_nonneg (by positivity) (nn _ _ _))) (by positivity)
  --> l : ¬e < f;  h✝ : ¬e = f  ⊢ 0 ≤ 0 / (2 * ↑K + 1)
  · simp

theorem GK_sum (e f n : ℕ) : ∑ K ∈ range n, GK e f K ≤ ∑ K ∈ range 3000, GK e f K + (ftl e f + ftl f e) / (4 * 3000) := by
  have p (e f) : 0 ≤ ftl e f := by
    unfold ftl; split_ifs
    --> h✝ : e < f  ⊢ 0 ≤ 1 / 6001
    exacts [by norm_num, log_nonneg ((one_le_div (edge_pos e)).2 (edge_lt e).le), le_rfl]
  have t := add_nonneg (p e f) (p f e)
  --> t : 0 ≤ ftl e f + ftl f e
  have k (n) (h : 3000 ≤ n) : ∑ K ∈ range n, GK e f K + (ftl e f + ftl f e) / (4 * n) ≤ ∑ K ∈ range 3000, GK e f K + (ftl e f + ftl f e) / (4 * 3000) := by
    induction n, h using Nat.le_induction with
    --> ⊢ ∑ K ∈ range 3000, GK e f K + (ftl e f + ftl f e) / (4 * ↑3000) ≤ …
    | base => rw [Nat.cast_ofNat]
    | succ n h ih =>
      --> ih : ∑ K ∈ range n, GK e f K + (ftl e f + ftl f e) / (4 * ↑n) ≤ ∑ K ∈ range 3000, GK e f K + (ftl e f + ftl f e) / (4 * 3000)
      --> ⊢ ∑ K ∈ range (n + 1), GK e f K + (ftl e f + ftl f e) / (4 * ↑(n + 1)) ≤ …
      have z : (0 : ℝ) < n := by exact_mod_cast (by omega : 0 < n)
      have a : GK e f n ≤ (ftl e f + ftl f e) / (2 * n + 1) / (2 * n + 1) := by
        rw [GK, cK, if_neg (by omega), K0, add_div (ftl e f)]
        --> ⊢ (T0 e (2 * n) f (2 * n + 2) + T0 f (2 * n) e (2 * n + 2) - 2 * 0 * K0 n (n + 1) e f + 0 ^ 2 * K0 0 0 e f) / (2 * ↑n + 1) ≤ (ftl e f / (2 * ↑n + 1) + ftl f e / (2 * ↑n + 1)) / (2 * ↑n + 1)
        exact div_le_div_of_nonneg_right (by linarith [T0_le e f h, T0_le f e h]) (by positivity)
      generalize ftl e f + ftl f e = x at *
      --> x : ℝ;  t : 0 ≤ x
      --> ih : ∑ K ∈ range n, GK e f K + x / (4 * ↑n) ≤ ∑ K ∈ range 3000, GK e f K + x / (4 * 3000)
      --> a : GK e f n ≤ x / (2 * ↑n + 1) / (2 * ↑n + 1)
      --> ⊢ ∑ K ∈ range (n + 1), GK e f K + x / (4 * ↑(n + 1)) ≤ ∑ K ∈ range 3000, GK e f K + x / (4 * 3000)
      have b : x / (2 * n + 1) / (2 * n + 1) ≤ x / (4 * n * (n + 1)) := by
        rw [div_div]; /-> ⊢ x / ((2 * ↑n + 1) * (2 * ↑n + 1)) ≤ x / (4 * ↑n * (↑n + 1)) -/ exact div_le_div_of_nonneg_left t (by positivity) (by linarith)
      have c : x / (4 * n * (n + 1)) = x / (4 * n) - x / (4 * (n + 1)) := by field_simp; /-> ⊢ x = x * (↑n + 1 - ↑n) -/ ring
      rw [sum_range_succ _ n]; push_cast; /-> ⊢ ∑ x ∈ range n, GK e f x + GK e f n + x / (4 * (↑n + 1)) ≤ ∑ x ∈ range 3000, GK e f x + x / (4 * 3000) -/ linarith
  refine le_trans ?_ (k (n + 3000) (by omega))
  --> ⊢ ∑ K ∈ range n, GK e f K ≤ ∑ K ∈ range (n + 3000), GK e f K + (ftl e f + ftl f e) / (4 * ↑(n + 3000))
  exact le_add_of_le_of_nonneg (sum_le_sum_of_subset_of_nonneg (range_mono (by omega)) fun K _ _ => (has_gK e f K).nonneg (gK_nn e f K)) (by positivity)

def farF (e f : ℕ) (x : Space × Space) : ℝ :=
  ind e ‖x.1‖ / (4 * π * ‖x.1‖ ^ 2) * (ind f ‖x.2‖ / (4 * π * ‖x.2‖ ^ 2)) * (‖x.1 - x.2‖⁻¹ - Vc (cK e f) (hat x.1) (hat x.2)) ^ 2
theorem farF_nn (e f x) : 0 ≤ farF e f x := by have := ind_nn e ‖x.1‖; have := ind_nn f ‖x.2‖; unfold farF; /-> this✝ : 0 ≤ ind e ‖x.1‖;  this : 0 ≤ ind f ‖x.2‖  ⊢ 0 ≤ ind e ‖x.1‖ / (4 * π * ‖x.1‖ ^ 2) * (ind f ‖x.2‖ / (4 * π * ‖x.2‖ ^ 2)) * (‖x.1 - x.2‖⁻¹ - Vc (cK e f) (hat x.1) (hat x.2)) ^ 2 -/ positivity
@[fun_prop] theorem farF_meas (e f) : Measurable (farF e f) := by unfold farF Vc; /-> ⊢ Measurable fun x => ind e ‖x.1‖ / (4 * π * ‖x.1‖ ^ 2) * (ind f ‖x.2‖ / (4 * π * ‖x.2‖ ^ 2)) * (‖x.1 - x.2‖⁻¹ - ∑ K ∈ range 88, ∑ Q ∈ range (2 * K + 1), 4 * π / (2 * ↑K + 1) * cK e f K * Y K Q (hat x.1) * Y K Q (hat x.2)) ^ 2 -/ fun_prop

theorem farF_le (e f : ℕ) : ∃ v, Has volume (farF e f) v ∧ v ≤ ∑ K ∈ range 3000, GK e f K + (ftl e f + ftl f e) / (4 * 3000) := by
  have y (K : ℕ) : Has solidAngle (fun n => (2 * K + 1 : ℝ)⁻¹ * ∑ Q ∈ range (2 * K + 1), Y K Q n ^ 2) 1 :=
    ((Has.sum (range (2 * K + 1)) fun Q h => have q := Nat.le_of_lt_succ (mem_range.1 h); Y_orth q q).mul (2 * K + 1 : ℝ)⁻¹).congr
      (fun _ => by simp only [sq]) (by simp; /-> K : ℕ  ⊢ (2 * ↑K + 1)⁻¹ * (2 * ↑K + 1) = 1 -/ field_simp)
  have A : ∫⁻ x, .ofReal (farF e f x) ≤ .ofReal (∑ K ∈ range 3000, GK e f K + (ftl e f + ftl f e) / (4 * 3000)) := by
    rw [Measure.volume_eq_prod, lintegral_prod _ (by fun_prop), lint_polar (by fun_prop)
      fun r n => ∑' K : ℕ, (∫⁻ s in Set.Ioi 0, .ofReal (gK e f K (r, s))) * .ofReal ((2 * K + 1 : ℝ)⁻¹ * ∑ Q ∈ range (2 * K + 1), Y K Q n ^ 2)]
    --> ⊢ ∫⁻ (r : ℝ) in Set.Ioi 0, ∫⁻ (ω : Space), ∑' (K : ℕ), (∫⁻ (s : ℝ) in Set.Ioi 0, ENNReal.ofReal (gK e f K (r, s))) * ENNReal.ofReal ((2 * ↑K + 1)⁻¹ * ∑ Q ∈ range (2 * K + 1), Y K Q ω ^ 2) ∂solidAngle ≤ …
    · trans ∫⁻ r, ∑' K : ℕ, ∫⁻ s, .ofReal (gK e f K (r, s))
      --> ⊢ … ≤ ∫⁻ (r : ℝ), ∑' (K : ℕ), ∫⁻ (s : ℝ), ENNReal.ofReal (gK e f K (r, s))
      · refine (setLIntegral_le_lintegral _ _).trans (lintegral_mono fun r => ?_)
        --> r : ℝ
        --> ⊢ ∫⁻ (ω : Space), ∑' (K : ℕ), (∫⁻ (s : ℝ) in Set.Ioi 0, ENNReal.ofReal (gK e f K (r, s))) * ENNReal.ofReal ((2 * ↑K + 1)⁻¹ * ∑ Q ∈ range (2 * K + 1), Y K Q ω ^ 2) ∂solidAngle ≤ ∑' (K : ℕ), ∫⁻ (s : ℝ), ENNReal.ofReal (gK e f K (r, s))
        rw [lintegral_tsum fun _ => by fun_prop]
        --> ⊢ ∑' (i : ℕ), ∫⁻ (a : Space), (∫⁻ (s : ℝ) in Set.Ioi 0, ENNReal.ofReal (gK e f i (r, s))) * ENNReal.ofReal ((2 * ↑i + 1)⁻¹ * ∑ Q ∈ range (2 * i + 1), Y i Q a ^ 2) ∂solidAngle ≤ …
        refine ENNReal.tsum_le_tsum fun K => ?_
        --> K : ℕ
        --> ⊢ ∫⁻ (a : Space), (∫⁻ (s : ℝ) in Set.Ioi 0, ENNReal.ofReal (gK e f K (r, s))) * ENNReal.ofReal ((2 * ↑K + 1)⁻¹ * ∑ Q ∈ range (2 * K + 1), Y K Q a ^ 2) ∂solidAngle ≤ …
        rw [lintegral_const_mul _ (by fun_prop), ← ofReal_integral_eq_lintegral_ofReal (y K).1 (.of_forall fun _ => by positivity), (y K).2, ENNReal.ofReal_one, mul_one]
        --> ⊢ ∫⁻ (s : ℝ) in Set.Ioi 0, ENNReal.ofReal (gK e f K (r, s)) ≤ ∫⁻ (s : ℝ), ENNReal.ofReal (gK e f K (r, s))
        exact setLIntegral_le_lintegral _ _
      --> ⊢ ∫⁻ (r : ℝ), ∑' (K : ℕ), ∫⁻ (s : ℝ), ENNReal.ofReal (gK e f K (r, s)) ≤ …
      · rw [lintegral_tsum fun _ => Measurable.aemeasurable (by fun_prop)]
        --> ⊢ ∑' (i : ℕ), ∫⁻ (a : ℝ) (s : ℝ), ENNReal.ofReal (gK e f i (a, s)) ≤ …
        refine ENNReal.tsum_le_of_sum_range_le fun n => le_trans ?_ (ENNReal.ofReal_le_ofReal (GK_sum e f n))
        --> n : ℕ
        --> ⊢ ∑ i ∈ range n, ∫⁻ (a : ℝ) (s : ℝ), ENNReal.ofReal (gK e f i (a, s)) ≤ ENNReal.ofReal (∑ K ∈ range n, GK e f K)
        rw [ENNReal.ofReal_sum_of_nonneg fun K _ => (has_gK e f K).nonneg (gK_nn e f K)]
        --> ⊢ ∑ i ∈ range n, ∫⁻ (a : ℝ) (s : ℝ), ENNReal.ofReal (gK e f i (a, s)) ≤ ∑ i ∈ range n, ENNReal.ofReal (GK e f i)
        refine sum_le_sum fun K _ => ?_
        --> K : ℕ;  x✝ : K ∈ range n
        --> ⊢ ∫⁻ (a : ℝ) (s : ℝ), ENNReal.ofReal (gK e f K (a, s)) ≤ ENNReal.ofReal (GK e f K)
        rw [← (has_gK e f K).2, ofReal_integral_eq_lintegral_ofReal (has_gK e f K).1 (.of_forall (gK_nn e f K)), Measure.volume_eq_prod, lintegral_prod _ (by fun_prop)]
    --> ⊢ ∀ r > 0, ∀ (ω : Space), ‖ω‖ = 1 → ENNReal.ofReal (r ^ 2) * ∫⁻ (y : Space), ENNReal.ofReal (farF e f (r • ω, y)) = ∑' (K : ℕ), (∫⁻ (s : ℝ) in Set.Ioi 0, ENNReal.ofReal (gK e f K (r, s))) * ENNReal.ofReal ((2 * ↑K + 1)⁻¹ * ∑ Q ∈ range (2 * K + 1), Y K Q ω ^ 2)
    · intro r hr n hn
      --> r : ℝ;  hr : r > 0;  n : Space;  hn : ‖n‖ = 1
      --> ⊢ ENNReal.ofReal (r ^ 2) * ∫⁻ (y : Space), ENNReal.ofReal (farF e f (r • n, y)) = ∑' (K : ℕ), … * ENNReal.ofReal ((2 * ↑K + 1)⁻¹ * ∑ Q ∈ range (2 * K + 1), Y K Q n ^ 2)
      rw [← lintegral_const_mul' _ _ ENNReal.ofReal_ne_top, lint_polar (by fun_prop)
        fun s ω => .ofReal (ind e r * ind f s / (4 * π) ^ 2 * (‖r • n - s • ω‖⁻¹ - Vc (cK e f) n ω) ^ 2)]
      --> ⊢ ∫⁻ (r_1 : ℝ) in Set.Ioi 0, ∫⁻ (ω : Space), ENNReal.ofReal (ind e r * ind f r_1 / (4 * π) ^ 2 * (‖r • n - r_1 • ω‖⁻¹ - Vc (cK e f) n ω) ^ 2) ∂solidAngle = …
      · simp only [← lintegral_mul_const' _ _ ENNReal.ofReal_ne_top]
        --> ⊢ … = ∑' (K : ℕ), ∫⁻ (a : ℝ) in Set.Ioi 0, ENNReal.ofReal (gK e f K (r, a)) * …
        rw [← lintegral_tsum fun _ => by fun_prop]
        --> ⊢ … = ∫⁻ (a : ℝ) in Set.Ioi 0, ∑' (i : ℕ), ENNReal.ofReal (gK e f i (r, a)) * ENNReal.ofReal ((2 * ↑i + 1)⁻¹ * ∑ Q ∈ range (2 * i + 1), Y i Q n ^ 2)
        refine lintegral_congr_ae ?_
        --> ⊢ (fun r_1 => …) =ᵐ[volume.restrict (Set.Ioi 0)] fun a => …
        filter_upwards [ae_restrict_mem measurableSet_Ioi, ae_restrict_of_ae (volume.ae_ne r)] with s hs ne
        --> s : ℝ;  hs : s ∈ Set.Ioi 0;  ne : s ≠ r
        --> ⊢ ∫⁻ (ω : Space), ENNReal.ofReal (ind e r * ind f s / (4 * π) ^ 2 * (‖r • n - s • ω‖⁻¹ - Vc (cK e f) n ω) ^ 2) ∂solidAngle = ∑' (i : ℕ), ENNReal.ofReal (gK e f i (r, s)) * …
        have := ind_nn e r; have := ind_nn f s
        --> this✝ : 0 ≤ ind e r;  this : 0 ≤ ind f s
        rw [parseval (cK e f) (fun K h => if_neg h) hr hs ne.symm hn (by positivity)]
        --> ⊢ ∑' (K : ℕ), ENNReal.ofReal (ind e r * ind f s / (4 * π) ^ 2 * (4 * π / (2 * ↑K + 1) * (vV K r s - cK e f K)) ^ 2 * ∑ Q ∈ range (2 * K + 1), Y K Q n ^ 2) = …
        refine tsum_congr fun K => ?_
        --> K : ℕ
        --> ⊢ … = ENNReal.ofReal (gK e f K (r, s)) * ENNReal.ofReal ((2 * ↑K + 1)⁻¹ * ∑ Q ∈ range (2 * K + 1), Y K Q n ^ 2)
        rw [← ENNReal.ofReal_mul (gK_nn _ _ _ _)]; congr 1; simp only [gK]; /-> ⊢ … * … = ind e r * ind f s * (vV K r s - cK e f K) ^ 2 / (2 * ↑K + 1) * … -/ field_simp
      --> ⊢ ∀ r_1 > 0, ∀ (ω : Space), ‖ω‖ = 1 → ENNReal.ofReal (r_1 ^ 2) * (ENNReal.ofReal (r ^ 2) * ENNReal.ofReal (farF e f (r • n, r_1 • ω))) = ENNReal.ofReal (ind e r * ind f r_1 / (4 * π) ^ 2 * (‖r • n - r_1 • ω‖⁻¹ - Vc (cK e f) n ω) ^ 2)
      · intro s hs ω hω
        --> s : ℝ;  hs : s > 0;  ω : Space;  hω : ‖ω‖ = 1
        --> ⊢ ENNReal.ofReal (s ^ 2) * (ENNReal.ofReal (r ^ 2) * ENNReal.ofReal (farF e f (r • n, s • ω))) = ENNReal.ofReal (ind e r * ind f s / (4 * π) ^ 2 * (‖r • n - s • ω‖⁻¹ - Vc (cK e f) n ω) ^ 2)
        rw [← ENNReal.ofReal_mul (sq_nonneg _), ← ENNReal.ofReal_mul (sq_nonneg _)]; congr 1
        --> ⊢ s ^ 2 * (r ^ 2 * farF e f (r • n, s • ω)) = ind e r * ind f s / (4 * π) ^ 2 * …
        simp only [farF, norm_rs hr hn, norm_rs hs hω, hat_rs hr hn, hat_rs hs hω]
        --> ⊢ s ^ 2 * (r ^ 2 * (ind e r / (4 * π * r ^ 2) * (ind f s / (4 * π * s ^ 2)) * …)) = ind e r * ind f s / (4 * π) ^ 2 * (‖r • n - s • ω‖⁻¹ - Vc (cK e f) n ω) ^ 2
        generalize ‖r • n - s • ω‖⁻¹ = z; /-> z : ℝ  ⊢ s ^ 2 * (r ^ 2 * (… * (z - Vc (cK e f) n ω) ^ 2)) = ind e r * ind f s / (4 * π) ^ 2 * (z - Vc (cK e f) n ω) ^ 2 -/ field_simp
  have nn : 0 ≤ᵐ[volume] farF e f := .of_forall (farF_nn e f)
  refine ⟨_, ⟨⟨(farF_meas e f).aestronglyMeasurable, (hasFiniteIntegral_iff_ofReal nn).2 (A.trans_lt ENNReal.ofReal_lt_top)⟩, rfl⟩, ?_⟩
  --> ⊢ ∫ (x : Space × Space), farF e f x ≤ ∑ K ∈ range 3000, GK e f K + (ftl e f + ftl f e) / (4 * 3000)
  rw [integral_eq_lintegral_of_nonneg_ae nn (farF_meas e f).aestronglyMeasurable]
  --> ⊢ (∫⁻ (a : Space × Space), ENNReal.ofReal (farF e f a)).toReal ≤ …
  exact ENNReal.toReal_le_of_le_ofReal ((sum_range_zero _).ge.trans (GK_sum e f 0)) A

theorem far_le (F1 : One.Facts) (F : Far.Facts) : ∫ x : Space × Space, (∑ a ∈ II, CI a x.1 ^ 2) * (∑ a ∈ II, CI a x.2 ^ 2) *
    ((‖x.1 - x.2‖⁻¹ - Vt x) ^ 2 / min (wfun ‖x.1‖) (wfun ‖x.2‖)) ≤ far := by
  choose v hv le using farF_le
  --> v : ℕ → ℕ → ℝ;  hv : ∀ (e f : ℕ), Has volume (farF e f) (v e f)
  --> le : ∀ (e f : ℕ), v e f ≤ ∑ K ∈ range 3000, GK e f K + (ftl e f + ftl f e) / (4 * 3000)
  have w (x : Space) : 0 < wfun ‖x‖ := one_pos.trans_le ((tb_step F1).one x)
  have dn (e) : 0 ≤ Dm e := sum_nonneg fun _ _ => by positivity
  have p {e f} (he : e ∈ range 136) (hf : f ∈ range 136) : 0 ≤ Dm e * Dm f / min (wres e) (wres f) :=
    div_nonneg (mul_nonneg (dn e) (dn f)) (zero_le_one.trans (le_min (F1.2.2.1 e (mem_range.1 he)).2.1 (F1.2.2.1 f (mem_range.1 hf)).2.1))
  have H := Has.sum (range 136) fun e _ => Has.sum (range 136) fun f _ => (hv e f).mul (Dm e * Dm f / min (wres e) (wres f))
  --> H : Has volume (fun x => ∑ i ∈ range 136, ∑ i_1 ∈ range 136, Dm i * Dm i_1 / min (wres i) (wres i_1) * farF i i_1 x) (∑ i ∈ range 136, ∑ i_1 ∈ range 136, Dm i * Dm i_1 / min (wres i) (wres i_1) * v i i_1)
  have D (x : Space) : ∑ a ∈ II, CI a x ^ 2 = 0 ∨ ∃ e < 136, ‖x‖ ∈ cell e ∧ ∑ a ∈ II, CI a x ^ 2 ≤ Dm e / (4 * π * ‖x‖ ^ 2) := by
    rcases stp_cases ‖x‖ with ⟨e, a, h, k⟩ | k
    --> e : ℕ;  a : e < 136;  h : ‖x‖ ∈ cell e;  k : ∀ (g : ℕ → ℝ), stp g ‖x‖ = g e
    · refine .inr ⟨e, a, h, (sum_II F fun a m => ob (cv a) (la a) m x ^ 2).trans_le ?_⟩
      --> ⊢ ∑ a ∈ range 5, ∑ m ∈ range (2 * la a + 1), ob (cv a) (la a) m x ^ 2 ≤ Dm e / (4 * π * ‖x‖ ^ 2)
      rw [Dm, sum_div]; refine sum_le_sum fun a ha => ?_
      --> a : ℕ;  ha : a ∈ range 5
      --> ⊢ … ≤ (2 * ↑(la a) + 1) * (∑ i ∈ range 3, |cv a (3 * e + i)| * bsc e i) ^ 2 / (4 * π * ‖x‖ ^ 2)
      have ha := mem_range.1 ha; have := F.2.1.2 a ha
      --> ha : a < 5;  this : la a = a / 3
      simp only [ob, orb, mul_pow, ← mul_sum, Rf, uf, k]
      --> ⊢ (cl e (fun i => cv a (3 * e + i)) ‖x‖ / ‖x‖) ^ 2 * ∑ i ∈ range (2 * la a + 1), Y (la a) i (hat x) ^ 2 ≤ …
      rw [unsold (by omega) (hat_norm (cell_pos h)), div_pow, ← sq_abs (cl _ _ _)]
      --> ⊢ |…| ^ 2 / ‖x‖ ^ 2 * ((2 * ↑(la a) + 1) / (4 * π)) ≤ …
      refine le_trans (mul_le_mul_of_nonneg_right (div_le_div_of_nonneg_right (pow_le_pow_left₀ (abs_nonneg _) (cl_le h _) 2) (sq_nonneg _)) (by positivity)) (le_of_eq (by ring))
    --> k : ∀ (g : ℕ → ℝ), stp g ‖x‖ = 0
    · exact .inl (sum_eq_zero fun _ _ => by simp [CI, ob, orb, Rf, uf, k])
  refine (integral_mono_of_nonneg (.of_forall fun x => ?_) H.1 (.of_forall fun x => ?_)).trans (H.2.trans_le
    (sum_le_sum fun e he => sum_le_sum fun f hf => mul_le_mul_of_nonneg_left (le e f) (p he hf)))
  --> x : Space × Space
  --> ⊢ 0 x ≤ ((∑ a ∈ II, CI a x.1 ^ 2) * ∑ a ∈ II, CI a x.2 ^ 2) * ((‖x.1 - x.2‖⁻¹ - Vt x) ^ 2 / min (wfun ‖x.1‖) (wfun ‖x.2‖))
  · have := w x.1; have := w x.2; /-> this✝ : 0 < wfun ‖x.1‖;  this : 0 < wfun ‖x.2‖ -/ positivity
  --> x : Space × Space
  --> ⊢ … ≤ (fun x => ∑ i ∈ range 136, ∑ i_1 ∈ range 136, Dm i * Dm i_1 / min (wres i) (wres i_1) * farF i i_1 x) x
  have n (e) (he : e ∈ range 136) (f) (hf : f ∈ range 136) := mul_nonneg (p he hf) (farF_nn e f x)
  --> n : ∀ e ∈ range 136, ∀ f ∈ range 136, 0 ≤ Dm e * Dm f / min (wres e) (wres f) * farF e f x
  have n0 := sum_nonneg fun e he => sum_nonneg (n e he)
  --> n0 : 0 ≤ ∑ i ∈ range 136, ∑ i_1 ∈ range 136, Dm i * Dm i_1 / min (wres i) (wres i_1) * farF i i_1 x
  beta_reduce
  --> ⊢ ((∑ a ∈ II, CI a x.1 ^ 2) * ∑ a ∈ II, CI a x.2 ^ 2) * ((‖x.1 - x.2‖⁻¹ - Vt x) ^ 2 / min (wfun ‖x.1‖) (wfun ‖x.2‖)) ≤ ∑ i ∈ range 136, ∑ i_1 ∈ range 136, Dm i * Dm i_1 / min (wres i) (wres i_1) * farF i i_1 x
  rcases D x.1 with z | ⟨e, he, a, a'⟩
  --> z : ∑ a ∈ II, CI a x.1 ^ 2 = 0
  · rwa [z, zero_mul, zero_mul]
  --> e : ℕ;  he : e < 136;  a : ‖x.1‖ ∈ cell e;  a' : ∑ a ∈ II, CI a x.1 ^ 2 ≤ Dm e / (4 * π * ‖x.1‖ ^ 2)
  rcases D x.2 with z | ⟨f, hf, b, b'⟩
  --> z : ∑ a ∈ II, CI a x.2 ^ 2 = 0
  · rwa [z, mul_zero, zero_mul]
  --> f : ℕ;  hf : f < 136;  b : ‖x.2‖ ∈ cell f;  b' : ∑ a ∈ II, CI a x.2 ^ 2 ≤ Dm f / (4 * π * ‖x.2‖ ^ 2)
  refine le_trans ?_ ((single_le_sum (n e (mem_range.2 he)) (mem_range.2 hf)).trans (single_le_sum (fun e he => sum_nonneg (n e he)) (mem_range.2 he)))
  --> ⊢ … ≤ Dm e * Dm f / min (wres e) (wres f) * farF e f x
  have := w x.1; have := w x.2; have := dn e
  --> this✝¹ : 0 < wfun ‖x.1‖;  this✝ : 0 < wfun ‖x.2‖;  this : 0 ≤ Dm e
  refine (mul_le_mul_of_nonneg_right (mul_le_mul a' b' (by positivity) (by positivity)) (by positivity)).trans_eq ?_
  --> ⊢ Dm e / (4 * π * ‖x.1‖ ^ 2) * (Dm f / (4 * π * ‖x.2‖ ^ 2)) * … = …
  simp only [Vt, farF, stp_on a he, stp_on b hf, wfun_on a he, wfun_on b hf, ind_on a, ind_on b]; /-> ⊢ … * ((‖x.1 - x.2‖⁻¹ - Vc (cK e f) (hat x.1) (hat x.2)) ^ 2 / min (wres e) (wres f)) = Dm e * Dm f / min (wres e) (wres f) * (1 / (4 * π * ‖x.1‖ ^ 2) * (1 / (4 * π * ‖x.2‖ ^ 2)) * (‖x.1 - x.2‖⁻¹ - Vc (cK e f) (hat x.1) (hat x.2)) ^ 2) -/ ring

end Ni
end
end

-- Module Car
section
noncomputable section
namespace Ni
open QM Finset
open scoped RealInnerProductSpace

section
variable {V : Type*} [SeminormedAddCommGroup V] [InnerProductSpace ℝ V]

def QL (q : (V →ₗ[ℝ] ℝ) → ℝ) (Q : ℝ) : Prop := ∃ S : Set V, S.Finite ∧ ∀ n (φ : Fin n → V →ₗ[ℝ] ℝ),
  (∀ x ∈ S, ∀ y ∈ S, ⟪x, y⟫ = ∑ k, φ k x * φ k y) → ∑ k, q (φ k) = Q

variable {q r : (V →ₗ[ℝ] ℝ) → ℝ} {Q R : ℝ}
theorem QL.base (x y : V) : QL (fun φ => φ x * φ y) ⟪x, y⟫ :=
  ⟨{x, y}, by simp, fun _ _ h => (h x (by simp) y (by simp)).symm⟩
theorem QL.sq (x : V) : QL (fun φ => φ x ^ 2) (‖x‖ ^ 2) := by
  simpa only [real_inner_self_eq_norm_sq, ← pow_two] using QL.base x x
theorem QL.add (h : QL q Q) (k : QL r R) : QL (fun φ => q φ + r φ) (Q + R) := by
  obtain ⟨S, a, h⟩ := h
  --> S : Set V;  a : S.Finite
  --> h : ∀ (n : ℕ) (φ : Fin n → V →ₗ[ℝ] ℝ), (∀ x ∈ S, ∀ y ∈ S, ⟪x, y⟫ = ∑ k, (φ k) x * (φ k) y) → ∑ k, q (φ k) = Q
  obtain ⟨T, b, k⟩ := k
  --> T : Set V;  b : T.Finite
  --> k : ∀ (n : ℕ) (φ : Fin n → V →ₗ[ℝ] ℝ), (∀ x ∈ T, ∀ y ∈ T, ⟪x, y⟫ = ∑ k, (φ k) x * (φ k) y) → ∑ k, r (φ k) = R
  exact ⟨S ∪ T, a.union b, fun n φ e => by
    --> n : ℕ;  φ : Fin n → V →ₗ[ℝ] ℝ;  e : ∀ x ∈ S ∪ T, ∀ y ∈ S ∪ T, ⟪x, y⟫ = ∑ k, (φ k) x * (φ k) y
    --> ⊢ ∑ k, (fun φ => q φ + r φ) (φ k) = Q + R
    rw [sum_add_distrib, h n φ fun x a y b => e x (.inl a) y (.inl b), k n φ fun x a y b => e x (.inr a) y (.inr b)]⟩
theorem QL.mul (h : QL q Q) (c : ℝ) : QL (fun φ => c * q φ) (c * Q) := by
  obtain ⟨S, a, h⟩ := h
  --> S : Set V;  a : S.Finite
  --> h : ∀ (n : ℕ) (φ : Fin n → V →ₗ[ℝ] ℝ), (∀ x ∈ S, ∀ y ∈ S, ⟪x, y⟫ = ∑ k, (φ k) x * (φ k) y) → ∑ k, q (φ k) = Q
  exact ⟨S, a, fun n φ e => by rw [← mul_sum, h n φ e]⟩
theorem QL.sum {ι : Type*} (s : Finset ι) {q : ι → (V →ₗ[ℝ] ℝ) → ℝ} {Q : ι → ℝ} (h : ∀ i, QL (q i) (Q i)) :
    QL (fun φ => ∑ i ∈ s, q i φ) (∑ i ∈ s, Q i) := by
  induction s using Finset.cons_induction with
  --> ⊢ QL (fun φ => ∑ i ∈ ∅, q i φ) (∑ i ∈ ∅, Q i)
  | empty => exact ⟨∅, by simp⟩
  --> a : ι;  h✝ : a ∉ s;  ih : QL (fun φ => ∑ i ∈ s, q i φ) (∑ i ∈ s, Q i)
  --> ⊢ QL (fun φ => ∑ i ∈ cons a s h✝, q i φ) (∑ i ∈ cons a s h✝, Q i)
  | cons a s _ ih => simpa only [sum_cons] using (h a).add ih
theorem QL.le (h : QL q Q) (k : QL r R) (le : ∀ φ, q φ ≤ r φ) : Q ≤ R := by
  obtain ⟨S, a, h⟩ := k.add (h.mul (-1))
  --> S : Set V;  a : S.Finite
  --> h : ∀ (n : ℕ) (φ : Fin n → V →ₗ[ℝ] ℝ), (∀ x ∈ S, ∀ y ∈ S, ⟪x, y⟫ = ∑ k, (φ k) x * (φ k) y) → ∑ k, (fun φ => r φ + -1 * q φ) (φ k) = R + -1 * Q
  let K := Submodule.span ℝ (SeparationQuotient.mk '' S)
  have : FiniteDimensional ℝ K := FiniteDimensional.span_of_finite ℝ (a.image _)
  let b := stdOrthonormalBasis ℝ K
  choose v hv using fun k => SeparationQuotient.surjective_mk (b k).1
  --> v : Fin (Module.finrank ℝ ↥K) → V
  --> hv : ∀ (k : Fin (Module.finrank ℝ ↥K)), SeparationQuotient.mk (v k) = ↑(b k)
  have e := h _ (fun k => innerₗ V (v k)) fun x hx y hy => by
    --> x : V;  hx : x ∈ S;  y : V;  hy : y ∈ S  ⊢ ⟪x, y⟫ = ∑ k, ((innerₗ V) (v k)) x * ((innerₗ V) (v k)) y
    have := b.sum_inner_mul_inner ⟨_, Submodule.subset_span ⟨x, hx, rfl⟩⟩ ⟨_, Submodule.subset_span ⟨y, hy, rfl⟩⟩
    --> this : ∑ i, ⟪⟨SeparationQuotient.mk x, ⋯⟩, b i⟫ * ⟪b i, ⟨SeparationQuotient.mk y, ⋯⟩⟫ = ⟪⟨SeparationQuotient.mk x, ⋯⟩, ⟨SeparationQuotient.mk y, ⋯⟩⟫
    simpa [Submodule.coe_inner, ← hv, real_inner_comm x] using this.symm
  --> e : ∑ k, (fun φ => r φ + -1 * q φ) ((innerₗ V) (v k)) = R + -1 * Q
  have : 0 ≤ R + -1 * Q := e ▸ sum_nonneg fun k _ => by linarith [le (innerₗ V (v k))]
  linarith

theorem sq_lemma {B : Type*} [Fintype B] (A C : B → V →ₗ[ℝ] V) (S : B → B → ℝ) (adj : ∀ b x y, ⟪C b x, y⟫ = ⟪x, A b y⟫)
    (ac : ∀ b d x, A b (C d x) = S b d • x - C d (A b x)) (al : B → ℝ) (pos : ∀ b, 0 < al b) (X : B → V) :
    ‖∑ b, C b (X b)‖ ^ 2 ≤ ∑ b, ∑ d, S b d * ⟪X b, X d⟫ + ∑ d, al d * ∑ b, (al b)⁻¹ * ‖A d (X b)‖ ^ 2 := by
  have e (b d) : 2 * ⟪C b (X b), C d (X d)⟫ ≤ 2 * (S b d * ⟪X b, X d⟫) +
      (al b * ((al d)⁻¹ * ‖A b (X d)‖ ^ 2) + al d * ((al b)⁻¹ * ‖A d (X b)‖ ^ 2)) := by
    rw [adj, ac, inner_sub_right, real_inner_smul_right, real_inner_comm (C d _), adj]
    --> ⊢ 2 * (S b d * ⟪X b, X d⟫ - ⟪(A b) (X d), (A d) (X b)⟫) ≤ …
    have p := pos b
    --> p : 0 < al b
    have q := pos d
    --> q : 0 < al d
    have := div_nonneg (sq_nonneg ‖al b • A b (X d) + al d • A d (X b)‖) (mul_pos p q).le
    --> this : 0 ≤ ‖al b • (A b) (X d) + al d • (A d) (X b)‖ ^ 2 / (al b * al d)
    rw [norm_add_sq_real, norm_smul_of_nonneg p.le, norm_smul_of_nonneg q.le, real_inner_smul_left, real_inner_smul_right] at this
    --> this : 0 ≤ ((al b * ‖(A b) (X d)‖) ^ 2 + 2 * (al b * (al d * ⟪(A b) (X d), (A d) (X b)⟫)) + (al d * ‖(A d) (X b)‖) ^ 2) / (al b * al d)
    rw [← sub_nonneg]; refine this.trans_eq ?_; field_simp; /-> ⊢ al b * (al b * ‖(A b) (X d)‖ ^ 2 + 2 * al d * ⟪(A b) (X d), (A d) (X b)⟫) + al d ^ 2 * ‖(A d) (X b)‖ ^ 2 = al b * 2 * al d * S b d * ⟪X b, X d⟫ + (al b ^ 2 * ‖(A b) (X d)‖ ^ 2 + al d ^ 2 * ‖(A d) (X b)‖ ^ 2) - al b * 2 * al d * … -/ ring
  have := sum_le_sum (s := univ) fun b _ => sum_le_sum (s := univ) fun d _ => e b d
  --> this : ∑ i, ∑ i_1, 2 * ⟪(C i) (X i), (C i_1) (X i_1)⟫ ≤ ∑ i, ∑ i_1, (2 * (S i i_1 * ⟪X i, X i_1⟫) + (al i * ((al i_1)⁻¹ * ‖(A i) (X i_1)‖ ^ 2) + al i_1 * ((al i)⁻¹ * ‖(A i_1) (X i)‖ ^ 2)))
  simp only [sum_add_distrib] at this
  --> this : … ≤ ∑ x, ∑ x_1, 2 * (S x x_1 * ⟪X x, X x_1⟫) + (∑ x, ∑ x_1, al x * ((al x_1)⁻¹ * ‖(A x) (X x_1)‖ ^ 2) + ∑ x, ∑ x_1, al x_1 * ((al x)⁻¹ * ‖(A x_1) (X x)‖ ^ 2))
  rw [sum_comm (f := fun b d => al d * ((al b)⁻¹ * ‖A d (X b)‖ ^ 2))] at this
  --> this : … ≤ … + (… + ∑ y, ∑ x, al y * ((al x)⁻¹ * ‖(A y) (X x)‖ ^ 2))
  simp only [← mul_sum, ← inner_sum, ← sum_inner, real_inner_self_eq_norm_sq] at this
  --> this : 2 * ‖∑ i, (C i) (X i)‖ ^ 2 ≤ 2 * ∑ i, ∑ i_1, S i i_1 * ⟪X i, X i_1⟫ + (∑ x, al x * ∑ i, (al i)⁻¹ * ‖(A x) (X i)‖ ^ 2 + ∑ x, al x * ∑ i, (al i)⁻¹ * ‖(A x) (X i)‖ ^ 2)
  linarith

variable (V) in
structure CAR (ι : Type*) [Fintype ι] where
  a : Fin 2 → (ι → ℝ) →ₗ[ℝ] V →ₗ[ℝ] V
  c : Fin 2 → (ι → ℝ) →ₗ[ℝ] V →ₗ[ℝ] V
  adj : ∀ s f x y, ⟪c s f x, y⟫ = ⟪x, a s f y⟫
  aa : ∀ s t f g x, a s f (a t g x) = -a t g (a s f x)
  cc : ∀ s t f g x, c s f (c t g x) = -c t g (c s f x)
  ac : ∀ s t f g x, a s f (c t g x) = (if s = t then f ⬝ᵥ g else 0) • x - c t g (a s f x)

namespace CAR
variable {ι α μ : Type*} [Fintype ι] [Fintype μ] (F : CAR V ι) (Ψ : V)

def g1 (f g : ι → ℝ) : ℝ := ∑ s, ⟪F.a s f Ψ, F.a s g Ψ⟫
def g2 (f f' g g' : ι → ℝ) : ℝ := ∑ s, ∑ t, ⟪F.a t f' (F.a s f Ψ), F.a t g' (F.a s g Ψ)⟫

theorem g2_swap (f f' g g' : ι → ℝ) : F.g2 Ψ f f' g g' = F.g2 Ψ f' f g' g := by
  rw [g2, sum_comm]; refine sum_congr rfl fun s _ => sum_congr rfl fun t _ => ?_
  --> s : Fin 2;  x✝¹ : s ∈ univ;  t : Fin 2;  x✝ : t ∈ univ
  --> ⊢ ⟪((F.a s) f') (((F.a t) f) Ψ), ((F.a s) g') (((F.a t) g) Ψ)⟫ = ⟪((F.a t) f) (((F.a s) f') Ψ), ((F.a t) g) (((F.a s) g') Ψ)⟫
  rw [F.aa s t, F.aa s t, inner_neg_neg]

theorem a_le (s f) : ‖F.a s f Ψ‖ ^ 2 ≤ f ⬝ᵥ f * ‖Ψ‖ ^ 2 := by
  have := real_inner_self_nonneg (x := F.c s f Ψ)
  --> this : 0 ≤ ⟪((F.c s) f) Ψ, ((F.c s) f) Ψ⟫
  rw [F.adj, F.ac, inner_sub_right, real_inner_comm (F.c _ _ _), F.adj] at this
  --> this : 0 ≤ ⟪Ψ, (if s = s then f ⬝ᵥ f else 0) • Ψ⟫ - ⟪((F.a s) f) Ψ, ((F.a s) f) Ψ⟫
  simpa [real_inner_smul_right] using this

variable (c : α → ι → ℝ) (J : Finset (α × α))
def XX (s t : Fin 2) (k : α × α → ℝ) : V := ∑ x ∈ J, k x • F.a t (c x.2) (F.a s (c x.1) Ψ)
def GQ (k : α × α → ℝ) : ℝ := ∑ s, ∑ t, ‖F.XX Ψ c J s t k‖ ^ 2

theorem a_XX (u f s t k) : F.a u f (F.XX Ψ c J s t k) = F.XX (F.a u f Ψ) c J s t k := by
  simp only [XX, map_sum, map_smul]; congr! 2
  --> x✝ : α × α;  a✝ : x✝ ∈ J
  --> ⊢ ((F.a u) f) (((F.a t) (c x✝.2)) (((F.a s) (c x✝.1)) Ψ)) = ((F.a t) (c x✝.2)) (((F.a s) (c x✝.1)) (((F.a u) f) Ψ))
  rw [F.aa u t, F.aa u s, map_neg, neg_neg]

theorem Z_le {B : Type*} [Fintype B] (v : B → ι → ℝ) (al : B → ℝ) (pos : ∀ b, 0 < al b) (k : B → α × α → ℝ)
    (gh : α × α → ι → ℝ) (fr : ∀ x, gh x = ∑ b, k b x • v b) :
    ∑ s, ‖∑ t, ∑ x ∈ J, F.c t (gh x) (F.a t (c x.2) (F.a s (c x.1) Ψ))‖ ^ 2 ≤
      ∑ q, F.GQ Ψ c J (gh · q) + ∑ d, ∑ u, al d * ∑ b, (al b)⁻¹ * F.GQ (F.a u (v d) Ψ) c J (k b) := by
  have h (s) := sq_lemma (B := B × Fin 2) (fun b => F.a b.2 (v b.1)) (fun b => F.c b.2 (v b.1)) _ (fun _ => F.adj _ _)
    (fun _ _ => F.ac _ _ _ _) (fun b => al b.1) (fun b => pos b.1) fun b => F.XX Ψ c J s b.2 (k b.1)
  --> h : ∀ (s : Fin 2), ‖∑ b, ((F.c b.2) (v b.1)) (F.XX Ψ c J s b.2 (k b.1))‖ ^ 2 ≤ ∑ b, ∑ d, (if b.2 = d.2 then v b.1 ⬝ᵥ v d.1 else 0) * ⟪F.XX Ψ c J s b.2 (k b.1), F.XX Ψ c J s d.2 (k d.1)⟫ + ∑ d, al d.1 * ∑ b, (al b.1)⁻¹ * ‖((F.a d.2) (v d.1)) (F.XX Ψ c J s b.2 (k b.1))‖ ^ 2
  refine le_of_eq_of_le ?_ ((sum_le_sum (s := univ) fun s _ => h s).trans_eq ?_)
  --> ⊢ … = ∑ i, ‖∑ b, ((F.c b.2) (v b.1)) (F.XX Ψ c J i b.2 (k b.1))‖ ^ 2
  · congr! 3 with s
    --> s : Fin 2;  a✝ : s ∈ univ  ⊢ … = ∑ b, ((F.c b.2) (v b.1)) (F.XX Ψ c J s b.2 (k b.1))
    rw [Fintype.sum_prod_type_right]; congr! 1 with t
    --> t : Fin 2;  a✝ : t ∈ univ
    --> ⊢ … = ∑ x, ((F.c (x, t).2) (v (x, t).1)) (F.XX Ψ c J s (x, t).2 (k (x, t).1))
    simp only [fr, XX, map_sum, map_smul, LinearMap.sum_apply, LinearMap.smul_apply]; /-> ⊢ ∑ x ∈ J, ∑ x_1, k x_1 x • ((F.c t) (v x_1)) … = ∑ x, ∑ x_1 ∈ J, k x x_1 • ((F.c t) (v x)) (((F.a t) (c x_1.2)) (((F.a s) (c x_1.1)) Ψ)) -/ exact sum_comm
  --> ⊢ ∑ i, (∑ b, ∑ d, (if b.2 = d.2 then v b.1 ⬝ᵥ v d.1 else 0) * ⟪F.XX Ψ c J i b.2 (k b.1), F.XX Ψ c J i d.2 (k d.1)⟫ + ∑ d, al d.1 * ∑ b, (al b.1)⁻¹ * ‖((F.a d.2) (v d.1)) (F.XX Ψ c J i b.2 (k b.1))‖ ^ 2) = …
  rw [sum_add_distrib]; congr 1
  --> ⊢ ∑ x, ∑ b, ∑ d, … * ⟪F.XX Ψ c J x b.2 (k b.1), F.XX Ψ c J x d.2 (k d.1)⟫ = ∑ q, F.GQ Ψ c J fun x => gh x q
  · simp only [GQ]; rw [sum_comm (s := (univ : Finset ι))]; refine sum_congr rfl fun s _ => ?_
    --> s : Fin 2;  x✝ : s ∈ univ
    --> ⊢ ∑ b, ∑ d, … * ⟪F.XX Ψ c J s b.2 (k b.1), F.XX Ψ c J s d.2 (k d.1)⟫ = ∑ x, ∑ t, ‖F.XX Ψ c J s t fun x_1 => gh x_1 x‖ ^ 2
    rw [Fintype.sum_prod_type_right, sum_comm (s := (univ : Finset ι))]; refine sum_congr rfl fun t _ => ?_
    --> t : Fin 2;  x✝ : t ∈ univ
    --> ⊢ ∑ x, ∑ d, (if (x, t).2 = d.2 then v (x, t).1 ⬝ᵥ v d.1 else 0) * ⟪F.XX Ψ c J s (x, t).2 (k (x, t).1), F.XX Ψ c J s d.2 (k d.1)⟫ = ∑ x, …
    have this (q) : F.XX Ψ c J s t (gh · q) = ∑ b, v b q • F.XX Ψ c J s t (k b) := by
      simp only [XX, fr, Finset.sum_apply, sum_smul, smul_sum, smul_smul, Pi.smul_apply, smul_eq_mul, mul_comm]; /-> ⊢ ∑ x ∈ J, ∑ i, (v i q * k i x) • ((F.a t) (c x.2)) (((F.a s) (c x.1)) Ψ) = ∑ b, ∑ x ∈ J, (v b q * k b x) • ((F.a t) (c x.2)) (((F.a s) (c x.1)) Ψ) -/ exact sum_comm
    simp only [this, Fintype.sum_prod_type, ite_mul, zero_mul, sum_ite_eq, mem_univ, if_true, ← real_inner_self_eq_norm_sq, sum_inner]
    --> ⊢ ∑ x, ∑ x_1, v x ⬝ᵥ v x_1 * ⟪F.XX Ψ c J s t (k x), F.XX Ψ c J s t (k x_1)⟫ = ∑ x, ∑ i, ⟪v i x • F.XX Ψ c J s t (k i), ∑ b, v b x • F.XX Ψ c J s t (k b)⟫
    simp only [inner_sum, real_inner_smul_left, real_inner_smul_right, dotProduct, sum_mul]
    --> ⊢ ∑ x, ∑ x_1, ∑ i, v x i * v x_1 i * … = ∑ x, ∑ x_1, ∑ x_2, v x_2 x * (v x_1 x * ⟪F.XX Ψ c J s t (k x_1), F.XX Ψ c J s t (k x_2)⟫)
    rw [sum_comm (s := (univ : Finset ι))]; refine sum_congr rfl fun b _ => ?_
    --> b : B;  x✝ : b ∈ univ
    --> ⊢ ∑ x, ∑ i, v b i * v x i * ⟪F.XX Ψ c J s t (k b), F.XX Ψ c J s t (k x)⟫ = ∑ x, ∑ x_1, v x_1 x * (v b x * ⟪F.XX Ψ c J s t (k b), F.XX Ψ c J s t (k x_1)⟫)
    rw [sum_comm]; congr! 2; /-> x✝¹ : ι;  a✝¹ : x✝¹ ∈ univ;  a✝ : x✝ ∈ univ  ⊢ v b x✝¹ * v x✝ x✝¹ * ⟪F.XX Ψ c J s t (k b), F.XX Ψ c J s t (k x✝)⟫ = v x✝ x✝¹ * (v b x✝¹ * ⟪F.XX Ψ c J s t (k b), F.XX Ψ c J s t (k x✝)⟫) -/ ring
  --> ⊢ ∑ x, ∑ d, al d.1 * ∑ b, (al b.1)⁻¹ * ‖((F.a d.2) (v d.1)) (F.XX Ψ c J x b.2 (k b.1))‖ ^ 2 = …
  · rw [sum_comm, Fintype.sum_prod_type]; refine sum_congr rfl fun d _ => sum_congr rfl fun u _ => ?_
    --> d : B;  x✝¹ : d ∈ univ;  u : Fin 2;  x✝ : u ∈ univ
    --> ⊢ ∑ x, al (d, u).1 * ∑ b, (al b.1)⁻¹ * ‖((F.a (d, u).2) (v (d, u).1)) (F.XX Ψ c J x b.2 (k b.1))‖ ^ 2 = …
    rw [← mul_sum]; congr 1
    --> ⊢ ∑ i, ∑ b, (al b.1)⁻¹ * ‖((F.a (d, u).2) (v (d, u).1)) (F.XX Ψ c J i b.2 (k b.1))‖ ^ 2 = …
    simp only [Fintype.sum_prod_type, a_XX, GQ, mul_sum]; /-> ⊢ ∑ x, ∑ x_1, ∑ x_2, (al x_1)⁻¹ * ‖F.XX (((F.a u) (v d)) Ψ) c J x x_2 (k x_1)‖ ^ 2 = ∑ b, ∑ x, ∑ i, (al b)⁻¹ * ‖F.XX (((F.a u) (v d)) Ψ) c J x i (k b)‖ ^ 2 -/ exact sum_comm

theorem GQ_le {B : Type*} [Fintype B] (w : B → ℝ) (k : B → α × α → ℝ) (W : α × α → α × α → ℝ)
    (h : ∀ z : α × α → ℝ, ∑ b, w b * (∑ x ∈ J, k b x * z x) ^ 2 ≤ ∑ x ∈ J, ∑ y ∈ J, W x y * (z x * z y)) :
    ∑ b, w b * F.GQ Ψ c J (k b) ≤ ∑ x ∈ J, ∑ y ∈ J, W x y * F.g2 Ψ (c x.1) (c x.2) (c y.1) (c y.2) := by
  simp only [GQ, g2, mul_sum, sum_comm (s := J) (t := (univ : Finset (Fin 2))), sum_comm (s := (univ : Finset B))]
  --> ⊢ ∑ x, ∑ y, ∑ x_1, w x_1 * ‖F.XX Ψ c J x y (k x_1)‖ ^ 2 ≤ ∑ x, ∑ y, ∑ x_1 ∈ J, ∑ x_2 ∈ J, W x_1 x_2 * ⟪((F.a y) (c x_1.2)) (((F.a x) (c x_1.1)) Ψ), ((F.a y) (c x_2.2)) (((F.a x) (c x_2.1)) Ψ)⟫
  refine sum_le_sum fun s _ => sum_le_sum fun t _ => ?_
  --> s : Fin 2;  x✝¹ : s ∈ univ;  t : Fin 2;  x✝ : t ∈ univ
  --> ⊢ ∑ x, w x * ‖F.XX Ψ c J s t (k x)‖ ^ 2 ≤ ∑ x ∈ J, ∑ x_1 ∈ J, W x x_1 * ⟪((F.a t) (c x.2)) (((F.a s) (c x.1)) Ψ), ((F.a t) (c x_1.2)) (((F.a s) (c x_1.1)) Ψ)⟫
  refine QL.le (.sum _ fun b => (QL.sq _).mul _) (.sum _ fun x => .sum _ fun y => (QL.base _ _).mul _) fun φ => ?_
  --> φ : V →ₗ[ℝ] ℝ
  --> ⊢ ∑ i, w i * φ (F.XX Ψ c J s t (k i)) ^ 2 ≤ ∑ i ∈ J, ∑ i_1 ∈ J, W i i_1 * (φ (((F.a t) (c i.2)) (((F.a s) (c i.1)) Ψ)) * φ (((F.a t) (c i_1.2)) (((F.a s) (c i_1.1)) Ψ)))
  simp only [XX, map_sum, map_smul]; /-> ⊢ ∑ x, w x * (∑ x_1 ∈ J, k x x_1 • φ (((F.a t) (c x_1.2)) (((F.a s) (c x_1.1)) Ψ))) ^ 2 ≤ … -/ exact h _

variable [Fintype α] [DecidableEq ι] [DecidableEq α] (ct : α → ι → ℝ)

def oo (p : ι) : ι → ℝ := Pi.single p 1 - ∑ a, ct a p • c a
def half (v : ι → ℝ) : ι → ℝ := (2⁻¹ : ℝ) • (v + ∑ a, (ct a ⬝ᵥ v) • c a)
def W0 (gh : μ → α × α → ι → ℝ) (z : α × α → ℝ) : ℝ := ∑ j, ∑ q, (∑ x ∈ J, gh j x q * z x) ^ 2
def W1 (al : α → ℝ) (gh : μ → α × α → ι → ℝ) (z : α × α → ℝ) : ℝ := ∑ j, ∑ a, (al a)⁻¹ * (∑ x ∈ J, ct a ⬝ᵥ gh j x * z x) ^ 2

theorem Z_total (gh : μ → α × α → ι → ℝ) (a1 a2 : α → ℝ) (ao cc : ℝ) (Wh : α × α → α × α → ℝ) (d : α × α → ℝ)
    (hc : ∀ a, c a ⬝ᵥ c a = 1) (p1 : ∀ a, 0 ≤ a1 a ∧ 0 ≤ a2 a ∧ 0 < a1 a + a2 a) (po : 0 < ao) (pd : ∀ x ∈ J, 0 ≤ d x) (hd : 4 * ∑ x ∈ J, d x ≤ cc)
    (h2 : ∀ z, W0 J gh z + (2 * ∑ a, a1 a) * (W1 J ct (fun a => a1 a + a2 a) gh z + ao⁻¹ * W0 J gh z) ≤ ∑ x ∈ J, ∑ y ∈ J, Wh x y * (z x * z y))
    (h3 : ∀ z, W1 J ct (fun a => a1 a + a2 a) gh z + ao⁻¹ * W0 J gh z ≤ ∑ x ∈ J, d x * (z x * z x)) :
    ∑ j, ∑ s, ‖∑ t, ∑ x ∈ J, F.c t (gh j x) (F.a t (c x.2) (F.a s (c x.1) Ψ))‖ ^ 2 ≤
      ∑ x ∈ J, ∑ y ∈ J, Wh x y * F.g2 Ψ (c x.1) (c x.2) (c y.1) (c y.2) + cc * ∑ a, a2 a * F.g1 Ψ (c a) (c a) +
        ao * cc * ∑ p, F.g1 Ψ (oo c ct p) (oo c ct p) := by
  let al : α ⊕ ι → ℝ := Sum.elim (fun a => a1 a + a2 a) fun _ => ao
  let k (j) : α ⊕ ι → α × α → ℝ := Sum.elim (fun a x => ct a ⬝ᵥ gh j x) fun q x => gh j x q
  let T (Φ : V) := ∑ b : μ × (α ⊕ ι), (al b.2)⁻¹ * F.GQ Φ c J (k b.1 b.2)
  have pos : ∀ b, 0 < al b := Sum.rec (fun a => (p1 a).2.2) fun _ => po
  have z (j) := F.Z_le Ψ c J (Sum.elim c (oo c ct)) al pos (k j) (gh j) fun x => by
    --> j : μ;  x : α × α  ⊢ gh j x = ∑ b, k j b x • Sum.elim c (oo c ct) b
    simp only [Fintype.sum_sum_type, k, Sum.elim_inl, Sum.elim_inr, oo, smul_sub, sum_sub_distrib, dotProduct, sum_smul, smul_sum, smul_smul, mul_comm (gh j x _)]
    --> ⊢ gh j x = ∑ a₁, ∑ i, (ct a₁ i * gh j x i) • c a₁ + (∑ x_1, gh j x x_1 • Pi.single x_1 1 - ∑ x_1, ∑ x_2, (ct x_2 x_1 * gh j x x_1) • c x_2)
    rw [sum_comm, add_sub_cancel]; ext q; /-> q : ι  ⊢ gh j x q = (∑ x_1, gh j x x_1 • Pi.single x_1 1) q -/ simp [Pi.single_apply]
  --> z : ∀ (j : μ), ∑ s, ‖∑ t, ∑ x ∈ J, ((F.c t) (gh j x)) (((F.a t) (c x.2)) (((F.a s) (c x.1)) Ψ))‖ ^ 2 ≤ (∑ q, F.GQ Ψ c J fun x => gh j x q) + ∑ d, ∑ u, al d * ∑ b, (al b)⁻¹ * F.GQ (((F.a u) (Sum.elim c (oo c ct) d)) Ψ) c J (k j b)
  have t1 (Φ) : T Φ ≤ cc * ‖Φ‖ ^ 2 := by
    refine (F.GQ_le Φ c J _ _ (fun x y => if x = y then d x else 0) fun z => ?_).trans ?_
    --> z : α × α → ℝ
    --> ⊢ ∑ b, (al b.2)⁻¹ * (∑ x ∈ J, k b.1 b.2 x * z x) ^ 2 ≤ ∑ x ∈ J, ∑ y ∈ J, (if x = y then d x else 0) * (z x * z y)
    · refine le_of_eq_of_le ?_ ((h3 z).trans_eq (sum_congr rfl fun x hx => by simp [hx]))
      --> ⊢ ∑ b, (al b.2)⁻¹ * (∑ x ∈ J, k b.1 b.2 x * z x) ^ 2 = W1 J ct (fun a => a1 a + a2 a) gh z + ao⁻¹ * W0 J gh z
      simp only [Fintype.sum_prod_type, Fintype.sum_sum_type, al, k, Sum.elim_inl, Sum.elim_inr, W0, W1, sum_add_distrib, mul_sum]
    --> ⊢ ∑ x ∈ J, ∑ y ∈ J, (if x = y then d x else 0) * F.g2 Φ (c x.1) (c x.2) (c y.1) (c y.2) ≤ cc * ‖Φ‖ ^ 2
    refine le_trans ?_ (mul_le_mul_of_nonneg_right hd (sq_nonneg _))
    --> ⊢ … ≤ (4 * ∑ x ∈ J, d x) * ‖Φ‖ ^ 2
    rw [mul_sum, sum_mul]; refine sum_le_sum fun x hx => ?_
    --> x : α × α;  hx : x ∈ J
    --> ⊢ ∑ y ∈ J, (if x = y then d x else 0) * F.g2 Φ (c x.1) (c x.2) (c y.1) (c y.2) ≤ 4 * d x * ‖Φ‖ ^ 2
    have : F.g2 Φ (c x.1) (c x.2) (c x.1) (c x.2) ≤ ∑ s : Fin 2, ∑ t : Fin 2, ‖Φ‖ ^ 2 := sum_le_sum fun s _ => sum_le_sum fun t _ => by
      --> s : Fin 2;  x✝¹ : s ∈ univ;  t : Fin 2;  x✝ : t ∈ univ
      --> ⊢ ⟪((F.a t) (c x.2)) (((F.a s) (c x.1)) Φ), ((F.a t) (c x.2)) (((F.a s) (c x.1)) Φ)⟫ ≤ ‖Φ‖ ^ 2
      have a := F.a_le (F.a s (c x.1) Φ) t (c x.2)
      --> a : ‖((F.a t) (c x.2)) (((F.a s) (c x.1)) Φ)‖ ^ 2 ≤ c x.2 ⬝ᵥ c x.2 * ‖((F.a s) (c x.1)) Φ‖ ^ 2
      have b := F.a_le Φ s (c x.1)
      --> b : ‖((F.a s) (c x.1)) Φ‖ ^ 2 ≤ c x.1 ⬝ᵥ c x.1 * ‖Φ‖ ^ 2
      rw [hc] at a b; rw [real_inner_self_eq_norm_sq]; /-> a : ‖((F.a t) (c x.2)) (((F.a s) (c x.1)) Φ)‖ ^ 2 ≤ 1 * ‖((F.a s) (c x.1)) Φ‖ ^ 2;  b : ‖((F.a s) (c x.1)) Φ‖ ^ 2 ≤ 1 * ‖Φ‖ ^ 2  ⊢ ‖((F.a t) (c x.2)) (((F.a s) (c x.1)) Φ)‖ ^ 2 ≤ ‖Φ‖ ^ 2 -/ linarith
    simp only [Fin.sum_univ_two] at this
    --> this : F.g2 Φ (c x.1) (c x.2) (c x.1) (c x.2) ≤ ‖Φ‖ ^ 2 + ‖Φ‖ ^ 2 + (‖Φ‖ ^ 2 + ‖Φ‖ ^ 2)
    simp only [ite_mul, zero_mul, sum_ite_eq, hx, if_true]; /-> ⊢ d x * F.g2 Φ (c x.1) (c x.2) (c x.1) (c x.2) ≤ 4 * d x * ‖Φ‖ ^ 2 -/ nlinarith [pd x hx]
  have t2 (u a) : T (F.a u (c a) Ψ) ≤ T Ψ := sum_le_sum fun b _ => mul_le_mul_of_nonneg_left
    (sum_le_sum fun s _ => sum_le_sum fun t _ => by simpa only [a_XX, hc, one_mul] using F.a_le (F.XX Ψ c J s t (k b.1 b.2)) u (c a)) (inv_pos.2 (pos _)).le
  have t3 : ∑ j, ∑ q, F.GQ Ψ c J (gh j · q) + (2 * ∑ a, a1 a) * T Ψ ≤ ∑ x ∈ J, ∑ y ∈ J, Wh x y * F.g2 Ψ (c x.1) (c x.2) (c y.1) (c y.2) := by
    generalize 2 * ∑ a, a1 a = s at h2
    --> s : ℝ;  h2 : ∀ (z : α × α → ℝ), W0 J gh z + s * … ≤ …  ⊢ … + s * T Ψ ≤ …
    refine le_of_eq_of_le ?_ (F.GQ_le Ψ c J (B := (μ × ι) ⊕ μ × (α ⊕ ι)) (Sum.elim (fun _ => 1) fun b => s * (al b.2)⁻¹)
      (Sum.elim (fun b x => gh b.1 x b.2) fun b => k b.1 b.2) Wh fun z => le_of_eq_of_le ?_ (h2 z))
    --> ⊢ … = ∑ b, Sum.elim (fun x => 1) (fun b => s * (al b.2)⁻¹) b * F.GQ Ψ c J (Sum.elim (fun b x => gh b.1 x b.2) (fun b => k b.1 b.2) b)
    all_goals simp only [T, Fintype.sum_prod_type, Fintype.sum_sum_type, al, k, Sum.elim_inl, Sum.elim_inr, W0, W1, sum_add_distrib, mul_sum, mul_add, one_mul, mul_assoc]
  refine (sum_le_sum fun j _ => z j).trans ?_
  --> ⊢ ∑ i, ((∑ q, F.GQ Ψ c J fun x => gh i x q) + ∑ d, ∑ u, al d * ∑ b, (al b)⁻¹ * F.GQ (((F.a u) (Sum.elim c (oo c ct) d)) Ψ) c J (k i b)) ≤ …
  have t4 (f) : ∑ u, T (F.a u f Ψ) ≤ cc * F.g1 Ψ f f := by
    simp only [g1, mul_sum, real_inner_self_eq_norm_sq]; /-> ⊢ ∑ u, T (((F.a u) f) Ψ) ≤ ∑ i, cc * ‖((F.a i) f) Ψ‖ ^ 2 -/ exact sum_le_sum fun u _ => t1 _
  have e : ∑ j, ∑ d, ∑ u, al d * ∑ b, (al b)⁻¹ * F.GQ (F.a u (Sum.elim c (oo c ct) d) Ψ) c J (k j b) =
      ∑ d, al d * ∑ u, T (F.a u (Sum.elim c (oo c ct) d) Ψ) := by
    rw [sum_comm]; refine sum_congr rfl fun d _ => ?_
    --> pd : ∀ x ∈ J, 0 ≤ d✝ x;  hd : 4 * ∑ x ∈ J, d✝ x ≤ cc
    --> h3 : ∀ (z : α × α → ℝ), W1 J ct (fun a => a1 a + a2 a) gh z + ao⁻¹ * W0 J gh z ≤ ∑ x ∈ J, d✝ x * (z x * z x)
    --> d : α ⊕ ι;  x✝ : d ∈ univ  ⊢ ∑ x, ∑ u, al d * ∑ b, (al b)⁻¹ * F.GQ … c J (k x b) = …
    rw [sum_comm]; /-> ⊢ ∑ y, ∑ x, al d * ∑ b, (al b)⁻¹ * F.GQ (((F.a y) (Sum.elim c (oo c ct) d)) Ψ) c J (k x b) = … -/ simp only [← mul_sum, T, Fintype.sum_prod_type]
  rw [sum_add_distrib, e, Fintype.sum_sum_type]
  --> ⊢ (∑ x, ∑ q, F.GQ Ψ c J fun x_1 => gh x x_1 q) + (∑ a₁, al (Sum.inl a₁) * ∑ u, T (((F.a u) (Sum.elim c (oo c ct) (Sum.inl a₁))) Ψ) + ∑ a₂, al (Sum.inr a₂) * ∑ u, T (((F.a u) (Sum.elim c (oo c ct) (Sum.inr a₂))) Ψ)) ≤ …
  have u1 : ∑ a, (a1 a + a2 a) * ∑ u, T (F.a u (c a) Ψ) ≤ (2 * ∑ a, a1 a) * T Ψ + cc * ∑ a, a2 a * F.g1 Ψ (c a) (c a) := by
    rw [mul_sum _ _ 2, mul_sum _ _ cc, sum_mul, ← sum_add_distrib]; refine sum_le_sum fun a _ => ?_
    --> a : α;  x✝ : a ∈ univ
    --> ⊢ (a1 a + a2 a) * ∑ u, T (((F.a u) (c a)) Ψ) ≤ 2 * a1 a * T Ψ + cc * (a2 a * F.g1 Ψ (c a) (c a))
    have := t4 (c a)
    --> this : ∑ u, T (((F.a u) (c a)) Ψ) ≤ cc * F.g1 Ψ (c a) (c a)
    rw [Fin.sum_univ_two] at this ⊢
    --> this : T (((F.a 0) (c a)) Ψ) + T (((F.a 1) (c a)) Ψ) ≤ cc * F.g1 Ψ (c a) (c a)
    --> ⊢ (a1 a + a2 a) * (T (((F.a 0) (c a)) Ψ) + T (((F.a 1) (c a)) Ψ)) ≤ …
    nlinarith [t2 0 a, t2 1 a, (p1 a).1, (p1 a).2.1]
  have u2 : ∑ p, ao * ∑ u, T (F.a u (oo c ct p) Ψ) ≤ ao * cc * ∑ p, F.g1 Ψ (oo c ct p) (oo c ct p) := by
    rw [mul_sum _ _ (ao * cc)]; /-> ⊢ ∑ p, ao * ∑ u, T (((F.a u) (oo c ct p)) Ψ) ≤ ∑ i, ao * cc * F.g1 Ψ (oo c ct i) (oo c ct i) -/ exact sum_le_sum fun p _ => by nlinarith [t4 (oo c ct p)]
  simp only [al, Sum.elim_inl, Sum.elim_inr]
  --> ⊢ … + (∑ a₁, (a1 a₁ + a2 a₁) * ∑ u, T (((F.a u) (c a₁)) Ψ) + ∑ a₂, ao * ∑ u, T (((F.a u) (oo c ct a₂)) Ψ)) ≤ …
  linarith

omit [DecidableEq α] in
theorem couple (g : α × α → ι → ι → ℝ) (hJ : ∀ x ∈ J, x.swap ∈ J) (hg : ∀ x p q, g x.swap q p = g x p q) :
    ∑ x ∈ J, ∑ p, ∑ q, g x p q * F.g2 Ψ (Pi.single p 1) (Pi.single q 1) (c x.1) (c x.2) =
      ∑ x ∈ J, ∑ a, ∑ b, (∑ p, ∑ q, ct a p * ct b q * g x p q) * F.g2 Ψ (c a) (c b) (c x.1) (c x.2) +
      2 * ∑ x ∈ J, ∑ p, F.g2 Ψ (oo c ct p) (half c ct (g x p)) (c x.1) (c x.2) := by
  let B (x : α × α) : (ι → ℝ) →ₗ[ℝ] (ι → ℝ) →ₗ[ℝ] ℝ := LinearMap.mk₂ ℝ (fun f f' => F.g2 Ψ f f' (c x.1) (c x.2))
    (fun _ _ _ => by simp only [g2, map_add, LinearMap.add_apply, inner_add_left, sum_add_distrib])
    (fun _ _ _ => by simp only [g2, map_smul, LinearMap.smul_apply, real_inner_smul_left, smul_eq_mul, mul_sum])
    (fun _ _ _ => by simp only [g2, map_add, LinearMap.add_apply, inner_add_left, sum_add_distrib])
    (fun _ _ _ => by simp only [g2, map_smul, LinearMap.smul_apply, real_inner_smul_left, smul_eq_mul, mul_sum])
  have hB (x : α × α) (f f') : F.g2 Ψ f f' (c x.1) (c x.2) = B x f f' := rfl
  have sw (x : α × α) (f f') : B x.swap f' f = B x f f' := F.g2_swap Ψ ..
  simp only [hB]; clear_value B
  --> ⊢ ∑ x ∈ J, ∑ x_1, ∑ x_2, g x x_1 x_2 * ((B x) (Pi.single x_1 1)) (Pi.single x_2 1) = ∑ x ∈ J, ∑ x_1, ∑ x_2, (∑ p, ∑ q, ct x_1 p * ct x_2 q * g x p q) * ((B x) (c x_1)) (c x_2) + 2 * ∑ x ∈ J, ∑ x_1, ((B x) (oo c ct x_1)) (half c ct (g x x_1))
  obtain ⟨i, hi⟩ : ∃ i : ι → ι → ℝ, ∀ p, i p = ∑ a, ct a p • c a := ⟨_, fun _ => rfl⟩
  have e (p) : Pi.single p 1 = i p + oo c ct p := by simp [oo, hi]
  have h (v : ι → ℝ) : half c ct v = ∑ q, v q • (i q + (2⁻¹ : ℝ) • oo c ct q) := by
    trans (2⁻¹ : ℝ) • (∑ q, v q • Pi.single q 1 + ∑ q, v q • i q)
    --> ⊢ half c ct v = 2⁻¹ • (∑ q, v q • Pi.single q 1 + ∑ q, v q • i q)
    · rw [half]; congr 2
      --> ⊢ v = ∑ q, v q • Pi.single q 1
      · ext q; /-> q : ι  ⊢ v q = (∑ q, v q • Pi.single q 1) q -/ simp [Pi.single_apply]
      --> ⊢ ∑ a, (ct a ⬝ᵥ v) • c a = ∑ q, v q • i q
      · simp only [hi, dotProduct, sum_smul, smul_sum, smul_smul, mul_comm (v _)]; /-> ⊢ ∑ a, ∑ i, (ct a i * v i) • c a = ∑ x, ∑ x_1, (ct x_1 x * v x) • c x_1 -/ exact sum_comm
    --> ⊢ 2⁻¹ • (∑ q, v q • Pi.single q 1 + ∑ q, v q • i q) = ∑ q, v q • (i q + 2⁻¹ • oo c ct q)
    · rw [← sum_add_distrib, smul_sum]; refine sum_congr rfl fun q _ => ?_; rw [e]; /-> q : ι;  x✝ : q ∈ univ  ⊢ 2⁻¹ • (v q • (i q + oo c ct q) + v q • i q) = v q • (i q + 2⁻¹ • oo c ct q) -/ module
  have a (x) : ∑ a, ∑ b, (∑ p, ∑ q, ct a p * ct b q * g x p q) * B x (c a) (c b) = ∑ p, ∑ q, g x p q * B x (i p) (i q) := by
    have this (p q) : B x (i p) (i q) = ∑ a, ∑ b, ct a p * (ct b q * B x (c a) (c b)) := by
      simp only [hi p, map_sum, map_smul, LinearMap.sum_apply, LinearMap.smul_apply]
      --> ⊢ ∑ x_1, ct x_1 p • ((B x) (c x_1)) (i q) = ∑ a, ∑ b, ct a p * (ct b q * ((B x) (c a)) (c b))
      simp only [hi, map_sum, map_smul, smul_eq_mul, mul_sum]
    simp only [this, sum_mul, mul_sum, sum_comm (s := (univ : Finset α)) (t := (univ : Finset ι))]
    --> ⊢ ∑ x_1, ∑ y, ∑ x_2, ∑ x_3, ct x_2 x_1 * ct x_3 y * g x x_1 y * ((B x) (c x_2)) (c x_3) = ∑ x_1, ∑ x_2, ∑ x_3, ∑ i, g x x_1 x_2 * (ct x_3 x_1 * (ct i x_2 * ((B x) (c x_3)) (c i)))
    congr! 4; /-> x✝³ : ι;  a✝³ : x✝³ ∈ univ;  x✝² : ι;  a✝² : x✝² ∈ univ;  x✝¹ : α;  a✝¹ : x✝¹ ∈ univ;  x✝ : α;  a✝ : x✝ ∈ univ  ⊢ ct x✝¹ x✝³ * ct x✝ x✝² * g x x✝³ x✝² * ((B x) (c x✝¹)) (c x✝) = g x x✝³ x✝² * (ct x✝¹ x✝³ * (ct x✝ x✝² * ((B x) (c x✝¹)) (c x✝))) -/ ring
  have b : ∑ x ∈ J, ∑ p, ∑ q, g x p q * B x (oo c ct p) (i q + (2⁻¹ : ℝ) • oo c ct q) =
      ∑ x ∈ J, ∑ p, ∑ q, g x p q * B x (i p + (2⁻¹ : ℝ) • oo c ct p) (oo c ct q) :=
    sum_nbij' Prod.swap Prod.swap hJ hJ (by simp) (by simp) fun x _ => by simp only [sw, hg]; /-> x : α × α;  x✝ : x ∈ J  ⊢ ∑ p, ∑ q, g x p q * ((B x) (oo c ct p)) (i q + 2⁻¹ • oo c ct q) = ∑ x_1, ∑ x_2, g x x_2 x_1 * ((B x) (oo c ct x_2)) (i x_1 + 2⁻¹ • oo c ct x_1) -/ exact sum_comm
  simp only [a, h, map_sum, map_smul _ (g _ _ _), smul_eq_mul]
  --> ⊢ … = ∑ x ∈ J, ∑ p, ∑ q, g x p q * ((B x) (i p)) (i q) + 2 * ∑ x ∈ J, ∑ x_1, ∑ x_2, g x x_1 x_2 * ((B x) (oo c ct x_1)) (i x_2 + 2⁻¹ • oo c ct x_2)
  rw [two_mul]; nth_rw 1 [b]
  --> ⊢ … = … + (∑ x ∈ J, ∑ p, ∑ q, g x p q * ((B x) (i p + 2⁻¹ • oo c ct p)) (oo c ct q) + …)
  simp only [← sum_add_distrib, e, map_add, map_smul, LinearMap.add_apply, LinearMap.smul_apply, smul_eq_mul]
  --> ⊢ ∑ x ∈ J, ∑ x_1, ∑ x_2, g x x_1 x_2 * (((B x) (i x_1)) (i x_2) + ((B x) (oo c ct x_1)) (i x_2) + (((B x) (i x_1)) (oo c ct x_2) + ((B x) (oo c ct x_1)) (oo c ct x_2))) = ∑ x ∈ J, ∑ x_1, ∑ x_2, (g x x_1 x_2 * ((B x) (i x_1)) (i x_2) + (g x x_1 x_2 * (((B x) (i x_1)) (oo c ct x_2) + 2⁻¹ * ((B x) (oo c ct x_1)) (oo c ct x_2)) + g x x_1 x_2 * (((B x) (oo c ct x_1)) (i x_2) + 2⁻¹ * ((B x) (oo c ct x_1)) (oo c ct x_2))))
  congr! 3; ring

omit [DecidableEq α] in
theorem outer (g : α × α → ι → ι → ℝ) (m : μ → ι → ℝ) (hl : ι → ι → ℝ) (hin : α → α → ℝ) (ε : ℝ)
    (h1 : ∀ x z : ι → ℝ, ∑ a, ∑ b, hin a b * (c a ⬝ᵥ x * c b ⬝ᵥ x) + ε * ∑ p, (oo c ct p ⬝ᵥ x * oo c ct p ⬝ᵥ x) ≤
      ∑ p, ∑ q, hl p q * (x p * x q) + 2 * ∑ p, oo c ct p ⬝ᵥ x * z p + ∑ j, (m j ⬝ᵥ z) ^ 2) :
    ∑ a, ∑ b, hin a b * F.g1 Ψ (c a) (c b) + ε * ∑ p, F.g1 Ψ (oo c ct p) (oo c ct p) ≤
      ∑ p, ∑ q, hl p q * F.g1 Ψ (Pi.single p 1) (Pi.single q 1) + 2 * ∑ x ∈ J, ∑ p, F.g2 Ψ (oo c ct p) (half c ct (g x p)) (c x.1) (c x.2) +
      ∑ j, ∑ s, ‖∑ t, ∑ x ∈ J, F.c t (half c ct (∑ p, m j p • g x p)) (F.a t (c x.2) (F.a s (c x.1) Ψ))‖ ^ 2 := by
  obtain ⟨Z, hZ⟩ : ∃ Z : Fin 2 → ι → V, ∀ s p, Z s p = ∑ t, ∑ x ∈ J, F.c t (half c ct (g x p)) (F.a t (c x.2) (F.a s (c x.1) Ψ)) := ⟨_, fun _ _ => rfl⟩
  have lin (j x) : half c ct (∑ p, m j p • g x p) = ∑ p, m j p • half c ct (g x p) := by
    simp only [half, smul_comm (m j _) (2⁻¹ : ℝ), ← smul_sum]; congr 1
    --> ⊢ ∑ p, m j p • g x p + ∑ a, (ct a ⬝ᵥ ∑ p, m j p • g x p) • c a = ∑ x_1, m j x_1 • (g x x_1 + ∑ a, (ct a ⬝ᵥ g x x_1) • c a)
    simp only [smul_add, sum_add_distrib, dotProduct_sum, dotProduct_smul, sum_smul, smul_sum, smul_assoc]; /-> ⊢ ∑ p, m j p • g x p + ∑ x_1, ∑ x_2, m j x_2 • (ct x_1 ⬝ᵥ g x x_2) • c x_1 = ∑ x_1, m j x_1 • g x x_1 + ∑ x_1, ∑ x_2, m j x_1 • (ct x_2 ⬝ᵥ g x x_1) • c x_2 -/ rw [sum_comm]
  have e1 (j s) : ∑ t, ∑ x ∈ J, F.c t (half c ct (∑ p, m j p • g x p)) (F.a t (c x.2) (F.a s (c x.1) Ψ)) = ∑ p, m j p • Z s p := by
    simp only [hZ, lin, map_sum, map_smul, LinearMap.sum_apply, LinearMap.smul_apply, smul_sum]
    --> ⊢ ∑ x, ∑ x_1 ∈ J, ∑ x_2, m j x_2 • ((F.c x) (half c ct (g x_1 x_2))) (((F.a x) (c x_1.2)) (((F.a s) (c x_1.1)) Ψ)) = ∑ x, ∑ x_1, ∑ x_2 ∈ J, m j x • ((F.c x_1) (half c ct (g x_2 x))) (((F.a x_1) (c x_2.2)) (((F.a s) (c x_2.1)) Ψ))
    rw [sum_comm (s := (univ : Finset ι))]; /-> ⊢ … = ∑ y, ∑ x, ∑ x_1 ∈ J, m j x • ((F.c y) (half c ct (g x_1 x))) (((F.a y) (c x_1.2)) (((F.a s) (c x_1.1)) Ψ)) -/ exact sum_congr rfl fun _ _ => sum_comm
  have e2 : ∑ x ∈ J, ∑ p, F.g2 Ψ (oo c ct p) (half c ct (g x p)) (c x.1) (c x.2) = ∑ s, ∑ p, ⟪F.a s (oo c ct p) Ψ, Z s p⟫ := by
    rw [sum_comm, sum_comm (s := (univ : Finset (Fin 2)))]; refine sum_congr rfl fun p _ => ?_
    --> p : ι;  x✝ : p ∈ univ
    --> ⊢ ∑ x ∈ J, F.g2 Ψ (oo c ct p) (half c ct (g x p)) (c x.1) (c x.2) = ∑ x, ⟪((F.a x) (oo c ct p)) Ψ, Z x p⟫
    simp only [g2, hZ, inner_sum, sum_comm (s := J)]; congr! 3
    --> x✝² : Fin 2;  a✝² : x✝² ∈ univ;  x✝¹ : Fin 2;  a✝¹ : x✝¹ ∈ univ;  x✝ : α × α;  a✝ : x✝ ∈ J
    --> ⊢ ⟪((F.a x✝¹) (half c ct (g x✝ p))) (((F.a x✝²) (oo c ct p)) Ψ), ((F.a x✝¹) (c x✝.2)) (((F.a x✝²) (c x✝.1)) Ψ)⟫ = ⟪((F.a x✝²) (oo c ct p)) Ψ, ((F.c x✝¹) (half c ct (g x✝ p))) (((F.a x✝¹) (c x✝.2)) (((F.a x✝²) (c x✝.1)) Ψ))⟫
    rw [real_inner_comm (F.c _ _ _), F.adj, real_inner_comm]
  have k (s) := QL.le ((QL.sum univ fun a => .sum univ fun b => (QL.base (F.a s (c a) Ψ) (F.a s (c b) Ψ)).mul (hin a b)).add
    ((QL.sum univ fun p => .base (F.a s (oo c ct p) Ψ) (F.a s (oo c ct p) Ψ)).mul ε))
    (((QL.sum univ fun p => .sum univ fun q => (QL.base (F.a s (Pi.single p 1) Ψ) (F.a s (Pi.single q 1) Ψ)).mul (hl p q)).add
    ((QL.sum univ fun p => .base (F.a s (oo c ct p) Ψ) (Z s p)).mul 2)).add (.sum univ fun j => .sq (∑ p, m j p • Z s p))) fun φ => by
      --> s : Fin 2;  φ : V →ₗ[ℝ] ℝ
      --> ⊢ ∑ i, ∑ i_1, hin i i_1 * (φ (((F.a s) (c i)) Ψ) * φ (((F.a s) (c i_1)) Ψ)) + ε * ∑ i, φ (((F.a s) (oo c ct i)) Ψ) * φ (((F.a s) (oo c ct i)) Ψ) ≤ ∑ i, ∑ i_1, hl i i_1 * (φ (((F.a s) (Pi.single i 1)) Ψ) * φ (((F.a s) (Pi.single i_1 1)) Ψ)) + 2 * ∑ i, φ (((F.a s) (oo c ct i)) Ψ) * φ (Z s i) + ∑ i, φ (∑ p, m i p • Z s p) ^ 2
      have e (f : ι → ℝ) : (f ⬝ᵥ fun p => φ (F.a s (Pi.single p 1) Ψ)) = φ (F.a s f Ψ) := by
        conv_rhs => rw [show f = ∑ p, f p • Pi.single p 1 by ext q; /-> q : ι  ⊢ f q = (∑ p, f p • Pi.single p 1) q -/ simp [Pi.single_apply]]
        --> ⊢ (f ⬝ᵥ fun p => φ (((F.a s) (Pi.single p 1)) Ψ)) = φ (((F.a s) (∑ p, f p • Pi.single p 1)) Ψ)
        simp only [map_sum, map_smul, LinearMap.sum_apply, LinearMap.smul_apply]; /-> ⊢ (f ⬝ᵥ fun p => φ (((F.a s) (Pi.single p 1)) Ψ)) = ∑ x, f x • φ (((F.a s) (Pi.single x 1)) Ψ) -/ rfl
      have := h1 (fun p => φ (F.a s (Pi.single p 1) Ψ)) fun p => φ (Z s p)
      simp only [e] at this
      --> this : ∑ x, ∑ x_1, hin x x_1 * (φ (((F.a s) (c x)) Ψ) * φ (((F.a s) (c x_1)) Ψ)) + ε * ∑ x, φ (((F.a s) (oo c ct x)) Ψ) * φ (((F.a s) (oo c ct x)) Ψ) ≤ ∑ p, ∑ q, hl p q * (φ (((F.a s) (Pi.single p 1)) Ψ) * φ (((F.a s) (Pi.single q 1)) Ψ)) + 2 * ∑ x, φ (((F.a s) (oo c ct x)) Ψ) * φ (Z s x) + ∑ j, (m j ⬝ᵥ fun p => φ (Z s p)) ^ 2
      simp only [map_sum, map_smul]; /-> ⊢ … ≤ … + ∑ x, (∑ x_1, m x x_1 • φ (Z s x_1)) ^ 2 -/ exact this
  --> k : ∀ (s : Fin 2), ∑ i, ∑ i_1, hin i i_1 * ⟪((F.a s) (c i)) Ψ, ((F.a s) (c i_1)) Ψ⟫ + ε * ∑ i, ⟪((F.a s) (oo c ct i)) Ψ, ((F.a s) (oo c ct i)) Ψ⟫ ≤ ∑ i, ∑ i_1, hl i i_1 * ⟪((F.a s) (Pi.single i 1)) Ψ, ((F.a s) (Pi.single i_1 1)) Ψ⟫ + 2 * ∑ i, ⟪((F.a s) (oo c ct i)) Ψ, Z s i⟫ + ∑ i, ‖∑ p, m i p • Z s p‖ ^ 2
  simp only [e1, e2]
  --> ⊢ … ≤ … + 2 * ∑ s, ∑ p, ⟪((F.a s) (oo c ct p)) Ψ, Z s p⟫ + ∑ x, ∑ x_1, ‖∑ p, m x p • Z x_1 p‖ ^ 2
  simp only [g1, Fin.sum_univ_two, mul_add, sum_add_distrib]
  linarith [k 0, k 1]

end CAR
end
end Ni
end
end

-- Module Red
section
noncomputable section
namespace Ni
open QM Finset
open scoped RealInnerProductSpace

section
variable {ι α : Type*} [Fintype ι] [DecidableEq ι] [Fintype α] [DecidableEq α] {e : ι → Space → ℝ} {ψ : Config 12 → ℝ}

def CAR.Cnt {V : Type*} [SeminormedAddCommGroup V] [InnerProductSpace ℝ V] (F : CAR V ι) (u : V) (n : ℝ) : Prop :=
  ∑ p, F.g1 u (Pi.single p 1) (Pi.single p 1) ≤ n * ‖u‖ ^ 2

structure CAR.Twelve {V : Type*} [SeminormedAddCommGroup V] [InnerProductSpace ℝ V] (F : CAR V ι) (Ψ : V) : Prop where
  nrm : ‖Ψ‖ = 1
  n0 : F.Cnt Ψ 12
  na : ∀ s f, F.Cnt (F.a s f Ψ) 11
  nc : ∀ s f, F.Cnt (F.c s f Ψ) 13

def pf (f g : Space → ℝ) (y : Config 2) : ℝ := f (y 0) * g (y 1)

theorem exists_car (h : ONB e) (hP : Pauli 6 ψ) (hψ : Rapid ψ) (nm : ∫ x, ψ x ^ 2 = 1) :
    ∃ (F : CAR Fock ι) (Ψ : Fock), F.Twelve Ψ ∧ (∀ p q, F.g1 Ψ (Pi.single p 1) (Pi.single q 1) = ∑ i, rdm₁ ψ i (e p) (e q)) ∧
      ∀ p q r s, F.g2 Ψ (Pi.single p 1) (Pi.single q 1) (Pi.single r 1) (Pi.single s 1) =
        ∑ i, ∑ j ∈ Iio i, (rdm₂ ψ i j (pf (e p) (e q)) (pf (e r) (e s)) + rdm₂ ψ j i (pf (e p) (e q)) (pf (e r) (e s))) := by
  let n := Fintype.card (Fin 2 × ι)
  let E := Fintype.equivFin (Fin 2 × ι)
  obtain ⟨ix, σ, f, lt, inj, hσ, hf, su⟩ : ∃ (ix : Fin 2 → ι → ℕ) (σ : ℕ → ℕ) (f : ℕ → Space → ℝ), (∀ s p, ix s p < n) ∧
      (∀ s p t q, ix s p = ix t q ↔ s = t ∧ p = q) ∧ (∀ s p, σ (ix s p) = s) ∧ (∀ s p, f (ix s p) = e p) ∧ ∀ k < n, ∃ s p, k = ix s p :=
    ⟨fun s p => E (s, p), fun k => if h : k < n then (E.symm ⟨k, h⟩).1 else 0, fun k => if h : k < n then e (E.symm ⟨k, h⟩).2 else 0,
      fun s p => (E _).2, by simp [Fin.val_inj], fun s p => (dif_pos (E _).2).trans (by simp), fun s p => (dif_pos (E _).2).trans (by simp),
      fun k h => ⟨(E.symm ⟨k, h⟩).1, (E.symm ⟨k, h⟩).2, by simp⟩⟩
  obtain ⟨m, m1, m2⟩ := exists_spinOrbitals (n := n) (f := f) σ (by norm_num) hP hψ nm
    (fun k hk => by obtain ⟨s, p, rfl⟩ := su k hk; rw [hf]; exact h.rap p) (by
      --> ⊢ Numerics.psd n fun p q => SpinOrbitals.δ p q - SpinOrbitals.δ (σ p) (σ q) * ∫ (y : Space), f p y * f q y
      intro x
      refine sum_nonneg fun i hi => sum_nonneg fun j hj => ?_
      --> i : ℕ;  hi : i ∈ range n;  j : ℕ;  hj : j ∈ range n
      --> ⊢ 0 ≤ x i * (fun p q => SpinOrbitals.δ p q - SpinOrbitals.δ (σ p) (σ q) * ∫ (y : Space), f p y * f q y) i j * x j
      obtain ⟨s, p, rfl⟩ := su i (mem_range.1 hi)
      --> s : Fin 2;  p : ι;  hi : ix s p ∈ range n  ⊢ 0 ≤ x (ix s p) * … (ix s p) j * x j
      obtain ⟨t, q, rfl⟩ := su j (mem_range.1 hj)
      --> t : Fin 2;  q : ι;  hj : ix t q ∈ range n  ⊢ 0 ≤ x (ix s p) * … (ix s p) (ix t q) * x (ix t q)
      simp only [SpinOrbitals.δ, inj, hσ, hf, h.orth, Fin.val_inj]
      --> ⊢ 0 ≤ x (ix s p) * ((if s = t ∧ p = q then 1 else 0) - (if s = t then 1 else 0) * if p = q then 1 else 0) * x (ix t q)
      by_cases a : s = t <;> simp [a])
  --> m : SpinOrbitals σ (spinCount 12 6)
  --> m1 : ∀ p < n, ∀ q < n, σ p = σ q → m.γ p q = spinRdm₁ 6 ψ (σ p) (f p) (f q)
  --> m2 : ∀ p < n, ∀ q < n, ∀ r < n, ∀ s < n, σ p = σ r → σ q = σ s → m.Γ p q r s = spinRdm₂ 6 ψ (σ p) (σ q) (f p) (f q) (f r) (f s)
  let F : CAR Fock ι :=
    { a := fun s => Fintype.linearCombination ℝ fun p => m.a (ix s p)
      c := fun s => Fintype.linearCombination ℝ fun p => m.c (ix s p)
      adj := fun s f x y => by simp [Fintype.linearCombination_apply, sum_inner, inner_sum, real_inner_smul_left, real_inner_smul_right, m.adjoint]
      aa := fun s t f g x => by
        --> hf : ∀ (s : Fin 2) (p : ι), f✝ (ix s p) = e p
        --> m1 : ∀ p < n, ∀ q < n, σ p = σ q → m.γ p q = spinRdm₁ 6 ψ (σ p) (f✝ p) (f✝ q)
        --> m2 : ∀ p < n, ∀ q < n, ∀ r < n, ∀ s < n, σ p = σ r → σ q = σ s → m.Γ p q r s = spinRdm₂ 6 ψ (σ p) (σ q) (f✝ p) (f✝ q) (f✝ r) (f✝ s)
        --> s t : Fin 2;  f g : ι → ℝ;  x : Fock
        --> ⊢ ((Fintype.linearCombination ℝ fun p => m.a (ix s p)) f) (((Fintype.linearCombination ℝ fun p => m.a (ix t p)) g) x) = -((Fintype.linearCombination ℝ fun p => m.a (ix t p)) g) (((Fintype.linearCombination ℝ fun p => m.a (ix s p)) f) x)
        simp only [Fintype.linearCombination_apply, LinearMap.sum_apply, LinearMap.smul_apply, map_sum, map_smul, smul_sum, ← sum_neg_distrib]
        --> ⊢ ∑ x_1, ∑ x_2, g x_1 • f x_2 • (m.a (ix s x_2)) ((m.a (ix t x_1)) x) = ∑ x_1, ∑ x_2, -(f x_1 • g x_2 • (m.a (ix t x_2)) ((m.a (ix s x_1)) x))
        rw [sum_comm]; refine sum_congr rfl fun p _ => sum_congr rfl fun q _ => ?_; rw [m.aa]; /-> p : ι;  x✝¹ : p ∈ univ;  q : ι;  x✝ : q ∈ univ  ⊢ g q • f p • -(m.a (ix t q)) ((m.a (ix s p)) x) = -(f p • g q • (m.a (ix t q)) ((m.a (ix s p)) x)) -/ module
      cc := fun s t f g x => by
        --> hf : ∀ (s : Fin 2) (p : ι), f✝ (ix s p) = e p
        --> m1 : ∀ p < n, ∀ q < n, σ p = σ q → m.γ p q = spinRdm₁ 6 ψ (σ p) (f✝ p) (f✝ q)
        --> m2 : ∀ p < n, ∀ q < n, ∀ r < n, ∀ s < n, σ p = σ r → σ q = σ s → m.Γ p q r s = spinRdm₂ 6 ψ (σ p) (σ q) (f✝ p) (f✝ q) (f✝ r) (f✝ s)
        --> s t : Fin 2;  f g : ι → ℝ;  x : Fock
        --> ⊢ ((Fintype.linearCombination ℝ fun p => m.c (ix s p)) f) (((Fintype.linearCombination ℝ fun p => m.c (ix t p)) g) x) = -((Fintype.linearCombination ℝ fun p => m.c (ix t p)) g) (((Fintype.linearCombination ℝ fun p => m.c (ix s p)) f) x)
        simp only [Fintype.linearCombination_apply, LinearMap.sum_apply, LinearMap.smul_apply, map_sum, map_smul, smul_sum, ← sum_neg_distrib]
        --> ⊢ ∑ x_1, ∑ x_2, g x_1 • f x_2 • (m.c (ix s x_2)) ((m.c (ix t x_1)) x) = ∑ x_1, ∑ x_2, -(f x_1 • g x_2 • (m.c (ix t x_2)) ((m.c (ix s x_1)) x))
        rw [sum_comm]; refine sum_congr rfl fun p _ => sum_congr rfl fun q _ => ?_; rw [m.cc]; /-> p : ι;  x✝¹ : p ∈ univ;  q : ι;  x✝ : q ∈ univ  ⊢ g q • f p • -(m.c (ix t q)) ((m.c (ix s p)) x) = -(f p • g q • (m.c (ix t q)) ((m.c (ix s p)) x)) -/ module
      ac := fun s t f g x => by
        --> hf : ∀ (s : Fin 2) (p : ι), f✝ (ix s p) = e p
        --> m1 : ∀ p < n, ∀ q < n, σ p = σ q → m.γ p q = spinRdm₁ 6 ψ (σ p) (f✝ p) (f✝ q)
        --> m2 : ∀ p < n, ∀ q < n, ∀ r < n, ∀ s < n, σ p = σ r → σ q = σ s → m.Γ p q r s = spinRdm₂ 6 ψ (σ p) (σ q) (f✝ p) (f✝ q) (f✝ r) (f✝ s)
        --> s t : Fin 2;  f g : ι → ℝ;  x : Fock
        --> ⊢ ((Fintype.linearCombination ℝ fun p => m.a (ix s p)) f) (((Fintype.linearCombination ℝ fun p => m.c (ix t p)) g) x) = (if s = t then f ⬝ᵥ g else 0) • x - ((Fintype.linearCombination ℝ fun p => m.c (ix t p)) g) (((Fintype.linearCombination ℝ fun p => m.a (ix s p)) f) x)
        have : (if s = t then f ⬝ᵥ g else 0) = ∑ p, ∑ q, f p * g q * SpinOrbitals.δ (ix s p) (ix t q) := by
          by_cases a : s = t <;> simp [a, SpinOrbitals.δ, inj, dotProduct]
        simp only [this, sum_smul, Fintype.linearCombination_apply, LinearMap.sum_apply, LinearMap.smul_apply, map_sum, map_smul, smul_sum, ← sum_sub_distrib]
        --> ⊢ ∑ x_1, ∑ x_2, g x_1 • f x_2 • (m.a (ix s x_2)) ((m.c (ix t x_1)) x) = ∑ x_1, ∑ x_2, ((f x_1 * g x_2 * SpinOrbitals.δ (ix s x_1) (ix t x_2)) • x - f x_1 • g x_2 • (m.c (ix t x_2)) ((m.a (ix s x_1)) x))
        rw [sum_comm]; refine sum_congr rfl fun p _ => sum_congr rfl fun q _ => ?_; rw [m.ac]; module }
  have Fa (s p) : F.a s (Pi.single p 1) = m.a (ix s p) := by simp [F]
  have cnt (u) (k : ℝ) (hu : ∑ s : Fin 2, m.total s u = k • u) : F.Cnt u k := by
    simp only [CAR.Cnt, CAR.g1, Fa]
    --> ⊢ ∑ p, ∑ x, ⟪(m.a (ix x p)) u, (m.a (ix x p)) u⟫ ≤ k * ‖u‖ ^ 2
    rw [sum_comm, ← real_inner_self_eq_norm_sq, ← real_inner_smul_right, ← hu, inner_sum]
    --> ⊢ ∑ y, ∑ x, ⟪(m.a (ix y x)) u, (m.a (ix y x)) u⟫ ≤ ∑ i, ⟪u, (m.total ↑i) u⟫
    refine sum_le_sum fun s _ => ?_
    --> s : Fin 2;  x✝ : s ∈ univ  ⊢ ∑ x, ⟪(m.a (ix s x)) u, (m.a (ix s x)) u⟫ ≤ ⟪u, (m.total ↑s) u⟫
    have := m.le_total s (univ.image (ix s)) u (by simp [hσ])
    --> this : ∑ p ∈ image (ix s) univ, ⟪(m.a p) u, (m.a p) u⟫ ≤ ⟪u, (m.total ↑s) u⟫
    rwa [sum_image (fun p _ q _ => by simp [inj])] at this
  refine ⟨F, m.Ψ, ⟨?_, cnt _ _ ?_, fun s f => cnt _ _ ?_, fun s f => cnt _ _ ?_⟩, fun p q => ?_, fun p q r s => ?_⟩
  --> ⊢ ‖m.Ψ‖ = 1
  · rw [norm_eq_sqrt_real_inner, m.normal, Real.sqrt_one]
  --> ⊢ ∑ s, (m.total ↑s) m.Ψ = 12 • m.Ψ
  · simp [m.total_Ψ, spinCount]; /-> ⊢ 6 • m.Ψ + 6 • m.Ψ = 12 • m.Ψ -/ module
  --> hf : ∀ (s : Fin 2) (p : ι), f✝ (ix s p) = e p
  --> m1 : ∀ p < n, ∀ q < n, σ p = σ q → m.γ p q = spinRdm₁ 6 ψ (σ p) (f✝ p) (f✝ q)
  --> m2 : ∀ p < n, ∀ q < n, ∀ r < n, ∀ s < n, σ p = σ r → σ q = σ s → m.Γ p q r s = spinRdm₂ 6 ψ (σ p) (σ q) (f✝ p) (f✝ q) (f✝ r) (f✝ s)
  --> s : Fin 2;  f : ι → ℝ  ⊢ ∑ s_1, (m.total ↑s_1) (((F.a s) f) m.Ψ) = 11 • ((F.a s) f) m.Ψ
  · simp only [F, Fintype.linearCombination_apply, LinearMap.sum_apply, LinearMap.smul_apply, map_sum, map_smul, smul_sum]
    --> ⊢ ∑ x, ∑ x_1, f x_1 • (m.total ↑x) ((m.a (ix s x_1)) m.Ψ) = ∑ x, 11 • f x • (m.a (ix s x)) m.Ψ
    rw [sum_comm]; refine sum_congr rfl fun p _ => ?_
    --> p : ι;  x✝ : p ∈ univ  ⊢ ∑ x, f p • (m.total ↑x) ((m.a (ix s p)) m.Ψ) = 11 • f p • (m.a (ix s p)) m.Ψ
    fin_cases s <;> simp [m.total_a, m.total_Ψ, spinCount, hσ, SpinOrbitals.δ] <;> module
  --> hf : ∀ (s : Fin 2) (p : ι), f✝ (ix s p) = e p
  --> m1 : ∀ p < n, ∀ q < n, σ p = σ q → m.γ p q = spinRdm₁ 6 ψ (σ p) (f✝ p) (f✝ q)
  --> m2 : ∀ p < n, ∀ q < n, ∀ r < n, ∀ s < n, σ p = σ r → σ q = σ s → m.Γ p q r s = spinRdm₂ 6 ψ (σ p) (σ q) (f✝ p) (f✝ q) (f✝ r) (f✝ s)
  --> s : Fin 2;  f : ι → ℝ  ⊢ ∑ s_1, (m.total ↑s_1) (((F.c s) f) m.Ψ) = 13 • ((F.c s) f) m.Ψ
  · simp only [F, Fintype.linearCombination_apply, LinearMap.sum_apply, LinearMap.smul_apply, map_sum, map_smul, smul_sum]
    --> ⊢ ∑ x, ∑ x_1, f x_1 • (m.total ↑x) ((m.c (ix s x_1)) m.Ψ) = ∑ x, 13 • f x • (m.c (ix s x)) m.Ψ
    rw [sum_comm]; refine sum_congr rfl fun p _ => ?_
    --> p : ι;  x✝ : p ∈ univ  ⊢ ∑ x, f p • (m.total ↑x) ((m.c (ix s p)) m.Ψ) = 13 • f p • (m.c (ix s p)) m.Ψ
    fin_cases s <;> simp [m.total_c, m.total_Ψ, spinCount, hσ, SpinOrbitals.δ] <;> module
  --> p q : ι  ⊢ F.g1 m.Ψ (Pi.single p 1) (Pi.single q 1) = ∑ i, rdm₁ ψ i (e p) (e q)
  · rw [sum_by_spin 6, sum_range]; refine sum_congr rfl fun s _ => ?_
    --> s : Fin 2;  x✝ : s ∈ univ
    --> ⊢ ⟪((F.a s) (Pi.single p 1)) m.Ψ, ((F.a s) (Pi.single q 1)) m.Ψ⟫ = ∑ i with spin 6 i = ↑s, rdm₁ ψ i (e p) (e q)
    simpa only [hσ, Fa, SpinOrbitals.γ, hf, spinRdm₁] using m1 _ (lt s p) _ (lt s q) (by simp [hσ])
  --> p q r s : ι  ⊢ F.g2 m.Ψ (Pi.single p 1) (Pi.single q 1) (Pi.single r 1) (Pi.single s 1) = …
  · rw [sum_pairs_by_spin 6 fun i j => rdm₂ ψ i j _ _, sum_range]; refine sum_congr rfl fun a _ => ?_
    --> a : Fin 2;  x✝ : a ∈ univ
    --> ⊢ ∑ t, ⟪((F.a t) (Pi.single q 1)) (((F.a a) (Pi.single p 1)) m.Ψ), ((F.a t) (Pi.single s 1)) (((F.a a) (Pi.single r 1)) m.Ψ)⟫ = ∑ t ∈ range 2, ∑ i with spin 6 i = ↑a, ∑ j with spin 6 j = t ∧ j ≠ i, …
    rw [sum_range]; refine sum_congr rfl fun b _ => ?_
    --> b : Fin 2;  x✝ : b ∈ univ
    --> ⊢ ⟪((F.a b) (Pi.single q 1)) (((F.a a) (Pi.single p 1)) m.Ψ), ((F.a b) (Pi.single s 1)) (((F.a a) (Pi.single r 1)) m.Ψ)⟫ = ∑ i with spin 6 i = ↑a, ∑ j with spin 6 j = ↑b ∧ j ≠ i, …
    have := m2 _ (lt a p) _ (lt b q) _ (lt a r) _ (lt b s) (by simp [hσ]) (by simp [hσ])
    --> this : m.Γ (ix a p) (ix b q) (ix a r) (ix b s) = spinRdm₂ 6 ψ (σ (ix a p)) (σ (ix b q)) (f (ix a p)) (f (ix b q)) (f (ix a r)) (f (ix b s))
    simp only [hσ, Fa, SpinOrbitals.Γ, hf, spinRdm₂] at this ⊢; /-> this : ⟪(m.a (ix b q)) ((m.a (ix a p)) m.Ψ), (m.a (ix b s)) ((m.a (ix a r)) m.Ψ)⟫ = ∑ x with spin 6 x = ↑a, ∑ x_1 with spin 6 x_1 = ↑b ∧ x_1 ≠ x, rdm₂ ψ x x_1 (fun y => e p (y 0) * e q (y 1)) fun y => e r (y 0) * e s (y 1)  ⊢ ⟪(m.a (ix b q)) ((m.a (ix a p)) m.Ψ), (m.a (ix b s)) ((m.a (ix a r)) m.Ψ)⟫ = … -/ exact this

theorem int_c2 (F : Config 2 → ℝ) : ∫ y, F y = ∫ p : Space × Space, F ![p.1, p.2] := by
  rw [← (volume_preserving_finTwoArrow Space).symm.integral_comp']
  congr

theorem rapid_c2 {u : Config 2 → ℝ} (h : Rapid u) : Rapid fun p : Space × Space => u ![p.1, p.2] :=
  rapid_comp h (Continuous.measurable (by fun_prop)) fun p =>
    max_le (norm_le_pi_norm ![p.1, p.2] 0) (norm_le_pi_norm ![p.1, p.2] 1)

/-- Lifting a one-body and a two-body inequality to the twelve electrons. -/
theorem reduce (h : ONB e) {w : Space → ℝ} {wp : ι → ℝ} (st : Step e w wp) (μ : ℝ) (hl : ι → ι → ℝ) (A : ι × ι → ι × ι → ℝ)
    (h1 : ∀ u, Test u → ∑ p, ∑ q, hl p q * (cf e u p * cf e u q) + ((∫ x, w x * u x ^ 2) + ∑ p, -wp p * (cf e u p * cf e u p)) +
      μ * ∫ x, u x ^ 2 ≤ form₁ (fun x => -28 / ‖x‖) u u)
    (h2 : ∀ U, Rapid U → ∑ p, ∑ q, A p q * (cf (tens e) U p * cf (tens e) U q) ≤
      (∫ x : Space × Space, ‖x.1 - x.2‖⁻¹ * U x ^ 2) + 11⁻¹ * (resv e w wp U + resv e w wp fun p => U (p.2, p.1)))
    (E : ℝ) (H : ∀ (F : CAR Fock ι) Ψ, F.Twelve Ψ → E ≤ 12 * μ + ∑ p, ∑ q, hl p q * F.g1 Ψ (Pi.single p 1) (Pi.single q 1) +
      (∑ p, ∑ q, A p q * F.g2 Ψ (Pi.single p.1 1) (Pi.single p.2 1) (Pi.single q.1 1) (Pi.single q.2 1)) / 2) : Claim E := by
  refine (regular_molecule _ _ _).le_groundEnergy_iff_states.2 fun ψ ⟨s1, s2, hP, nm⟩ => ?_
  --> ψ : (Fin 12 → Space) → ℝ;  x✝ : (molecule 12 6 nuclei).IsState ψ;  s1 : ContDiff ℝ (↑⊤) ψ
  --> s2 : HasCompactSupport ψ;  hP : (molecule 12 6 nuclei).Allowed ψ
  --> nm : ∫ (x : Fin 12 → Space), ψ x ^ 2 = 1  ⊢ E ≤ (molecule 12 6 nuclei).energy ψ
  have hψ : Test ψ := ⟨s1, s2⟩
  have rψ := hψ.rapid
  --> rψ : Rapid ψ
  obtain ⟨F, Ψ, tw, g1, g2⟩ := exists_car h hP rψ nm
  --> F : CAR Fock ι;  Ψ : Fock;  tw : F.Twelve Ψ
  --> g1 : ∀ (p q : ι), F.g1 Ψ (Pi.single p 1) (Pi.single q 1) = ∑ i, rdm₁ ψ i (e p) (e q)
  --> g2 : ∀ (p q r s : ι), F.g2 Ψ (Pi.single p 1) (Pi.single q 1) (Pi.single r 1) (Pi.single s 1) = ∑ i, ∑ j < i, (rdm₂ ψ i j (pf (e p) (e q)) (pf (e r) (e s)) + rdm₂ ψ j i (pf (e p) (e q)) (pf (e r) (e s)))
  refine (H F Ψ tw).trans ?_
  --> ⊢ 12 * μ + ∑ p, ∑ q, hl p q * F.g1 Ψ (Pi.single p 1) (Pi.single q 1) + (∑ p, ∑ q, A p q * F.g2 Ψ (Pi.single p.1 1) (Pi.single p.2 1) (Pi.single q.1 1) (Pi.single q.2 1)) / 2 ≤ (molecule 12 6 nuclei).energy ψ
  have ww : Weight w := (st.slow id continuous_id).weight
  have we (p) : Weight (e p) := (h.rap p).slow.weight
  have wf (p : ι × ι) : Weight (pf (e p.1) (e p.2)) := ((h.rap _).pair (h.rap _)).slow.weight
  let R (i : Fin 12) := (∫ x, w (x i) * ψ x ^ 2) + ∑ p, -wp p * rdm₁ ψ i (e p) (e p)
  have o (i : Fin 12) : ∑ p, ∑ q, hl p q * rdm₁ ψ i (e p) (e q) + R i + μ ≤ (∫ x, gradSqOf i ψ x) / 2 + ∫ x, -28 / ‖x i‖ * ψ x ^ 2 := by
    have hv : Weight fun x : Space => -28 / ‖x‖ := by fun_prop
    have ov (p q) := (Slice.one i).lifts_overlaps rψ (we p) (we q)
    --> ov : ∀ (p q : ι), (Slice.one i).Lifts ψ (fun u => (∫ (y : Space), e p y * u y) * ∫ (y : Space), e q y * u y) ((Slice.one i).rdm ψ (e p) (e q))
    have := (((Slice.Lifts.sum univ fun p _ => Slice.Lifts.sum univ fun q _ => (ov p q).const_mul (hl p q)).add
      (((Slice.one i).lifts_mean rψ ww).add (Slice.Lifts.sum univ fun p _ => (ov p p).const_mul (-wp p)))).add (((Slice.one i).lifts_sq rψ).const_mul μ)).le
      (((lifts_gradSq hψ i (.const 1)).div_const 2).add ((Slice.one i).lifts_mean rψ hv)) fun x => by
        --> x : Config 12  ⊢ (long)
        simpa only [form₁_self hv ((Slice.one i).test hψ x).trial, one_mul, cf] using h1 _ ((Slice.one i).test hψ x)
    --> this : ∑ a, ∑ a_1, hl a a_1 * (Slice.one i).rdm ψ (e a) (e a_1) + ((∫ (x : Config 12), w ((Slice.one i).get x) * ψ x ^ 2) + ∑ a, -wp a * (Slice.one i).rdm ψ (e a) (e a)) + μ * ∫ (x : Config 12), ψ x ^ 2 ≤ (∫ (x : Config 12), 1 * gradSqOf i ψ x) / 2 + ∫ (x : Config 12), -28 / ‖(Slice.one i).get x‖ * ψ x ^ 2
    simpa [R, nm] using this
  have t (i j : Fin 12) (ne : i ≠ j) : ∑ p, ∑ q, A p q * rdm₂ ψ i j (pf (e p.1) (e p.2)) (pf (e q.1) (e q.2)) ≤
      (∫ x, ‖x i - x j‖⁻¹ * ψ x ^ 2) + 11⁻¹ * (R i + R j) := by
    have inj := Slice.injective_pair ne
    --> inj : Function.Injective ![i, j]
    have w2 (a : Fin 2) : Weight fun y : Config 2 => w (y a) := by
      obtain ⟨C, hC⟩ := st.bdd
      --> C : ℝ;  hC : ∀ (x : Space), w x ≤ C
      exact (slow_bdd (st.meas.comp (measurable_pi_apply a)) ⟨C, fun x => (abs_of_nonneg (zero_le_one.trans (st.one _))).trans_le (hC _)⟩).weight
    have r (a : Fin 2) := ((Slice.several _ inj).lifts_mean rψ (w2 a)).add (Slice.Lifts.sum univ fun p _ => (lifts_rdm₁ rψ inj a (we p) (we p)).const_mul (-wp p))
    --> r : ∀ (a : Fin 2), (Slice.several ![i, j] inj).Lifts ψ (fun u => (∫ (y : Config (Nat.succ 0).succ), w (y a) * u y ^ 2) + ∑ a_1, -wp a_1 * rdm₁ u a (e a_1) (e a_1)) ((∫ (x : Config 12), w ((Slice.several ![i, j] inj).get x a) * ψ x ^ 2) + ∑ a_1, -wp a_1 * rdm₁ ψ (![i, j] a) (e a_1) (e a_1))
    have hv : Weight fun y : Config 2 => ‖y 0 - y 1‖⁻¹ := by simp only [← one_div]; /-> ⊢ Weight fun y => 1 / ‖y 0 - y 1‖ -/ fun_prop
    have := (Slice.Lifts.sum univ fun p _ => Slice.Lifts.sum univ fun q _ => ((Slice.several _ inj).lifts_overlaps rψ (wf p) (wf q)).const_mul (A p q)).le
      (((Slice.several _ inj).lifts_mean rψ hv).add (((r 0).add (r 1)).const_mul 11⁻¹)) fun x => by
        --> x : Config 12  ⊢ (long)
        have hu := ((Slice.several _ inj).test hψ x).rapid
        --> hu : Rapid fun y => ψ ((Slice.several ![i, j] inj).put x y)  ⊢ (long)
        have hU := rapid_c2 hu
        --> hU : Rapid fun p => ψ ((Slice.several ![i, j] inj).put x ![p.1, p.2])  ⊢ (long)
        have k := h2 _ hU
        have sq' {U : Space × Space → ℝ} (hU : Rapid U) (p) : ∫ y, (∫ x, e p x * U (x, y)) ^ 2 = ∫ z : Space × Space, e p z.1 * U z * ∫ x, e p x * U (x, z.2) := by
          refine Eq.trans ?_ (integral_prod_symm _ ?_).symm
          --> ⊢ … = ∫ (y : Space) (x : Space), e p (x, y).1 * U (x, y) * ∫ (x_1 : Space), e p x_1 * U (x_1, (x, y).2)
          · simp only [integral_mul_const, sq]
          --> ⊢ Integrable (fun z => e p z.1 * U z * ∫ (x : Space), e p x * U (x, z.2)) (volume.prod volume)
          · refine ((hU.slow_mul ((h.rap p).tensor (rapid_int (h.rap p) hU)).slow).integrable).congr (.of_forall fun z => ?_)
            --> z : Space × Space  ⊢ (fun x => (e p x.1 * ∫ (x_1 : Space), e p x_1 * U (x_1, x.2)) * U x) z = … z
            simp only; /-> ⊢ (e p z.1 * ∫ (x : Space), e p x * U (x, z.2)) * U z = e p z.1 * U z * ∫ (x : Space), e p x * U (x, z.2) -/ ring
        have u0 (a b c : Space) : Function.update ![a, b] 0 c = ![c, b] := by ext1 i; fin_cases i <;> simp
        have u1 (a b c : Space) : Function.update ![a, b] 1 c = ![a, c] := by ext1 i; fin_cases i <;> simp
        simp only [resv, sq' hU, sq' (rapid_sw hU), cf, tens] at k
        simp only [rdm₁, int_c2, pf, Matrix.cons_val_zero, Matrix.cons_val_one, u0, u1]
        refine k.trans_eq ?_
        congr 4
        --> ⊢ ∫ (x_1 : Space × Space), w x_1.1 * ψ ((Slice.several ![i, j] inj).put x ![x_1.2, x_1.1]) ^ 2 = ∫ (p : Space × Space), w p.2 * ψ ((Slice.several ![i, j] inj).put x ![p.1, p.2]) ^ 2
        · exact (int_sw _).symm
        --> ⊢ ∑ x_1, -wp x_1 * ∫ (z : Space × Space), e x_1 z.1 * ψ ((Slice.several ![i, j] inj).put x ![z.2, z.1]) * ∫ (x_2 : Space), e x_1 x_2 * ψ ((Slice.several ![i, j] inj).put x ![z.2, x_2]) = ∑ x_1, -wp x_1 * ∫ (p : Space × Space), e x_1 p.2 * ψ ((Slice.several ![i, j] inj).put x ![p.1, p.2]) * ∫ (y : Space), e x_1 y * ψ ((Slice.several ![i, j] inj).put x ![p.1, y])
        · refine sum_congr rfl fun p _ => ?_; congr 1; /-> p : ι;  x✝ : p ∈ univ  ⊢ ∫ (z : Space × Space), e p z.1 * … * ∫ (x_1 : Space), e p x_1 * ψ ((Slice.several ![i, j] inj).put x ![z.2, x_1]) = ∫ (p_1 : Space × Space), e p p_1.2 * ψ ((Slice.several ![i, j] inj).put x ![p_1.1, p_1.2]) * ∫ (y : Space), e p y * ψ ((Slice.several ![i, j] inj).put x ![p_1.1, y]) -/ exact (int_sw _).symm
    simp only [Slice.pair_rdm] at this; exact this
  have en : (molecule 12 6 nuclei).energy ψ = ∑ i, ((∫ x, gradSqOf i ψ x) / 2 + ∫ x, -28 / ‖x i‖ * ψ x ^ 2) +
      ∑ i, ∑ j ∈ Iio i, ∫ x, ‖x i - x j‖⁻¹ * ψ x ^ 2 := by
    have tr := hψ.trial
    --> tr : Trial ψ
    have i1 (i) : Integrable fun x => gradSqOf i ψ x / 2 := by unfold gradSqOf; /-> ⊢ Integrable (fun x => (∑ k, pd (unitOf i k) ψ x ^ 2) / 2) volume -/ fun_prop
    have i2 (i) : Integrable fun x : Config 12 => -28 / ‖x i‖ * ψ x ^ 2 := by fun_prop
    have i3 (i j) : Integrable fun x : Config 12 => ‖x i - x j‖⁻¹ * ψ x ^ 2 := by simp only [← one_div]; /-> ⊢ Integrable (fun x => 1 / ‖x i - x j‖ * ψ x ^ 2) volume -/ fun_prop
    simp only [← integral_div, ← integral_add (i1 _) (i2 _), ← integral_finset_sum _ fun j _ => i3 _ j]
    --> ⊢ (molecule 12 6 nuclei).energy ψ = (∑ x, ∫ (a : Config 12), gradSqOf x ψ a / 2 + -28 / ‖a x‖ * ψ a ^ 2) + ∑ x, ∫ (a : Config 12), ∑ i < x, ‖a x - a i‖⁻¹ * ψ a ^ 2
    rw [← integral_finset_sum _ fun i _ => (i1 i).fun_add (i2 i), ← integral_finset_sum _ fun i _ => integrable_finset_sum _ fun j _ => i3 i j,
      ← integral_add (integrable_finset_sum _ fun i _ => (i1 i).fun_add (i2 i)) (integrable_finset_sum _ fun i _ => integrable_finset_sum _ fun j _ => i3 i j)]
    --> ⊢ (molecule 12 6 nuclei).energy ψ = ∫ (a : Config 12), ∑ i, (gradSqOf i ψ a / 2 + -28 / ‖a i‖ * ψ a ^ 2) + ∑ i, ∑ i_1 < i, ‖a i - a i_1‖⁻¹ * ψ a ^ 2
    refine integral_congr_ae (.of_forall fun x => ?_)
    --> x : Fin 12 → Space
    --> ⊢ (fun x => kinetic (molecule 12 6 nuclei).mass ψ x + (molecule 12 6 nuclei).potential x * ψ x ^ 2) x = (fun a => …) x
    have z : (!₂[0, 0, 0] : Space) = 0 := by ext i; /-> i : Fin 3  ⊢ !₂[0, 0, 0].ofLp i = WithLp.ofLp 0 i -/ fin_cases i <;> rfl
    simp only [molecule, kinetic, coulomb, nuclei, nuclearRepulsion, List.map, List.sum_nil, List.sum_cons, add_zero, z, sub_zero, sum_mul, ← sum_add_distrib]
    --> ⊢ ∑ x_1, (∑ x_2, (fderiv ℝ ψ x) (Pi.single x_1 (EuclideanSpace.single x_2 1)) ^ 2 / (2 * 1) + (∑ j < x_1, 1 / ‖x x_1 - x j‖ - 28 / ‖x x_1‖) * ψ x ^ 2) = ∑ x_1, (gradSqOf x_1 ψ x / 2 + -28 / ‖x x_1‖ * ψ x ^ 2 + ∑ i < x_1, ‖x x_1 - x i‖⁻¹ * ψ x ^ 2)
    refine sum_congr rfl fun i _ => ?_
    --> i : Fin 12;  x✝ : i ∈ univ
    --> ⊢ ∑ x_1, (fderiv ℝ ψ x) (Pi.single i (EuclideanSpace.single x_1 1)) ^ 2 / (2 * 1) + (∑ j < i, 1 / ‖x i - x j‖ - 28 / ‖x i‖) * ψ x ^ 2 = gradSqOf i ψ x / 2 + -28 / ‖x i‖ * ψ x ^ 2 + ∑ i_1 < i, ‖x i - x i_1‖⁻¹ * ψ x ^ 2
    simp only [gradSqOf, pd, unitOf, unit, mul_one, ← sum_div, one_div, ← sum_mul]; /-> ⊢ (∑ i_1, (fderiv ℝ ψ x) (Pi.single i (EuclideanSpace.single i_1 1)) ^ 2) / 2 + (∑ x_1 < i, ‖x i - x x_1‖⁻¹ - 28 / ‖x i‖) * ψ x ^ 2 = (∑ k, (fderiv ℝ ψ x) (Pi.single i (EuclideanSpace.single k 1)) ^ 2) / 2 + -28 / ‖x i‖ * ψ x ^ 2 + (∑ i_1 < i, ‖x i - x i_1‖⁻¹) * ψ x ^ 2 -/ ring
  have a := sum_le_sum fun i (_ : i ∈ univ) => o i
  --> a : ∑ i, (∑ p, ∑ q, hl p q * rdm₁ ψ i (e p) (e q) + R i + μ) ≤ ∑ i, ((∫ (x : Config 12), gradSqOf i ψ x) / 2 + ∫ (x : Fin 12 → Space), -28 / ‖x i‖ * ψ x ^ 2)
  have b := sum_le_sum fun i (_ : i ∈ univ) => sum_le_sum fun j (hj : j ∈ Iio i) => add_le_add (t i j (mem_Iio.1 hj).ne') (t j i (mem_Iio.1 hj).ne)
  --> b : ∑ i, ∑ i_1 < i, (∑ p, ∑ q, A p q * rdm₂ ψ i i_1 (pf (e p.1) (e p.2)) (pf (e q.1) (e q.2)) + ∑ p, ∑ q, A p q * rdm₂ ψ i_1 i (pf (e p.1) (e p.2)) (pf (e q.1) (e q.2))) ≤ ∑ i, ∑ i_1 < i, ((∫ (x : Fin 12 → Space), ‖x i - x i_1‖⁻¹ * ψ x ^ 2) + 11⁻¹ * (R i + R i_1) + ((∫ (x : Fin 12 → Space), ‖x i_1 - x i‖⁻¹ * ψ x ^ 2) + 11⁻¹ * (R i_1 + R i)))
  have cnt : ∑ i : Fin 12, ∑ j ∈ Iio i, (R i + R j) = 11 * ∑ i, R i := by
    generalize R = Q
    --> Q : Fin 12 → ℝ  ⊢ ∑ i, ∑ j < i, (Q i + Q j) = 11 * ∑ i, Q i
    simp only [← filter_gt_eq_Iio, sum_filter]; simp [Fin.sum_univ_succ]; ring
  have e1 : ∑ p, ∑ q, hl p q * F.g1 Ψ (Pi.single p 1) (Pi.single q 1) = ∑ i, ∑ p, ∑ q, hl p q * rdm₁ ψ i (e p) (e q) := by
    simp only [g1, mul_sum, sum_comm (s := (univ : Finset ι)) (t := (univ : Finset (Fin 12)))]
  have sw (f : ι × ι → Fin 12 → ℝ) (s) : ∑ p, ∑ i ∈ s, f p i = ∑ i ∈ s, ∑ p, f p i := sum_comm
  have sy (i j) : ∫ x : Config 12, ‖x j - x i‖⁻¹ * ψ x ^ 2 = ∫ x : Config 12, ‖x i - x j‖⁻¹ * ψ x ^ 2 := by simp only [norm_sub_rev]
  have sy' := sum_congr rfl fun i (_ : i ∈ univ) => sum_congr rfl fun j (hj : j ∈ Iio i) => sy i j
  --> sy' : ∑ i, ∑ j < i, ∫ (x : Config 12), ‖x j - x i‖⁻¹ * ψ x ^ 2 = ∑ i, ∑ j < i, ∫ (x : Config 12), ‖x i - x j‖⁻¹ * ψ x ^ 2
  rw [en, e1]
  --> ⊢ 12 * μ + ∑ i, ∑ p, ∑ q, hl p q * rdm₁ ψ i (e p) (e q) + … ≤ ∑ i, ((∫ (x : Config 12), gradSqOf i ψ x) / 2 + ∫ (x : Fin 12 → Space), -28 / ‖x i‖ * ψ x ^ 2) + ∑ i, ∑ j < i, ∫ (x : Fin 12 → Space), ‖x i - x j‖⁻¹ * ψ x ^ 2
  simp only [g2, mul_sum, mul_add, sum_add_distrib, sw]
  --> ⊢ … + (∑ x, ∑ i < x, ∑ p, ∑ p_1, A p p_1 * rdm₂ ψ x i (pf (e p.1) (e p.2)) (pf (e p_1.1) (e p_1.2)) + ∑ x, ∑ i < x, ∑ p, ∑ p_1, A p p_1 * rdm₂ ψ i x (pf (e p.1) (e p.2)) (pf (e p_1.1) (e p_1.2))) / 2 ≤ (∑ x, (∫ (x_1 : Config 12), gradSqOf x ψ x_1) / 2 + ∑ x, ∫ (x_1 : Fin 12 → Space), -28 / ‖x_1 x‖ * ψ x_1 ^ 2) + …
  simp only [sum_add_distrib, ← mul_sum] at a b cnt
  --> a : ∑ x, ∑ p, ∑ q, hl p q * rdm₁ ψ x (e p) (e q) + ∑ x, R x + ∑ x, μ ≤ ∑ x, (∫ (x_1 : Config 12), gradSqOf x ψ x_1) / 2 + ∑ x, ∫ (x_1 : Fin 12 → Space), -28 / ‖x_1 x‖ * ψ x_1 ^ 2
  --> cnt : ∑ x, ∑ x_1 < x, R x + ∑ x, ∑ x < x, R x = 11 * ∑ x, R x
  rw [sum_const, card_univ, Fintype.card_fin, nsmul_eq_mul] at a
  --> a : … + ↑12 * μ ≤ …
  push_cast at a
  --> a : … + 12 * μ ≤ …
  linarith
end
end Ni
end
end

-- Module Eff
section
noncomputable section
namespace Ni
open QM Finset

section
open scoped RealInnerProductSpace
variable {V : Type*} [SeminormedAddCommGroup V] [InnerProductSpace ℝ V]
variable {ι α : Type*} [Fintype ι] [DecidableEq ι] [Fintype α] [DecidableEq α] (F : CAR V ι) (Ψ : V)

def CAR.gam (p q : ι) : ℝ := F.g1 Ψ (Pi.single p 1) (Pi.single q 1)
def CAR.Gam (p q r s : ι) : ℝ := F.g2 Ψ (Pi.single p 1) (Pi.single q 1) (Pi.single r 1) (Pi.single s 1)

theorem vec_exp (f : ι → ℝ) : f = ∑ p, f p • (Pi.single p 1 : ι → ℝ) := by
  ext q; simp [Pi.single_apply]

theorem CAR.a_exp (s f) : F.a s f Ψ = ∑ p, f p • F.a s (Pi.single p 1) Ψ := by
  conv_lhs => rw [vec_exp f]
  --> ⊢ ((F.a s) (∑ p, f p • Pi.single p 1)) Ψ = ∑ p, f p • ((F.a s) (Pi.single p 1)) Ψ
  simp

theorem CAR.g2_comm (f f' g g') : F.g2 Ψ f f' g g' = F.g2 Ψ g g' f f' := by
  unfold CAR.g2; /-> ⊢ ∑ s, ∑ t, ⟪((F.a t) f') (((F.a s) f) Ψ), ((F.a t) g') (((F.a s) g) Ψ)⟫ = ∑ s, ∑ t, ⟪((F.a t) g') (((F.a s) g) Ψ), ((F.a t) f') (((F.a s) f) Ψ)⟫ -/ exact sum_congr rfl fun _ _ => sum_congr rfl fun _ _ => real_inner_comm _ _

theorem CAR.g2_right (f f' g g') : F.g2 Ψ f f' g g' =
    ∑ q : ι × ι, g q.1 * g' q.2 * F.g2 Ψ f f' (Pi.single q.1 1) (Pi.single q.2 1) := by
  have e (s t) : F.a t g' (F.a s g Ψ) = ∑ q : ι × ι, (g q.1 * g' q.2) • F.a t (Pi.single q.2 1) (F.a s (Pi.single q.1 1) Ψ) := by
    rw [F.a_exp Ψ, map_sum, Fintype.sum_prod_type]
    --> ⊢ ∑ x, ((F.a t) g') (g x • ((F.a s) (Pi.single x 1)) Ψ) = ∑ x, ∑ y, (g (x, y).1 * g' (x, y).2) • ((F.a t) (Pi.single (x, y).2 1)) (((F.a s) (Pi.single (x, y).1 1)) Ψ)
    refine sum_congr rfl fun p _ => ?_
    --> p : ι;  x✝ : p ∈ univ
    --> ⊢ ((F.a t) g') (g p • ((F.a s) (Pi.single p 1)) Ψ) = ∑ y, (g (p, y).1 * g' (p, y).2) • ((F.a t) (Pi.single (p, y).2 1)) (((F.a s) (Pi.single (p, y).1 1)) Ψ)
    rw [map_smul, F.a_exp _ t, smul_sum]; /-> ⊢ ∑ x, g p • g' x • ((F.a t) (Pi.single x 1)) (((F.a s) (Pi.single p 1)) Ψ) = … -/ simp only [smul_smul]
  simp only [CAR.g2, e, inner_sum, inner_smul_right, Fin.sum_univ_two, mul_add, sum_add_distrib]

theorem CAR.g2_both (f f' g g') : F.g2 Ψ f f' g g' =
    ∑ p : ι × ι, f p.1 * f' p.2 * ∑ q : ι × ι, g q.1 * g' q.2 * F.Gam Ψ p.1 p.2 q.1 q.2 := by
  rw [F.g2_comm, F.g2_right]; refine sum_congr rfl fun p _ => ?_
  --> p : ι × ι;  x✝ : p ∈ univ  ⊢ f p.1 * f' p.2 * F.g2 Ψ g g' (Pi.single p.1 1) (Pi.single p.2 1) = …
  rw [F.g2_comm, F.g2_right]; /-> ⊢ f p.1 * f' p.2 * ∑ q, g q.1 * g' q.2 * F.g2 Ψ (Pi.single p.1 1) (Pi.single p.2 1) (Pi.single q.1 1) (Pi.single q.2 1) = … -/ rfl

variable {c : α → ι → ℝ} (hc : ∀ a b, c a ⬝ᵥ c b = if a = b then 1 else 0)
include hc in
theorem dot_orth (f g : α → ℝ) : (∑ a, f a • c a) ⬝ᵥ (∑ a, g a • c a) = f ⬝ᵥ g := by
  simp only [sum_dotProduct, dotProduct_sum, smul_dotProduct, dotProduct_smul, hc]
  --> ⊢ (∑ x, g x • ∑ x_1, f x_1 • if x_1 = x then 1 else 0) = f ⬝ᵥ g
  simp [dotProduct, mul_comm]

def CAR.sub : CAR V α where
  a s := F.a s ∘ₗ Fintype.linearCombination ℝ c
  c s := F.c s ∘ₗ Fintype.linearCombination ℝ c
  adj _ _ _ _ := F.adj ..
  aa _ _ _ _ _ := F.aa ..
  cc _ _ _ _ _ := F.cc ..
  ac s t f g x := by
    --> ⊢ ((F.a s ∘ₗ Fintype.linearCombination ℝ c) f) (((F.c t ∘ₗ Fintype.linearCombination ℝ c) g) x) = (if s = t then f ⬝ᵥ g else 0) • x - ((F.c t ∘ₗ Fintype.linearCombination ℝ c) g) (((F.a s ∘ₗ Fintype.linearCombination ℝ c) f) x)
    rw [← dot_orth hc f g]; /-> ⊢ … = (if s = t then (∑ a, f a • c a) ⬝ᵥ ∑ a, g a • c a else 0) • x - … -/ exact F.ac ..

theorem CAR.sub_a (s a) : (F.sub hc).a s (Pi.single a 1) = F.a s (c a) := by
  simp [CAR.sub]

theorem CAR.Cnt.sub {F : CAR V ι} {Ψ : V} {n : ℝ} (h : F.Cnt Ψ n) : (F.sub hc).Cnt Ψ n := by
  refine le_trans ?_ h
  --> ⊢ ∑ p, (F.sub hc).g1 Ψ (Pi.single p 1) (Pi.single p 1) ≤ ∑ p, F.g1 Ψ (Pi.single p 1) (Pi.single p 1)
  simp only [CAR.g1, CAR.sub_a]
  --> ⊢ ∑ p, ∑ x, ⟪((F.a x) (c p)) Ψ, ((F.a x) (c p)) Ψ⟫ ≤ ∑ p, ∑ s, ⟪((F.a s) (Pi.single p 1)) Ψ, ((F.a s) (Pi.single p 1)) Ψ⟫
  rw [sum_comm, sum_comm (s := (univ : Finset ι))]
  --> ⊢ ∑ y, ∑ x, ⟪((F.a y) (c x)) Ψ, ((F.a y) (c x)) Ψ⟫ ≤ ∑ y, ∑ x, ⟪((F.a y) (Pi.single x 1)) Ψ, ((F.a y) (Pi.single x 1)) Ψ⟫
  refine sum_le_sum fun s _ => (QL.sum _ fun _ => QL.base _ _).le (QL.sum _ fun _ => QL.base _ _) fun φ => ?_
  --> s : Fin 2;  x✝ : s ∈ univ;  φ : V →ₗ[ℝ] ℝ
  --> ⊢ ∑ i, φ (((F.a s) (c i)) Ψ) * φ (((F.a s) (c i)) Ψ) ≤ ∑ i, φ (((F.a s) (Pi.single i 1)) Ψ) * φ (((F.a s) (Pi.single i 1)) Ψ)
  set x : ι → ℝ := fun p => φ (F.a s (Pi.single p 1) Ψ)
  have e (a) : φ (F.a s (c a) Ψ) = c a ⬝ᵥ x := by rw [F.a_exp]; /-> ⊢ φ (∑ p, c a p • ((F.a s) (Pi.single p 1)) Ψ) = c a ⬝ᵥ x -/ simp [dotProduct, x]
  simp only [e]
  --> ⊢ ∑ x_1, c x_1 ⬝ᵥ x * c x_1 ⬝ᵥ x ≤ ∑ i, φ (((F.a s) (Pi.single i 1)) Ψ) * φ (((F.a s) (Pi.single i 1)) Ψ)
  have k := dot_orth hc (fun a => c a ⬝ᵥ x) (fun a => c a ⬝ᵥ x)
  --> k : (∑ a, (c a ⬝ᵥ x) • c a) ⬝ᵥ ∑ a, (c a ⬝ᵥ x) • c a = (fun a => c a ⬝ᵥ x) ⬝ᵥ fun a => c a ⬝ᵥ x
  have k2 : (∑ a, (c a ⬝ᵥ x) • c a) ⬝ᵥ x = ∑ a, c a ⬝ᵥ x * c a ⬝ᵥ x := by
    simp only [sum_dotProduct, smul_dotProduct, smul_eq_mul]
  generalize ∑ a, (c a ⬝ᵥ x) • c a = y at k k2
  --> y : ι → ℝ;  k : y ⬝ᵥ y = (fun a => c a ⬝ᵥ x) ⬝ᵥ fun a => c a ⬝ᵥ x
  --> k2 : y ⬝ᵥ x = ∑ a, c a ⬝ᵥ x * c a ⬝ᵥ x
  have k3 : 0 ≤ (x - y) ⬝ᵥ (x - y) := sum_nonneg fun _ _ => mul_self_nonneg _
  rw [sub_dotProduct, dotProduct_sub, dotProduct_sub, dotProduct_comm x y] at k3
  --> k3 : 0 ≤ x ⬝ᵥ x - y ⬝ᵥ x - (y ⬝ᵥ x - y ⬝ᵥ y)
  change _ = ∑ a, c a ⬝ᵥ x * c a ⬝ᵥ x at k
  --> k : y ⬝ᵥ y = ∑ a, c a ⬝ᵥ x * c a ⬝ᵥ x
  change _ ≤ x ⬝ᵥ x
  --> ⊢ ∑ x_1, c x_1 ⬝ᵥ x * c x_1 ⬝ᵥ x ≤ x ⬝ᵥ x
  linarith

theorem CAR.Twelve.sub {F : CAR V ι} {Ψ : V} (h : F.Twelve Ψ) : (F.sub hc).Twelve Ψ :=
  ⟨h.nrm, h.n0.sub hc, fun _ _ => (h.na _ _).sub hc, fun _ _ => (h.nc _ _).sub hc⟩

theorem CAR.g2_le (h : ‖Ψ‖ = 1) (f g) : F.g2 Ψ f g f g ≤ 4 * (f ⬝ᵥ f * g ⬝ᵥ g) := by
  have k (s t) : ‖F.a t g (F.a s f Ψ)‖ ^ 2 ≤ f ⬝ᵥ f * g ⬝ᵥ g := by
    have a := F.a_le Ψ s f; rw [h] at a
    --> a : ‖((F.a s) f) Ψ‖ ^ 2 ≤ f ⬝ᵥ f * 1 ^ 2
    have b := F.a_le (F.a s f Ψ) t g
    --> b : ‖((F.a t) g) (((F.a s) f) Ψ)‖ ^ 2 ≤ g ⬝ᵥ g * ‖((F.a s) f) Ψ‖ ^ 2
    have d : 0 ≤ g ⬝ᵥ g := sum_nonneg fun _ _ => mul_self_nonneg _
    nlinarith
  simp only [CAR.g2, real_inner_self_eq_norm_sq, Fin.sum_univ_two]
  --> ⊢ ‖((F.a 0) g) (((F.a 0) f) Ψ)‖ ^ 2 + ‖((F.a 1) g) (((F.a 0) f) Ψ)‖ ^ 2 + (‖((F.a 0) g) (((F.a 1) f) Ψ)‖ ^ 2 + ‖((F.a 1) g) (((F.a 1) f) Ψ)‖ ^ 2) ≤ 4 * (f ⬝ᵥ f * g ⬝ᵥ g)
  linarith [k 0 0, k 0 1, k 1 0, k 1 1]

theorem CAR.far_le (h : ‖Ψ‖ = 1) {C : ι → Space → ℝ} (o : ONB C) (I : Finset ι) {κ : Space × Space → ℝ}
    (w : Weight κ) (p : ∀ x, 0 ≤ κ x) :
    ∑ r ∈ I ×ˢ I, ∑ s ∈ I ×ˢ I, (∫ x, tens C r x * tens C s x * κ x) * F.Gam Ψ r.1 r.2 s.1 s.2 ≤
      4 * ∫ x, (∑ a ∈ I, C a x.1 ^ 2) * (∑ a ∈ I, C a x.2 ^ 2) * κ x := by
  have i (r s) : Integrable fun x => tens C r x * tens C s x * κ x := by
    have a := o.two.rap r; have b := o.two.rap s; /-> a : Rapid (tens C r);  b : Rapid (tens C s) -/ fun_prop
  have e (x : Space × Space) : (∑ a ∈ I, C a x.1 ^ 2) * (∑ a ∈ I, C a x.2 ^ 2) * κ x = ∑ r ∈ I ×ˢ I, tens C r x * tens C r x * κ x := by
    rw [sum_mul_sum, sum_product]; simp only [sum_mul, tens]
    --> ⊢ ∑ x_1 ∈ I, ∑ i ∈ I, C x_1 x.1 ^ 2 * C i x.2 ^ 2 * κ x = ∑ x_1 ∈ I, ∑ y ∈ I, C x_1 x.1 * C y x.2 * (C x_1 x.1 * C y x.2) * κ x
    exact sum_congr rfl fun _ _ => sum_congr rfl fun _ _ => by ring
  simp only [← integral_mul_const]
  --> ⊢ ∑ x ∈ I ×ˢ I, ∑ x_1 ∈ I ×ˢ I, ∫ (a : Space × Space), tens C x a * tens C x_1 a * κ a * F.Gam Ψ x.1 x.2 x_1.1 x_1.2 ≤ …
  rw [← integral_const_mul, ← sum_product', ← integral_finset_sum _ fun _ _ => (i _ _).mul_const _]
  --> ⊢ ∫ (a : Space × Space), ∑ i ∈ (I ×ˢ I) ×ˢ I ×ˢ I, tens C i.1 a * tens C i.2 a * κ a * F.Gam Ψ i.1.1 i.1.2 i.2.1 i.2.2 ≤ ∫ (a : Space × Space), 4 * (((∑ a_1 ∈ I, C a_1 a.1 ^ 2) * ∑ a_1 ∈ I, C a_1 a.2 ^ 2) * κ a)
  refine integral_mono (integrable_finset_sum _ fun _ _ => (i _ _).mul_const _) ?_ fun x => ?_
  --> ⊢ Integrable (fun a => 4 * (((∑ a_1 ∈ I, C a_1 a.1 ^ 2) * ∑ a_1 ∈ I, C a_1 a.2 ^ 2) * κ a)) volume
  · simp only [e]; /-> ⊢ Integrable (fun a => 4 * ∑ r ∈ I ×ˢ I, tens C r a * tens C r a * κ a) volume -/ exact (integrable_finset_sum _ fun _ _ => i _ _).const_mul _
  --> x : Space × Space
  --> ⊢ ∑ i ∈ (I ×ˢ I) ×ˢ I ×ˢ I, tens C i.1 x * tens C i.2 x * κ x * F.Gam Ψ i.1.1 i.1.2 i.2.1 i.2.2 ≤ 4 * (((∑ a ∈ I, C a x.1 ^ 2) * ∑ a ∈ I, C a x.2 ^ 2) * κ x)
  have k := F.g2_le Ψ h (fun a => if a ∈ I then C a x.1 else 0) (fun a => if a ∈ I then C a x.2 else 0)
  --> k : (F.g2 Ψ (fun a => if a ∈ I then C a x.1 else 0) (fun a => if a ∈ I then C a x.2 else 0) (fun a => if a ∈ I then C a x.1 else 0) fun a => if a ∈ I then C a x.2 else 0) ≤ 4 * (((fun a => if a ∈ I then C a x.1 else 0) ⬝ᵥ fun a => if a ∈ I then C a x.1 else 0) * (fun a => if a ∈ I then C a x.2 else 0) ⬝ᵥ fun a => if a ∈ I then C a x.2 else 0)
  have m (q : ι × ι) : (if q.1 ∈ I then C q.1 x.1 else 0) * (if q.2 ∈ I then C q.2 x.2 else 0) = if q ∈ I ×ˢ I then tens C q x else 0 := by
    simp only [mem_product, tens, ite_zero_mul_ite_zero]
  rw [F.g2_both] at k
  --> k : ∑ p, ((if p.1 ∈ I then C p.1 x.1 else 0) * if p.2 ∈ I then C p.2 x.2 else 0) * ∑ q, ((if q.1 ∈ I then C q.1 x.1 else 0) * if q.2 ∈ I then C q.2 x.2 else 0) * F.Gam Ψ p.1 p.2 q.1 q.2 ≤ …
  simp only [m] at k
  --> k : ∑ x_1, (if x_1 ∈ I ×ˢ I then tens C x_1 x else 0) * ∑ x_2, (if x_2 ∈ I ×ˢ I then tens C x_2 x else 0) * F.Gam Ψ x_1.1 x_1.2 x_2.1 x_2.2 ≤ …
  simp only [dotProduct, ite_zero_mul_ite_zero, and_self] at k
  --> k : … ≤ 4 * ((∑ x_1, if x_1 ∈ I then C x_1 x.1 * C x_1 x.1 else 0) * ∑ x_1, if x_1 ∈ I then C x_1 x.2 * C x_1 x.2 else 0)
  simp only [ite_mul, zero_mul, sum_ite_mem, univ_inter, ← sq] at k
  --> k : ∑ x_1 ∈ I ×ˢ I, tens C x_1 x * ∑ x_2 ∈ I ×ˢ I, tens C x_2 x * F.Gam Ψ x_1.1 x_1.2 x_2.1 x_2.2 ≤ 4 * ((∑ x_1 ∈ I, C x_1 x.1 ^ 2) * ∑ x_1 ∈ I, C x_1 x.2 ^ 2)
  refine le_trans (le_of_eq ?_) ((mul_le_mul_of_nonneg_right k (p x)).trans_eq (by ring))
  --> ⊢ … = (∑ x_1 ∈ I ×ˢ I, tens C x_1 x * ∑ x_2 ∈ I ×ˢ I, tens C x_2 x * F.Gam Ψ x_1.1 x_1.2 x_2.1 x_2.2) * κ x
  beta_reduce; rw [sum_product]; simp only [sum_mul, mul_sum]
  --> ⊢ ∑ x_1 ∈ I ×ˢ I, ∑ x_2 ∈ I ×ˢ I, tens C x_1 x * tens C x_2 x * κ x * F.Gam Ψ x_1.1 x_1.2 x_2.1 x_2.2 = ∑ x_1 ∈ I ×ˢ I, ∑ i ∈ I ×ˢ I, tens C x_1 x * (tens C i x * F.Gam Ψ x_1.1 x_1.2 i.1 i.2) * κ x
  exact sum_congr rfl fun _ _ => sum_congr rfl fun _ _ => by ring
end

section
variable {ι α μ : Type*} [Fintype ι] [DecidableEq ι] [Fintype α] [DecidableEq α] [Fintype μ] {e : ι → Space → ℝ}

def el (k : ℝ → ℝ) (f f' g g' : Space → ℝ) : ℝ := ∫ x : Space × Space, f x.1 * f' x.2 * (g x.1 * g' x.2) * k ‖x.1 - x.2‖

theorem el_swap (k f f' g g') : el k f f' g g' = el k f' f g' g := by
  unfold el; rw [← int_sw]; congr 1; ext x; simp only [norm_sub_rev x.2]; /-> x : Space × Space  ⊢ f x.2 * f' x.1 * (g x.2 * g' x.1) * k ‖x.1 - x.2‖ = f' x.1 * f x.2 * (g' x.1 * g x.2) * k ‖x.1 - x.2‖ -/ ring

theorem el_comm (k f f' g g') : el k f f' g g' = el k g g' f f' := by
  unfold el; congr 1; ext x; /-> x : Space × Space  ⊢ f x.1 * f' x.2 * (g x.1 * g' x.2) * k ‖x.1 - x.2‖ = g x.1 * g' x.2 * (f x.1 * f' x.2) * k ‖x.1 - x.2‖ -/ ring

theorem tens_lc (v v' : ι → ℝ) (x : Space × Space) :
    lc univ e v x.1 * lc univ e v' x.2 = lc univ (tens e) (fun q => v q.1 * v' q.2) x := by
  simp only [lc, tens, sum_mul_sum, Fintype.sum_prod_type]
  --> ⊢ ∑ i, ∑ j, v i * e i x.1 * (v' j * e j x.2) = ∑ x_1, ∑ x_2, v x_1 * v' x_2 * (e x_1 x.1 * e x_2 x.2)
  exact sum_congr rfl fun _ _ => sum_congr rfl fun _ _ => by ring

theorem weightV : Weight fun x : Space × Space => ‖x.1 - x.2‖⁻¹ := by fun_prop

def Veff (I : Finset α) (Vt V R W Y : α → α → α → α → ℝ) (p q r s : α) : ℝ :=
  (if r ∈ I ∧ s ∈ I then 1 else 0) * Vt p q r s +
  (if (p ∈ I ∧ q ∈ I) ∧ r ∈ I ∧ s ∈ I then -1 else 0) * (2⁻¹ * V p q r s + W p q r s) +
  (if (p ∈ I ∧ q ∈ I) ∨ r ∈ I ∧ s ∈ I then 0 else 1) *
    (Y r s p q + -2⁻¹ * ∑ u, ∑ v, (∑ u', ∑ v', Y p q u' v' * R u v u' v') * Y r s u v)

theorem eff (h : ONB e) {w : Space → ℝ} {wp : ι → ℝ} (st : Step e w wp) (μ0 : ℝ) (hl : ι → ι → ℝ)
    (h1 : ∀ u, Test u → ∑ p, ∑ q, hl p q * (cf e u p * cf e u q) + ((∫ x, w x * u x ^ 2) + ∑ p, -wp p * (cf e u p * cf e u p)) + μ0 * ∫ x, u x ^ 2 ≤ form₁ (fun x => -28 / ‖x‖) u u)
    (c ct : α → ι → ℝ) (hc : ∀ a b, c a ⬝ᵥ c b = if a = b then 1 else 0) (I : Finset α)
    (C Ct : α → Space → ℝ) (hC : ∀ a, C a = lc univ e (c a)) (hCt : ∀ a, Ct a = lc univ e (ct a))
    (Vt : Space × Space → ℝ) (sV : Slow Vt) (far : ℝ)
    (sp : ∀ r ∈ I ×ˢ I, ∃ v, ∀ᵐ x, tens C r x * Vt x = lc univ (tens e) v x)
    (hf : ∫ x : Space × Space, (∑ a ∈ I, C a x.1 ^ 2) * (∑ a ∈ I, C a x.2 ^ 2) * ((‖x.1 - x.2‖⁻¹ - Vt x) ^ 2 / min (w x.1) (w x.2)) ≤ far)
    (g : α × α → ι → ι → ℝ) (hg : ∀ x p q, g x p q = el (·⁻¹) (e p) (e q) (C x.1) (C x.2))
    (m : μ → ι → ℝ) (hin : α → α → ℝ) (a1 a2 : α → ℝ) (ao cc : ℝ) (Wh Y : α → α → α → α → ℝ) (d : α × α → ℝ)
    (ho : ∀ x z : ι → ℝ, ∑ a, ∑ b, hin a b * (c a ⬝ᵥ x * c b ⬝ᵥ x) + ao * cc * ∑ p, (CAR.oo c ct p ⬝ᵥ x * CAR.oo c ct p ⬝ᵥ x) ≤ ∑ p, ∑ q, hl p q * (x p * x q) + 2 * ∑ p, CAR.oo c ct p ⬝ᵥ x * z p + ∑ j, (m j ⬝ᵥ z) ^ 2)
    (p1 : ∀ a, 0 ≤ a1 a ∧ 0 ≤ a2 a ∧ 0 < a1 a + a2 a) (po : 0 < ao) (pd : ∀ x ∈ I ×ˢ I, 0 ≤ d x) (hd : 4 * ∑ x ∈ I ×ˢ I, d x ≤ cc)
    (gh : μ → α × α → ι → ℝ) (hgh : gh = fun j x => CAR.half c ct (∑ p, m j p • g x p))
    (h2 : ∀ z, CAR.W0 (I ×ˢ I) gh z + (2 * ∑ a, a1 a) * (CAR.W1 (I ×ˢ I) ct (fun a => a1 a + a2 a) gh z + ao⁻¹ * CAR.W0 (I ×ˢ I) gh z) ≤ ∑ x ∈ I ×ˢ I, ∑ y ∈ I ×ˢ I, Wh x.1 x.2 y.1 y.2 * (z x * z y))
    (h3 : ∀ z, CAR.W1 (I ×ˢ I) ct (fun a => a1 a + a2 a) gh z + ao⁻¹ * CAR.W0 (I ×ˢ I) gh z ≤ ∑ x ∈ I ×ˢ I, d x * (z x * z x))
    (E : ℝ) (H : ∀ (F : CAR Fock α) Ψ, F.Twelve Ψ → E + 22 * far - 12 * μ0 ≤
      ∑ p, ∑ q, (hin p q - if p = q then cc * a2 p else 0) * F.gam Ψ p q +
      ∑ p, ∑ q, ∑ r, ∑ s, Veff I (fun p q r s => el (·⁻¹) (Ct p) (Ct q) (C r) (C s)) (fun p q r s => el (·⁻¹) (C p) (C q) (C r) (C s))
        (fun p q r s => el (fun r => r) (C p) (C q) (C r) (C s)) Wh Y p q r s * F.Gam Ψ p q r s) : Claim E := by
  have oC : ONB C := by
    refine ⟨fun a => hC a ▸ rapid_lc h.rap _ _, fun a b => ?_⟩
    --> a b : α  ⊢ ∫ (x : Space), C a x * C b x = if a = b then 1 else 0
    rw [hC, hC, int_lc h.rap (rapid_lc h.rap _ _).weight, ← hc]; /-> ⊢ ∑ p, c a p * cf e (lc univ e (c b)) p = c a ⬝ᵥ c b -/ simp [h.cf_lc, dotProduct]
  set J := I ×ˢ I with hJ
  let κ : Space × Space → ℝ := fun x => (‖x.1 - x.2‖⁻¹ - Vt x) ^ 2 / min (w x.1) (w x.2)
  have pω (x : Space × Space) : 1 ≤ min (w x.1) (w x.2) := le_min (st.one _) (st.one _)
  have wκ : Weight κ := by
    have a := st.slow2 (fun a b => (max (min a b) 1)⁻¹) (Continuous.inv₀ (by fun_prop) fun _ => by positivity)
    --> a : Slow fun x => (max (min (w x.1) (w x.2)) 1)⁻¹
    simp only [max_eq_left (pω _)] at a
    --> a : Slow fun x => (min (w x.1) (w x.2))⁻¹
    have b : Weight fun x : Space × Space => (‖x.1 - x.2‖⁻¹ - Vt x) ^ 2 := by
      have b : Weight fun x : Space × Space => 1 / ‖x.1 - x.2‖ ^ 2 := by fun_prop
      convert (b.sub ((weightV.mul_slow sV).const_mul 2)).add (sV.mul sV).weight using 2
      --> x✝ : Space × Space
      --> ⊢ (‖x✝.1 - x✝.2‖⁻¹ - Vt x✝) ^ 2 = 1 / ‖x✝.1 - x✝.2‖ ^ 2 - 2 * (‖x✝.1 - x✝.2‖⁻¹ * Vt x✝) + Vt x✝ * Vt x✝
      ring
    exact b.mul_slow a
  let T : α × α → ι × ι → ℝ := fun r q => c r.1 q.1 * c r.2 q.2
  let Fa : α × α → α × α → ℝ := fun r s => ∫ x, tens C r x * tens C s x * κ x
  let V0 : α × α → α × α → ℝ := fun r s => ∫ x, tens C r x * tens C s x * ‖x.1 - x.2‖⁻¹
  let Y' : α × α → α × α → ℝ := fun r s => Y s.1 s.2 r.1 r.2
  let Ye : α × α → α × α → ℝ := fun a b => 2 * Y' a b - ∑ c, ∑ d, Y' c a * (∫ x, tens C c x * tens C d x * ‖x.1 - x.2‖) * Y' d b
  let Q (s : Finset (α × α)) (X : α × α → α × α → ℝ) (p q : ι × ι) : ℝ := ∑ a ∈ s, ∑ b ∈ s, X a b * (T a p * T b q)
  let A (p q : ι × ι) : ℝ := 2 * (∑ r ∈ J, g r p.1 p.2 * T r q) + Q Jᶜ Ye p q - Q J V0 p q - 11 * Q J Fa p q
  have hA (G : ι × ι → ι × ι → ℝ) (G1 : ι × ι → α × α → ℝ) (G2 : α × α → α × α → ℝ)
      (e1 : ∀ p r, G1 p r = ∑ q, T r q * G p q) (e2 : ∀ a b, G2 a b = ∑ p, T a p * ∑ q, T b q * G p q) :
      ∑ p, ∑ q, A p q * G p q = 2 * ∑ p, ∑ r ∈ J, g r p.1 p.2 * G1 p r + ∑ a ∈ Jᶜ, ∑ b ∈ Jᶜ, Ye a b * G2 a b
        - ∑ a ∈ J, ∑ b ∈ J, V0 a b * G2 a b - 11 * ∑ a ∈ J, ∑ b ∈ J, Fa a b * G2 a b := by
    have k (s X) : ∑ p, ∑ q, Q s X p q * G p q = ∑ a ∈ s, ∑ b ∈ s, X a b * G2 a b := by
      simp only [Q, e2, sum_mul, mul_sum, sum_comm (s := (univ : Finset (ι × ι))) (t := s), mul_assoc]
    simp only [A, sub_mul, add_mul, sum_sub_distrib, sum_add_distrib, mul_assoc, ← mul_sum, k]
    --> ⊢ 2 * ∑ i, ∑ i_1, (∑ r ∈ J, g r i.1 i.2 * T r i_1) * G i i_1 + ∑ a ∈ Jᶜ, ∑ b ∈ Jᶜ, Ye a b * G2 a b - ∑ a ∈ J, ∑ b ∈ J, V0 a b * G2 a b - … = 2 * ∑ p, ∑ r ∈ J, g r p.1 p.2 * G1 p r + ∑ a ∈ Jᶜ, ∑ b ∈ Jᶜ, Ye a b * G2 a b - ∑ a ∈ J, ∑ b ∈ J, V0 a b * G2 a b - 11 * ∑ a ∈ J, ∑ b ∈ J, Fa a b * G2 a b
    congr 4; refine sum_congr rfl fun p _ => ?_
    --> p : ι × ι;  x✝ : p ∈ univ
    --> ⊢ ∑ i, (∑ r ∈ J, g r p.1 p.2 * T r i) * G p i = ∑ r ∈ J, g r p.1 p.2 * G1 p r
    simp only [e1, sum_mul, mul_sum, mul_assoc]; /-> ⊢ ∑ x, ∑ x_1 ∈ J, g x_1 p.1 p.2 * (T x_1 x * G p x) = ∑ x ∈ J, ∑ i, g x p.1 p.2 * (T x i * G p i) -/ exact sum_comm
  refine reduce h st μ0 hl A h1 (fun U hU => ?_) E fun F Ψ tw => ?_
  --> U : Space × Space → ℝ;  hU : Rapid U
  --> ⊢ ∑ p, ∑ q, A p q * (cf (tens e) U p * cf (tens e) U q) ≤ (∫ (x : Space × Space), ‖x.1 - x.2‖⁻¹ * U x ^ 2) + 11⁻¹ * (resv e w wp U + resv e w wp fun p => U (p.2, p.1))
  · have cU (r) : cf (tens C) U r = ∑ q, T r q * cf (tens e) U q := by
      rw [← int_lc h.two.rap hU.weight]; simp only [cf, T, ← tens_lc, ← hC]; /-> ⊢ ∫ (x : Space × Space), tens C r x * U x = ∫ (x : Space × Space), C r.1 x.1 * C r.2 x.2 * U x -/ rfl
    rw [hA _ (fun p r => cf (tens e) U p * cf (tens C) U r) (fun a b => cf (tens C) U a * cf (tens C) U b)
      (fun p r => by simp only [cU, mul_sum, mul_left_comm]) (fun a b => by
        --> a b : α × α
        --> ⊢ cf (tens C) U a * cf (tens C) U b = ∑ p, T a p * ∑ q, T b q * (cf (tens e) U p * cf (tens e) U q)
        rw [cU a, cU b, sum_mul_sum]; simp only [mul_sum]
        --> ⊢ ∑ i, ∑ j, T a i * cf (tens e) U i * (T b j * cf (tens e) U j) = ∑ x, ∑ i, T a x * (T b i * (cf (tens e) U x * cf (tens e) U i))
        exact sum_congr rfl fun _ _ => sum_congr rfl fun _ _ => by ring)]
    --> ⊢ 2 * ∑ p, ∑ r ∈ J, g r p.1 p.2 * (cf (tens e) U p * cf (tens C) U r) + ∑ a ∈ Jᶜ, ∑ b ∈ Jᶜ, Ye a b * (cf (tens C) U a * cf (tens C) U b) - ∑ a ∈ J, ∑ b ∈ J, V0 a b * (cf (tens C) U a * cf (tens C) U b) - 11 * ∑ a ∈ J, ∑ b ∈ J, Fa a b * (cf (tens C) U a * cf (tens C) U b) ≤ …
    have pR : ∀ᵐ x : Space × Space, 0 < ‖x.1 - x.2‖ := by
      refine (Measure.ae_prod_iff_ae_ae (measurableSet_lt (by fun_prop) (by fun_prop))).2 (.of_forall fun x => ?_)
      --> x : Space  ⊢ ∀ᵐ (y : Space), 0 < ‖(x, y).1 - (x, y).2‖
      filter_upwards [Measure.ae_ne volume x] with y hy using norm_pos_iff.2 (sub_ne_zero.2 hy.symm)
    have b := h.two.bazley oC.two J Y' (R := fun x => ‖x.1 - x.2‖) (ω := fun x => min (w x.1) (w x.2)) hU (by fun_prop) weightV wκ
      (st.slow2 min (by fun_prop)).weight sV.weight pR (fun x => one_pos.trans_le (pω x)) sp
    have k := st.key h hU
    --> k : ∫ (x : Space × Space), min (w x.1) (w x.2) * (U x - lc univ (tens e) (cf (tens e) U) x) ^ 2 ≤ resv e w wp U + resv e w wp fun p => U (p.2, p.1)
    have eg (r p) : (∫ x, tens e p x * tens C r x * ‖x.1 - x.2‖⁻¹) = g r p.1 p.2 := (hg ..).symm
    simp only [eg] at b
    simp only [Ye, V0, Fa, κ]; linarith
  --> F : CAR Fock ι;  Ψ : Fock;  tw : F.Twelve Ψ
  --> ⊢ E ≤ 12 * μ0 + ∑ p, ∑ q, hl p q * F.g1 Ψ (Pi.single p 1) (Pi.single q 1) + (∑ p, ∑ q, A p q * F.g2 Ψ (Pi.single p.1 1) (Pi.single p.2 1) (Pi.single q.1 1) (Pi.single q.2 1)) / 2
  · let G2 (a b : α × α) := F.g2 Ψ (c a.1) (c a.2) (c b.1) (c b.2)
    rw [hA _ (fun p r => F.g2 Ψ (Pi.single p.1 1) (Pi.single p.2 1) (c r.1) (c r.2)) G2 (fun _ _ => F.g2_right ..) (fun _ _ => F.g2_both ..)]
    --> ⊢ E ≤ … + (2 * ∑ p, ∑ r ∈ J, g r p.1 p.2 * F.g2 Ψ (Pi.single p.1 1) (Pi.single p.2 1) (c r.1) (c r.2) + ∑ a ∈ Jᶜ, ∑ b ∈ Jᶜ, Ye a b * G2 a b - ∑ a ∈ J, ∑ b ∈ J, V0 a b * G2 a b - 11 * ∑ a ∈ J, ∑ b ∈ J, Fa a b * G2 a b) / 2
    have s1 (p q) : (F.sub hc).gam Ψ p q = F.g1 Ψ (c p) (c q) := by simp only [CAR.gam, CAR.g1, CAR.sub_a]
    have s2 (p q r s) : (F.sub hc).Gam Ψ p q r s = F.g2 Ψ (c p) (c q) (c r) (c s) := by simp only [CAR.Gam, CAR.g2, CAR.sub_a]
    have k1 := (F.sub hc).far_le Ψ tw.nrm oC I wκ fun x => div_nonneg (sq_nonneg _) (zero_le_one.trans (pω x))
    --> k1 : ∑ r ∈ I ×ˢ I, ∑ s ∈ I ×ˢ I, (∫ (x : Space × Space), tens C r x * tens C s x * κ x) * (F.sub hc).Gam Ψ r.1 r.2 s.1 s.2 ≤ 4 * ∫ (x : Space × Space), ((∑ a ∈ I, C a x.1 ^ 2) * ∑ a ∈ I, C a x.2 ^ 2) * κ x
    have k2 := F.couple Ψ c J ct g (fun x hx => by simpa [J, and_comm] using hx) fun x p q => by rw [hg, hg, el_swap]; /-> x : α × α;  p q : ι  ⊢ el (fun x => x⁻¹) (e p) (e q) (C x.swap.2) (C x.swap.1) = el (fun x => x⁻¹) (e p) (e q) (C x.1) (C x.2) -/ rfl
    --> k2 : ∑ x ∈ J, ∑ p, ∑ q, g x p q * F.g2 Ψ (Pi.single p 1) (Pi.single q 1) (c x.1) (c x.2) = ∑ x ∈ J, ∑ a, ∑ b, (∑ p, ∑ q, ct a p * ct b q * g x p q) * F.g2 Ψ (c a) (c b) (c x.1) (c x.2) + 2 * ∑ x ∈ J, ∑ p, F.g2 Ψ (CAR.oo c ct p) (CAR.half c ct (g x p)) (c x.1) (c x.2)
    have k3 := F.outer Ψ c J ct g m hl hin _ ho
    --> k3 : ∑ a, ∑ b, hin a b * F.g1 Ψ (c a) (c b) + ao * cc * ∑ p, F.g1 Ψ (CAR.oo c ct p) (CAR.oo c ct p) ≤ ∑ p, ∑ q, hl p q * F.g1 Ψ (Pi.single p 1) (Pi.single q 1) + 2 * ∑ x ∈ J, ∑ p, F.g2 Ψ (CAR.oo c ct p) (CAR.half c ct (g x p)) (c x.1) (c x.2) + ∑ j, ∑ s, ‖∑ t, ∑ x ∈ J, ((F.c t) (CAR.half c ct (∑ p, m j p • g x p))) (((F.a t) (c x.2)) (((F.a s) (c x.1)) Ψ))‖ ^ 2
    have k4 := F.Z_total Ψ c J ct gh a1 a2 ao cc (fun x y => Wh x.1 x.2 y.1 y.2) d (fun a => by simp [hc]) p1 po pd hd h2 h3
    --> k4 : ∑ j, ∑ s, ‖∑ t, ∑ x ∈ J, ((F.c t) (gh j x)) (((F.a t) (c x.2)) (((F.a s) (c x.1)) Ψ))‖ ^ 2 ≤ ∑ x ∈ J, ∑ y ∈ J, Wh x.1 x.2 y.1 y.2 * F.g2 Ψ (c x.1) (c x.2) (c y.1) (c y.2) + cc * ∑ a, a2 a * F.g1 Ψ (c a) (c a) + ao * cc * ∑ p, F.g1 Ψ (CAR.oo c ct p) (CAR.oo c ct p)
    have k5 := H _ Ψ (tw.sub hc)
    --> k5 : E + 22 * far - 12 * μ0 ≤ ∑ p, ∑ q, (hin p q - if p = q then cc * a2 p else 0) * (F.sub hc).gam Ψ p q + ∑ p, ∑ q, ∑ r, ∑ s, Veff I (fun p q r s => el (fun x => x⁻¹) (Ct p) (Ct q) (C r) (C s)) (fun p q r s => el (fun x => x⁻¹) (C p) (C q) (C r) (C s)) (fun p q r s => el (fun r => r) (C p) (C q) (C r) (C s)) Wh Y p q r s * (F.sub hc).Gam Ψ p q r s
    have eV (x : α × α) (a b) : ∑ p, ∑ q, ct a p * ct b q * g x p q = el (·⁻¹) (Ct a) (Ct b) (C x.1) (C x.2) := by
      have := int_lc h.two.rap (weightV.slow_mul (oC.two.rap x).slow) univ fun q => ct a q.1 * ct b q.2
      --> this : ∫ (x_1 : Space × Space), lc univ (tens e) (fun q => ct a q.1 * ct b q.2) x_1 * (tens C x x_1 * ‖x_1.1 - x_1.2‖⁻¹) = ∑ p, ct a p.1 * ct b p.2 * cf (tens e) (fun x_1 => tens C x x_1 * ‖x_1.1 - x_1.2‖⁻¹) p
      simp only [← tens_lc, ← hCt, cf, Fintype.sum_prod_type] at this
      --> this : ∫ (x_1 : Space × Space), Ct a x_1.1 * Ct b x_1.2 * (tens C x x_1 * ‖x_1.1 - x_1.2‖⁻¹) = ∑ x_1, ∑ x_2, ct a x_1 * ct b x_2 * ∫ (x_3 : Space × Space), tens e (x_1, x_2) x_3 * (tens C x x_3 * ‖x_3.1 - x_3.2‖⁻¹)
      simpa only [hg, el, tens, mul_assoc] using this.symm
    simp only [eV] at k2
    --> k2 : … = ∑ x ∈ J, ∑ x_1, ∑ x_2, el (fun x => x⁻¹) (Ct x_1) (Ct x_2) (C x.1) (C x.2) * F.g2 Ψ (c x_1) (c x_2) (c x.1) (c x.2) + …
    simp only [s1, s2, hgh] at k1 k4 k5
    --> k1 : ∑ x ∈ I ×ˢ I, ∑ x_1 ∈ I ×ˢ I, (∫ (x_2 : Space × Space), tens C x x_2 * tens C x_1 x_2 * κ x_2) * F.g2 Ψ (c x.1) (c x.2) (c x_1.1) (c x_1.2) ≤ …
    --> k4 : ∑ x, ∑ x_1, ‖∑ x_2, ∑ x_3 ∈ J, ((F.c x_2) (CAR.half c ct (∑ p, m x p • g x_3 p))) (((F.a x_2) (c x_3.2)) (((F.a x_1) (c x_3.1)) Ψ))‖ ^ 2 ≤ …
    --> k5 : E + 22 * far - 12 * μ0 ≤ ∑ x, ∑ x_1, (hin x x_1 - if x = x_1 then cc * a2 x else 0) * F.g1 Ψ (c x) (c x_1) + ∑ x, ∑ x_1, ∑ x_2, ∑ x_3, Veff I … … … Wh Y x x_1 x_2 x_3 * F.g2 Ψ (c x) (c x_1) (c x_2) (c x_3)
    have e1 : ∑ p, ∑ q, (hin p q - if p = q then cc * a2 p else 0) * F.g1 Ψ (c p) (c q) =
        ∑ p, ∑ q, hin p q * F.g1 Ψ (c p) (c q) - cc * ∑ a, a2 a * F.g1 Ψ (c a) (c a) := by
      simp [sub_mul, mul_sum, mul_assoc]
    have e3 : ∑ p : ι × ι, ∑ r ∈ J, g r p.1 p.2 * F.g2 Ψ (Pi.single p.1 1) (Pi.single p.2 1) (c r.1) (c r.2) =
        ∑ r ∈ J, ∑ p, ∑ q, g r p q * F.g2 Ψ (Pi.single p 1) (Pi.single q 1) (c r.1) (c r.2) := by
      rw [sum_comm]; /-> ⊢ ∑ y ∈ J, ∑ x, g y x.1 x.2 * F.g2 Ψ (Pi.single x.1 1) (Pi.single x.2 1) (c y.1) (c y.2) = … -/ simp only [Fintype.sum_prod_type]
    have e2 : ∑ x : α × α, ∑ y : α × α, Veff I (fun p q r s => el (·⁻¹) (Ct p) (Ct q) (C r) (C s)) (fun p q r s => el (·⁻¹) (C p) (C q) (C r) (C s))
        (fun p q r s => el (fun r => r) (C p) (C q) (C r) (C s)) Wh Y x.1 x.2 y.1 y.2 * G2 x y =
        ∑ y ∈ J, ∑ x : α × α, el (·⁻¹) (Ct x.1) (Ct x.2) (C y.1) (C y.2) * G2 x y - 2⁻¹ * ∑ a ∈ J, ∑ b ∈ J, V0 a b * G2 a b
        - ∑ x ∈ J, ∑ y ∈ J, Wh x.1 x.2 y.1 y.2 * G2 x y + 2⁻¹ * ∑ a ∈ Jᶜ, ∑ b ∈ Jᶜ, Ye a b * G2 a b := by
      have k (s t : Finset (α × α)) (f : α × α → α × α → ℝ) : ∑ x ∈ s, ∑ y ∈ t, f x y = ∑ x, ∑ y, if x ∈ s then if y ∈ t then f x y else 0 else 0 := by
        simp only [sum_ite_irrel, sum_const_zero, sum_ite_mem, univ_inter]
      rw [sum_comm (s := J) (t := univ), k univ J, k J J, k J J, k Jᶜ Jᶜ]
      --> ⊢ … = (((∑ x, ∑ y, if x ∈ univ then if y ∈ J then … else 0 else 0) - 2⁻¹ * ∑ x, ∑ y, if x ∈ J then if y ∈ J then V0 x y * G2 x y else 0 else 0) - ∑ x, ∑ y, if x ∈ J then if y ∈ J then Wh x.1 x.2 y.1 y.2 * G2 x y else 0 else 0) + 2⁻¹ * ∑ x, ∑ y, if x ∈ Jᶜ then if y ∈ Jᶜ then Ye x y * G2 x y else 0 else 0
      simp only [mul_sum, ← sum_sub_distrib, ← sum_add_distrib]
      --> ⊢ … = ∑ x, ∑ x_1, ((((if x ∈ univ then if x_1 ∈ J then el (fun x => x⁻¹) (Ct x.1) (Ct x.2) (C x_1.1) (C x_1.2) * G2 x x_1 else 0 else 0) - 2⁻¹ * if x ∈ J then if x_1 ∈ J then V0 x x_1 * G2 x x_1 else 0 else 0) - if x ∈ J then if x_1 ∈ J then Wh x.1 x.2 x_1.1 x_1.2 * G2 x x_1 else 0 else 0) + 2⁻¹ * if x ∈ Jᶜ then if x_1 ∈ Jᶜ then Ye x x_1 * G2 x x_1 else 0 else 0)
      refine sum_congr rfl fun x _ => sum_congr rfl fun y _ => ?_
      --> x : α × α;  x✝¹ : x ∈ univ;  y : α × α;  x✝ : y ∈ univ
      --> ⊢ … = (((if x ∈ univ then if y ∈ J then el (fun x => x⁻¹) (Ct x.1) (Ct x.2) (C y.1) (C y.2) * G2 x y else 0 else 0) - 2⁻¹ * if x ∈ J then if y ∈ J then V0 x y * G2 x y else 0 else 0) - if x ∈ J then if y ∈ J then Wh x.1 x.2 y.1 y.2 * G2 x y else 0 else 0) + 2⁻¹ * if x ∈ Jᶜ then if y ∈ Jᶜ then Ye x y * G2 x y else 0 else 0
      have ey : Ye x y = 2 * Y y.1 y.2 x.1 x.2 - ∑ u : α × α, (∑ v : α × α, Y x.1 x.2 v.1 v.2 * el (fun r => r) (C u.1) (C u.2) (C v.1) (C v.2)) * Y y.1 y.2 u.1 u.2 := by
        simp only [Ye, sum_mul]; rw [sum_comm]; congr 1
        --> ⊢ ∑ y_1, ∑ x_1, (Y' x_1 x * ∫ (x : Space × Space), tens C x_1 x * tens C y_1 x * ‖x.1 - x.2‖) * Y' y_1 y = ∑ x_1, ∑ i, Y x.1 x.2 i.1 i.2 * el (fun r => r) (C x_1.1) (C x_1.2) (C i.1) (C i.2) * Y y.1 y.2 x_1.1 x_1.2
        refine sum_congr rfl fun _ _ => sum_congr rfl fun _ _ => ?_
        --> x✝² : x✝³ ∈ univ;  x✝ : x✝¹ ∈ univ
        --> ⊢ (Y' x✝¹ x * ∫ (x : Space × Space), tens C x✝¹ x * tens C x✝³ x * ‖x.1 - x.2‖) * Y' x✝³ y = Y x.1 x.2 x✝¹.1 x✝¹.2 * el (fun r => r) (C x✝³.1) (C x✝³.2) (C x✝¹.1) (C x✝¹.2) * Y y.1 y.2 x✝³.1 x✝³.2
        rw [el_comm]; /-> ⊢ … = Y x.1 x.2 x✝¹.1 x✝¹.2 * el (fun r => r) (C x✝¹.1) (C x✝¹.2) (C x✝³.1) (C x✝³.2) * Y y.1 y.2 x✝³.1 x✝³.2 -/ rfl
      have mj (x : α × α) : x.1 ∈ I ∧ x.2 ∈ I ↔ x ∈ J := mem_product.symm
      rw [ey, show V0 x y = el (·⁻¹) (C x.1) (C x.2) (C y.1) (C y.2) from rfl]
      --> ⊢ … = ((… - 2⁻¹ * if x ∈ J then if y ∈ J then el (fun x => x⁻¹) (C x.1) (C x.2) (C y.1) (C y.2) * G2 x y else 0 else 0) - …) + 2⁻¹ * if x ∈ Jᶜ then if y ∈ Jᶜ then (2 * Y y.1 y.2 x.1 x.2 - ∑ u, (∑ v, Y x.1 x.2 v.1 v.2 * el (fun r => r) (C u.1) (C u.2) (C v.1) (C v.2)) * Y y.1 y.2 u.1 u.2) * G2 x y else 0 else 0
      simp only [Veff, mj, Fintype.sum_prod_type, mem_compl]
      by_cases a : x ∈ J <;> by_cases b : y ∈ J <;> simp only [a, b, mem_univ, if_true, if_false, not_true, not_false_iff, and_self, or_self, and_true, and_false, or_true, or_false] <;> ring
    simp only [Fintype.sum_prod_type, G2] at e2
    rw [e1, e2] at k5
    rw [e3]; simp only [G2, Fa]
    --> ⊢ E ≤ … + (2 * ∑ r ∈ J, ∑ p, ∑ q, g r p q * F.g2 Ψ (Pi.single p 1) (Pi.single q 1) (c r.1) (c r.2) + ∑ x ∈ Jᶜ, ∑ x_1 ∈ Jᶜ, Ye x x_1 * F.g2 Ψ (c x.1) (c x.2) (c x_1.1) (c x_1.2) - ∑ x ∈ J, ∑ x_1 ∈ J, V0 x x_1 * F.g2 Ψ (c x.1) (c x.2) (c x_1.1) (c x_1.2) - 11 * ∑ x ∈ J, ∑ x_1 ∈ J, (∫ (x_2 : Space × Space), tens C x x_2 * tens C x_1 x_2 * κ x_2) * F.g2 Ψ (c x.1) (c x.2) (c x_1.1) (c x_1.2)) / 2
    change ∫ x : Space × Space, _ * κ x ≤ far at hf
    --> hf : ∫ (x : Space × Space), ((∑ a ∈ I, C a x.1 ^ 2) * ∑ a ∈ I, C a x.2 ^ 2) * κ x ≤ far
    linarith
end
end Ni
end
end

-- Module Wn
def Wn.Facts : Prop :=
  (∀ «l» : ℕ, «l» < (89 : ℕ) → (Numerics.psd (816 : ℕ) fun «i» «j» : ℕ => (Numerics.«Bm» «l» «i» «j»))) ∧
  (∀ «l» : ℕ, «l» < (89 : ℕ) → (∀ «k» : ℕ, «k» < (89 : ℕ) → (∀ «r» : ℕ, «r» < (5 : ℕ) → (∀ «s» : ℕ, «s» < (5 : ℕ) → (∀ «K» : ℕ, «K» < (90 : ℕ) → ((∑ «c» ∈ Finset.range … (the rest restates the numerics in Lean)
section
noncomputable section
namespace Ni
open QM Real Finset Numerics

theorem sum_r01 (P : Prop) [Decidable P] (x : ℝ) : ∑ _i ∈ range (if P then 1 else 0), x = if P then x else 0 := by split_ifs <;> simp
theorem push_key {ι : Type*} (s : Finset ι) (k : ι → ℕ) {n : ℕ} (h : ∀ x ∈ s, k x < n) (z : ι → ℝ) :
    ∃ Z : ℕ → ℝ, (∀ f : ℕ → ℝ, ∑ x ∈ s, f (k x) * z x = ∑ i ∈ range n, f i * Z i) ∧
      ∀ f : ℕ → ℕ → ℝ, ∑ x ∈ s, ∑ y ∈ s, f (k x) (k y) * (z x * z y) = ∑ i ∈ range n, ∑ j ∈ range n, f i j * (Z i * Z j) := by
  obtain ⟨Z, a⟩ : ∃ Z : ℕ → ℝ, ∀ f : ℕ → ℝ, ∑ x ∈ s, f (k x) * z x = ∑ i ∈ range n, f i * Z i :=
    ⟨fun i => ∑ x ∈ s, if k x = i then z x else 0, fun f => by
      --> f : ℕ → ℝ
      --> ⊢ ∑ x ∈ s, f (k x) * z x = ∑ i ∈ range n, f i * (fun i => ∑ x ∈ s, if k x = i then z x else 0) i
      simp only [mul_sum]; rw [sum_comm]; /-> ⊢ ∑ x ∈ s, f (k x) * z x = ∑ y ∈ s, ∑ x ∈ range n, f x * if k y = x then z y else 0 -/ exact sum_congr rfl fun x hx => by simp [h x hx]⟩
  refine ⟨Z, a, fun f => ?_⟩
  --> f : ℕ → ℕ → ℝ
  have e (u v w : ℝ) : u * (v * w) = u * w * v := by ring
  simp only [e, ← sum_mul, a (f _)]; /-> ⊢ ∑ x ∈ s, (∑ i ∈ range n, f (k x) i * Z i) * z x = ∑ x ∈ range n, (∑ i ∈ range n, f x i * Z i) * Z x -/ exact a fun i => ∑ j ∈ range n, f i j * Z j
theorem psd_key {ι : Type*} {n : ℕ} {f : ℕ → ℕ → ℝ} (p : psd n f) (s : Finset ι) (k : ι → ℕ) (h : ∀ x ∈ s, k x < n) (z : ι → ℝ) :
    0 ≤ ∑ x ∈ s, ∑ y ∈ s, f (k x) (k y) * (z x * z y) := by
  obtain ⟨Z, _, e⟩ := push_key s k h z; rw [e]; exact psd_iff'.1 p Z

theorem TB.lift (x : TB → ℝ) : ∃ X : ℕ → ℕ → ℕ → ℝ, x = fun p => X p.1.a p.1.m p.2 := by
  have i : Function.Injective fun p : TB => ((p.1.a, p.1.m), p.2.1) := fun p q h => (TB.eq_iff p q).2 (by simpa only [Prod.mk.injEq] using h)
  exact ⟨fun l m n => Function.extend (fun p : TB => ((p.1.a, p.1.m), p.2.1)) x (fun _ => 0) ((l, m), n), funext fun p => (i.extend_apply x (fun _ => 0) p).symm⟩
theorem sum_AI {l m : ℕ} (h : m ≤ 2 * l) (f : ℕ → ℕ → ℕ → ℝ) :
    ∑ p : AI, (if l = la p.a ∧ m = p.m then f p.a (la p.a) p.m else 0) = ∑ a ∈ range nr, if la a = l then f a l m else 0 := by
  rw [Ix.sum fun a n => if l = la a ∧ m = n then f a (la a) n else 0]; refine sum_congr rfl fun a _ => ?_
  --> a : ℕ;  x✝ : a ∈ range nr
  --> ⊢ (∑ m_1 ∈ range (2 * la a + 1), if l = la a ∧ m = m_1 then f a (la a) m_1 else 0) = if la a = l then f a l m else 0
  by_cases e : la a = l
  --> e : la a = l
  · simp [e, h]
  --> e : ¬la a = l
  · simp [e, Ne.symm e]
theorem sum_AIv (p : TB) (u : ℕ → ℕ → ℝ) (f : ℕ → ℕ → ℕ → ℝ) : ∑ q : AI, vec (u q.a) (la q.a) q.m p * f q.a (la q.a) q.m =
    ∑ a ∈ range nr, if la a = p.1.a then u a p.2 * f a p.1.a p.1.m else 0 := by
  simp only [vec, ite_mul, zero_mul]; /-> ⊢ (∑ q, if Ix.a p.1 = la (Ix.a q) ∧ Ix.m p.1 = Ix.m q then u (Ix.a q) ↑p.2 * f (Ix.a q) (la (Ix.a q)) (Ix.m q) else 0) = … -/ exact sum_AI p.1.le fun a l m => u a p.2 * f a l m
theorem sum_AIl (F : Far.Facts) (f : ℕ → ℕ → ℕ → ℝ) : ∑ p : AI, f p.a (la p.a) p.m =
    ∑ l ∈ range 89, ∑ m ∈ range (2 * l + 1), ∑ a ∈ range nr, if la a = l then f a l m else 0 := by
  rw [Ix.sum fun a m => f a (la a) m, sum_congr (s₁ := range 89) rfl fun _ _ => sum_comm, sum_comm (s := range 89)]
  --> ⊢ ∑ a ∈ range nr, ∑ m ∈ range (2 * la a + 1), f a (la a) m = ∑ y ∈ range nr, ∑ x ∈ range 89, ∑ x_1 ∈ range (2 * x + 1), if la y = x then f y x x_1 else 0
  refine sum_congr rfl fun a ha => ?_
  --> a : ℕ;  ha : a ∈ range nr
  --> ⊢ … = ∑ x ∈ range 89, ∑ x_1 ∈ range (2 * x + 1), if la a = x then f a x x_1 else 0
  have : la a < 89 := by have := (F.1 a (mem_range.1 ha)).2; /-> this : la a ≤ 8 -/ omega
  simp [this]
theorem AI_dot (F : Far.Facts) (q : AI) (v : ℕ → ℝ) (X : ℕ → ℕ → ℕ → ℝ) :
    vec v (la q.a) q.m ⬝ᵥ (fun p => X p.1.a p.1.m p.2) = ∑ n ∈ range 408, v n * X (la q.a) q.m n :=
  sum_vec v (by have := (F.1 _ q.lt).2; omega) q.le X

def ctI (p : AI) : TB → ℝ := vec (ctv p.a) (la p.a) p.m
def CtI (p : AI) : Space → ℝ := ob (ctv p.a) (la p.a) p.m
def T1 (h : ℕ → ℕ → ℝ) (p q : AI) : ℝ := if la p.a = la q.a ∧ p.m = q.m then h p.a q.a else 0
def mv (l j : ℕ) : ℕ → ℝ := if j < 408 then fun p => dlt p j * mdg l p else mlv l (j - 408)
abbrev MU := (p : LM) × Fin (408 + mrk p.a)
def mU (j : MU) : TB → ℝ := vec (mv j.1.a j.2) j.1.a j.1.m
theorem sum_MU (f : ℕ → ℕ → ℕ → ℝ) : ∑ p : MU, f p.1.a p.1.m p.2 = ∑ l ∈ range 89, ∑ m ∈ range (2 * l + 1), ∑ j ∈ range (408 + mrk l), f l m j := by
  rw [← Ix.sum (l := fun l => l) fun l m => ∑ n ∈ range (408 + mrk l), f l m n, Fintype.sum_sigma]; /-> ⊢ ∑ x, ∑ y, f (Ix.a ⟨x, y⟩.fst) (Ix.m ⟨x, y⟩.fst) ↑⟨x, y⟩.snd = ∑ p, ∑ n ∈ range (408 + mrk p.a), f p.a p.m n -/ simp only [sum_range]

theorem ho_l (F : Wn.Facts) {l : ℕ} (hl : l < 89) (x z : ℕ → ℝ) :
    ∑ a ∈ range nr, (if la a = l then ∑ b ∈ range nr, if la b = l then hind a b * ((∑ n ∈ range 408, cv a n * x n) * ∑ n ∈ range 408, cv b n * x n) else 0 else 0) +
      alo * ccw * ∑ p ∈ range 408, (∑ q ∈ range 408, Em l p q * x q) * (∑ q ∈ range 408, Em l p q * x q) ≤
    ∑ p ∈ range 408, ∑ q ∈ range 408, hlow l p q * (x p * x q) + 2 * ∑ p ∈ range 408, (∑ q ∈ range 408, Em l p q * x q) * z p +
      ∑ j ∈ range (408 + mrk l), (∑ p ∈ range 408, mv l j p * z p) ^ 2 := by
  have h := psd_key (F.1 l hl) ((range 408).disjSum (range 408)) (Sum.elim id (408 + ·)) (by rintro (i | i) h <;> simp at h ⊢ <;> omega) (Sum.elim x z)
  --> h : 0 ≤ ∑ x_1 ∈ (range 408).disjSum (range 408), ∑ y ∈ (range 408).disjSum (range 408), Bm l (Sum.elim id (fun x => 408 + x) x_1) (Sum.elim id (fun x => 408 + x) y) * (Sum.elim x z x_1 * Sum.elim x z y)
  simp only [sum_disjSum, Sum.elim_inl, Sum.elim_inr, id, sum_add_distrib] at h
  --> h : 0 ≤ ∑ x_1 ∈ range 408, ∑ x_2 ∈ range 408, Bm l x_1 x_2 * (x x_1 * x x_2) + ∑ x_1 ∈ range 408, ∑ x_2 ∈ range 408, Bm l (408 + x_1) x_2 * (z x_1 * x x_2) + (∑ x_1 ∈ range 408, ∑ x_2 ∈ range 408, Bm l x_1 (408 + x_2) * (x x_1 * z x_2) + ∑ x ∈ range 408, ∑ x_1 ∈ range 408, Bm l (408 + x) (408 + x_1) * (z x * z x_1))
  simp only [Bm, add_lt_iff_neg_left, not_lt_zero, if_false, Nat.add_sub_cancel_left] at h
  have r (f g : ℕ → ℝ) : ∑ i ∈ range 408, (if i < 408 then f i else g i) = ∑ i ∈ range 408, f i := sum_congr rfl fun i h => if_pos (mem_range.1 h)
  simp only [ite_mul, sum_ite_irrel, r, zero_mul, sum_const_zero] at h
  --> h : 0 ≤ ∑ i ∈ range 408, ∑ i_1 ∈ range 408, Am l i i_1 * (x i * x i_1) + ∑ x_1 ∈ range 408, ∑ i ∈ range 408, 2 * Em l x_1 i * (z x_1 * x i) + (0 + ∑ x ∈ range 408, ∑ x_1 ∈ range 408, Mm l x x_1 * (z x * z x_1))
  have e1 : ∑ p ∈ range 408, ∑ q ∈ range 408, Mm l p q * (z p * z q) = ∑ j ∈ range (408 + mrk l), (∑ p ∈ range 408, mv l j p * z p) ^ 2 := by
    simp only [← (quad_one _ 1 _ _).trans (one_mul _)]; rw [← quad_sum]
    --> ⊢ … = ∑ i ∈ range 408, ∑ j ∈ range 408, (∑ k ∈ range (408 + mrk l), 1 * (mv l k i * mv l k j)) * (z i * z j)
    refine sum_congr rfl fun p hp => sum_congr rfl fun q hq => congrArg (· * _) ?_
    --> p : ℕ;  hp : p ∈ range 408;  q : ℕ;  hq : q ∈ range 408
    --> ⊢ Mm l p q = ∑ k ∈ range (408 + mrk l), 1 * (mv l k p * mv l k q)
    rw [sum_range_add, Mm, mul_add, mul_sum]; congr 1
    --> ⊢ mdg l p * mdg l q * dlt q p = ∑ x ∈ range 408, 1 * (mv l x p * mv l x q)
    · rw [sum_eq_single_of_mem p hp fun j hj ne => by simp [mv, mem_range.1 hj, dlt, ne.symm]]; /-> ⊢ mdg l p * mdg l q * dlt q p = 1 * (mv l p p * mv l p q) -/ simp [mv, mem_range.1 hp, dlt]
    --> ⊢ ∑ i ∈ range (mrk l), mdg l p * mdg l q * (mld (moff l + i) p * mld (moff l + i) q) = ∑ x ∈ range (mrk l), 1 * (mv l (408 + x) p * mv l (408 + x) q)
    · exact sum_congr rfl fun j _ => by simp [mv, mlv]; /-> j : ℕ;  x✝ : j ∈ range (mrk l)  ⊢ mdg l p * mdg l q * (mld (moff l + j) p * mld (moff l + j) q) = mld (moff l + j) p * mdg l p * (mld (moff l + j) q * mdg l q) -/ ring
  have e2 (c : ℝ) (z : ℕ → ℝ) : ∑ p ∈ range 408, ∑ q ∈ range 408, c * Em l p q * (z p * x q) = c * ∑ p ∈ range 408, (∑ q ∈ range 408, Em l p q * x q) * z p := by
    simp only [mul_sum, sum_mul]; /-> ⊢ … = ∑ x_1 ∈ range 408, ∑ i ∈ range 408, c * (Em l x_1 i * x i * z x_1) -/ exact sum_congr rfl fun _ _ => sum_congr rfl fun _ _ => by ring
  have e3 (y : ℕ → ℝ) : ∑ p ∈ range 408, y p * ∑ q ∈ range 408, Em l p q * x q = ∑ p ∈ range 408, y p * x p -
      ∑ a ∈ range nr, if la a = l then (∑ p ∈ range 408, ctv a p * y p) * ∑ n ∈ range 408, cv a n * x n else 0 := by
    simp only [mul_sum _ _ (y _), mul_left_comm (y _) (Em _ _ _)]
    --> ⊢ ∑ x_1 ∈ range 408, ∑ x_2 ∈ range 408, Em l x_1 x_2 * (y x_1 * x x_2) = …
    simp only [Em, sub_mul, sum_sub_distrib, sum_mul (range nr)]; congr 1
    --> ⊢ ∑ x_1 ∈ range 408, ∑ x_2 ∈ range 408, dlt x_2 x_1 * (y x_1 * x x_2) = ∑ p ∈ range 408, y p * x p
    · exact sum_congr rfl fun p hp => sum_dlt (mem_range.1 hp) _
    --> ⊢ ∑ x_1 ∈ range 408, ∑ x_2 ∈ range 408, ∑ i ∈ range nr, (if la i = l then ctv i x_1 * cv i x_2 else 0) * (y x_1 * x x_2) = …
    · refine ((sum_congr rfl fun _ _ => sum_comm).trans sum_comm).trans (sum_congr rfl fun a _ => ?_)
      --> a : ℕ;  x✝ : a ∈ range nr
      --> ⊢ ∑ x_1 ∈ range 408, ∑ x_2 ∈ range 408, (if la a = l then ctv a x_1 * cv a x_2 else 0) * (y x_1 * x x_2) = …
      split_ifs
      --> h✝ : la a = l  ⊢ ∑ x_1 ∈ range 408, ∑ x_2 ∈ range 408, ctv a x_1 * cv a x_2 * (y x_1 * x x_2) = …
      · simp only [sum_mul_sum, mul_mul_mul_comm _ (y _)]
      --> h✝ : ¬la a = l  ⊢ ∑ x_1 ∈ range 408, ∑ x_2 ∈ range 408, 0 * (y x_1 * x x_2) = 0
      · simp
  have e4 : ∑ p ∈ range 408, ∑ q ∈ range 408, (∑ a ∈ range nr, if la a = l then cv a p * hcv a q else 0) * (x p * x q) =
      ∑ a ∈ range nr, (if la a = l then ∑ b ∈ range nr, if la b = l then hind a b * ((∑ n ∈ range 408, cv a n * x n) * ∑ n ∈ range 408, cv b n * x n) else 0 else 0) -
      alo * ccw * ∑ a ∈ range nr, if la a = l then (∑ p ∈ range 408, ctv a p * ∑ q ∈ range 408, Em l p q * x q) * ∑ n ∈ range 408, cv a n * x n else 0 := by
    rw [quad_sum, mul_sum (range nr), ← sum_sub_distrib]; refine sum_congr rfl fun a _ => ?_
    --> a : ℕ;  x✝ : a ∈ range nr
    --> ⊢ ∑ i ∈ range 408, ∑ j ∈ range 408, (if la a = l then cv a i * hcv a j else 0) * (x i * x j) = (if la a = l then … else 0) - alo * ccw * …
    split_ifs with e
    --> e : la a = l
    --> ⊢ ∑ x_1 ∈ range 408, ∑ x_2 ∈ range 408, cv a x_1 * hcv a x_2 * (x x_1 * x x_2) = (∑ b ∈ range nr, …) - alo * ccw * (… * ∑ n ∈ range 408, cv a n * x n)
    · simp only [mul_mul_mul_comm _ (hcv _ _), ← sum_mul_sum]
      --> ⊢ (∑ i ∈ range 408, cv a i * x i) * ∑ j ∈ range 408, hcv a j * x j = …
      generalize ∑ n ∈ range 408, cv a n * x n = u
      --> u : ℝ
      --> ⊢ u * ∑ j ∈ range 408, hcv a j * x j = (∑ b ∈ range nr, if la b = l then hind a b * (u * ∑ n ∈ range 408, cv b n * x n) else 0) - alo * ccw * (… * u)
      simp only [hcv, e, sub_mul, sum_sub_distrib, mul_sub, mul_sum, sum_mul]; congr 1 <;> rw [sum_comm] <;> refine sum_congr rfl fun b _ => ?_
      --> b : ℕ;  x✝ : b ∈ range nr
      --> ⊢ ∑ x_1 ∈ range 408, u * ((if la b = l then hind a b * cv b x_1 else 0) * x x_1) = if la b = l then ∑ i ∈ range 408, hind a b * (u * (cv b i * x i)) else 0
      · split_ifs
        --> h✝ : la b = l
        --> ⊢ ∑ x_1 ∈ range 408, u * (hind a b * cv b x_1 * x x_1) = ∑ i ∈ range 408, hind a b * (u * (cv b i * x i))
        exacts [sum_congr rfl fun _ _ => by ring, by simp]
      --> b : ℕ;  x✝ : b ∈ range 408
      --> ⊢ ∑ x_1 ∈ range 408, u * (alo * ccw * (ctv a b * Em l b x_1) * x x_1) = ∑ i ∈ range 408, alo * ccw * (ctv a b * (Em l b i * x i) * u)
      · exact sum_congr rfl fun _ _ => by ring
    --> e : ¬la a = l  ⊢ ∑ x_1 ∈ range 408, ∑ x_2 ∈ range 408, 0 * (x x_1 * x x_2) = 0 - alo * ccw * 0
    · simp
  simp only [Am, sub_mul, sum_sub_distrib, e1, e2, e4] at h
  rw [e3 fun p => ∑ q ∈ range 408, Em l p q * x q]; /-> ⊢ … + alo * ccw * (∑ p ∈ range 408, (∑ q ∈ range 408, Em l p q * x q) * x p - ∑ a ∈ range nr, if la a = l then (∑ p ∈ range 408, ctv a p * ∑ q ∈ range 408, Em l p q * x q) * ∑ n ∈ range 408, cv a n * x n else 0) ≤ … -/ linarith

theorem ho_all (F2 : Far.Facts) (F : Wn.Facts) (x z : TB → ℝ) : ∑ a, ∑ b, T1 hind a b * (cI a ⬝ᵥ x * cI b ⬝ᵥ x) +
    alo * ccw * ∑ p, (CAR.oo cI ctI p ⬝ᵥ x * CAR.oo cI ctI p ⬝ᵥ x) ≤
    ∑ p, ∑ q, hlT p q * (x p * x q) + 2 * ∑ p, CAR.oo cI ctI p ⬝ᵥ x * z p + ∑ j, (mU j ⬝ᵥ z) ^ 2 := by
  obtain ⟨X, rfl⟩ := TB.lift x; obtain ⟨Z, rfl⟩ := TB.lift z
  --> X Z : ℕ → ℕ → ℕ → ℝ  ⊢ (long)
  have h := sum_le_sum fun l (hl : l ∈ range 89) => sum_le_sum fun m (_ : m ∈ range (2 * l + 1)) => ho_l F (mem_range.1 hl) (X l m) (Z l m)
  simp only [sum_add_distrib, ← mul_sum _ _ (alo * ccw), ← mul_sum _ _ (2 : ℝ)] at h
  have o (p : TB) : CAR.oo cI ctI p ⬝ᵥ (fun p => X p.1.a p.1.m p.2) = ∑ q ∈ range 408, Em p.1.a p.2 q * X p.1.a p.1.m q := by
    simp only [CAR.oo, sub_dotProduct, single_one_dotProduct, sum_dotProduct, smul_dotProduct, cI, ctI, AI_dot F2, smul_eq_mul]
    --> ⊢ X (Ix.a p.1) (Ix.m p.1) ↑p.2 - ∑ x, vec (ctv (Ix.a x)) (la (Ix.a x)) (Ix.m x) p * ∑ n ∈ range 408, cv (Ix.a x) n * X (la (Ix.a x)) (Ix.m x) n = …
    rw [sum_AIv p ctv fun a l m => ∑ n ∈ range 408, cv a n * X l m n]
    --> ⊢ (X (Ix.a p.1) (Ix.m p.1) ↑p.2 - ∑ a ∈ range nr, if la a = Ix.a p.1 then ctv a ↑p.2 * ∑ n ∈ range 408, cv a n * X (Ix.a p.1) (Ix.m p.1) n else 0) = …
    simp only [Em, sub_mul, sum_sub_distrib, sum_dlt p.2.2, sum_mul]; rw [sum_comm (s := range 408)]
    --> ⊢ … = X (Ix.a p.1) (Ix.m p.1) ↑p.2 - ∑ y ∈ range nr, ∑ x ∈ range 408, (if la y = Ix.a p.1 then ctv y ↑p.2 * cv y x else 0) * X (Ix.a p.1) (Ix.m p.1) x
    simp only [ite_mul, zero_mul, sum_ite_irrel, sum_const_zero, mul_sum, mul_assoc]
  refine le_of_eq_of_le (congrArg₂ _ ?_ (congrArg _ ?_)) (h.trans_eq (congrArg₂ _ (congrArg₂ _ ?_ (congrArg _ ?_)) ?_))
  --> ⊢ ∑ a, ∑ b, T1 hind a b * ((cI a ⬝ᵥ fun p => X (Ix.a p.1) (Ix.m p.1) ↑p.2) * cI b ⬝ᵥ fun p => X (Ix.a p.1) (Ix.m p.1) ↑p.2) = ∑ x ∈ range 89, ∑ x_1 ∈ range (2 * x + 1), ∑ a ∈ range nr, if la a = x then ∑ b ∈ range nr, if la b = x then hind a b * ((∑ n ∈ range 408, cv a n * X x x_1 n) * ∑ n ∈ range 408, cv b n * X x x_1 n) else 0 else 0
  · rw [← sum_AIl F2]; refine sum_congr rfl fun p _ => ?_
    --> p : AI;  x✝ : p ∈ univ
    --> ⊢ ∑ b, T1 hind p b * ((cI p ⬝ᵥ …) * …) = ∑ b ∈ range nr, if la b = la (Ix.a p) then hind (Ix.a p) b * ((∑ n ∈ range 408, cv (Ix.a p) n * X (la (Ix.a p)) (Ix.m p) n) * ∑ n ∈ range 408, cv b n * X (la (Ix.a p)) (Ix.m p) n) else 0
    simp only [cI, AI_dot F2, T1, ite_mul, zero_mul]
    --> ⊢ (∑ b, if la (Ix.a p) = la (Ix.a b) ∧ Ix.m p = Ix.m b then hind (Ix.a p) (Ix.a b) * (… * ∑ n ∈ range 408, cv (Ix.a b) n * X (la (Ix.a b)) (Ix.m b) n) else 0) = ∑ b ∈ range nr, if la b = la (Ix.a p) then hind (Ix.a p) b * ((∑ n ∈ range 408, cv (Ix.a p) n * X (la (Ix.a p)) (Ix.m p) n) * …) else 0
    exact sum_AI p.le fun b l m => hind p.a b * ((∑ n ∈ range 408, cv p.a n * X (la p.a) p.m n) * ∑ n ∈ range 408, cv b n * X l m n)
  --> ⊢ (∑ p, (CAR.oo cI ctI p ⬝ᵥ fun p => X (Ix.a p.1) (Ix.m p.1) ↑p.2) * CAR.oo cI ctI p ⬝ᵥ fun p => X (Ix.a p.1) (Ix.m p.1) ↑p.2) = ∑ i ∈ range 89, ∑ i_1 ∈ range (2 * i + 1), ∑ p ∈ range 408, (∑ q ∈ range 408, Em i p q * X i i_1 q) * ∑ q ∈ range 408, Em i p q * X i i_1 q
  · rw [← sum_TB]; /-> ⊢ … = ∑ p, (∑ q ∈ range 408, Em (Ix.a p.1) (↑p.2) q * X (Ix.a p.1) (Ix.m p.1) q) * ∑ q ∈ range 408, Em (Ix.a p.1) (↑p.2) q * X (Ix.a p.1) (Ix.m p.1) q -/ simp only [o]
  --> ⊢ ∑ x ∈ range 89, ∑ x_1 ∈ range (2 * x + 1), ∑ p ∈ range 408, ∑ q ∈ range 408, hlow x p q * (X x x_1 p * X x x_1 q) = ∑ p, ∑ q, hlT p q * ((fun p => X (Ix.a p.1) (Ix.m p.1) ↑p.2) p * (fun p => X (Ix.a p.1) (Ix.m p.1) ↑p.2) q)
  · rw [← sum_TB]; refine sum_congr rfl fun p _ => ?_
    --> p : TB;  x✝ : p ∈ univ
    --> ⊢ ∑ q ∈ range 408, hlow (Ix.a p.1) (↑p.2) q * (X (Ix.a p.1) (Ix.m p.1) ↑p.2 * X (Ix.a p.1) (Ix.m p.1) q) = …
    rw [Fintype.sum_prod_type, sum_eq_single p.1 (fun b _ h => sum_eq_zero fun _ _ => by rw [hlT, if_neg h.symm, zero_mul]) (by simp), sum_range]
    --> ⊢ ∑ i, hlow (Ix.a p.1) ↑p.2 ↑i * (X (Ix.a p.1) (Ix.m p.1) ↑p.2 * X (Ix.a p.1) (Ix.m p.1) ↑i) = ∑ x, hlT p (p.1, x) * (… * … (p.1, x))
    exact sum_congr rfl fun _ _ => by rw [hlT, if_pos rfl]
  --> ⊢ ∑ i ∈ range 89, ∑ i_1 ∈ range (2 * i + 1), ∑ p ∈ range 408, (∑ q ∈ range 408, Em i p q * X i i_1 q) * Z i i_1 p = ∑ p, (CAR.oo cI ctI p ⬝ᵥ fun p => X (Ix.a p.1) (Ix.m p.1) ↑p.2) * (fun p => Z (Ix.a p.1) (Ix.m p.1) ↑p.2) p
  · rw [← sum_TB]; /-> ⊢ ∑ p, (∑ q ∈ range 408, Em (Ix.a p.1) (↑p.2) q * X (Ix.a p.1) (Ix.m p.1) q) * Z (Ix.a p.1) (Ix.m p.1) ↑p.2 = … -/ simp only [o]
  --> ⊢ ∑ x ∈ range 89, ∑ x_1 ∈ range (2 * x + 1), ∑ j ∈ range (408 + mrk x), (∑ p ∈ range 408, mv x j p * Z x x_1 p) ^ 2 = ∑ j, (mU j ⬝ᵥ fun p => Z (Ix.a p.1) (Ix.m p.1) ↑p.2) ^ 2
  · rw [← sum_MU]; /-> ⊢ ∑ p, (∑ p_1 ∈ range 408, mv (Ix.a p.fst) (↑p.snd) p_1 * Z (Ix.a p.fst) (Ix.m p.fst) p_1) ^ 2 = … -/ exact sum_congr rfl fun j _ => congrArg (· ^ 2) (sum_vec _ j.1.lt j.1.le Z).symm

theorem el_ob {κ v} (h : Ker κ v) (a b c d : ℕ → ℝ) {l m k n l' m' k' n' M : ℕ}
    (h1 : m ≤ 2 * l) (h2 : n ≤ 2 * k) (h3 : m' ≤ 2 * l') (h4 : n' ≤ 2 * k') (hM : l' + k' < M) (u : l + k + M ≤ 184) (u' : l' + k' + M ≤ 184) :
    el κ (ob a l m) (ob b l' m') (ob c k n) (ob d k' n') = ∑ K ∈ range M, AngK K l m k n l' m' k' n' * Rad (v K) (pw (dn a c)) (pw (dn b d)) := by
  rw [← Rf_pw, ← Rf_pw, ← h.four (rapid_Rf a) (rapid_Rf c) (rapid_Rf b) (rapid_Rf d) h1 h2 h3 h4 hM u u']
  --> ⊢ … = two κ (fun x => orb (Rf a) l m x * orb (Rf c) k n x) fun x => orb (Rf b) l' m' x * orb (Rf d) k' n' x
  simp only [el, two, ob]; congr 1; ext x; /-> x : Space × Space  ⊢ orb (Rf a) l m x.1 * orb (Rf b) l' m' x.2 * (orb (Rf c) k n x.1 * orb (Rf d) k' n' x.2) * κ ‖x.1 - x.2‖ = orb (Rf a) l m x.1 * orb (Rf c) k n x.1 * (orb (Rf b) l' m' x.2 * orb (Rf d) k' n' x.2) * κ ‖x.1 - x.2‖ -/ ring

theorem Rt_eq (K r s : ℕ) {n p : ℕ} (hn : n < 408) (hp : p < 408) : RD K 0 (K + 1) (dn (dl n) (cv r)) (dn (dl p) (cv s)) = Rt K r s n p := by
  have d (n r e k) : dn (dl n) (cv r) e k = if e = n / 3 then dn1 r n k else 0 := by
    have this (a) : ∑ i ∈ range 3, dl n (3 * e + i) * bc e i a = if e = n / 3 then bc e (n % 3) a else 0 := by
      rw [sum_eq_single_of_mem (n % 3) (mem_range.2 (by omega)) fun i hi ne => by have := mem_range.1 hi; rw [dl, if_neg (by omega), zero_mul], dl]
      --> ⊢ (if 3 * e + n % 3 = n then 1 else 0) * bc e (n % 3) a = if e = n / 3 then bc e (n % 3) a else 0
      split_ifs <;> first | omega | simp
    simp only [dn, this]; split_ifs with h
    --> h : e = n / 3
    --> ⊢ (∑ x ∈ range 3, ∑ x_1 ∈ range 3, if x + x_1 = k then bc e (n % 3) x * ∑ i ∈ range 3, cv r (3 * e + i) * bc e i x_1 else 0) = dn1 r n k
    · subst h; /-> this : ∀ (a : ℕ), ∑ i ∈ range 3, dl n (3 * (n / 3) + i) * bc (n / 3) i a = if n / 3 = n / 3 then bc (n / 3) (n % 3) a else 0  ⊢ (∑ x ∈ range 3, ∑ x_1 ∈ range 3, if x + x_1 = k then bc (n / 3) (n % 3) x * ∑ i ∈ range 3, cv r (3 * (n / 3) + i) * bc (n / 3) i x_1 else 0) = dn1 r n k -/ rfl
    --> h : ¬e = n / 3
    --> ⊢ (∑ x ∈ range 3, ∑ x_1 ∈ range 3, if x + x_1 = k then 0 * ∑ i ∈ range 3, cv r (3 * e + i) * bc e i x_1 else 0) = 0
    · simp
  simp only [RD, d, ite_mul, zero_mul, sum_ite_irrel, sum_const_zero, sum_ite_eq', mem_range, show n / 3 < 136 by omega, show p / 3 < 136 by omega, if_true, KK, TT, Rt]
  rcases lt_trichotomy (n / 3) (p / 3) with h | h | h
  --> h : n / 3 < p / 3  ⊢ (long)
  · simp only [h, h.not_gt, h.ne', if_true, if_false, rup, rdw, sum5, add_zero]; ring
  --> h : n / 3 = p / 3  ⊢ (long)
  · simp only [h, lt_irrefl, if_true, if_false, rdg, Nat.div_add_mod, ktri, add_zero]
  --> h : p / 3 < n / 3  ⊢ (long)
  · simp only [h, h.not_gt, h.ne', if_true, if_false, rup, rdw, sum5, add_zero]; ring

def ky (x : AI × AI) : ℕ := 9 * kid x.1.a x.1.m + kid x.2.a x.2.m
theorem ky_dec (F : Far.Facts) {x : AI × AI} (h : x ∈ II ×ˢ II) : ky x < 81 ∧ kia (ky x / 9) = x.1.a ∧ kim (ky x / 9) = x.1.m ∧ kia (ky x % 9) = x.2.a ∧ kim (ky x % 9) = x.2.m := by
  have k {p : AI} (h : p ∈ II) : kid p.a p.m < 9 ∧ kia (kid p.a p.m) = p.a ∧ kim (kid p.a p.m) = p.m := by
    have a : p.a < 5 := (mem_filter.1 h).2
    have := F.2.1.2 _ a; have := p.le; unfold kia kim kid; split_ifs <;> omega
  have a := k (mem_product.1 h).1; have b := k (mem_product.1 h).2
  --> a : kid (Ix.a x.1) (Ix.m x.1) < 9 ∧ kia (kid (Ix.a x.1) (Ix.m x.1)) = Ix.a x.1 ∧ kim (kid (Ix.a x.1) (Ix.m x.1)) = Ix.m x.1
  --> b : kid (Ix.a x.2) (Ix.m x.2) < 9 ∧ kia (kid (Ix.a x.2) (Ix.m x.2)) = Ix.a x.2 ∧ kim (kid (Ix.a x.2) (Ix.m x.2)) = Ix.m x.2
  rw [show ky x / 9 = kid x.1.a x.1.m by unfold ky; omega, show ky x % 9 = kid x.2.a x.2.m by unfold ky; omega]; unfold ky; /-> ⊢ 9 * kid (Ix.a x.1) (Ix.m x.1) + kid (Ix.a x.2) (Ix.m x.2) < 81 ∧ kia (kid (Ix.a x.1) (Ix.m x.1)) = Ix.a x.1 ∧ kim (kid (Ix.a x.1) (Ix.m x.1)) = Ix.m x.1 ∧ kia (kid (Ix.a x.2) (Ix.m x.2)) = Ix.a x.2 ∧ kim (kid (Ix.a x.2) (Ix.m x.2)) = Ix.m x.2 -/ omega

def wA (l k m n x c : ℕ) : ℝ := chm l k c x * wang l k (chK l k c) x m n
def wG (l k c j p : ℕ) : ℝ := ∑ n ∈ range 408, mv l j n * Rt (chK l k c) (chR l k c) (chS l k c) n p
def wH (k : ℕ) (g : ℕ → ℝ) (p : ℕ) : ℝ := g p + ∑ a ∈ range nr, if la a = k then cv a p * ∑ n ∈ range 408, ctv a n * g n else 0

theorem g_eq (F2 : Far.Facts) (F : Wn.Facts) {x : AI × AI} (h : x ∈ II ×ˢ II) (p q : TB) : el (·⁻¹) (tb p) (tb q) (CI x.1) (CI x.2) =
    ∑ c ∈ range (nch p.1.a q.1.a), wA p.1.a q.1.a p.1.m q.1.m (ky x) c * Rt (chK p.1.a q.1.a c) (chR p.1.a q.1.a c) (chS p.1.a q.1.a c) p.2 q.2 := by
  obtain ⟨_, k1, k2, k3, k4⟩ := ky_dec F2 h
  --> left✝ : ky x < 81;  k1 : kia (ky x / 9) = Ix.a x.1;  k2 : kim (ky x / 9) = Ix.m x.1
  --> k3 : kia (ky x % 9) = Ix.a x.2;  k4 : kim (ky x % 9) = Ix.m x.2
  have a : x.1.a < 5 := (mem_filter.1 (mem_product.1 h).1).2
  have b : x.2.a < 5 := (mem_filter.1 (mem_product.1 h).2).2
  have := F2.2.1.2 _ a; have := F2.2.1.2 _ b; have hl := p.1.lt; have hk := q.1.lt
  --> this✝ : la (Ix.a x.1) = Ix.a x.1 / 3;  this : la (Ix.a x.2) = Ix.a x.2 / 3;  hl : Ix.a p.1 < 89
  --> hk : Ix.a q.1 < 89
  refine (el_ob kerV _ _ _ _ (M := 90) p.1.le x.1.le q.1.le x.2.le (by omega) (by omega) (by omega)).trans ?_
  --> ⊢ ∑ K ∈ range 90, AngK K (Ix.a p.1) (Ix.m p.1) (la (Ix.a x.1)) (Ix.m x.1) (Ix.a q.1) (Ix.m q.1) (la (Ix.a x.2)) (Ix.m x.2) * Rad (vV K) (pw (dn (dl ↑p.2) (cv (Ix.a x.1)))) (pw (dn (dl ↑q.2) (cv (Ix.a x.2)))) = …
  simp only [Rad_V, Rt_eq _ _ _ p.2.2 q.2.2]
  --> ⊢ ∑ x_1 ∈ range 90, AngK x_1 (Ix.a p.1) (Ix.m p.1) (la (Ix.a x.1)) (Ix.m x.1) (Ix.a q.1) (Ix.m q.1) (la (Ix.a x.2)) (Ix.m x.2) * Rt x_1 (Ix.a x.1) (Ix.a x.2) ↑p.2 ↑q.2 = …
  generalize p.1.m = m, q.1.m = n, p.1.a = l, q.1.a = k at *
  --> m n l k : ℕ;  hl : l < 89;  hk : k < 89
  --> ⊢ ∑ x_1 ∈ range 90, AngK x_1 l m (la (Ix.a x.1)) (Ix.m x.1) k n (la (Ix.a x.2)) (Ix.m x.2) * … = ∑ c ∈ range (nch l k), wA l k m n (ky x) c * Rt (chK l k c) (chR l k c) (chS l k c) ↑p.2 ↑q.2
  have g (l m x K t) : gwm l m x K t = gnt l m (la (kia x)) (kim x) K t := by
    unfold gwm gwt; split_ifs
    --> h✝ : l ≤ K + 1
    --> ⊢ gnt l m (la (kia x)) (kim x) (l + (K + 1 - l) - 1) t = gnt l m (la (kia x)) (kim x) K t
    exacts [by rw [show l + (K + 1 - l) - 1 = K by omega], rfl]
  have w (K) : wang l k K (ky x) m n = AngK K l m (la x.1.a) x.1.m k n (la x.2.a) x.2.m := by simp only [wang, g, k1, k2, k3, k4, AngK]
  have z (K) (h : ¬(gsel l (la x.1.a) K = 1 ∧ gsel k (la x.2.a) K = 1)) : wang l k K (ky x) m n = 0 := by
    rw [w]; /-> ⊢ AngK K l m (la (Ix.a x.1)) (Ix.m x.1) k n (la (Ix.a x.2)) (Ix.m x.2) = 0 -/ rcases not_and_or.1 h with h | h <;> simp [AngK, gnt, h]
  simp only [← w]
  --> ⊢ ∑ x_1 ∈ range 90, wang l k x_1 (ky x) m n * … = …
  trans ∑ K ∈ range 90, ∑ c ∈ range (nch l k), if chK l k c = K then chm l k c (ky x) * (wang l k K (ky x) m n * Rt K x.1.a x.2.a p.2 q.2) else 0
  --> ⊢ … = ∑ K ∈ range 90, ∑ c ∈ range (nch l k), if chK l k c = K then ↑(chm l k c (ky x)) * (wang l k K (ky x) m n * Rt K (Ix.a x.1) (Ix.a x.2) ↑p.2 ↑q.2) else 0
  · refine sum_congr rfl fun K hK => ?_
    --> K : ℕ;  hK : K ∈ range 90
    --> ⊢ wang l k K (ky x) m n * … = ∑ c ∈ range (nch l k), if chK l k c = K then ↑(chm l k c (ky x)) * (wang l k K (ky x) m n * Rt K (Ix.a x.1) (Ix.a x.2) ↑p.2 ↑q.2) else 0
    by_cases s : gsel l (la x.1.a) K = 1 ∧ gsel k (la x.2.a) K = 1
    --> s : gsel l (la (Ix.a x.1)) K = 1 ∧ gsel k (la (Ix.a x.2)) K = 1
    · have := congrArg (fun u : ℕ => u * (wang l k K (ky x) m n * Rt K x.1.a x.2.a p.2 q.2)) (F.2.1 l hl k hk _ a _ b K (mem_range.1 hK))
      --> this : ↑(∑ c ∈ range (nch l k), if (chR l k c = Ix.a x.1 ∧ chS l k c = Ix.a x.2) ∧ chK l k c = K then 1 else 0) * (wang l k K (ky x) m n * Rt K (Ix.a x.1) (Ix.a x.2) ↑p.2 ↑q.2) = ↑(gsel l (la (Ix.a x.1)) K * gsel k (la (Ix.a x.2)) K) * (wang l k K (ky x) m n * Rt K (Ix.a x.1) (Ix.a x.2) ↑p.2 ↑q.2)
      simp only [s.1, s.2, Nat.cast_one, one_mul, Nat.cast_sum, sum_mul] at this
      --> this : ∑ i ∈ range (nch l k), ↑(if (chR l k i = Ix.a x.1 ∧ chS l k i = Ix.a x.2) ∧ chK l k i = K then 1 else 0) * … = wang l k K (ky x) m n * …
      refine this.symm.trans (sum_congr rfl fun c _ => ?_)
      --> c : ℕ;  x✝ : c ∈ range (nch l k)
      --> ⊢ ↑(if (chR l k c = Ix.a x.1 ∧ chS l k c = Ix.a x.2) ∧ chK l k c = K then 1 else 0) * … = if chK l k c = K then ↑(chm l k c (ky x)) * (wang l k K (ky x) m n * Rt K (Ix.a x.1) (Ix.a x.2) ↑p.2 ↑q.2) else 0
      simp only [chm, k1, k3]; /-> ⊢ … = if chK l k c = K then ↑(if chR l k c = Ix.a x.1 ∧ chS l k c = Ix.a x.2 then 1 else 0) * … else 0 -/ split_ifs <;> first | omega | simp
    --> s : ¬(gsel l (la (Ix.a x.1)) K = 1 ∧ gsel k (la (Ix.a x.2)) K = 1)
    · simp [z K s]
  --> ⊢ (∑ K ∈ range 90, ∑ c ∈ range (nch l k), if chK l k c = K then ↑(chm l k c (ky x)) * (wang l k K (ky x) m n * Rt K (Ix.a x.1) (Ix.a x.2) ↑p.2 ↑q.2) else 0) = …
  · rw [sum_comm]; refine sum_congr rfl fun c _ => ?_
    --> c : ℕ;  x✝ : c ∈ range (nch l k)
    --> ⊢ (∑ x_1 ∈ range 90, if chK l k c = x_1 then ↑(chm l k c (ky x)) * (wang l k x_1 (ky x) m n * Rt x_1 (Ix.a x.1) (Ix.a x.2) ↑p.2 ↑q.2) else 0) = …
    rw [sum_ite_eq, wA, chm, k1, k3]; split_ifs with u v
    --> u : chK l k c ∈ range 90;  v : chR l k c = Ix.a x.1 ∧ chS l k c = Ix.a x.2
    --> ⊢ ↑1 * (wang l k (chK l k c) (ky x) m n * Rt (chK l k c) (Ix.a x.1) (Ix.a x.2) ↑p.2 ↑q.2) = ↑1 * wang l k (chK l k c) (ky x) m n * …
    · rw [v.1, v.2, mul_assoc]
    --> u : chK l k c ∈ range 90;  v : ¬(chR l k c = Ix.a x.1 ∧ chS l k c = Ix.a x.2)
    --> ⊢ ↑0 * (wang l k (chK l k c) (ky x) m n * Rt (chK l k c) (Ix.a x.1) (Ix.a x.2) ↑p.2 ↑q.2) = ↑0 * wang l k (chK l k c) (ky x) m n * …
    · simp
    --> u : chK l k c ∉ range 90;  h✝ : chR l k c = Ix.a x.1 ∧ chS l k c = Ix.a x.2
    --> ⊢ 0 = ↑1 * wang l k (chK l k c) (ky x) m n * Rt (chK l k c) (chR l k c) (chS l k c) ↑p.2 ↑q.2
    · rw [z _ fun s => by have := s.1; simp only [gsel, mem_range] at this u; split_ifs at this <;> omega]; /-> ⊢ 0 = ↑1 * 0 * Rt (chK l k c) (chR l k c) (chS l k c) ↑p.2 ↑q.2 -/ simp
    --> u : chK l k c ∉ range 90;  h✝ : ¬(chR l k c = Ix.a x.1 ∧ chS l k c = Ix.a x.2)
    --> ⊢ 0 = ↑0 * wang l k (chK l k c) (ky x) m n * Rt (chK l k c) (chR l k c) (chS l k c) ↑p.2 ↑q.2
    · simp

theorem gh_eq (F2 : Far.Facts) (F : Wn.Facts) {x : AI × AI} (h : x ∈ II ×ˢ II) (j : MU) :
    CAR.half cI ctI (∑ p, mU j p • fun q => el (·⁻¹) (tb p) (tb q) (CI x.1) (CI x.2)) =
      fun q => 2⁻¹ * ∑ c ∈ range (nch j.1.a q.1.a), wA j.1.a q.1.a j.1.m q.1.m (ky x) c * wH q.1.a (wG j.1.a q.1.a c j.2) q.2 := by
  obtain ⟨X, hX⟩ : ∃ X : ℕ → ℕ → ℕ → ℝ, ∀ k n p, X k n p = ∑ c ∈ range (nch j.1.a k), wA j.1.a k j.1.m n (ky x) c * wG j.1.a k c j.2 p := ⟨_, fun _ _ _ => rfl⟩
  have e : (∑ p, mU j p • fun q => el (·⁻¹) (tb p) (tb q) (CI x.1) (CI x.2)) = fun q => X q.1.a q.1.m q.2 := by
    funext q; simp only [Finset.sum_apply, Pi.smul_apply, smul_eq_mul, g_eq F2 F h]
    --> q : TB
    --> ⊢ ∑ x_1, mU j x_1 * ∑ c ∈ range (nch (Ix.a x_1.1) (Ix.a q.1)), wA (Ix.a x_1.1) (Ix.a q.1) (Ix.m x_1.1) (Ix.m q.1) (ky x) c * Rt (chK (Ix.a x_1.1) (Ix.a q.1) c) (chR (Ix.a x_1.1) (Ix.a q.1) c) (chS (Ix.a x_1.1) (Ix.a q.1) c) ↑x_1.2 ↑q.2 = X (Ix.a q.1) (Ix.m q.1) ↑q.2
    refine (sum_vec _ j.1.lt j.1.le fun l m n => ∑ c ∈ range (nch l q.1.a), wA l q.1.a m q.1.m (ky x) c * Rt (chK l q.1.a c) (chR l q.1.a c) (chS l q.1.a c) n q.2).trans ?_
    --> ⊢ ∑ n ∈ range 408, mv (Ix.a j.fst) (↑j.snd) n * ∑ c ∈ range (nch (Ix.a j.fst) (Ix.a q.1)), wA (Ix.a j.fst) (Ix.a q.1) (Ix.m j.fst) (Ix.m q.1) (ky x) c * Rt (chK (Ix.a j.fst) (Ix.a q.1) c) (chR (Ix.a j.fst) (Ix.a q.1) c) (chS (Ix.a j.fst) (Ix.a q.1) c) n ↑q.2 = X (Ix.a q.1) (Ix.m q.1) ↑q.2
    simp only [hX, wG, mul_sum]; rw [sum_comm]; simp only [mul_left_comm]
  rw [e]; funext q
  --> q : TB  ⊢ CAR.half cI ctI (fun q => X (Ix.a q.1) (Ix.m q.1) ↑q.2) q = …
  simp only [CAR.half, Pi.smul_apply, Pi.add_apply, Finset.sum_apply, smul_eq_mul, ctI, AI_dot F2, mul_comm _ (cI _ _)]
  --> ⊢ 2⁻¹ * (X (Ix.a q.1) (Ix.m q.1) ↑q.2 + ∑ x, cI x q * ∑ n ∈ range 408, ctv (Ix.a x) n * X (la (Ix.a x)) (Ix.m x) n) = …
  unfold cI; rw [sum_AIv q cv fun a l m => ∑ n ∈ range 408, ctv a n * X l m n]
  --> ⊢ 2⁻¹ * (X (Ix.a q.1) (Ix.m q.1) ↑q.2 + ∑ a ∈ range nr, if la a = Ix.a q.1 then cv a ↑q.2 * ∑ n ∈ range 408, ctv a n * X (Ix.a q.1) (Ix.m q.1) n else 0) = …
  refine congrArg _ ?_
  --> ⊢ (X (Ix.a q.1) (Ix.m q.1) ↑q.2 + ∑ a ∈ range nr, if la a = Ix.a q.1 then cv a ↑q.2 * ∑ n ∈ range 408, ctv a n * X (Ix.a q.1) (Ix.m q.1) n else 0) = ∑ c ∈ range (nch (Ix.a j.fst) (Ix.a q.1)), wA (Ix.a j.fst) (Ix.a q.1) (Ix.m j.fst) (Ix.m q.1) (ky x) c * wH (Ix.a q.1) (wG (Ix.a j.fst) (Ix.a q.1) c ↑j.snd) ↑q.2
  simp only [wH, mul_add, sum_add_distrib, hX]; refine congrArg _ ?_
  simp only [mul_sum]; rw [sum_comm (t := range nr)]; refine sum_congr rfl fun a _ => ?_
  --> a : ℕ;  x✝ : a ∈ range nr  ⊢ (long)
  split_ifs
  --> h✝ : la a = Ix.a q.1
  --> ⊢ ∑ x_1 ∈ range 408, ∑ i ∈ range (nch (Ix.a j.fst) (Ix.a q.1)), cv a ↑q.2 * (ctv a x_1 * (wA (Ix.a j.fst) (Ix.a q.1) (Ix.m j.fst) (Ix.m q.1) (ky x) i * wG (Ix.a j.fst) (Ix.a q.1) i (↑j.snd) x_1)) = ∑ x_1 ∈ range (nch (Ix.a j.fst) (Ix.a q.1)), wA (Ix.a j.fst) (Ix.a q.1) (Ix.m j.fst) (Ix.m q.1) (ky x) x_1 * ∑ i ∈ range 408, cv a ↑q.2 * (ctv a i * wG (Ix.a j.fst) (Ix.a q.1) x_1 (↑j.snd) i)
  · simp only [mul_sum]; rw [sum_comm]; /-> ⊢ ∑ y ∈ range (nch (Ix.a j.fst) (Ix.a q.1)), ∑ x_1 ∈ range 408, cv a ↑q.2 * (ctv a x_1 * (wA (Ix.a j.fst) (Ix.a q.1) (Ix.m j.fst) (Ix.m q.1) (ky x) y * wG (Ix.a j.fst) (Ix.a q.1) y (↑j.snd) x_1)) = ∑ x_1 ∈ range (nch (Ix.a j.fst) (Ix.a q.1)), ∑ i ∈ range 408, … * (cv a ↑q.2 * …) -/ exact sum_congr rfl fun _ _ => sum_congr rfl fun _ _ => by ring
  --> h✝ : ¬la a = Ix.a q.1
  --> ⊢ 0 = ∑ x_1 ∈ range (nch (Ix.a j.fst) (Ix.a q.1)), wA (Ix.a j.fst) (Ix.a q.1) (Ix.m j.fst) (Ix.m q.1) (ky x) x_1 * 0
  · simp

theorem gram2 {α β γ : Type*} (s : Finset α) (t : Finset β) (u : Finset γ) (A : α → γ → ℝ) (B : β → γ → ℝ) (z : γ → ℝ) :
    ∑ a ∈ s, ∑ b ∈ t, (∑ x ∈ u, A a x * B b x * z x) ^ 2 = ∑ x ∈ u, ∑ y ∈ u, (∑ a ∈ s, A a x * A a y) * (∑ b ∈ t, B b x * B b y) * (z x * z y) := by
  simp only [sq, sum_mul_sum, quad_sum]; iterate 4 refine sum_congr rfl fun _ _ => ?_
  --> x✝⁷ : α;  x✝⁶ : x✝⁷ ∈ s;  x✝⁵ : β;  x✝⁴ : x✝⁵ ∈ t;  x✝³ : γ;  x✝² : x✝³ ∈ u;  x✝¹ : γ;  x✝ : x✝¹ ∈ u
  --> ⊢ A x✝⁷ x✝³ * B x✝⁵ x✝³ * z x✝³ * (A x✝⁷ x✝¹ * B x✝⁵ x✝¹ * z x✝¹) = A x✝⁷ x✝³ * A x✝⁷ x✝¹ * (B x✝⁵ x✝³ * B x✝⁵ x✝¹) * (z x✝³ * z x✝¹)
  ring

theorem AG_eq (F : Wn.Facts) {l k x y : ℕ} (hl : l < 89) (hk : k < 89) (hx : x < 81) (hy : y < 81) (K J : ℕ) :
    AG l k K x J y = ∑ m ∈ range (2 * l + 1), ∑ n ∈ range (2 * k + 1), wang l k K x m n * wang l k J y m n := by
  refine sum_congr rfl fun m hm => ?_
  --> m : ℕ;  hm : m ∈ range (2 * l + 1)
  --> ⊢ (∑ n ∈ range (min (m + 6) (2 * k + 1) - alow x y m), if asel x m (alow x y m + n) * asel y m (alow x y m + n) = 0 then 0 else wang l k K x m (alow x y m + n) * wang l k J y m (alow x y m + n)) = …
  have z0 (K x n) (h : asel x m n = 0) : wang l k K x m n = 0 := by
    simp only [asel, sum_eq_zero_iff] at h
    --> h : ∀ i ∈ range 2, ∀ i_1 ∈ range 2, (if qq m (kim (x / 9)) i = qq n (kim (x % 9)) i_1 then 1 else 0) = 0
    exact mul_eq_zero_of_right _ (sum_eq_zero fun t ht => sum_eq_zero fun u hu => if_neg (by simpa using h t ht u hu))
  have z (n) (h : asel x m n * asel y m n = 0) : wang l k K x m n * wang l k J y m n = 0 := mul_eq_zero.2 ((mul_eq_zero.1 h).imp (z0 _ _ _) (z0 _ _ _))
  rw [← sum_subset (s₁ := Ico (alow x y m) (min (m + 6) (2 * k + 1))) (s₂ := range (2 * k + 1)) (fun n h => by simp only [mem_Ico, mem_range] at *; /-> n : ℕ;  hm : m < 2 * l + 1;  h : alow x y m ≤ n ∧ n < min (m + 6) (2 * k + 1)  ⊢ n < 2 * k + 1 -/ omega)
    fun n a b => z n (by simp only [mem_Ico, mem_range] at a b hm; exact (F.2.2.1 x hx y hy m (by omega) n (by omega)).resolve_right (by omega)), sum_Ico_eq_sum_range]
  --> ⊢ … = ∑ k_1 ∈ range (min (m + 6) (2 * k + 1) - alow x y m), wang l k K x m (alow x y m + k_1) * wang l k J y m (alow x y m + k_1)
  exact sum_congr rfl fun n _ => ite_eq_right_iff.2 fun h => (z _ h).symm

def wX (t k : ℕ) (g : ℕ → ℝ) (a : ℕ) : ℝ := if t = 0 then g a else if la a = k then (∑ n ∈ range 408, ctv a n * g n) / √(al1 a + al2 a) else 0

theorem sum_ali (k : ℕ) (f : ℕ → ℝ) : ∑ u ∈ range (aln k), f (ali k u) = ∑ a ∈ range nr, if la a = k then f a else 0 := by
  have sc (n) : acn k (n + 1) = acn k n + if la n = k then 1 else 0 := sum_range_succ _ _
  have mo {a b} (h : a < b) (e : la a = k) : acn k a < acn k b := by
    have : acn k (a + 1) ≤ acn k b := sum_le_sum_of_subset (range_mono h)
    rw [sc, if_pos e] at this; /-> this : acn k a + 1 ≤ acn k b -/ exact this
  suffices ∀ n ≤ nr, ∑ u ∈ range (acn k n), f (ali k u) = ∑ a ∈ range n, if la a = k then f a else 0 from this _ le_rfl
  --> ⊢ ∀ n ≤ nr, ∑ u ∈ range (acn k n), f (ali k u) = ∑ a ∈ range n, if la a = k then f a else 0
  intro n hn; induction n with
  --> hn : 0 ≤ nr  ⊢ ∑ u ∈ range (acn k 0), f (ali k u) = ∑ a ∈ range 0, if la a = k then f a else 0
  | zero => simp [acn]
  | succ n ih =>
    --> n : ℕ;  ih : n ≤ nr → ∑ u ∈ range (acn k n), f (ali k u) = ∑ a ∈ range n, if la a = k then f a else 0
    --> hn : n + 1 ≤ nr
    --> ⊢ ∑ u ∈ range (acn k (n + 1)), f (ali k u) = ∑ a ∈ range (n + 1), if la a = k then f a else 0
    rw [sum_range_succ, ← ih (by omega), sc]; split_ifs with e
    --> e : la n = k  ⊢ ∑ x ∈ range (acn k n + 1), f (ali k x) = ∑ x ∈ range (acn k n), f (ali k x) + f n
    · rw [sum_range_succ]; refine congrArg _ (congrArg f ?_)
      --> ⊢ ali k (acn k n) = n
      unfold ali; rw [sum_eq_single_of_mem n (mem_range.2 hn), if_pos ⟨e, rfl⟩]
      --> ⊢ ∀ b ∈ range nr, b ≠ n → (if la b = k ∧ acn k b = acn k n then b else 0) = 0
      refine fun b _ ne => if_neg fun h => ?_
      --> b : ℕ;  x✝ : b ∈ range nr;  ne : b ≠ n;  h : la b = k ∧ acn k b = acn k n  ⊢ False
      rcases lt_or_gt_of_ne ne with u | u
      --> u : b < n
      · have := mo u h.1; /-> this : acn k b < acn k n -/ omega
      --> u : n < b
      · have := mo u e; /-> this : acn k n < acn k b -/ omega
    --> e : ¬la n = k  ⊢ ∑ x ∈ range (acn k n + 0), f (ali k x) = ∑ x ∈ range (acn k n), f (ali k x) + 0
    · simp only [add_zero]

theorem sum_blk12 (f : ℕ → ℝ) (n : ℕ) : ∑ i ∈ range (n / 12), ∑ j ∈ range 12, f (12 * i + j) + ∑ i ∈ range (n % 12), f (12 * (n / 12) + i) = ∑ i ∈ range n, f i := by
  have a (b) : ∑ i ∈ range b, ∑ j ∈ range 12, f (12 * i + j) = ∑ i ∈ range (12 * b), f i := by
    induction b with
    --> ⊢ ∑ i ∈ range 0, ∑ j ∈ range 12, f (12 * i + j) = ∑ i ∈ range (12 * 0), f i
    | zero => simp
    --> ih : ∑ i ∈ range b, ∑ j ∈ range 12, f (12 * i + j) = ∑ i ∈ range (12 * b), f i
    --> ⊢ ∑ i ∈ range (b + 1), ∑ j ∈ range 12, f (12 * i + j) = ∑ i ∈ range (12 * (b + 1)), f i
    | succ b ih => rw [sum_range_succ _ b, ih, Nat.mul_succ, sum_range_add _ (12 * b) 12]
  rw [a, ← sum_range_add, Nat.div_add_mod]

theorem sum_split408 {p : ℕ} (hp : p < 408) (f : ℕ → ℝ) : ∑ n ∈ range 408, f n =
    ∑ n ∈ range (3 * (p / 3)), f n + ∑ i ∈ range 3, f (3 * (p / 3) + i) + ∑ n ∈ range (405 - 3 * (p / 3)), f (3 * (p / 3) + 3 + n) := by
  rw [show range 408 = range (3 * (p / 3) + 3 + (405 - 3 * (p / 3))) from congrArg _ (by omega), sum_range_add, sum_range_add _ (3 * (p / 3))]

theorem W_lk (F2 : Far.Facts) (F : Wn.Facts) {l k t : ℕ} (hl : l < 89) (hk : k < 89) (ht : t < 2) (z : ℕ → ℝ) :
    ∑ m ∈ range (2 * l + 1), ∑ n ∈ range (2 * k + 1), ∑ j ∈ range (408 + mrk l), ∑ p ∈ range (if t = 0 then 408 else nr),
      (∑ x ∈ range 81, (∑ c ∈ range (nch l k), wA l k m n x c * wX t k (wH k (wG l k c j)) p) * z x) ^ 2 ≤
    ∑ x ∈ range 81, ∑ y ∈ range 81, (Wd t l k x y + dlt y x * werr l k) * (z x * z y) := by
  let R (t c b : ℕ) := ∑ j ∈ range (408 + mrk l), ∑ p ∈ range (if t = 0 then 408 else nr), wX t k (wH k (wG l k c j)) p * wX t k (wH k (wG l k b j)) p
  obtain ⟨W, hW⟩ : ∃ W : ℕ → ℕ → ℕ → ℝ, ∀ t x y, W t x y = ∑ c ∈ range (nch l k), ∑ _i ∈ range (chm l k c x), ∑ b ∈ range (nch l k), ∑ _j ∈ range (chm l k b y),
    AG l k (chK l k c) x (chK l k b) y * R t c b := ⟨_, fun _ _ _ => rfl⟩
  have e : werr l k = ∑ t ∈ range 2, ∑ x ∈ range 81, ∑ y ∈ range 81, |W t x y - Wd t l k x y| := by
    unfold werr; extract_lets U Bk Q P L G C H O D T V Z E S
    --> U Bk Q P : ℕ → ℕ → ℕ → ℕ → ℝ;  L G C H : ℕ → ℕ → ℕ → ℝ;  O : ℕ → ℕ → ℝ;  D T V : ℕ → ℕ → ℕ → ℝ
    --> Z : ℕ → ℕ → ℕ → ℕ → ℝ;  E S : ℕ → ℕ → ℕ → ℝ
    --> ⊢ ∑ t ∈ range 2, ∑ x ∈ range 81, ∑ y ∈ range 81, |(∑ c ∈ range (nch l k), ∑ i ∈ range (chm l k c x), ∑ b ∈ range (nch l k), ∑ j ∈ range (chm l k b y), if t ≠ 0 ∧ aln k = 0 then 0 else AG l k (chK l k c) x (chK l k b) y * S t (max c b) (min c b)) - Wd t l k x y| = …
    have pp (c j f t) : P c j f t = ∑ n ∈ range (wlen f t), U c j t n := sum_blk12 (U c j t) (wlen f t)
    have g (c j p) (hp : p ∈ range 408) : G c j p = wG l k c j p := by
      have hp := mem_range.1 hp
      --> hp : p < 408
      simp only [G, wG, mv]; split_ifs with h
      --> h : j < 408
      --> ⊢ mdg l j * Rt (chK l k c) (chR l k c) (chS l k c) j p = ∑ x ∈ range 408, (fun p => dlt p j * mdg l p) x * Rt (chK l k c) (chR l k c) (chS l k c) x p
      · simp only [mul_assoc, sum_dlt h]
      --> h : ¬j < 408
      --> ⊢ L c (j - 408) p = ∑ x ∈ range 408, mlv l (j - 408) x * Rt (chK l k c) (chR l k c) (chS l k c) x p
      · rw [sum_split408 hp, ← sum_range_reflect _ (405 - 3 * (p / 3))]
        --> ⊢ L c (j - 408) p = ∑ n ∈ range (3 * (p / 3)), mlv l (j - 408) n * Rt (chK l k c) (chR l k c) (chS l k c) n p + ∑ i ∈ range 3, mlv l (j - 408) (3 * (p / 3) + i) * Rt (chK l k c) (chR l k c) (chS l k c) (3 * (p / 3) + i) p + ∑ j_1 ∈ range (405 - 3 * (p / 3)), mlv l (j - 408) (3 * (p / 3) + 3 + (405 - 3 * (p / 3) - 1 - j_1)) * Rt (chK l k c) (chR l k c) (chS l k c) (3 * (p / 3) + 3 + (405 - 3 * (p / 3) - 1 - j_1)) p
        simp only [L, pp, U, wlen, if_true, one_ne_zero, if_false, sum_mul, mul_assoc]
        refine congrArg₂ _ (congrArg₂ _ ?_ rfl) ?_ <;> refine sum_congr rfl fun n hn => ?_
        --> n : ℕ;  hn : n ∈ range (3 * (p / 3))
        --> ⊢ mlv l (j - 408) n * (rup (chK l k c) (chR l k c) n * rdw (chK l k c) (chS l k c) p) = …
        · have := mem_range.1 hn; /-> this : n < 3 * (p / 3) -/ rw [Rt, if_pos (by omega)]
        --> n : ℕ;  hn : n ∈ range (405 - 3 * (p / 3))
        --> ⊢ mlv l (j - 408) (407 - n) * (rdw (chK l k c) (chR l k c) (407 - n) * rup (chK l k c) (chS l k c) p) = mlv l (j - 408) (3 * (p / 3) + 3 + (405 - 3 * (p / 3) - 1 - n)) * Rt (chK l k c) (chR l k c) (chS l k c) (3 * (p / 3) + 3 + (405 - 3 * (p / 3) - 1 - n)) p
        · have := mem_range.1 hn
          --> this : n < 405 - 3 * (p / 3)
          rw [show 3 * (p / 3) + 3 + (405 - 3 * (p / 3) - 1 - n) = 407 - n by omega, Rt, if_neg (by omega), if_pos (by omega)]
    have h (c j p) (hp : p ∈ range 408) : H c j p = wH k (wG l k c j) p := by
      simp only [H, C, wH, g c j p hp]; refine congrArg _ ?_
      --> ⊢ ∑ x ∈ range (aln k), cv (ali k x) p * ∑ n ∈ range 408, ctv (ali k x) n * G c j n = ∑ a ∈ range nr, if la a = k then cv a p * ∑ n ∈ range 408, ctv a n * wG l k c j n else 0
      refine Eq.trans ?_ (sum_ali k fun a => cv a p * ∑ n ∈ range 408, ctv a n * wG l k c j n)
      --> ⊢ … = ∑ u ∈ range (aln k), cv (ali k u) p * ∑ n ∈ range 408, ctv (ali k u) n * wG l k c j n
      exact sum_congr rfl fun u _ => congrArg _ (sum_congr rfl fun n hn => by rw [g c j n hn])
    have d (c j u) : D c j u = (∑ n ∈ range 408, ctv (ali k u) n * wH k (wG l k c j) n) / √(al1 (ali k u) + al2 (ali k u)) := by
      simp only [D]; refine congrArg (· / _) ?_
      --> ⊢ C c j u + ∑ v ∈ range (aln k), O u v * C c j v = ∑ n ∈ range 408, ctv (ali k u) n * wH k (wG l k c j) n
      trans ∑ n ∈ range 408, ctv (ali k u) n * H c j n
      --> ⊢ C c j u + ∑ v ∈ range (aln k), O u v * C c j v = ∑ n ∈ range 408, ctv (ali k u) n * H c j n
      · simp only [H, mul_add, sum_add_distrib]; refine congrArg₂ _ rfl ?_
        --> ⊢ … = ∑ x ∈ range 408, ctv (ali k u) x * ∑ u ∈ range (aln k), cv (ali k u) x * C c j u
        simp only [O, mul_sum (range (aln k)), sum_mul, mul_assoc]; /-> ⊢ ∑ x ∈ range (aln k), ∑ x_1 ∈ range 408, ctv (ali k u) x_1 * (cv (ali k x) x_1 * C c j x) = ∑ x ∈ range 408, ∑ i ∈ range (aln k), ctv (ali k u) x * (cv (ali k i) x * C c j i) -/ exact sum_comm
      --> ⊢ ∑ n ∈ range 408, ctv (ali k u) n * H c j n = ∑ n ∈ range 408, ctv (ali k u) n * wH k (wG l k c j) n
      · exact sum_congr rfl fun n hn => by rw [h c j n hn]
    have ee (c b j) (le : b ≤ c) (hj : j < 408) : E c b j = ∑ p ∈ range 408, G c j p * G b j p := by
      simp only [E, G, if_pos hj, mul_mul_mul_comm (mdg l j) (Rt _ _ _ _ _), ← mul_sum]; refine congrArg _ ?_
      --> ⊢ rdw (chK l k c) (chR l k c) j * rdw (chK l k b) (chR l k b) j * Z c b (j / 3) 0 + ∑ i ∈ range 3, Rt (chK l k c) (chR l k c) (chS l k c) j (3 * (j / 3) + i) * Rt (chK l k b) (chR l k b) (chS l k b) j (3 * (j / 3) + i) + rup (chK l k c) (chR l k c) j * rup (chK l k b) (chR l k b) j * Z c b (j / 3) 1 = ∑ i ∈ range 408, Rt (chK l k c) (chR l k c) (chS l k c) j i * Rt (chK l k b) (chR l k b) (chS l k b) j i
      rw [sum_split408 hj]; simp only [Z, T, V, if_pos le, if_true, one_ne_zero, if_false, mul_sum]
      refine congrArg₂ _ (congrArg₂ _ ?_ rfl) ?_ <;> refine sum_congr rfl fun n hn => ?_
      --> n : ℕ;  hn : n ∈ range (3 * (j / 3))
      --> ⊢ … * (rup (chK l k c) (chS l k c) n * rup (chK l k b) (chS l k b) n) = Rt (chK l k c) (chR l k c) (chS l k c) j n * Rt (chK l k b) (chR l k b) (chS l k b) j n
      · have := mem_range.1 hn; simp only [Rt, if_neg (show ¬j / 3 < n / 3 by omega), if_pos (show n / 3 < j / 3 by omega)]; /-> this : n < 3 * (j / 3)  ⊢ … = rdw (chK l k c) (chR l k c) j * rup (chK l k c) (chS l k c) n * (rdw (chK l k b) (chR l k b) j * rup (chK l k b) (chS l k b) n) -/ ring
      --> n : ℕ;  hn : n ∈ range (405 - 3 * (j / 3))
      --> ⊢ … * (rdw (chK l k c) (chS l k c) (3 * (j / 3) + 3 + n) * rdw (chK l k b) (chS l k b) (3 * (j / 3) + 3 + n)) = Rt (chK l k c) (chR l k c) (chS l k c) j (3 * (j / 3) + 3 + n) * Rt (chK l k b) (chR l k b) (chS l k b) j (3 * (j / 3) + 3 + n)
      · simp only [Rt, if_pos (show j / 3 < (3 * (j / 3) + 3 + n) / 3 by omega)]; /-> ⊢ … = rup (chK l k c) (chR l k c) j * rdw (chK l k c) (chS l k c) (3 * (j / 3) + 3 + n) * (rup (chK l k b) (chR l k b) j * rdw (chK l k b) (chS l k b) (3 * (j / 3) + 3 + n)) -/ ring
    have s (t c b) (le : b ≤ c) : S t c b = R t c b := by
      simp only [S, R, if_pos le, wX]; by_cases t0 : t = 0
      --> t0 : t = 0  ⊢ (long)
      · simp only [if_pos t0]
        --> ⊢ (if aln k = 0 then ∑ j ∈ range 408, E c b j + ∑ j ∈ range (mrk l), ∑ p ∈ range 408, L c j p * L b j p else ∑ j ∈ range (408 + mrk l), ∑ p ∈ range 408, H c j p * H b j p) = ∑ x ∈ range (408 + mrk l), ∑ x_1 ∈ range 408, wH k (wG l k c x) x_1 * wH k (wG l k b x) x_1
        trans ∑ j ∈ range (408 + mrk l), ∑ p ∈ range 408, H c j p * H b j p
        --> ⊢ … = ∑ j ∈ range (408 + mrk l), ∑ p ∈ range 408, H c j p * H b j p
        · refine ite_eq_right_iff.2 fun z => ?_
          --> z : aln k = 0
          --> ⊢ ∑ j ∈ range 408, E c b j + ∑ j ∈ range (mrk l), ∑ p ∈ range 408, L c j p * L b j p = ∑ j ∈ range (408 + mrk l), ∑ p ∈ range 408, H c j p * H b j p
          rw [sum_range_add _ 408 (mrk l)]; simp only [H, z, sum_range_zero, add_zero]
          --> ⊢ … = ∑ x ∈ range 408, ∑ x_1 ∈ range 408, G c x x_1 * G b x x_1 + ∑ x ∈ range (mrk l), ∑ x_1 ∈ range 408, G c (408 + x) x_1 * G b (408 + x) x_1
          refine congrArg₂ _ (sum_congr rfl fun j hj => ee c b j le (mem_range.1 hj)) (sum_congr rfl fun j _ => ?_)
          --> j : ℕ;  x✝ : j ∈ range (mrk l)
          --> ⊢ ∑ p ∈ range 408, L c j p * L b j p = ∑ x ∈ range 408, G c (408 + j) x * G b (408 + j) x
          simp only [G, if_neg (show ¬408 + j < 408 by omega), Nat.add_sub_cancel_left]
        --> ⊢ ∑ j ∈ range (408 + mrk l), ∑ p ∈ range 408, H c j p * H b j p = ∑ x ∈ range (408 + mrk l), ∑ x_1 ∈ range 408, wH k (wG l k c x) x_1 * wH k (wG l k b x) x_1
        · exact sum_congr rfl fun j _ => sum_congr rfl fun p hp => by rw [h _ _ _ hp, h _ _ _ hp]
      --> t0 : ¬t = 0  ⊢ (long)
      · simp only [if_neg t0, d]; refine sum_congr rfl fun j _ => ?_
        --> j : ℕ;  x✝ : j ∈ range (408 + mrk l)
        --> ⊢ ∑ x ∈ range (aln k), (∑ n ∈ range 408, ctv (ali k x) n * wH k (wG l k c j) n) / √(al1 (ali k x) + al2 (ali k x)) * ((∑ n ∈ range 408, ctv (ali k x) n * wH k (wG l k b j) n) / √(al1 (ali k x) + al2 (ali k x))) = ∑ x ∈ range nr, (if la x = k then (∑ n ∈ range 408, ctv x n * wH k (wG l k c j) n) / √(al1 x + al2 x) else 0) * if la x = k then (∑ n ∈ range 408, ctv x n * wH k (wG l k b j) n) / √(al1 x + al2 x) else 0
        refine (sum_ali k fun a => (∑ n ∈ range 408, ctv a n * wH k (wG l k c j) n) / √(al1 a + al2 a) * ((∑ n ∈ range 408, ctv a n * wH k (wG l k b j) n) / √(al1 a + al2 a))).trans
          (sum_congr rfl fun a _ => ?_)
        --> a : ℕ;  x✝ : a ∈ range nr
        --> ⊢ (if la a = k then (∑ n ∈ range 408, ctv a n * wH k (wG l k c j) n) / √(al1 a + al2 a) * ((∑ n ∈ range 408, ctv a n * wH k (wG l k b j) n) / √(al1 a + al2 a)) else 0) = (if la a = k then (∑ n ∈ range 408, ctv a n * wH k (wG l k c j) n) / √(al1 a + al2 a) else 0) * if la a = k then (∑ n ∈ range 408, ctv a n * wH k (wG l k b j) n) / √(al1 a + al2 a) else 0
        by_cases e : la a = k
        --> e : la a = k
        · simp only [if_pos e]
        --> e : ¬la a = k
        · simp only [if_neg e, mul_zero]
    have s2 (t c b) : S t (max c b) (min c b) = R t c b := by
      rw [s _ _ _ min_le_max]; rcases le_total c b with h | h
      --> h : c ≤ b  ⊢ R t (max c b) (min c b) = R t c b
      · rw [max_eq_right h, min_eq_left h]; /-> ⊢ R t b c = R t c b -/ exact sum_congr rfl fun _ _ => sum_congr rfl fun _ _ => mul_comm _ _
      --> h : b ≤ c  ⊢ R t (max c b) (min c b) = R t c b
      · rw [max_eq_left h, min_eq_right h]
    have s3 (t c b) (v : ℝ) : (if t ≠ 0 ∧ aln k = 0 then 0 else v * S t (max c b) (min c b)) = v * R t c b := by
      rw [← s2]; refine ite_eq_right_iff.2 fun z => ?_
      --> z : t ≠ 0 ∧ aln k = 0  ⊢ 0 = v * S t (max c b) (min c b)
      simp only [S, if_neg z.1, z.2, sum_range_zero, sum_const_zero, ite_self, mul_zero]
    simp only [s3, hW]
  have g := gram2 (range (2 * l + 1) ×ˢ range (2 * k + 1)) (range (408 + mrk l) ×ˢ range (if t = 0 then 408 else nr)) (range 81 ×ˢ range (nch l k))
    (fun m x => wA l k m.1 m.2 x.1 x.2) (fun j x => wX t k (wH k (wG l k x.2 j.1)) j.2) fun x => z x.1
  simp only [sum_product] at g
  trans ∑ x ∈ range 81, ∑ y ∈ range 81, W t x y * (z x * z y)
  --> ⊢ … ≤ ∑ x ∈ range 81, ∑ y ∈ range 81, W t x y * (z x * z y)
  · simp only [sum_mul]; rw [g]; refine (sum_congr rfl fun x hx => ?_).le
    --> x : ℕ;  hx : x ∈ range 81
    --> ⊢ ∑ x_1 ∈ range (nch l k), ∑ x_2 ∈ range 81, ∑ x_3 ∈ range (nch l k), ((∑ x_4 ∈ range (2 * l + 1), ∑ x_5 ∈ range (2 * k + 1), wA l k x_4 x_5 x x_1 * wA l k x_4 x_5 x_2 x_3) * ∑ x ∈ range (408 + mrk l), ∑ x_4 ∈ range (if t = 0 then 408 else nr), wX t k (wH k (wG l k x_1 x)) x_4 * wX t k (wH k (wG l k x_3 x)) x_4) * (z x * z x_2) = …
    rw [sum_comm]; refine sum_congr rfl fun y hy => ?_
    --> y : ℕ;  hy : y ∈ range 81
    --> ⊢ ∑ x_1 ∈ range (nch l k), ∑ x_2 ∈ range (nch l k), ((∑ x_3 ∈ range (2 * l + 1), ∑ x_4 ∈ range (2 * k + 1), wA l k x_3 x_4 x x_1 * wA l k x_3 x_4 y x_2) * ∑ x ∈ range (408 + mrk l), ∑ x_3 ∈ range (if t = 0 then 408 else nr), wX t k (wH k (wG l k x_1 x)) x_3 * wX t k (wH k (wG l k x_2 x)) x_3) * (z x * z y) = W t x y * (z x * z y)
    simp only [hW, sum_const, card_range, nsmul_eq_mul, mul_sum (range (nch l k)), sum_mul (range (nch l k))]
    --> ⊢ … = ∑ x_1 ∈ range (nch l k), ∑ i ∈ range (nch l k), ↑(chm l k x_1 x) * (↑(chm l k i y) * (AG l k (chK l k x_1) x (chK l k i) y * R t x_1 i)) * (z x * z y)
    refine sum_congr rfl fun c _ => sum_congr rfl fun b _ => ?_
    --> c : ℕ;  x✝¹ : c ∈ range (nch l k);  b : ℕ;  x✝ : b ∈ range (nch l k)
    --> ⊢ ((∑ x_1 ∈ range (2 * l + 1), ∑ x_2 ∈ range (2 * k + 1), wA l k x_1 x_2 x c * wA l k x_1 x_2 y b) * ∑ x ∈ range (408 + mrk l), ∑ x_1 ∈ range (if t = 0 then 408 else nr), wX t k (wH k (wG l k c x)) x_1 * wX t k (wH k (wG l k b x)) x_1) * (z x * z y) = ↑(chm l k c x) * (↑(chm l k b y) * (AG l k (chK l k c) x (chK l k b) y * R t c b)) * (z x * z y)
    simp only [AG_eq F hl hk (mem_range.1 hx) (mem_range.1 hy), wA, mul_mul_mul_comm (chm _ _ _ _ : ℝ) (wang _ _ _ _ _ _), ← mul_sum, R]; ring
  --> ⊢ ∑ x ∈ range 81, ∑ y ∈ range 81, W t x y * (z x * z y) ≤ …
  have n : 0 ≤ ∑ x ∈ range 81, z x * z x := sum_nonneg fun _ _ => mul_self_nonneg _
  have a := mul_le_mul_of_nonneg_right ((single_le_sum (f := fun t => ∑ x ∈ range 81, ∑ y ∈ range 81, |W t x y - Wd t l k x y|)
    (fun _ _ => by positivity) (mem_range.2 ht)).trans e.ge) n
  --> a : (∑ x ∈ range 81, ∑ y ∈ range 81, |W t x y - Wd t l k x y|) * ∑ x ∈ range 81, z x * z x ≤ werr l k * ∑ x ∈ range 81, z x * z x
  have b : ∑ x ∈ range 81, ∑ y ∈ range 81, (W t x y - Wd t l k x y) * (z x * z y) ≤ ∑ x ∈ range 81, ∑ y ∈ range 81, dlt y x * werr l k * (z x * z y) := by
    refine le_trans ?_ (a.trans_eq (by rw [mul_sum]; /-> ⊢ ∑ i ∈ range 81, werr l k * (z i * z i) = ∑ x ∈ range 81, ∑ y ∈ range 81, dlt y x * werr l k * (z x * z y) -/ exact sum_congr rfl fun x hx => by simp only [mul_assoc, sum_dlt (mem_range.1 hx)]))
    --> ⊢ … ≤ (∑ x ∈ range 81, ∑ y ∈ range 81, |W t x y - Wd t l k x y|) * ∑ x ∈ range 81, z x * z x
    simp only [sum_mul]; refine sum_le_sum fun x hx => sum_le_sum fun y hy => (le_abs_self _).trans ?_
    --> x : ℕ;  hx : x ∈ range 81;  y : ℕ;  hy : y ∈ range 81
    --> ⊢ |(W t x y - Wd t l k x y) * (z x * z y)| ≤ |W t x y - Wd t l k x y| * ∑ x ∈ range 81, z x * z x
    rw [abs_mul]; refine mul_le_mul_of_nonneg_left (abs_le.2 ?_) (abs_nonneg _)
    --> ⊢ -∑ x ∈ range 81, z x * z x ≤ z x * z y ∧ z x * z y ≤ ∑ x ∈ range 81, z x * z x
    have u {x} (h : x ∈ range 81) : z x * z x ≤ _ := single_le_sum (f := fun x => z x * z x) (fun _ _ => mul_self_nonneg _) h
    --> u : ∀ {x : ℕ}, x ∈ range 81 → z x * z x ≤ ∑ x ∈ range 81, z x * z x
    constructor <;> linarith [u hx, u hy, sq_nonneg (z x + z y), sq_nonneg (z x - z y)]
  simp only [sub_mul, add_mul, sum_sub_distrib, sum_add_distrib] at b ⊢; /-> b : ∑ x ∈ range 81, ∑ x_1 ∈ range 81, W t x x_1 * (z x * z x_1) - ∑ x ∈ range 81, ∑ x_1 ∈ range 81, Wd t l k x x_1 * (z x * z x_1) ≤ …  ⊢ … ≤ ∑ x ∈ range 81, ∑ x_1 ∈ range 81, Wd t l k x x_1 * (z x * z x_1) + ∑ x ∈ range 81, ∑ x_1 ∈ range 81, dlt x_1 x * werr l k * (z x * z x_1) -/ linarith

def ghI (j : MU) (x : AI × AI) : TB → ℝ := CAR.half cI ctI (∑ p, mU j p • fun q => el (·⁻¹) (tb p) (tb q) (CI x.1) (CI x.2))

theorem W_le (F2 : Far.Facts) (F : Wn.Facts) (z : AI × AI → ℝ) :
    4 * CAR.W0 (II ×ˢ II) ghI z ≤ ∑ x ∈ II ×ˢ II, ∑ y ∈ II ×ˢ II, Ws (ky x) (ky y) 0 * (z x * z y) ∧
    4 * CAR.W1 (II ×ˢ II) ctI (fun a => al1 a.a + al2 a.a) ghI z ≤ ∑ x ∈ II ×ˢ II, ∑ y ∈ II ×ˢ II, Ws (ky x) (ky y) 1 * (z x * z y) := by
  obtain ⟨Z, z1, z2⟩ := push_key (II ×ˢ II) ky (fun x h => (ky_dec F2 h).1) z
  --> Z : ℕ → ℝ;  z1 : ∀ (f : ℕ → ℝ), ∑ x ∈ II ×ˢ II, f (ky x) * z x = ∑ i ∈ range 81, f i * Z i
  --> z2 : ∀ (f : ℕ → ℕ → ℝ), ∑ x ∈ II ×ˢ II, ∑ y ∈ II ×ˢ II, f (ky x) (ky y) * (z x * z y) = ∑ i ∈ range 81, ∑ j ∈ range 81, f i j * (Z i * Z j)
  let f (t l m j k n p : ℕ) := ∑ x ∈ II ×ˢ II, (∑ c ∈ range (nch l k), wA l k m n (ky x) c * wX t k (wH k (wG l k c j)) p) * z x
  have A (t) (ht : t < 2) : ∑ j : MU, ∑ k ∈ range 89, ∑ n ∈ range (2 * k + 1), ∑ p ∈ range (if t = 0 then 408 else nr), f t j.1.a j.1.m j.2 k n p ^ 2 ≤
      ∑ x ∈ II ×ˢ II, ∑ y ∈ II ×ˢ II, Ws (ky x) (ky y) t * (z x * z y) := by
    rw [z2 fun x y => Ws x y t, sum_MU fun l m j => ∑ k ∈ range 89, ∑ n ∈ range (2 * k + 1), ∑ p ∈ range (if t = 0 then 408 else nr), f t l m j k n p ^ 2]
    --> ⊢ ∑ l ∈ range 89, ∑ m ∈ range (2 * l + 1), ∑ j ∈ range (408 + mrk l), ∑ k ∈ range 89, ∑ n ∈ range (2 * k + 1), ∑ p ∈ range (if t = 0 then 408 else nr), f t l m j k n p ^ 2 ≤ ∑ i ∈ range 81, ∑ j ∈ range 81, Ws i j t * (Z i * Z j)
    simp only [Ws, quad_sum]; refine sum_le_sum fun l hl => ?_
    --> l : ℕ;  hl : l ∈ range 89
    --> ⊢ … ≤ ∑ k ∈ range 89, ∑ i ∈ range 81, ∑ j ∈ range 81, (Wd t l k i j + dlt j i * werr l k) * (Z i * Z j)
    rw [sum_congr rfl fun _ _ => sum_comm, sum_comm]; refine sum_le_sum fun k hk => ?_
    --> k : ℕ;  hk : k ∈ range 89
    --> ⊢ ∑ x ∈ range (2 * l + 1), ∑ x_1 ∈ range (408 + mrk l), ∑ n ∈ range (2 * k + 1), ∑ p ∈ range (if t = 0 then 408 else nr), f t l x x_1 k n p ^ 2 ≤ …
    refine le_of_eq_of_le (sum_congr rfl fun m _ => sum_comm.trans ?_) (W_lk F2 F (mem_range.1 hl) (mem_range.1 hk) ht Z)
    --> m : ℕ;  x✝ : m ∈ range (2 * l + 1)
    --> ⊢ ∑ y ∈ range (2 * k + 1), ∑ x ∈ range (408 + mrk l), ∑ p ∈ range (if t = 0 then 408 else nr), f t l m x k y p ^ 2 = ∑ n ∈ range (2 * k + 1), ∑ j ∈ range (408 + mrk l), ∑ p ∈ range (if t = 0 then 408 else nr), (∑ x ∈ range 81, (∑ c ∈ range (nch l k), wA l k m n x c * wX t k (wH k (wG l k c j)) p) * Z x) ^ 2
    simp only [← z1, f]
  constructor
  --> ⊢ 4 * CAR.W0 (II ×ˢ II) ghI z ≤ ∑ x ∈ II ×ˢ II, ∑ y ∈ II ×ˢ II, Ws (ky x) (ky y) 0 * (z x * z y)
  · refine le_of_eq_of_le ?_ (A 0 (by norm_num))
    --> ⊢ 4 * CAR.W0 (II ×ˢ II) ghI z = ∑ j, ∑ k ∈ range 89, ∑ n ∈ range (2 * k + 1), ∑ p ∈ range (if 0 = 0 then 408 else nr), f 0 (Ix.a j.fst) (Ix.m j.fst) (↑j.snd) k n p ^ 2
    rw [CAR.W0, mul_sum]; refine sum_congr rfl fun j _ => ?_
    --> j : MU;  x✝ : j ∈ univ  ⊢ 4 * ∑ q, (∑ x ∈ II ×ˢ II, ghI j x q * z x) ^ 2 = …
    rw [if_pos rfl, ← sum_TB, mul_sum]; refine sum_congr rfl fun q _ => ?_
    --> q : TB;  x✝ : q ∈ univ
    --> ⊢ 4 * … = f 0 (Ix.a j.fst) (Ix.m j.fst) (↑j.snd) (Ix.a q.1) (Ix.m q.1) ↑q.2 ^ 2
    rw [sum_congr rfl fun x hx => by rw [ghI, gh_eq F2 F hx]]
    --> ⊢ 4 * (∑ x ∈ II ×ˢ II, (fun q => 2⁻¹ * ∑ c ∈ range (nch (Ix.a j.fst) (Ix.a q.1)), wA (Ix.a j.fst) (Ix.a q.1) (Ix.m j.fst) (Ix.m q.1) (ky x) c * wH (Ix.a q.1) (wG (Ix.a j.fst) (Ix.a q.1) c ↑j.snd) ↑q.2) q * z x) ^ 2 = …
    simp only [f, wX, if_true, mul_assoc, ← mul_sum]; /-> ⊢ 4 * (2⁻¹ * ∑ i ∈ II ×ˢ II, (∑ c ∈ range (nch (Ix.a j.fst) (Ix.a q.1)), wA (Ix.a j.fst) (Ix.a q.1) (Ix.m j.fst) (Ix.m q.1) (ky i) c * …) * z i) ^ 2 = (∑ x ∈ II ×ˢ II, (∑ x_1 ∈ range (nch (Ix.a j.fst) (Ix.a q.1)), wA (Ix.a j.fst) (Ix.a q.1) (Ix.m j.fst) (Ix.m q.1) (ky x) x_1 * wH (Ix.a q.1) (wG (Ix.a j.fst) (Ix.a q.1) x_1 ↑j.snd) ↑q.2) * z x) ^ 2 -/ ring
  --> ⊢ 4 * CAR.W1 (II ×ˢ II) ctI (fun a => al1 (Ix.a a) + al2 (Ix.a a)) ghI z ≤ ∑ x ∈ II ×ˢ II, ∑ y ∈ II ×ˢ II, Ws (ky x) (ky y) 1 * (z x * z y)
  · refine le_of_eq_of_le ?_ (A 1 (by norm_num))
    --> ⊢ … = ∑ j, ∑ k ∈ range 89, ∑ n ∈ range (2 * k + 1), ∑ p ∈ range (if 1 = 0 then 408 else nr), f 1 (Ix.a j.fst) (Ix.m j.fst) (↑j.snd) k n p ^ 2
    rw [CAR.W1, mul_sum]; refine sum_congr rfl fun j _ => ?_
    --> j : MU;  x✝ : j ∈ univ
    --> ⊢ 4 * ∑ a, (al1 (Ix.a a) + al2 (Ix.a a))⁻¹ * (∑ x ∈ II ×ˢ II, ctI a ⬝ᵥ ghI j x * z x) ^ 2 = …
    trans ∑ p : AI, f 1 j.1.a j.1.m j.2 (la p.a) p.m p.a ^ 2
    --> ⊢ … = ∑ p, f 1 (Ix.a j.fst) (Ix.m j.fst) (↑j.snd) (la (Ix.a p)) (Ix.m p) (Ix.a p) ^ 2
    · rw [mul_sum]; refine sum_congr rfl fun p _ => ?_
      --> p : AI;  x✝ : p ∈ univ
      --> ⊢ 4 * ((al1 (Ix.a p) + al2 (Ix.a p))⁻¹ * (∑ x ∈ II ×ˢ II, ctI p ⬝ᵥ ghI j x * z x) ^ 2) = …
      have : f 1 j.1.a j.1.m j.2 (la p.a) p.m p.a = 2 / √(al1 p.a + al2 p.a) * ∑ x ∈ II ×ˢ II, ctI p ⬝ᵥ ghI j x * z x := by
        rw [mul_sum]; refine sum_congr rfl fun x hx => ?_
        --> x : AI × AI;  hx : x ∈ II ×ˢ II
        --> ⊢ (∑ c ∈ range (nch (Ix.a j.fst) (la (Ix.a p))), wA (Ix.a j.fst) (la (Ix.a p)) (Ix.m j.fst) (Ix.m p) (ky x) c * wX 1 (la (Ix.a p)) (wH (la (Ix.a p)) (wG (Ix.a j.fst) (la (Ix.a p)) c ↑j.snd)) (Ix.a p)) * z x = 2 / √(al1 (Ix.a p) + al2 (Ix.a p)) * (ctI p ⬝ᵥ ghI j x * z x)
        rw [ghI, gh_eq F2 F hx, ctI, AI_dot F2 p _ fun k n q => 2⁻¹ * ∑ c ∈ range (nch j.1.a k), wA j.1.a k j.1.m n (ky x) c * wH k (wG j.1.a k c j.2) q]
        --> ⊢ … = 2 / √(al1 (Ix.a p) + al2 (Ix.a p)) * ((∑ n ∈ range 408, ctv (Ix.a p) n * (2⁻¹ * ∑ c ∈ range (nch (Ix.a j.fst) (la (Ix.a p))), wA (Ix.a j.fst) (la (Ix.a p)) (Ix.m j.fst) (Ix.m p) (ky x) c * wH (la (Ix.a p)) (wG (Ix.a j.fst) (la (Ix.a p)) c ↑j.snd) n)) * z x)
        simp only [wX, one_ne_zero, if_false, if_true, sum_div, mul_sum, sum_mul]; rw [sum_comm]
        exact sum_congr rfl fun _ _ => sum_congr rfl fun _ _ => by ring
      rw [this, mul_pow, div_pow, sq_sqrt (F.2.2.2.2.1.2.2 _ p.lt).2.2.le]; /-> ⊢ … = 2 ^ 2 / (al1 (Ix.a p) + al2 (Ix.a p)) * (∑ x ∈ II ×ˢ II, ctI p ⬝ᵥ ghI j x * z x) ^ 2 -/ ring
    --> ⊢ ∑ p, f 1 (Ix.a j.fst) (Ix.m j.fst) (↑j.snd) (la (Ix.a p)) (Ix.m p) (Ix.a p) ^ 2 = …
    · rw [sum_AIl F2 fun a k n => f 1 j.1.a j.1.m j.2 k n a ^ 2]; iterate 3 refine sum_congr rfl fun _ _ => ?_
      --> x✝⁵ : ℕ;  x✝⁴ : x✝⁵ ∈ range 89;  x✝³ : ℕ;  x✝² : x✝³ ∈ range (2 * x✝⁵ + 1);  x✝¹ : ℕ
      --> x✝ : x✝¹ ∈ range (if 1 = 0 then 408 else nr)
      --> ⊢ (if la x✝¹ = x✝⁵ then f 1 (Ix.a j.fst) (Ix.m j.fst) (↑j.snd) x✝⁵ x✝³ x✝¹ ^ 2 else 0) = f 1 (Ix.a j.fst) (Ix.m j.fst) (↑j.snd) x✝⁵ x✝³ x✝¹ ^ 2
      exact ite_eq_left_iff.2 fun h => by simp [f, wX, h]

theorem eff2 (F1 : One.Facts) (F2 : Far.Facts) (F : Wn.Facts) (Wh Y : AI → AI → AI → AI → ℝ) (f : ℕ → ℕ → ℝ) (hf : psd 81 fun x y => f x y - Wm x y)
    (hW : ∀ x ∈ II ×ˢ II, ∀ y ∈ II ×ˢ II, Wh x.1 x.2 y.1 y.2 = f (ky x) (ky y)) (E : ℝ)
    (H : ∀ (F : CAR Fock AI) Ψ, F.Twelve Ψ → E + 22 * far - 12 * -18.5 ≤ ∑ p, ∑ q, (T1 hind p q - if p = q then ccw * al2 p.a else 0) * F.gam Ψ p q +
      ∑ p, ∑ q, ∑ r, ∑ s, Veff II (fun p q r s => el (·⁻¹) (CtI p) (CtI q) (CI r) (CI s)) (fun p q r s => el (·⁻¹) (CI p) (CI q) (CI r) (CI s))
        (fun p q r s => el (fun r => r) (CI p) (CI q) (CI r) (CI s)) Wh Y p q r s * F.Gam Ψ p q r s) : Claim E := by
  obtain ⟨po, pd, p1⟩ := F.2.2.2.2.1
  --> po : 0 < alo;  pd : ∀ x < 81, 0 ≤ wdg x;  p1 : ∀ a < nr, 0 ≤ al1 a ∧ 0 ≤ al2 a ∧ 0 < al1 a + al2 a
  have lin (v) (p : AI) : ob v (la p.a) p.m = lc univ tb (vec v (la p.a) p.m) := funext (ob_lin v (by have := (F2.1 _ p.lt).2; omega) p.le)
  have wp (z) : CAR.W1 (II ×ˢ II) ctI (fun a => al1 a.a + al2 a.a) ghI z + alo⁻¹ * CAR.W0 (II ×ˢ II) ghI z ≤
      ∑ x ∈ II ×ˢ II, ∑ y ∈ II ×ˢ II, Wp (ky x) (ky y) * (z x * z y) := by
    obtain ⟨a, b⟩ := W_le F2 F z
    --> a : 4 * CAR.W0 (II ×ˢ II) ghI z ≤ ∑ x ∈ II ×ˢ II, ∑ y ∈ II ×ˢ II, Ws (ky x) (ky y) 0 * (z x * z y)
    --> b : 4 * CAR.W1 (II ×ˢ II) ctI (fun a => al1 (Ix.a a) + al2 (Ix.a a)) ghI z ≤ ∑ x ∈ II ×ˢ II, ∑ y ∈ II ×ˢ II, Ws (ky x) (ky y) 1 * (z x * z y)
    have := mul_le_mul_of_nonneg_left a (inv_pos.2 po).le
    --> this : alo⁻¹ * (4 * CAR.W0 (II ×ˢ II) ghI z) ≤ alo⁻¹ * ∑ x ∈ II ×ˢ II, ∑ y ∈ II ×ˢ II, Ws (ky x) (ky y) 0 * (z x * z y)
    simp only [Wp, mul_assoc, add_mul, sum_add_distrib, ← mul_sum, one_div]; /-> ⊢ … ≤ 0.25 * (∑ x ∈ II ×ˢ II, ∑ x_1 ∈ II ×ˢ II, Ws (ky x) (ky x_1) 1 * (z x * z x_1) + alo⁻¹ * ∑ i ∈ II ×ˢ II, ∑ i_1 ∈ II ×ˢ II, Ws (ky i) (ky i_1) 0 * (z i * z i_1)) -/ linarith
  refine eff tb_onb (tb_step F1) (-18.5) hlT (one_low F1) cI ctI (cI_orth F2) II CI CtI (fun _ => lin _ _) (fun _ => lin _ _) Vt slow_Vt far (Vt_span F2)
    (far_le F1 F2) (fun x p q => el (·⁻¹) (tb p) (tb q) (CI x.1) (CI x.2)) (fun _ _ _ => rfl) mU (T1 hind) (fun p => al1 p.a) (fun p => al2 p.a) alo ccw Wh Y
    (fun x => wdg (ky x)) (ho_all F2 F) (fun p => p1 _ p.lt) po (fun x h => pd _ (ky_dec F2 h).1) ?_ ghI rfl (fun z => ?_) (fun z => (wp z).trans ?_) E H
  --> ⊢ 4 * ∑ x ∈ II ×ˢ II, wdg (ky x) ≤ ccw
  · rw [sum_product, ccw, ← sum_II F2]; simp only [← sum_II F2, ky]; /-> ⊢ 4 * ∑ x ∈ II, ∑ y ∈ II, wdg (9 * kid (Ix.a x) (Ix.m x) + kid (Ix.a y) (Ix.m y)) ≤ 4 * ∑ x ∈ II, ∑ y ∈ II, wdg (9 * kid (Ix.a x) (Ix.m x) + kid (Ix.a y) (Ix.m y)) -/ rfl
  --> z : AI × AI → ℝ
  --> ⊢ CAR.W0 (II ×ˢ II) ghI z + (2 * ∑ a, al1 (Ix.a a)) * (CAR.W1 (II ×ˢ II) ctI (fun a => al1 (Ix.a a) + al2 (Ix.a a)) ghI z + alo⁻¹ * CAR.W0 (II ×ˢ II) ghI z) ≤ ∑ x ∈ II ×ˢ II, ∑ y ∈ II ×ˢ II, Wh x.1 x.2 y.1 y.2 * (z x * z y)
  · have s : 2 * ∑ p : AI, al1 p.a = sal1 := congrArg _ (Ix.sum fun a _ => al1 a)
    have a := mul_le_mul_of_nonneg_left (wp z) (s ▸ mul_nonneg zero_le_two (sum_nonneg fun (p : AI) _ => (p1 _ p.lt).1) : 0 ≤ sal1)
    --> a : sal1 * (CAR.W1 (II ×ˢ II) ctI (fun a => al1 (Ix.a a) + al2 (Ix.a a)) ghI z + alo⁻¹ * CAR.W0 (II ×ˢ II) ghI z) ≤ sal1 * ∑ x ∈ II ×ˢ II, ∑ y ∈ II ×ˢ II, Wp (ky x) (ky y) * (z x * z y)
    have b := psd_key hf _ ky (fun x h => (ky_dec F2 h).1) z
    --> b : 0 ≤ ∑ x ∈ II ×ˢ II, ∑ y ∈ II ×ˢ II, (f (ky x) (ky y) - Wm (ky x) (ky y)) * (z x * z y)
    have c := (W_le F2 F z).1
    --> c : 4 * CAR.W0 (II ×ˢ II) ghI z ≤ ∑ x ∈ II ×ˢ II, ∑ y ∈ II ×ˢ II, Ws (ky x) (ky y) 0 * (z x * z y)
    rw [s, sum_congr (s₁ := II ×ˢ II) rfl fun x hx => sum_congr rfl fun y hy => by rw [hW x hx y hy]]
    --> ⊢ CAR.W0 (II ×ˢ II) ghI z + sal1 * … ≤ ∑ x ∈ II ×ˢ II, ∑ y ∈ II ×ˢ II, f (ky x) (ky y) * (z x * z y)
    simp only [Wm, mul_assoc, add_mul, sub_mul, sum_sub_distrib, sum_add_distrib, ← mul_sum] at b; /-> b : 0 ≤ ∑ x ∈ II ×ˢ II, ∑ x_1 ∈ II ×ˢ II, f (ky x) (ky x_1) * (z x * z x_1) - (0.25 * ∑ i ∈ II ×ˢ II, ∑ i_1 ∈ II ×ˢ II, Ws (ky i) (ky i_1) 0 * (z i * z i_1) + sal1 * ∑ i ∈ II ×ˢ II, ∑ i_1 ∈ II ×ˢ II, Wp (ky i) (ky i_1) * (z i * z i_1)) -/ linarith
  --> z : AI × AI → ℝ
  --> ⊢ ∑ x ∈ II ×ˢ II, ∑ y ∈ II ×ˢ II, Wp (ky x) (ky y) * (z x * z y) ≤ ∑ x ∈ II ×ˢ II, wdg (ky x) * (z x * z x)
  · have b := psd_key F.2.2.2.1 _ ky (fun x h => (ky_dec F2 h).1) z
    --> b : 0 ≤ ∑ x ∈ II ×ˢ II, ∑ y ∈ II ×ˢ II, (dlt (ky y) (ky x) * wdg (ky x) - Wp (ky x) (ky y)) * (z x * z y)
    simp only [sub_mul, sum_sub_distrib, sub_nonneg] at b
    --> b : ∑ x ∈ II ×ˢ II, ∑ x_1 ∈ II ×ˢ II, Wp (ky x) (ky x_1) * (z x * z x_1) ≤ ∑ x ∈ II ×ˢ II, ∑ x_1 ∈ II ×ˢ II, dlt (ky x_1) (ky x) * wdg (ky x) * (z x * z x_1)
    refine b.trans_eq (sum_congr rfl fun x hx => ?_)
    --> x : AI × AI;  hx : x ∈ II ×ˢ II
    --> ⊢ ∑ x_1 ∈ II ×ˢ II, dlt (ky x_1) (ky x) * wdg (ky x) * (z x * z x_1) = wdg (ky x) * (z x * z x)
    rw [sum_eq_single_of_mem x hx, dlt, if_pos rfl, Nat.cast_one, one_mul]
    --> ⊢ ∀ b ∈ II ×ˢ II, b ≠ x → dlt (ky b) (ky x) * wdg (ky x) * (z x * z b) = 0
    intro y hy ne; rw [dlt, if_neg, Nat.cast_zero, zero_mul, zero_mul]
    --> y : AI × AI;  hy : y ∈ II ×ˢ II;  ne : y ≠ x  ⊢ ¬ky y = ky x
    intro e; have u := ky_dec F2 hx; have v := ky_dec F2 hy; rw [e] at v
    --> e : ky y = ky x
    --> u : ky x < 81 ∧ kia (ky x / 9) = Ix.a x.1 ∧ kim (ky x / 9) = Ix.m x.1 ∧ kia (ky x % 9) = Ix.a x.2 ∧ kim (ky x % 9) = Ix.m x.2
    --> v : ky x < 81 ∧ kia (ky x / 9) = Ix.a y.1 ∧ kim (ky x / 9) = Ix.m y.1 ∧ kia (ky x % 9) = Ix.a y.2 ∧ kim (ky x % 9) = Ix.m y.2
    --> ⊢ False
    exact ne (Prod.ext ((Ix.eq_iff _ _).2 (by omega)) ((Ix.eq_iff _ _).2 (by omega)))

end Ni
end
end

-- Module Sq
section
noncomputable section
namespace Ni
open QM Real Finset
open scoped RealInnerProductSpace

theorem sum_perm {α : Type*} [Fintype α] (e : α → α) (h : Function.Injective e) (f g : α → ℝ) (H : ∀ x, f x = g (e x)) : ∑ x, f x = ∑ x, g x :=
  Fintype.sum_bijective e (Finite.injective_iff_bijective.1 h) f g H
macro "reord " e:term : tactic => `(tactic| (simp only [← Fintype.sum_prod_type']; refine sum_perm $e (by intro x y h; simp only [Prod.ext_iff] at h ⊢; tauto) _ _ (fun x => by first | rfl | (dsimp only; ring) | ring)))

section
variable {α β : Type*} [Fintype α] [Fintype β] {V : Type*} [SeminormedAddCommGroup V] [InnerProductSpace ℝ V]
theorem inner_lc (z : α → ℝ) (w : β → ℝ) (u : α → V) (v : β → V) : ⟪∑ i, z i • u i, ∑ j, w j • v j⟫ = ∑ i, ∑ j, z i * w j * ⟪u i, v j⟫ := by
  rw [sum_inner]; simp only [inner_sum, real_inner_smul_left, real_inner_smul_right]
  --> ⊢ ∑ x, ∑ x_1, w x_1 * (z x * ⟪u x, v x_1⟫) = ∑ i, ∑ j, z i * w j * ⟪u i, v j⟫
  exact sum_congr rfl fun _ _ => sum_congr rfl fun _ _ => by ring
theorem inner_lcs {σ : Type*} [Fintype σ] (z : α → ℝ) (w : β → ℝ) (u : σ → α → V) (v : σ → β → V) :
    ∑ s, ⟪∑ i, z i • u s i, ∑ j, w j • v s j⟫ = ∑ i, ∑ j, z i * w j * ∑ s, ⟪u s i, v s j⟫ := by
  simp only [inner_lc, mul_sum]; rw [sum_comm]; /-> ⊢ ∑ y, ∑ x, ∑ j, z y * w j * ⟪u x y, v x j⟫ = ∑ x, ∑ x_1, ∑ i, z x * w x_1 * ⟪u i x, v i x_1⟫ -/ exact sum_congr rfl fun _ _ => sum_comm
theorem sq_one {σ : Type*} [Fintype σ] (z : α → ℝ) (u : σ → α → V) : 0 ≤ ∑ i, ∑ j, z i * z j * ∑ s, ⟪u s i, u s j⟫ := by
  rw [← inner_lcs]; /-> ⊢ 0 ≤ ∑ s, ⟪∑ i, z i • u s i, ∑ j, z j • u s j⟫ -/ exact sum_nonneg fun _ _ => real_inner_self_nonneg
theorem sq_two {σ : Type*} [Fintype σ] (z : α → ℝ) (w : β → ℝ) (u : σ → α → V) (v : σ → β → V) :
    0 ≤ ∑ i, ∑ j, z i * z j * ∑ s, ⟪u s i, u s j⟫ + 2 * ∑ i, ∑ j, z i * w j * ∑ s, ⟪u s i, v s j⟫ + ∑ i, ∑ j, w i * w j * ∑ s, ⟪v s i, v s j⟫ := by
  rw [← inner_lcs, ← inner_lcs, ← inner_lcs, mul_sum, ← sum_add_distrib, ← sum_add_distrib]
  --> ⊢ 0 ≤ ∑ x, (⟪∑ i, z i • u x i, ∑ j, z j • u x j⟫ + 2 * ⟪∑ i, z i • u x i, ∑ j, w j • v x j⟫ + ⟪∑ i, w i • v x i, ∑ j, w j • v x j⟫)
  exact sum_nonneg fun _ _ => by rw [← real_inner_add_add_self]; /-> x✝¹ : σ;  x✝ : x✝¹ ∈ univ  ⊢ 0 ≤ ⟪∑ i, z i • u x✝¹ i + ∑ j, w j • v x✝¹ j, ∑ i, z i • u x✝¹ i + ∑ j, w j • v x✝¹ j⟫ -/ exact real_inner_self_nonneg
theorem psd_gram {σ : Type*} [Fintype σ] {K : α → α → ℝ} (h : ∀ z : α → ℝ, 0 ≤ ∑ i, ∑ j, K i j * (z i * z j)) (u : σ → α → V) :
    0 ≤ ∑ i, ∑ j, K i j * ∑ s, ⟪u s i, u s j⟫ := by
  simp only [mul_sum]; rw [(sum_congr rfl fun _ _ => sum_comm).trans sum_comm]
  --> ⊢ 0 ≤ ∑ y, ∑ x, ∑ x_1, K x x_1 * ⟪u y x, u y x_1⟫
  refine sum_nonneg fun s _ => ?_
  --> s : σ;  x✝ : s ∈ univ  ⊢ 0 ≤ ∑ x, ∑ x_1, K x x_1 * ⟪u s x, u s x_1⟫
  simpa using ((QL.sq (0 : V)).mul 0).le (QL.sum univ fun i => QL.sum univ fun j => (QL.base (u s i) (u s j)).mul (K i j)) fun φ => by simpa using h fun i => φ (u s i)
theorem abs_gram {σ : Type*} [Fintype σ] (u v : σ → V) : |∑ s, ⟪u s, v s⟫| ≤ (∑ s, ⟪u s, u s⟫ + ∑ s, ⟪v s, v s⟫) / 2 := by
  rw [← sum_add_distrib, sum_div]; refine (abs_sum_le_sum_abs _ _).trans (sum_le_sum fun s _ => (abs_real_inner_le_norm _ _).trans ?_)
  --> s : σ;  x✝ : s ∈ univ  ⊢ ‖u s‖ * ‖v s‖ ≤ (⟪u s, u s⟫ + ⟪v s, v s⟫) / 2
  simp only [real_inner_self_eq_norm_sq]; /-> ⊢ ‖u s‖ * ‖v s‖ ≤ (‖u s‖ ^ 2 + ‖v s‖ ^ 2) / 2 -/ nlinarith [sq_nonneg (‖u s‖ - ‖v s‖)]
end

abbrev T4 (ι : Type*) := ι → ι → ι → ι → ℝ
variable {ι : Type*} [Fintype ι] [DecidableEq ι]
def trp (M : T4 ι) : T4 ι := fun p q r s => M r s p q
def swR (M : T4 ι) : T4 ι := fun p q r s => M p q s r
def swB (M : T4 ι) : T4 ι := fun p q r s => M q p s r
def crs (M : T4 ι) : T4 ι := fun p q r s => M p r q s
def mul4 (M N : T4 ι) : T4 ι := fun p q r s => ∑ u, ∑ v, M p q u v * N r s u v
def lmul (h : ι → ι → ℝ) (M : T4 ι) : T4 ι := fun p q r s => ∑ u, h p u * M u q r s
def lin4 (a : ℝ) (M : T4 ι) (b : ℝ) (N : T4 ι) : T4 ι := fun p q r s => a * M p q r s + b * N p q r s
def kr (p q : ι) : ℝ := if p = q then 1 else 0
def ot (h : ι → ι → ℝ) : T4 ι := fun p q r s => h p r * kr q s
def gr (f : ι → ι → ℝ) (p q : ι) : ℝ := ∑ u, f p u * f q u
def dot4 (M K : T4 ι) : ℝ := ∑ p, ∑ q, ∑ r, ∑ s, M p q r s * K p q r s
def dot2 (h g : ι → ι → ℝ) : ℝ := ∑ p, ∑ q, h p q * g p q
theorem kr_comm (p q : ι) : kr p q = kr q p := by simp only [kr, eq_comm]
theorem dot_lin (a b) (M N K : T4 ι) : dot4 (lin4 a M b N) K = a * dot4 M K + b * dot4 N K := by
  simp only [dot4, lin4, add_mul, sum_add_distrib, mul_sum, mul_assoc]
theorem dot_cm (M K : T4 ι) : dot4 M K = dot4 K M := by simp only [dot4, mul_comm]
theorem dot_lin' (a b) (M N K : T4 ι) : dot4 K (lin4 a M b N) = a * dot4 K M + b * dot4 K N := by simp only [dot_cm K, dot_lin]
theorem dot_swR (M K : T4 ι) : dot4 (swR M) K = dot4 M (swR K) := sum_congr rfl fun _ _ => sum_congr rfl fun _ _ => sum_comm
theorem dot_crs (M K : T4 ι) : dot4 (crs M) K = dot4 M (crs K) := sum_congr rfl fun _ _ => sum_comm
theorem dot_trp (M K : T4 ι) : dot4 (trp M) K = dot4 M (trp K) := by unfold dot4 trp; /-> ⊢ ∑ p, ∑ q, ∑ r, ∑ s, M r s p q * K p q r s = ∑ p, ∑ q, ∑ r, ∑ s, M p q r s * K r s p q -/ reord fun (p, q, r, s) => (r, s, p, q)
theorem dot_swB (M K : T4 ι) : dot4 (swB M) K = dot4 M (swB K) := by unfold dot4 swB; /-> ⊢ ∑ p, ∑ q, ∑ r, ∑ s, M q p s r * K p q r s = ∑ p, ∑ q, ∑ r, ∑ s, M p q r s * K q p s r -/ reord fun (p, q, r, s) => (q, p, s, r)
theorem trp_mul (M N : T4 ι) : trp (mul4 M N) = mul4 N M := by ext; /-> x✝³ x✝² x✝¹ x✝ : ι  ⊢ trp (mul4 M N) x✝³ x✝² x✝¹ x✝ = mul4 N M x✝³ x✝² x✝¹ x✝ -/ simp only [trp, mul4, mul_comm]
theorem mul_lin (a b) (M N K : T4 ι) : mul4 (lin4 a M b N) K = lin4 a (mul4 M K) b (mul4 N K) := by
  ext; /-> x✝³ x✝² x✝¹ x✝ : ι  ⊢ mul4 (lin4 a M b N) K x✝³ x✝² x✝¹ x✝ = lin4 a (mul4 M K) b (mul4 N K) x✝³ x✝² x✝¹ x✝ -/ simp only [mul4, lin4, add_mul, sum_add_distrib, mul_sum, mul_assoc]
theorem mul_lin' (a b) (M N K : T4 ι) : mul4 K (lin4 a M b N) = lin4 a (mul4 K M) b (mul4 K N) := by
  ext; /-> x✝³ x✝² x✝¹ x✝ : ι  ⊢ mul4 K (lin4 a M b N) x✝³ x✝² x✝¹ x✝ = lin4 a (mul4 K M) b (mul4 K N) x✝³ x✝² x✝¹ x✝ -/ simp only [mul4, lin4, mul_add, sum_add_distrib, mul_sum, mul_left_comm]
theorem dot_mul (M N K : T4 ι) : dot4 (mul4 M N) K = ∑ u, ∑ v, ∑ x : ι × ι, ∑ y : ι × ι, M x.1 x.2 u v * N y.1 y.2 u v * K x.1 x.2 y.1 y.2 := by
  simp only [dot4, mul4, sum_mul, Fintype.sum_prod_type]; /-> ⊢ ∑ x, ∑ x_1, ∑ x_2, ∑ s, ∑ x_3, ∑ i, M x x_1 x_3 i * N x_2 s x_3 i * K x x_1 x_2 s = ∑ x, ∑ x_1, ∑ x_2, ∑ x_3, ∑ x_4, ∑ x_5, M x_2 x_3 x x_1 * N x_4 x_5 x x_1 * K x_2 x_3 x_4 x_5 -/ reord fun (p, q, r, s, u, v) => (u, v, p, q, r, s)
theorem dot_gr (f g : ι → ι → ℝ) : dot2 (gr f) g = ∑ u, ∑ p, ∑ q, f p u * f q u * g p q := by
  simp only [dot2, gr, sum_mul]; /-> ⊢ ∑ x, ∑ q, ∑ i, f x i * f q i * g x q = ∑ u, ∑ p, ∑ q, f p u * f q u * g p q -/ reord fun (p, q, u) => (u, p, q)
theorem dot_ot (M : T4 ι) (g) : dot4 M (ot g) = dot2 (fun p r => ∑ q, M p q r q) g := by
  simp only [dot4, dot2, ot, kr, mul_ite, mul_one, mul_zero, sum_ite_eq, mem_univ, if_true, sum_mul]
  --> ⊢ ∑ x, ∑ x_1, ∑ x_2, M x x_1 x_2 x_1 * g x x_2 = ∑ x, ∑ x_1, ∑ i, M x i x_1 i * g x x_1
  exact sum_congr rfl fun _ _ => sum_comm

namespace CAR
variable {V : Type*} [SeminormedAddCommGroup V] [InnerProductSpace ℝ V] (F : CAR V ι) (Ψ : V)
def an (s : Fin 2) (p : ι) : V →ₗ[ℝ] V := F.a s (Pi.single p 1)
def cr (s : Fin 2) (p : ι) : V →ₗ[ℝ] V := F.c s (Pi.single p 1)
theorem adl (s p x y) : ⟪F.cr s p x, y⟫ = ⟪x, F.an s p y⟫ := F.adj ..
theorem adr (s p x y) : ⟪y, F.cr s p x⟫ = ⟪F.an s p y, x⟫ := by rw [real_inner_comm, adl, real_inner_comm]
theorem anan (s p t q x) : F.an s p (F.an t q x) = -F.an t q (F.an s p x) := F.aa ..
theorem ancr (s p t q x) : F.an s p (F.cr t q x) = (kr s t * kr p q) • x - F.cr t q (F.an s p x) := by
  simp only [an, cr, F.ac]; congr 2; simp only [kr, single_dotProduct, Pi.single_apply]; /-> ⊢ (if s = t then 1 * if p = q then 1 else 0 else 0) = (if s = t then 1 else 0) * if p = q then 1 else 0 -/ split_ifs <;> simp
theorem gam_eq (p q) : F.gam Ψ p q = ∑ s, ⟪F.an s p Ψ, F.an s q Ψ⟫ := rfl
theorem Gam_eq (p q r s) : F.Gam Ψ p q r s = ∑ i, ∑ j, ⟪F.an j q (F.an i p Ψ), F.an j s (F.an i r Ψ)⟫ := rfl
theorem Gam_eq' (p q r s) : F.Gam Ψ p q r s = -∑ i, ∑ j, ⟪F.an j q (F.an i p Ψ), F.an i r (F.an j s Ψ)⟫ := by
  simp only [Gam_eq, ← sum_neg_distrib]; /-> ⊢ ∑ i, ∑ j, ⟪(F.an j q) ((F.an i p) Ψ), (F.an j s) ((F.an i r) Ψ)⟫ = ∑ x, ∑ x_1, -⟪(F.an x_1 q) ((F.an x p) Ψ), (F.an x r) ((F.an x_1 s) Ψ)⟫ -/ exact sum_congr rfl fun i _ => sum_congr rfl fun j _ => by rw [F.anan j s, inner_neg_right]
theorem gam_cm (p q) : F.gam Ψ p q = F.gam Ψ q p := by rw [gam_eq, gam_eq]; /-> ⊢ ∑ s, ⟪(F.an s p) Ψ, (F.an s q) Ψ⟫ = ∑ s, ⟪(F.an s q) Ψ, (F.an s p) Ψ⟫ -/ exact sum_congr rfl fun _ _ => real_inner_comm _ _
theorem Gam_cm (p q r s) : F.Gam Ψ p q r s = F.Gam Ψ r s p q := F.g2_comm ..
theorem Gam_sw (p q r s) : F.Gam Ψ p q r s = F.Gam Ψ q p s r := F.g2_swap ..
theorem k00 : kr (0 : Fin 2) 0 = 1 := by simp [kr]
theorem k01 : kr (0 : Fin 2) 1 = 0 := by simp [kr]
theorem k10 : kr (1 : Fin 2) 0 = 0 := by simp [kr]
theorem k11 : kr (1 : Fin 2) 1 = 1 := by simp [kr]
macro "wick" : tactic => `(tactic| (simp only [gam_eq, Gam_eq, Fintype.sum_prod_type, Fin.sum_univ_two, adl, ancr, map_sub, map_smul, map_add, inner_sub_right, inner_add_right, real_inner_smul_right, k00, k01, k10, k11]; try simp only [adr]))

theorem w_cc (p q) : ∑ s, ⟪F.cr s p Ψ, F.cr s q Ψ⟫ = 2 * kr p q * ⟪Ψ, Ψ⟫ - F.gam Ψ p q := by rw [gam_cm]; wick; /-> ⊢ 1 * kr p q * ⟪Ψ, Ψ⟫ - ⟪(F.an 0 q) Ψ, (F.an 0 p) Ψ⟫ + (1 * kr p q * ⟪Ψ, Ψ⟫ - ⟪(F.an 1 q) Ψ, (F.an 1 p) Ψ⟫) = 2 * kr p q * ⟪Ψ, Ψ⟫ - (⟪(F.an 0 q) Ψ, (F.an 0 p) Ψ⟫ + ⟪(F.an 1 q) Ψ, (F.an 1 p) Ψ⟫) -/ ring
theorem w_Q (p q r s) : ∑ i : Fin 2 × Fin 2, ⟪F.cr i.1 p (F.cr i.2 q Ψ), F.cr i.1 r (F.cr i.2 s Ψ)⟫ =
    (4 * (kr p r * kr q s) - 2 * (kr p s * kr q r)) * ⟪Ψ, Ψ⟫ - 2 * (F.gam Ψ r p * kr q s) - 2 * (F.gam Ψ s q * kr p r) + F.gam Ψ s p * kr q r + F.gam Ψ r q * kr p s + F.Gam Ψ r s p q := by
  wick; ring
def ex (p q : ι) (x : V) : V := ∑ t, F.cr t q (F.an t p x)
theorem w_S (p q r s) : ⟪F.ex p q Ψ, F.ex r s Ψ⟫ = F.Gam Ψ p s q r + F.gam Ψ p r * kr q s := by
  rw [Gam_eq', ex, ex, sum_inner]; wick; ring
theorem w_T (p q r s) : ∑ i : Fin 2 × Fin 2, ⟪F.cr i.1 q (F.an i.2 p Ψ) - (kr i.1 i.2 / 2) • F.ex p q Ψ, F.cr i.1 s (F.an i.2 r Ψ) - (kr i.1 i.2 / 2) • F.ex r s Ψ⟫ =
    1.5 * (F.gam Ψ p r * kr q s) - 0.5 * F.Gam Ψ p s q r - F.Gam Ψ p s r q := by
  rw [F.Gam_eq' Ψ p s q r]; simp only [inner_sub_left, real_inner_smul_left, ex, sum_inner]; wick; ring
def tu (i : Fin 2) (x : ι × ι × ι) : V := F.ex x.2.2 x.1 (F.an i x.2.1 Ψ)
def td (i : Fin 2) (x : ι × ι × ι) : V := F.cr i x.2.1 (F.ex x.1 x.2.2 Ψ)
theorem w_1 (p b r s) : ∑ i, ⟪F.an i p Ψ, F.tu Ψ i (b, r, s)⟫ = F.Gam Ψ p b r s := by simp only [tu, ex]; /-> ⊢ ∑ x, ⟪(F.an x p) Ψ, ∑ x_1, (F.cr x_1 b) ((F.an x_1 s) ((F.an x r) Ψ))⟫ = F.Gam Ψ p b r s -/ wick
theorem w_2 (p b r s) : ∑ i, ⟪F.cr i p Ψ, F.td Ψ i (b, r, s)⟫ = 2 * (F.gam Ψ b s * kr p r) - F.gam Ψ b r * kr p s - F.Gam Ψ p b r s := by
  rw [F.gam_cm Ψ b s, F.gam_cm Ψ b r, Gam_cm, Gam_eq']; simp only [td, ex]; wick; ring
theorem w_3 (b r s c u v) : ∑ i, ⟪F.tu Ψ i (b, r, s), F.tu Ψ i (c, u, v)⟫ + ∑ i, ⟪F.td Ψ i (b, r, s), F.td Ψ i (c, u, v)⟫ =
    kr b c * F.Gam Ψ r s u v + 2 * (kr r u * (F.Gam Ψ b v s c + F.gam Ψ b c * kr s v)) - kr r v * (F.Gam Ψ b u s c + F.gam Ψ b c * kr s u) - kr s u * F.Gam Ψ b v r c - kr s v * F.Gam Ψ b u c r := by
  have e (i j k p q r) : F.an i p (F.an j q (F.an k r Ψ)) = F.an j q (F.an k r (F.an i p Ψ)) := by rw [F.anan i p, F.anan i p, map_neg, neg_neg]
  rw [F.Gam_eq' Ψ b v s c, F.Gam_eq' Ψ b u s c, F.Gam_eq' Ψ b v r c, F.Gam_cm Ψ r s, kr_comm b c]
  --> ⊢ … = kr c b * F.Gam Ψ u v r s + 2 * (kr r u * (-∑ i, ∑ j, ⟪(F.an j v) ((F.an i b) Ψ), (F.an i s) ((F.an j c) Ψ)⟫ + F.gam Ψ b c * kr s v)) - kr r v * (-∑ i, ∑ j, ⟪(F.an j u) ((F.an i b) Ψ), (F.an i s) ((F.an j c) Ψ)⟫ + F.gam Ψ b c * kr s u) - kr s u * -∑ i, ∑ j, ⟪(F.an j v) ((F.an i b) Ψ), (F.an i r) ((F.an j c) Ψ)⟫ - kr s v * F.Gam Ψ b u c r
  simp only [real_inner_comm (F.tu Ψ _ (c, u, v)) (F.tu Ψ _ (b, r, s))]
  --> ⊢ ∑ x, ⟪F.tu Ψ x (c, u, v), F.tu Ψ x (b, r, s)⟫ + … = …
  simp only [tu, td, ex, adl, sum_inner]; wick
  simp only [e _ _ _ b v u, e _ _ _ c s r]; ring

variable {F Ψ} (T : F.Twelve Ψ)
include T
theorem Twelve.one : ⟪Ψ, Ψ⟫ = 1 := by rw [real_inner_self_eq_norm_sq, T.nrm, one_pow]
theorem Twelve.iN : dot2 kr (F.gam Ψ) ≤ 12 := by simpa [Cnt, T.nrm, dot2, kr, gam] using T.n0
theorem Twelve.iQ1 (f : ι → ι → ℝ) : 0 ≤ 2 * dot2 (gr f) kr - dot2 (gr f) (F.gam Ψ) := by
  have := sum_nonneg (s := univ) fun u _ => sq_one (f · u) fun s p => F.cr s p Ψ
  --> this : 0 ≤ ∑ i, ∑ i_1, ∑ j, f i_1 i * f j i * ∑ s, ⟪(F.cr s i_1) Ψ, (F.cr s j) Ψ⟫
  simp only [w_cc, T.one, mul_one, mul_sub, sum_sub_distrib, mul_left_comm _ (2 : ℝ), ← mul_sum _ _ (2 : ℝ)] at this
  --> this : 0 ≤ 2 * ∑ i, ∑ i_1, ∑ i_2, f i_1 i * f i_2 i * kr i_1 i_2 - ∑ x, ∑ x_1, ∑ x_2, f x_1 x * f x_2 x * F.gam Ψ x_1 x_2
  rwa [dot_gr, dot_gr]
theorem Twelve.iQ (g : T4 ι) : 0 ≤ dot4 (mul4 g g) (F.Gam Ψ) + dot4 (lin4 (-2) (mul4 g g) 1 (swR (mul4 g g))) (lin4 1 (lin4 1 (ot (F.gam Ψ)) 1 (swB (ot (F.gam Ψ)))) (-2) (ot kr)) := by
  rw [dot_lin, dot_swR, ← dot_lin', ← one_mul (dot4 _ (F.Gam Ψ)), ← one_mul (dot4 _ (lin4 _ _ _ _)), ← dot_lin', dot_mul]
  --> ⊢ 0 ≤ ∑ u, ∑ v, ∑ x, ∑ y, g x.1 x.2 u v * g y.1 y.2 u v * lin4 1 (F.Gam Ψ) 1 (lin4 (-2) … 1 (swR (lin4 1 (lin4 1 (ot (F.gam Ψ)) 1 (swB (ot (F.gam Ψ)))) (-2) (ot kr)))) x.1 x.2 y.1 y.2
  refine sum_nonneg fun u _ => sum_nonneg fun v _ => (sq_one (fun x : ι × ι => g x.1 x.2 u v) fun (i : Fin 2 × Fin 2) x => F.cr i.1 x.1 (F.cr i.2 x.2 Ψ)).trans_eq ?_
  --> u : ι;  x✝¹ : u ∈ univ;  v : ι;  x✝ : v ∈ univ
  --> ⊢ ∑ i, ∑ j, g i.1 i.2 u v * g j.1 j.2 u v * ∑ s, ⟪(F.cr s.1 i.1) ((F.cr s.2 i.2) Ψ), (F.cr s.1 j.1) ((F.cr s.2 j.2) Ψ)⟫ = …
  refine sum_congr rfl fun x _ => sum_congr rfl fun y _ => ?_
  --> x : ι × ι;  x✝¹ : x ∈ univ;  y : ι × ι;  x✝ : y ∈ univ
  --> ⊢ g x.1 x.2 u v * g y.1 y.2 u v * ∑ s, ⟪(F.cr s.1 x.1) ((F.cr s.2 x.2) Ψ), (F.cr s.1 y.1) ((F.cr s.2 y.2) Ψ)⟫ = …
  simp only [w_Q, T.one, lin4, swR, swB, ot, F.gam_cm Ψ y.1, F.gam_cm Ψ y.2, F.Gam_cm Ψ y.1 y.2]; ring
theorem Twelve.iT (g : T4 ι) : 0 ≤ 1.5 * dot4 (mul4 g g) (ot (F.gam Ψ)) + -1 * (0.5 * dot4 (mul4 g g) (swR (crs (F.Gam Ψ))) + 1 * dot4 (mul4 g g) (swR (crs (swR (F.Gam Ψ))))) := by
  rw [← dot_lin', ← dot_lin', dot_mul]
  --> ⊢ 0 ≤ ∑ u, ∑ v, ∑ x, ∑ y, g x.1 x.2 u v * g y.1 y.2 u v * lin4 1.5 (ot (F.gam Ψ)) (-1) (lin4 0.5 (swR (crs (F.Gam Ψ))) 1 (swR (crs (swR (F.Gam Ψ))))) x.1 x.2 y.1 y.2
  refine sum_nonneg fun u _ => sum_nonneg fun v _ => (sq_one (fun x : ι × ι => g x.1 x.2 u v) fun (i : Fin 2 × Fin 2) x => F.cr i.1 x.2 (F.an i.2 x.1 Ψ) - (kr i.1 i.2 / 2) • F.ex x.1 x.2 Ψ).trans_eq ?_
  --> u : ι;  x✝¹ : u ∈ univ;  v : ι;  x✝ : v ∈ univ
  --> ⊢ ∑ i, ∑ j, g i.1 i.2 u v * g j.1 j.2 u v * ∑ s, ⟪(F.cr s.1 i.2) ((F.an s.2 i.1) Ψ) - (kr s.1 s.2 / 2) • F.ex i.1 i.2 Ψ, (F.cr s.1 j.2) ((F.an s.2 j.1) Ψ) - (kr s.1 s.2 / 2) • F.ex j.1 j.2 Ψ⟫ = …
  refine sum_congr rfl fun x _ => sum_congr rfl fun y _ => ?_
  --> x : ι × ι;  x✝¹ : x ∈ univ;  y : ι × ι;  x✝ : y ∈ univ
  --> ⊢ g x.1 x.2 u v * g y.1 y.2 u v * ∑ s, ⟪(F.cr s.1 x.2) ((F.an s.2 x.1) Ψ) - (kr s.1 s.2 / 2) • F.ex x.1 x.2 Ψ, (F.cr s.1 y.2) ((F.an s.2 y.1) Ψ) - (kr s.1 s.2 / 2) • F.ex y.1 y.2 Ψ⟫ = …
  simp only [w_T, lin4, swR, crs, ot]; /-> ⊢ g x.1 x.2 u v * g y.1 y.2 u v * (1.5 * (F.gam Ψ x.1 y.1 * kr x.2 y.2) - 0.5 * F.Gam Ψ x.1 y.2 x.2 y.1 - F.Gam Ψ x.1 y.2 y.1 x.2) = g x.1 x.2 u v * g y.1 y.2 u v * (1.5 * (F.gam Ψ x.1 y.1 * kr x.2 y.2) + -1 * (0.5 * F.Gam Ψ x.1 y.2 x.2 y.1 + 1 * F.Gam Ψ x.1 y.2 y.1 x.2)) -/ ring
theorem Twelve.iS (g : T4 ι) (c : ι → ι → ℝ) : 0 ≤ dot2 (gr c) kr + 2 * dot4 (swB (crs (lmul c (trp g)))) (ot (F.gam Ψ)) + (1 * dot4 (mul4 g g) (swR (crs (F.Gam Ψ))) + 1 * dot4 (mul4 g g) (ot (F.gam Ψ))) := by
  have := sum_nonneg (s := univ) fun u _ => sum_nonneg (s := univ) fun v _ => sq_two (σ := Unit) (fun _ : Unit => c v u) (fun x : ι × ι => g x.1 x.2 u v) (fun _ _ => Ψ) fun _ x => F.ex x.1 x.2 Ψ
  --> this : 0 ≤ ∑ i, ∑ i_1, (∑ i_2, ∑ j, c i_1 i * c i_1 i * ∑ s, ⟪Ψ, Ψ⟫ + 2 * ∑ i_2, ∑ j, c i_1 i * g j.1 j.2 i i_1 * ∑ s, ⟪Ψ, F.ex j.1 j.2 Ψ⟫ + ∑ i_2, ∑ j, g i_2.1 i_2.2 i i_1 * g j.1 j.2 i i_1 * ∑ s, ⟪F.ex i_2.1 i_2.2 Ψ, F.ex j.1 j.2 Ψ⟫)
  have e (p q) : ⟪Ψ, F.ex p q Ψ⟫ = F.gam Ψ p q := by rw [gam_cm, ex]; /-> ⊢ ⟪Ψ, ∑ t, (F.cr t q) ((F.an t p) Ψ)⟫ = F.gam Ψ q p -/ wick
  simp only [Fintype.sum_unique, w_S, e, T.one, sum_add_distrib, ← mul_sum _ _ (2 : ℝ)] at this
  --> this : 0 ≤ ∑ x, ∑ x_1, c x_1 x * c x_1 x * 1 + 2 * ∑ i, ∑ i_1, ∑ x, c i_1 i * g x.1 x.2 i i_1 * F.gam Ψ x.1 x.2 + ∑ x, ∑ x_1, ∑ x_2, ∑ x_3, g x_2.1 x_2.2 x x_1 * g x_3.1 x_3.2 x x_1 * (F.Gam Ψ x_2.1 x_3.2 x_2.2 x_3.1 + F.gam Ψ x_2.1 x_3.1 * kr x_2.2 x_3.2)
  rw [← dot_lin', dot_mul, dot_ot]
  --> ⊢ 0 ≤ dot2 (gr c) kr + 2 * dot2 (fun p r => ∑ q, swB (crs (lmul c (trp g))) p q r q) (F.gam Ψ) + ∑ u, ∑ v, ∑ x, ∑ y, g x.1 x.2 u v * g y.1 y.2 u v * lin4 1 (swR (crs (F.Gam Ψ))) 1 (ot (F.gam Ψ)) x.1 x.2 y.1 y.2
  refine this.trans_eq (congrArg₂ _ (congrArg₂ _ ?_ (congrArg _ ?_)) (by simp only [lin4, swR, crs, ot, one_mul]))
  --> ⊢ ∑ x, ∑ x_1, c x_1 x * c x_1 x * 1 = dot2 (gr c) kr
  · simp [dot_gr, kr]
  --> ⊢ ∑ i, ∑ i_1, ∑ x, c i_1 i * g x.1 x.2 i i_1 * F.gam Ψ x.1 x.2 = …
  · simp only [dot2, swB, crs, lmul, trp, sum_mul, Fintype.sum_prod_type]; /-> ⊢ ∑ x, ∑ x_1, ∑ x_2, ∑ x_3, c x_1 x * g x_2 x_3 x x_1 * F.gam Ψ x_2 x_3 = ∑ x, ∑ q, ∑ x_1, ∑ i, c x_1 i * g x q i x_1 * F.gam Ψ x q -/ reord fun (u, v, p, q) => (p, q, v, u)
theorem Twelve.i2 (x : T4 ι) (L M : ι → ι → ℝ) : let A := trp (crs x); let B := trp (crs (swR x)); let D := swR (crs (F.Gam Ψ)); let O := ot (F.gam Ψ)
    0 ≤ dot2 (gr L) (F.gam Ψ) + (2 * dot2 (gr M) kr - dot2 (gr M) (F.gam Ψ)) + 2 * dot4 (lmul L x) (F.Gam Ψ) + 2 * dot4 (lmul M x) (lin4 1 (lin4 2 (swB O) (-1) (swR (swB O))) (-1) (F.Gam Ψ)) +
      (dot4 (mul4 (trp x) (trp x)) (F.Gam Ψ) + 2 * dot4 (mul4 A A) (lin4 1 D 1 O) - dot4 (mul4 A B) (lin4 1 D 1 O) - dot4 (mul4 B A) D - dot4 (mul4 B B) (swR (crs (swR (F.Gam Ψ))))) := by
  intro A B D O
  --> A B D O : T4 ι
  --> ⊢ 0 ≤ dot2 (gr L) (F.gam Ψ) + (2 * dot2 (gr M) kr - dot2 (gr M) (F.gam Ψ)) + 2 * dot4 (lmul L x) (F.Gam Ψ) + 2 * dot4 (lmul M x) (lin4 1 (lin4 2 (swB O) (-1) (swR (swB O))) (-1) (F.Gam Ψ)) + (dot4 (mul4 (trp x) (trp x)) (F.Gam Ψ) + 2 * dot4 (mul4 A A) (lin4 1 D 1 O) - dot4 (mul4 A B) (lin4 1 D 1 O) - dot4 (mul4 B A) D - dot4 (mul4 B B) (swR (crs (swR (F.Gam Ψ)))))
  have h1 := sum_nonneg (s := univ) fun k _ => sq_two (L · k) (fun y : ι × ι × ι => x k y.1 y.2.1 y.2.2) (fun i p => F.an i p Ψ) (F.tu Ψ)
  --> h1 : 0 ≤ ∑ i, (∑ i_1, ∑ j, L i_1 i * L j i * ∑ s, ⟪(F.an s i_1) Ψ, (F.an s j) Ψ⟫ + 2 * ∑ i_1, ∑ j, L i_1 i * x i j.1 j.2.1 j.2.2 * ∑ s, ⟪(F.an s i_1) Ψ, F.tu Ψ s j⟫ + ∑ i_1, ∑ j, x i i_1.1 i_1.2.1 i_1.2.2 * x i j.1 j.2.1 j.2.2 * ∑ s, ⟪F.tu Ψ s i_1, F.tu Ψ s j⟫)
  have h2 := sum_nonneg (s := univ) fun k _ => sq_two (M · k) (fun y : ι × ι × ι => x k y.1 y.2.1 y.2.2) (fun i p => F.cr i p Ψ) (F.td Ψ)
  --> h2 : 0 ≤ ∑ i, (∑ i_1, ∑ j, M i_1 i * M j i * ∑ s, ⟪(F.cr s i_1) Ψ, (F.cr s j) Ψ⟫ + 2 * ∑ i_1, ∑ j, M i_1 i * x i j.1 j.2.1 j.2.2 * ∑ s, ⟪(F.cr s i_1) Ψ, F.td Ψ s j⟫ + ∑ i_1, ∑ j, x i i_1.1 i_1.2.1 i_1.2.2 * x i j.1 j.2.1 j.2.2 * ∑ s, ⟪F.td Ψ s i_1, F.td Ψ s j⟫)
  rw [sum_add_distrib, sum_add_distrib, ← mul_sum] at h1 h2
  --> h1 : 0 ≤ ∑ x, ∑ i, ∑ j, L i x * L j x * ∑ s, ⟪(F.an s i) Ψ, (F.an s j) Ψ⟫ + 2 * ∑ i, … + ∑ x_1, ∑ i, ∑ j, x x_1 i.1 i.2.1 i.2.2 * x x_1 j.1 j.2.1 j.2.2 * ∑ s, ⟪F.tu Ψ s i, F.tu Ψ s j⟫
  --> h2 : 0 ≤ ∑ x, ∑ i, ∑ j, M i x * M j x * ∑ s, ⟪(F.cr s i) Ψ, (F.cr s j) Ψ⟫ + 2 * ∑ i, … + ∑ x_1, ∑ i, ∑ j, x x_1 i.1 i.2.1 i.2.2 * x x_1 j.1 j.2.1 j.2.2 * ∑ s, ⟪F.td Ψ s i, F.td Ψ s j⟫
  have l (L) (K : T4 ι) : dot4 (lmul L x) K = ∑ k, ∑ p, ∑ y : ι × ι × ι, L p k * x k y.1 y.2.1 y.2.2 * K p y.1 y.2.1 y.2.2 := by
    simp only [dot4, lmul, sum_mul, Fintype.sum_prod_type]; /-> ⊢ ∑ x_1, ∑ x_2, ∑ x_3, ∑ s, ∑ i, L x_1 i * x i x_2 x_3 s * K x_1 x_2 x_3 s = ∑ x_1, ∑ x_2, ∑ x_3, ∑ x_4, ∑ x_5, L x_2 x_1 * x x_1 x_3 x_4 x_5 * K x_2 x_3 x_4 x_5 -/ reord fun (p, q, r, s, k) => (k, p, q, r, s)
  have key {a b c d e f a' b' d' e' g : ℝ} (h1 : 0 ≤ a + 2 * b + c) (h2 : 0 ≤ d + 2 * e + f) (_ : a' = a) (_ : b' = b) (_ : d' = d) (_ : e' = e) (_ : c + f = g) : 0 ≤ a' + d' + 2 * b' + 2 * e' + g := by linarith
  refine key h1 h2 (dot_gr _ _) ?_ ?_ ?_ ?_ <;> clear h1 h2 key
  --> ⊢ dot4 (lmul L x) (F.Gam Ψ) = ∑ i, ∑ i_1, ∑ j, L i_1 i * x i j.1 j.2.1 j.2.2 * ∑ s, ⟪(F.an s i_1) Ψ, F.tu Ψ s j⟫
  · rw [l]; /-> ⊢ ∑ k, ∑ p, ∑ y, L p k * x k y.1 y.2.1 y.2.2 * F.Gam Ψ p y.1 y.2.1 y.2.2 = … -/ exact sum_congr rfl fun _ _ => sum_congr rfl fun _ _ => sum_congr rfl fun ⟨b, r, s⟩ _ => by rw [w_1]
  --> ⊢ 2 * dot2 (gr M) kr - dot2 (gr M) (F.gam Ψ) = ∑ x, ∑ i, ∑ j, M i x * M j x * ∑ s, ⟪(F.cr s i) Ψ, (F.cr s j) Ψ⟫
  · simp only [dot_gr, w_cc, T.one, mul_one, mul_sub, sum_sub_distrib, mul_left_comm _ (2 : ℝ), ← mul_sum _ _ (2 : ℝ)]
  --> ⊢ … = ∑ i, ∑ i_1, ∑ j, M i_1 i * x i j.1 j.2.1 j.2.2 * ∑ s, ⟪(F.cr s i_1) Ψ, F.td Ψ s j⟫
  · rw [l]; /-> ⊢ ∑ k, ∑ p, ∑ y, M p k * x k y.1 y.2.1 y.2.2 * lin4 1 (lin4 2 (swB O) (-1) (swR (swB O))) (-1) (F.Gam Ψ) p y.1 y.2.1 y.2.2 = … -/ exact sum_congr rfl fun _ _ => sum_congr rfl fun _ _ => sum_congr rfl fun ⟨b, r, s⟩ _ => by rw [w_2]; simp only [lin4, swB, swR, O, ot]; /-> x✝⁵ : ι;  x✝⁴ : x✝⁵ ∈ univ;  x✝³ : ι;  x✝² : x✝³ ∈ univ;  x✝¹ : ι × ι × ι;  b r s : ι;  x✝ : (b, r, s) ∈ univ  ⊢ M x✝³ x✝⁵ * x x✝⁵ b r s * (1 * (2 * (F.gam Ψ b s * kr x✝³ r) + -1 * (F.gam Ψ b r * kr x✝³ s)) + -1 * F.Gam Ψ x✝³ b r s) = M x✝³ x✝⁵ * x x✝⁵ b r s * (2 * (F.gam Ψ b s * kr x✝³ r) - F.gam Ψ b r * kr x✝³ s - F.Gam Ψ x✝³ b r s) -/ ring
  --> ⊢ ∑ x_1, ∑ i, ∑ j, x x_1 i.1 i.2.1 i.2.2 * x x_1 j.1 j.2.1 j.2.2 * ∑ s, ⟪F.tu Ψ s i, F.tu Ψ s j⟫ + ∑ x_1, ∑ i, ∑ j, x x_1 i.1 i.2.1 i.2.2 * x x_1 j.1 j.2.1 j.2.2 * ∑ s, ⟪F.td Ψ s i, F.td Ψ s j⟫ = … - …
  clear l
  rw [← sum_add_distrib, sum_congr rfl fun k _ => sum_add_distrib.symm.trans (sum_congr rfl fun y _ => sum_add_distrib.symm.trans (sum_congr rfl fun z _ =>
    (mul_add _ _ _).symm.trans (congrArg _ (F.w_3 Ψ y.1 y.2.1 y.2.2 z.1 z.2.1 z.2.2))))]
  --> ⊢ ∑ k, ∑ y, ∑ z, x k y.1 y.2.1 y.2.2 * x k z.1 z.2.1 z.2.2 * (kr y.1 z.1 * F.Gam Ψ y.2.1 y.2.2 z.2.1 z.2.2 + 2 * (kr y.2.1 z.2.1 * (F.Gam Ψ y.1 z.2.2 y.2.2 z.1 + F.gam Ψ y.1 z.1 * kr y.2.2 z.2.2)) - kr y.2.1 z.2.2 * (F.Gam Ψ y.1 z.2.1 y.2.2 z.1 + F.gam Ψ y.1 z.1 * kr y.2.2 z.2.1) - kr y.2.2 z.2.1 * F.Gam Ψ y.1 z.2.2 y.2.1 z.1 - kr y.2.2 z.2.2 * F.Gam Ψ y.1 z.2.1 z.1 y.2.1) = …
  simp only [mul_sub, mul_add _ (kr _ _ * _), sum_sub_distrib, sum_add_distrib, mul_left_comm _ (2 : ℝ), ← mul_sum _ _ (2 : ℝ)]
  refine congrArg₂ _ (congrArg₂ _ (congrArg₂ _ (congrArg₂ _ ?_ (congrArg _ ?_)) ?_) ?_) ?_ <;>
    simp only [dot_mul, Fintype.sum_prod_type, A, B, D, O, trp, crs, swR, lin4, ot, one_mul] <;>
    simp only [show ∀ (p q : ι) (z : ℝ), kr p q * z = if p = q then z else 0 from by simp [kr], mul_ite, mul_zero, sum_ite_irrel, sum_const_zero, sum_ite_eq, mem_univ, if_true]
  --> ⊢ ∑ x_1, ∑ x_2, ∑ x_3, ∑ x_4, ∑ x_5, ∑ x_6, x x_1 x_2 x_3 x_4 * x x_1 x_5 x_3 x_6 * (F.Gam Ψ x_2 x_6 x_4 x_5 + F.gam Ψ x_2 x_5 * kr x_4 x_6) = ∑ x_1, ∑ x_2, ∑ x_3, ∑ x_4, ∑ x_5, ∑ x_6, x x_1 x_3 x_2 x_4 * x x_1 x_5 x_2 x_6 * (F.Gam Ψ x_3 x_6 x_4 x_5 + F.gam Ψ x_3 x_5 * kr x_4 x_6)
  · reord fun (k, b, r, s, c, v) => (k, r, b, s, c, v)
  --> ⊢ ∑ x_1, ∑ x_2, ∑ x_3, ∑ x_4, ∑ x_5, ∑ x_6, x x_1 x_2 x_3 x_4 * x x_1 x_5 x_6 x_3 * (F.Gam Ψ x_2 x_6 x_4 x_5 + F.gam Ψ x_2 x_5 * kr x_4 x_6) = ∑ x_1, ∑ x_2, ∑ x_3, ∑ x_4, ∑ x_5, ∑ x_6, x x_1 x_3 x_2 x_4 * x x_1 x_5 x_6 x_2 * (F.Gam Ψ x_3 x_6 x_4 x_5 + F.gam Ψ x_3 x_5 * kr x_4 x_6)
  · reord fun (k, b, r, s, c, v) => (k, r, b, s, c, v)
  --> ⊢ ∑ x_1, ∑ x_2, ∑ x_3, ∑ x_4, ∑ x_5, ∑ x_6, x x_1 x_2 x_3 x_4 * x x_1 x_5 x_4 x_6 * F.Gam Ψ x_2 x_6 x_3 x_5 = ∑ x_1, ∑ x_2, ∑ x_3, ∑ x_4, ∑ x_5, ∑ x_6, x x_1 x_3 x_4 x_2 * x x_1 x_5 x_2 x_6 * F.Gam Ψ x_3 x_6 x_4 x_5
  · reord fun (k, b, r, s, c, v) => (k, s, b, r, c, v)
  --> ⊢ ∑ x_1, ∑ x_2, ∑ x_3, ∑ x_4, ∑ x_5, ∑ x_6, x x_1 x_2 x_3 x_4 * x x_1 x_5 x_6 x_4 * F.Gam Ψ x_2 x_6 x_5 x_3 = ∑ x_1, ∑ x_2, ∑ x_3, ∑ x_4, ∑ x_5, ∑ x_6, x x_1 x_3 x_4 x_2 * x x_1 x_5 x_6 x_2 * F.Gam Ψ x_3 x_6 x_5 x_4
  · reord fun (k, b, r, s, c, v) => (k, s, b, r, c, v)

omit T in
theorem lift1 {σ : Type*} [Fintype σ] (u : σ → (ι → ℝ) →ₗ[ℝ] V) (f : ι → ℝ) : ∑ s, ⟪u s f, u s f⟫ = ∑ p, ∑ r, f p * f r * ∑ s, ⟪u s (Pi.single p 1), u s (Pi.single r 1)⟫ := by
  rw [← inner_lcs]; /-> ⊢ ∑ s, ⟪(u s) f, (u s) f⟫ = ∑ s, ⟪∑ i, f i • (u s) (Pi.single i 1), ∑ j, f j • (u s) (Pi.single j 1)⟫ -/ simp only [← map_smul, ← map_sum, ← vec_exp]
omit T in
theorem cnt_exp (o : Fin 2 → (ι → ℝ) →ₗ[ℝ] V →ₗ[ℝ] V) (n : ℝ) (f : ι → ℝ) (h : ∀ s, F.Cnt (o s f Ψ) n) :
    ∑ p, ∑ r, f p * f r * ∑ q, ∑ i, ∑ j, ⟪F.an j q (o i (Pi.single p 1) Ψ), F.an j q (o i (Pi.single r 1) Ψ)⟫ ≤
      n * ∑ p, ∑ r, f p * f r * ∑ i, ⟪o i (Pi.single p 1) Ψ, o i (Pi.single r 1) Ψ⟫ := by
  have a := lift1 (fun s => (o s).flip Ψ) f
  --> a : ∑ s, ⟪((o s).flip Ψ) f, ((o s).flip Ψ) f⟫ = ∑ p, ∑ r, f p * f r * ∑ s, ⟪((o s).flip Ψ) (Pi.single p 1), ((o s).flip Ψ) (Pi.single r 1)⟫
  have b := lift1 (fun x : ι × Fin 2 × Fin 2 => F.an x.2.2 x.1 ∘ₗ (o x.2.1).flip Ψ) f
  --> b : ∑ s, ⟪(F.an s.2.2 s.1 ∘ₗ (o s.2.1).flip Ψ) f, (F.an s.2.2 s.1 ∘ₗ (o s.2.1).flip Ψ) f⟫ = ∑ p, ∑ r, f p * f r * ∑ s, ⟪(F.an s.2.2 s.1 ∘ₗ (o s.2.1).flip Ψ) (Pi.single p 1), (F.an s.2.2 s.1 ∘ₗ (o s.2.1).flip Ψ) (Pi.single r 1)⟫
  simp only [Fintype.sum_prod_type, LinearMap.comp_apply, LinearMap.flip_apply] at a b
  --> a : ∑ s, ⟪((o s) f) Ψ, ((o s) f) Ψ⟫ = ∑ p, ∑ r, f p * f r * ∑ s, ⟪((o s) (Pi.single p 1)) Ψ, ((o s) (Pi.single r 1)) Ψ⟫
  --> b : ∑ x, ∑ x_1, ∑ x_2, ⟪(F.an x_2 x) (((o x_1) f) Ψ), (F.an x_2 x) (((o x_1) f) Ψ)⟫ = ∑ x, ∑ x_1, f x * f x_1 * ∑ x_2, ∑ x_3, ∑ x_4, ⟪(F.an x_4 x_2) (((o x_3) (Pi.single x 1)) Ψ), (F.an x_4 x_2) (((o x_3) (Pi.single x_1 1)) Ψ)⟫
  rw [← a, ← b, sum_comm, mul_sum]; refine sum_le_sum fun s _ => ?_
  --> s : Fin 2;  x✝ : s ∈ univ
  --> ⊢ ∑ x, ∑ x_1, ⟪(F.an x_1 x) (((o s) f) Ψ), (F.an x_1 x) (((o s) f) Ψ)⟫ ≤ n * ⟪((o s) f) Ψ, ((o s) f) Ψ⟫
  rw [real_inner_self_eq_norm_sq]; /-> ⊢ ∑ x, ∑ x_1, ⟪(F.an x_1 x) (((o s) f) Ψ), (F.an x_1 x) (((o s) f) Ψ)⟫ ≤ n * ‖((o s) f) Ψ‖ ^ 2 -/ exact h s
theorem Twelve.iA (f : ι → ι → ℝ) : dot4 (ot (gr f)) (F.Gam Ψ) ≤ 11 * dot2 (gr f) (F.gam Ψ) := by
  rw [dot_cm, dot_ot, show ∀ a b : ι → ι → ℝ, dot2 a b = dot2 b a from by simp [dot2, mul_comm], dot_gr, dot_gr, mul_sum]
  --> ⊢ ∑ u, ∑ p, ∑ q, f p u * f q u * ∑ q_1, F.Gam Ψ p q_1 q q_1 ≤ ∑ i, 11 * ∑ p, ∑ q, f p i * f q i * F.gam Ψ p q
  exact sum_le_sum fun u _ => cnt_exp F.a 11 (f · u) fun s => T.na s _
theorem Twelve.iB (f : ι → ι → ℝ) : 0 ≤ 2 * dot2 (gr f) kr * (12 - dot2 kr (F.gam Ψ)) - 11 * dot2 (gr f) (F.gam Ψ) + dot4 (ot (gr f)) (F.Gam Ψ) := by
  have h := sum_le_sum (s := univ) fun u _ => cnt_exp F.c 13 (f · u) fun s => T.nc s _
  --> h : ∑ i, ∑ p, ∑ r, f p i * f r i * ∑ q, ∑ i, ∑ j, ⟪(F.an j q) (((F.c i) (Pi.single p 1)) Ψ), (F.an j q) (((F.c i) (Pi.single r 1)) Ψ)⟫ ≤ ∑ i, 13 * ∑ p, ∑ r, f p i * f r i * ∑ i, ⟪((F.c i) (Pi.single p 1)) Ψ, ((F.c i) (Pi.single r 1)) Ψ⟫
  have e (p r q) : ∑ i, ∑ j, ⟪F.an j q (F.cr i p Ψ), F.an j q (F.cr i r Ψ)⟫ = 2 * kr q p * kr q r * ⟪Ψ, Ψ⟫ - kr q p * F.gam Ψ r q - kr q r * F.gam Ψ q p + 2 * kr p r * F.gam Ψ q q - F.Gam Ψ q r q p := by
    simp only [ancr, inner_sub_left, real_inner_smul_left]; wick; ring
  have e' (p r) : ∑ q, ∑ i, ∑ j, ⟪F.an j q (F.cr i p Ψ), F.an j q (F.cr i r Ψ)⟫ = (2 + 2 * dot2 kr (F.gam Ψ)) * kr p r - 2 * F.gam Ψ p r - ∑ q, F.Gam Ψ p q r q := by
    simp only [e, T.one, sum_sub_distrib, sum_add_distrib, ← mul_sum, fun q => (F.Gam_sw Ψ q r q p).trans (F.Gam_cm ..)]
    --> ⊢ ∑ x, 2 * kr x p * kr x r * 1 - ∑ x, kr x p * F.gam Ψ r x - ∑ x, kr x r * F.gam Ψ x p + 2 * kr p r * ∑ i, F.gam Ψ i i - ∑ x, F.Gam Ψ p x r x = … - ∑ x, F.Gam Ψ p x r x
    have : dot2 kr (F.gam Ψ) = ∑ q, F.gam Ψ q q := by simp [dot2, kr]
    have k (p) (g : ι → ℝ) : ∑ q, kr q p * g q = g p := by simp [kr]
    simp only [mul_one, mul_assoc, ← mul_sum, k, this, F.gam_cm Ψ r p]; /-> ⊢ 2 * kr p r - F.gam Ψ p r - F.gam Ψ p r + 2 * (kr p r * ∑ i, F.gam Ψ i i) - ∑ x, F.Gam Ψ p x r x = (2 + 2 * ∑ i, F.gam Ψ i i) * kr p r - 2 * F.gam Ψ p r - ∑ x, F.Gam Ψ p x r x -/ ring
  simp only [← cr.eq_1, e', w_cc, T.one, mul_one, mul_sub, sum_sub_distrib, mul_left_comm (f _ _ * f _ _), ← mul_sum] at h
  --> h : (2 + 2 * dot2 kr (F.gam Ψ)) * ∑ i, ∑ i_1, ∑ i_2, f i_1 i * f i_2 i * kr i_1 i_2 - 2 * ∑ i, ∑ i_1, ∑ i_2, f i_1 i * f i_2 i * F.gam Ψ i_1 i_2 - ∑ x, ∑ x_1, ∑ x_2, f x_1 x * f x_2 x * ∑ q, F.Gam Ψ x_1 q x_2 q ≤ 13 * (2 * ∑ i, ∑ i_1, ∑ i_2, f i_1 i * f i_2 i * kr i_1 i_2) - 13 * ∑ i, ∑ x, ∑ x_1, f x i * f x_1 i * F.gam Ψ x x_1
  simp only [← dot_gr] at h
  --> h : ((2 + 2 * dot2 kr (F.gam Ψ)) * dot2 (gr f) kr - 2 * dot2 (gr f) (F.gam Ψ) - dot2 (gr f) fun p q => ∑ q_1, F.Gam Ψ p q_1 q q_1) ≤ 13 * (2 * dot2 (gr f) kr) - 13 * dot2 (gr f) (F.gam Ψ)
  rw [dot_cm, dot_ot, show dot2 (fun p r => ∑ q, F.Gam Ψ p q r q) (gr f) = dot2 (gr f) fun p r => ∑ q, F.Gam Ψ p q r q from by simp [dot2, mul_comm]]
  --> ⊢ 0 ≤ … + dot2 (gr f) fun p r => ∑ q, F.Gam Ψ p q r q
  linarith
theorem Twelve.tr1 : ∑ p, F.gam Ψ p p ≤ 12 := by simpa [dot2, kr] using T.iN
theorem Twelve.abs1 : ∑ p, ∑ q, |F.gam Ψ p q| ≤ Fintype.card ι * 12 := by
  simp only [gam_eq]
  --> ⊢ ∑ p, ∑ q, |∑ s, ⟪(F.an s p) Ψ, (F.an s q) Ψ⟫| ≤ ↑(Fintype.card ι) * 12
  refine (sum_le_sum fun p _ => sum_le_sum fun q _ => abs_gram (fun s => F.an s p Ψ) (fun s => F.an s q Ψ)).trans ?_
  --> ⊢ ∑ i, ∑ i_1, (∑ s, ⟪(F.an s i) Ψ, (F.an s i) Ψ⟫ + ∑ s, ⟪(F.an s i_1) Ψ, (F.an s i_1) Ψ⟫) / 2 ≤ ↑(Fintype.card ι) * 12
  simp only [← gam_eq, ← sum_div, sum_add_distrib, sum_const, card_univ, nsmul_eq_mul, ← mul_sum]
  --> ⊢ (↑(Fintype.card ι) * ∑ x, F.gam Ψ x x + ↑(Fintype.card ι) * ∑ x, F.gam Ψ x x) / 2 ≤ ↑(Fintype.card ι) * 12
  nlinarith [T.tr1, (Fintype.card ι).cast_nonneg (α := ℝ)]
omit T in
theorem Gam_pr (p q r s) : F.Gam Ψ p q r s = ∑ i : Fin 2 × Fin 2, ⟪F.an i.2 q (F.an i.1 p Ψ), F.an i.2 s (F.an i.1 r Ψ)⟫ := by rw [Fintype.sum_prod_type]; /-> ⊢ F.Gam Ψ p q r s = ∑ x, ∑ y, ⟪(F.an (x, y).2 q) ((F.an (x, y).1 p) Ψ), (F.an (x, y).2 s) ((F.an (x, y).1 r) Ψ)⟫ -/ rfl
theorem Twelve.abs2 : ∑ p, ∑ q, ∑ r, ∑ s, |F.Gam Ψ p q r s| ≤ (Fintype.card ι : ℝ) ^ 2 * 132 := by
  have h := T.iA kr
  --> h : dot4 (ot (gr kr)) (F.Gam Ψ) ≤ 11 * dot2 (gr kr) (F.gam Ψ)
  have e : gr kr = (kr : ι → ι → ℝ) := by ext p q; /-> p q : ι  ⊢ gr kr p q = kr p q -/ simp [gr, kr]
  rw [e, dot_cm, dot_ot] at h
  --> h : dot2 (fun p r => ∑ q, F.Gam Ψ p q r q) kr ≤ 11 * dot2 kr (F.gam Ψ)
  have : ∑ p, ∑ q, F.Gam Ψ p q p q ≤ 132 := by
    refine le_trans (by simp [dot2, kr]) (h.trans ?_); /-> ⊢ 11 * dot2 kr (F.gam Ψ) ≤ 132 -/ linarith [T.iN]
  have b (p q r s) : |F.Gam Ψ p q r s| ≤ (F.Gam Ψ p q p q + F.Gam Ψ r s r s) / 2 := by simp only [Gam_pr]; /-> ⊢ |∑ i, ⟪(F.an i.2 q) ((F.an i.1 p) Ψ), (F.an i.2 s) ((F.an i.1 r) Ψ)⟫| ≤ (∑ i, ⟪(F.an i.2 q) ((F.an i.1 p) Ψ), (F.an i.2 q) ((F.an i.1 p) Ψ)⟫ + ∑ i, ⟪(F.an i.2 s) ((F.an i.1 r) Ψ), (F.an i.2 s) ((F.an i.1 r) Ψ)⟫) / 2 -/ exact abs_gram _ _
  refine (sum_le_sum fun p _ => sum_le_sum fun q _ => sum_le_sum fun r _ => sum_le_sum fun s _ => b p q r s).trans ?_
  --> ⊢ ∑ i, ∑ i_1, ∑ i_2, ∑ i_3, (F.Gam Ψ i i_1 i i_1 + F.Gam Ψ i_2 i_3 i_2 i_3) / 2 ≤ ↑(Fintype.card ι) ^ 2 * 132
  simp only [← sum_div, sum_add_distrib, sum_const, card_univ, nsmul_eq_mul, ← mul_sum]
  --> ⊢ (↑(Fintype.card ι) * (↑(Fintype.card ι) * ∑ i, ∑ i_1, F.Gam Ψ i i_1 i i_1) + ↑(Fintype.card ι) * (↑(Fintype.card ι) * ∑ x, ∑ x_1, F.Gam Ψ x x_1 x x_1)) / 2 ≤ ↑(Fintype.card ι) ^ 2 * 132
  nlinarith [sq_nonneg (Fintype.card ι : ℝ)]
omit T in
theorem iD {M : T4 ι} (h : ∀ z : ι × ι → ℝ, 0 ≤ ∑ x, ∑ y, M x.1 x.2 y.1 y.2 * (z x * z y)) : 0 ≤ dot4 M (F.Gam Ψ) := by
  have := psd_gram h fun (i : Fin 2 × Fin 2) x => F.an i.2 x.2 (F.an i.1 x.1 Ψ)
  --> this : 0 ≤ ∑ i, ∑ j, M i.1 i.2 j.1 j.2 * ∑ s, ⟪(F.an s.2 i.2) ((F.an s.1 i.1) Ψ), (F.an s.2 j.2) ((F.an s.1 j.1) Ψ)⟫
  simp only [← Gam_pr] at this; /-> this : 0 ≤ ∑ x, ∑ x_1, M x.1 x.2 x_1.1 x_1.2 * F.Gam Ψ x.1 x.2 x_1.1 x_1.2 -/ simpa only [Fintype.sum_prod_type, dot4] using this
omit T in
theorem iP {M : ι → ι → ℝ} (h : ∀ z : ι → ℝ, 0 ≤ ∑ x, ∑ y, M x y * (z x * z y)) : 0 ≤ dot2 M (F.gam Ψ) := psd_gram h fun i p => F.an i p Ψ
end CAR
end Ni
end
end

-- Module JS
def JS.Facts : Prop :=
  ((Numerics.«nr» ≤ (100 : ℕ)) ∧ ((∀ «a» : ℕ, «a» < Numerics.«nr» → ((Numerics.«la» «a») < (8 : ℕ))) ∧ ((∑ «a» ∈ Finset.range Numerics.«nr», (((2 : ℕ) * (Numerics.«la» «a»)) + (1 : ℕ))) ≤ (500 : ℕ)))) ∧
  (∀ «a» : ℕ, «a» < (8 : ℕ) → (∀ «m» : ℕ, «m» < (((2 : ℕ) * «a») + (1 : … (the rest restates the numerics in Lean)
section
noncomputable section
namespace Ni
open QM Real Finset Numerics

theorem sum_abs_le {α : Type*} {s : Finset α} {f : α → ℝ} {n e : ℝ} (hn : (s.card : ℝ) ≤ n) (he : 0 ≤ e) (h : ∀ i ∈ s, |f i| ≤ e) : |∑ i ∈ s, f i| ≤ n * e :=
  (abs_sum_le_sum_abs _ _).trans <| (sum_le_sum h).trans <| by rw [sum_const, nsmul_eq_mul]; /-> ⊢ ↑(#s) * e ≤ n * e -/ gcongr
theorem sum_near {α : Type*} {s : Finset α} {f g : α → ℝ} {n e : ℝ} (hn : (s.card : ℝ) ≤ n) (he : 0 ≤ e) (h : ∀ i ∈ s, |f i - g i| ≤ e) :
    |∑ i ∈ s, f i - ∑ i ∈ s, g i| ≤ n * e := by rw [← sum_sub_distrib]; /-> ⊢ |∑ x ∈ s, (f x - g x)| ≤ n * e -/ exact sum_abs_le hn he h
theorem amul {a b A B : ℝ} (h : |a| ≤ A) (k : |b| ≤ B) : |a * b| ≤ A * B := by
  rw [abs_mul]; exact mul_le_mul h k (abs_nonneg _) ((abs_nonneg _).trans h)
theorem mul_near {a b c A B : ℝ} (h : |a| ≤ A) (k : |b - c| ≤ B) : |a * b - a * c| ≤ A * B := by rw [← mul_sub]; exact amul h k
theorem atr {a b c x y : ℝ} (h : |a - b| ≤ x) (k : |b - c| ≤ y) : |a - c| ≤ x + y := (abs_sub_le a b c).trans (add_le_add h k)
theorem sum_l1 {α : Type*} {s : Finset α} {f g : α → ℝ} {B n : ℝ} (hB : 0 ≤ B) (h : ∀ i ∈ s, g i = 0 ∨ |f i| ≤ B) (k : ∑ i ∈ s, |g i| ≤ n) :
    |∑ i ∈ s, f i * g i| ≤ B * n := by
  refine (abs_sum_le_sum_abs _ _).trans (le_trans ?_ (mul_le_mul_of_nonneg_left k hB))
  --> ⊢ ∑ i ∈ s, |f i * g i| ≤ B * ∑ i ∈ s, |g i|
  rw [mul_sum]; refine sum_le_sum fun i hi => ?_
  --> i : α;  hi : i ∈ s  ⊢ |f i * g i| ≤ B * |g i|
  rcases h i hi with h | h
  --> h : g i = 0
  · simp [h]
  --> h : |f i| ≤ B
  · exact amul h le_rfl
theorem c15 : ((range 15).card : ℝ) ≤ 15 := by simp
theorem ep0_pos : 0 < ep0 := by unfold ep0; norm_num

abbrev JT := ℕ → ℕ → ℕ → ℕ → ℕ → ℝ
abbrev ok (L a b c d : ℕ) : Prop := okn L (la a) (la b) (la c) (la d) = 1
theorem okn_iff {L a b c d : ℕ} : okn L a b c d = 1 ↔ tr3 a b L = 1 ∧ tr3 c d L = 1 ∧ (a + b) % 2 = (c + d) % 2 := by
  unfold okn; split_ifs with h <;> simp [h]
theorem tr3_cm (a b L : ℕ) : tr3 a b L = tr3 b a L := by unfold tr3; split_ifs <;> omega
theorem okn_trp {L a b c d : ℕ} : okn L a b c d = 1 ↔ okn L c d a b = 1 := by simp only [okn_iff]; /-> ⊢ tr3 a b L = 1 ∧ tr3 c d L = 1 ∧ (a + b) % 2 = (c + d) % 2 ↔ tr3 c d L = 1 ∧ tr3 a b L = 1 ∧ (c + d) % 2 = (a + b) % 2 -/ omega
theorem okn_sw {L a b c d : ℕ} : okn L a b c d = 1 ↔ okn L a b d c = 1 := by simp only [okn_iff, tr3_cm c d, add_comm c d]
theorem PP_zero {L a b c d : ℕ} (h : ¬okn L a b c d = 1) (m n i j : ℕ) : PP L a m b n c i d j = 0 := if_neg h
theorem PP_eq (L a m b n c i d j : ℕ) : PP L a m b n c i d j = if okn L a b c d = 1 then ∑ M ∈ range (2 * L + 1), CC a m b n L M * CC c i d j L M else 0 := by
  unfold PP CC; congr 1
  --> ⊢ (∑ t ∈ range 2, ∑ u ∈ range 2, if qq m n t = qq i j u ∧ qq m n t < 2 * L + 1 then cg a m b n L t * cg c i d j L u else 0) = ∑ M ∈ range (2 * L + 1), (∑ t ∈ range 2, if qq m n t = M then cg a m b n L t else 0) * ∑ t ∈ range 2, if qq i j t = M then cg c i d j L t else 0
  simp only [sum_mul_sum]; rw [sum_comm (s := range (2 * L + 1))]; refine sum_congr rfl fun t _ => ?_
  --> t : ℕ;  x✝ : t ∈ range 2
  --> ⊢ (∑ u ∈ range 2, …) = ∑ x ∈ range (2 * L + 1), ∑ j_1 ∈ range 2, (if qq m n t = x then cg a m b n L t else 0) * if qq i j j_1 = x then cg c i d j L j_1 else 0
  rw [sum_comm]; refine sum_congr rfl fun u _ => ?_
  --> u : ℕ;  x✝ : u ∈ range 2
  --> ⊢ (if … then cg a m b n L t * cg c i d j L u else 0) = ∑ x ∈ range (2 * L + 1), … * if qq i j u = x then cg c i d j L u else 0
  simp only [ite_mul, zero_mul, sum_ite_eq, mem_range]
  --> ⊢ … = if qq m n t < 2 * L + 1 then cg a m b n L t * if qq i j u = qq m n t then cg c i d j L u else 0 else 0
  split_ifs <;> first | omega | simp
def PI (L : ℕ) (p q r s : AI) : ℝ := PP L (la p.a) p.m (la q.a) q.m (la r.a) r.m (la s.a) s.m
def TJ (X : JT) : T4 AI := fun p q r s => ∑ L ∈ range 15, X L p.a q.a r.a s.a * PI L p q r s
def Every (P : ℕ → ℕ → ℕ → ℕ → ℕ → Prop) : Prop := ∀ ⦃L a b c d⦄, L < 15 → a < nr → b < nr → c < nr → d < nr → ok L a b c d → P L a b c d
structure Near (M : T4 AI) (X : JT) (B e : ℝ) : Prop where
  B0 : 0 ≤ B
  e0 : 0 ≤ e
  bd : Every fun L a b c d => |X L a b c d| ≤ B
  nr : ∀ p q r s, |M p q r s - TJ X p q r s| ≤ e
def Near1 (h : AI → AI → ℝ) (H : ℕ → ℕ → ℝ) (e : ℝ) : Prop := 0 ≤ e ∧ ∀ p q, |h p q - T1 H p q| ≤ e
theorem Ix.ml {n l} (p : Ix n l) : p.m < 2 * l p.a + 1 := Nat.lt_succ_of_le p.le
def msk (w : ℕ → ℕ → ℕ → ℕ → ℕ) (M : T4 AI) : T4 AI := fun p q r s => w p.a q.a r.a s.a * M p q r s
def ptr (M : T4 AI) (p r : AI) : ℝ := ∑ q, M p q r q
def lin2 (a : ℝ) (h : AI → AI → ℝ) (b : ℝ) (k : AI → AI → ℝ) (p q : AI) : ℝ := a * h p q + b * k p q
theorem abs_sgn (k) : |sgn k| = 1 := by unfold sgn; split_ifs <;> simp

variable {M N : T4 AI} {X Z : JT} {B e B' e' : ℝ}
theorem Near.mono (h : Near M X B e) (a : B ≤ B') (b : e ≤ e') : Near M X B' e' :=
  ⟨h.B0.trans a, h.e0.trans b, fun _ _ _ _ _ l p q r s o => (h.bd l p q r s o).trans a, fun p q r s => (h.nr p q r s).trans b⟩
theorem TJ_congr (k : Every fun L a b c d => Z L a b c d = X L a b c d) : TJ Z = TJ X := by
  funext p q r s; refine sum_congr rfl fun L hL => ?_
  --> p q r s : AI;  L : ℕ;  hL : L ∈ range 15
  --> ⊢ Z L (Ix.a p) (Ix.a q) (Ix.a r) (Ix.a s) * PI L p q r s = X L (Ix.a p) (Ix.a q) (Ix.a r) (Ix.a s) * PI L p q r s
  by_cases o : ok L p.a q.a r.a s.a
  --> o : ok L (Ix.a p) (Ix.a q) (Ix.a r) (Ix.a s)
  · rw [k (mem_range.1 hL) p.lt q.lt r.lt s.lt o]
  --> o : ¬ok L (Ix.a p) (Ix.a q) (Ix.a r) (Ix.a s)
  · simp [PI, PP_zero o]
theorem Near.congr (h : Near M X B e) (k : Every fun L a b c d => Z L a b c d = X L a b c d) : Near M Z B e :=
  ⟨h.B0, h.e0, fun _ _ _ _ _ l p q r s o => by have := k l p q r s o; beta_reduce at this ⊢; rw [this]; exact h.bd l p q r s o, by rw [TJ_congr k]; /-> ⊢ ∀ (p q r s : AI), |M p q r s - TJ X p q r s| ≤ e -/ exact h.nr⟩
theorem lin_near {x y u v : ℝ} (s t : ℝ) (h : |x - u| ≤ e) (k : |y - v| ≤ e') : |s * x + t * y - (s * u + t * v)| ≤ |s| * e + |t| * e' := by
  rw [add_sub_add_comm]; /-> ⊢ |s * x - s * u + (t * y - t * v)| ≤ |s| * e + |t| * e' -/ exact (abs_add_le _ _).trans (add_le_add (mul_near le_rfl h) (mul_near le_rfl k))
theorem Near.lin (h : Near M X B e) (k : Near N Z B' e') (x y : ℝ) :
    Near (lin4 x M y N) (fun L a b c d => x * X L a b c d + y * Z L a b c d) (|x| * B + |y| * B') (|x| * e + |y| * e') := by
  have := h.B0; have := h.e0; have := k.B0; have := k.e0
  --> this✝² : 0 ≤ B;  this✝¹ : 0 ≤ e;  this✝ : 0 ≤ B';  this : 0 ≤ e'
  refine ⟨by positivity, by positivity, fun _ _ _ _ _ l p q r s o => (abs_add_le _ _).trans (add_le_add (amul le_rfl (h.bd l p q r s o)) (amul le_rfl (k.bd l p q r s o))), fun p q r s => ?_⟩
  --> p q r s : AI
  --> ⊢ |lin4 x M y N p q r s - TJ (fun L a b c d => x * X L a b c d + y * Z L a b c d) p q r s| ≤ |x| * e + |y| * e'
  convert lin_near x y (h.nr p q r s) (k.nr p q r s) using 3
  --> ⊢ lin4 x M y N p q r s = x * M p q r s + y * N p q r s
  · rfl
  --> ⊢ TJ (fun L a b c d => x * X L a b c d + y * Z L a b c d) p q r s = x * TJ X p q r s + y * TJ Z p q r s
  simp only [TJ, add_mul, sum_add_distrib, mul_sum, mul_assoc]
theorem Near.mask (h : Near M X B e) (w : ℕ → ℕ → ℕ → ℕ → ℕ) (hw : ∀ a b c d, w a b c d ≤ 2) :
    Near (msk w M) (fun L a b c d => if w a b c d = 0 then 0 else w a b c d * X L a b c d) (2 * B) (2 * e) := by
  have := h.B0; have := h.e0
  --> this✝ : 0 ≤ B;  this : 0 ≤ e
  have u (a b c d) : |(w a b c d : ℝ)| ≤ 2 := by rw [Nat.abs_cast]; /-> ⊢ ↑(w a b c d) ≤ 2 -/ exact_mod_cast hw a b c d
  refine Near.congr (X := fun L a b c d => w a b c d * X L a b c d) ⟨by positivity, by positivity, fun _ _ _ _ _ l p q r s o => amul (u ..) (h.bd l p q r s o), fun p q r s => ?_⟩ ?_
  --> p q r s : AI  ⊢ |msk w M p q r s - TJ (fun L a b c d => ↑(w a b c d) * X L a b c d) p q r s| ≤ 2 * e
  · simp only [TJ, mul_assoc, ← mul_sum]; /-> ⊢ |msk w M p q r s - ↑(w (Ix.a p) (Ix.a q) (Ix.a r) (Ix.a s)) * ∑ i ∈ range 15, X i (Ix.a p) (Ix.a q) (Ix.a r) (Ix.a s) * PI i p q r s| ≤ 2 * e -/ exact mul_near (u ..) (h.nr p q r s)
  --> ⊢ Every fun L a b c d => (if w a b c d = 0 then 0 else ↑(w a b c d) * X L a b c d) = ↑(w a b c d) * X L a b c d
  · intro L a b c d _ _ _ _ _ _; beta_reduce; /-> L a b c d : ℕ;  a✝⁵ : L < 15;  a✝⁴ : a < Numerics.nr;  a✝³ : b < Numerics.nr;  a✝² : c < Numerics.nr;  a✝¹ : d < Numerics.nr;  a✝ : ok L a b c d  ⊢ (if w a b c d = 0 then 0 else ↑(w a b c d) * X L a b c d) = ↑(w a b c d) * X L a b c d -/ split_ifs with k <;> simp [k]
theorem Near.tr (h : Near M X B e) : Near (trp M) (fun L a b c d => X L c d a b) B e := by
  refine ⟨h.B0, h.e0, fun _ _ _ _ _ l p q r s o => h.bd l r s p q (okn_trp.1 o), fun p q r s => ?_⟩
  --> p q r s : AI  ⊢ |trp M p q r s - TJ (fun L a b c d => X L c d a b) p q r s| ≤ e
  have this (L) : PI L p q r s = PI L r s p q := by simp only [PI, PP_eq]; exact if_congr okn_trp (sum_congr rfl fun _ _ => mul_comm _ _) rfl
  simp only [TJ, this]; /-> ⊢ |trp M p q r s - ∑ x ∈ range 15, X x (Ix.a r) (Ix.a s) (Ix.a p) (Ix.a q) * PI x r s p q| ≤ e -/ exact h.nr r s p q
theorem T1_sum (h : ℕ → ℕ → ℝ) (p : AI) (f : ℕ → ℕ → ℕ → ℝ) :
    ∑ u : AI, T1 h p u * f u.a (la u.a) u.m = ∑ u ∈ range nr, if la u = la p.a then h p.a u * f u (la p.a) p.m else 0 := by
  simp only [T1, ite_mul, zero_mul]; /-> ⊢ (∑ u, if la (Ix.a p) = la (Ix.a u) ∧ Ix.m p = Ix.m u then h (Ix.a p) (Ix.a u) * f (Ix.a u) (la (Ix.a u)) (Ix.m u) else 0) = … -/ exact sum_AI p.le fun a l m => h p.a a * f a l m
theorem Near1.refl (H) : Near1 (T1 H) H 0 := ⟨le_rfl, by simp⟩
theorem Near1.mono {h H} (k : Near1 h H e) (b : e ≤ e') : Near1 h H e' := ⟨k.1.trans b, fun p q => (k.2 p q).trans b⟩
theorem Near1.lin {f g H K} (h : Near1 f H e) (k : Near1 g K e') (x y : ℝ) : Near1 (lin2 x f y g) (fun a b => x * H a b + y * K a b) (|x| * e + |y| * e') := by
  have := h.1; have := k.1
  --> this✝ : 0 ≤ e;  this : 0 ≤ e'
  refine ⟨by positivity, fun p q => ?_⟩
  --> p q : AI  ⊢ |lin2 x f y g p q - T1 (fun a b => x * H a b + y * K a b) p q| ≤ |x| * e + |y| * e'
  have u : T1 (fun a b => x * H a b + y * K a b) p q = x * T1 H p q + y * T1 K p q := by unfold T1; /-> ⊢ (if la (Ix.a p) = la (Ix.a q) ∧ Ix.m p = Ix.m q then (fun a b => x * H a b + y * K a b) (Ix.a p) (Ix.a q) else 0) = (x * if la (Ix.a p) = la (Ix.a q) ∧ Ix.m p = Ix.m q then H (Ix.a p) (Ix.a q) else 0) + y * if la (Ix.a p) = la (Ix.a q) ∧ Ix.m p = Ix.m q then K (Ix.a p) (Ix.a q) else 0 -/ split_ifs <;> simp
  rw [u]; /-> ⊢ |lin2 x f y g p q - (x * T1 H p q + y * T1 K p q)| ≤ |x| * e + |y| * e' -/ exact lin_near x y (h.2 p q) (k.2 p q)
theorem gr_T1 (f : ℕ → ℕ → ℝ) : gr (T1 f) = T1 fun a b => ∑ u ∈ range nr, if la u = la a then f a u * f b u else 0 := by
  funext p q
  --> p q : AI
  --> ⊢ gr (T1 f) p q = T1 (fun a b => ∑ u ∈ range nr, if la u = la a then f a u * f b u else 0) p q
  refine (T1_sum f p fun a l m => if la q.a = l ∧ q.m = m then f q.a a else 0).trans ?_
  --> ⊢ (∑ u ∈ range nr, if la u = la (Ix.a p) then f (Ix.a p) u * if la (Ix.a q) = la (Ix.a p) ∧ Ix.m q = Ix.m p then f (Ix.a q) u else 0 else 0) = …
  by_cases h : la p.a = la q.a ∧ p.m = q.m
  --> h : la (Ix.a p) = la (Ix.a q) ∧ Ix.m p = Ix.m q
  · rw [T1, if_pos h]; /-> ⊢ … = ∑ u ∈ range nr, if la u = la (Ix.a p) then f (Ix.a p) u * f (Ix.a q) u else 0 -/ simp [h]
  --> h : ¬(la (Ix.a p) = la (Ix.a q) ∧ Ix.m p = Ix.m q)
  · have : ¬(la q.a = la p.a ∧ q.m = p.m) := by omega
    simp [T1, h, this]
theorem T1_diag (f : ℕ → ℝ) (p q : AI) : T1 (fun a b => if a = b then f a else 0) p q = if p = q then f p.a else 0 := by
  simp only [T1, Ix.eq_iff p q]; /-> ⊢ (if la (Ix.a p) = la (Ix.a q) ∧ Ix.m p = Ix.m q then if Ix.a p = Ix.a q then f (Ix.a p) else 0 else 0) = if Ix.a p = Ix.a q ∧ Ix.m p = Ix.m q then f (Ix.a p) else 0 -/ by_cases h : p.a = q.a <;> simp [h]

variable (J : JS.Facts)
include J
theorem la8 {a} (h : a < nr) : la a < 8 := J.1.2.1 a h
theorem cnr : ((range nr).card : ℝ) ≤ 100 := by rw [card_range]; /-> ⊢ ↑nr ≤ 100 -/ exact_mod_cast J.1.1
theorem cAI : ((univ : Finset AI).card : ℝ) ≤ 500 := by
  have := Ix.sum (n := nr) (l := la) fun _ _ => 1
  --> this : ∑ p, 1 = ∑ a ∈ range nr, ∑ m ∈ range (2 * la a + 1), 1
  simp only [sum_const, card_range, nsmul_eq_mul, mul_one] at this
  --> this : ↑(#univ) = ∑ x ∈ range nr, ↑(2 * la x + 1)
  rw [this]; /-> ⊢ ∑ x ∈ range nr, ↑(2 * la x + 1) ≤ 500 -/ exact_mod_cast J.1.2.2
theorem Near.TJ_le (h : Near M X B e) (p q r s) : |TJ X p q r s| ≤ B * 2 := by
  refine sum_l1 h.B0 (fun L hL => ?_) (J.2.1 _ (la8 J p.lt) _ p.ml _ (la8 J q.lt) _ q.ml _ (la8 J r.lt) _ r.ml _ (la8 J s.lt) _ s.ml)
  --> L : ℕ;  hL : L ∈ range 15  ⊢ PI L p q r s = 0 ∨ |X L (Ix.a p) (Ix.a q) (Ix.a r) (Ix.a s)| ≤ B
  by_cases o : ok L p.a q.a r.a s.a
  --> o : ok L (Ix.a p) (Ix.a q) (Ix.a r) (Ix.a s)
  exacts [.inr (h.bd (mem_range.1 hL) p.lt q.lt r.lt s.lt o), .inl (PP_zero o ..)]
theorem Near.sw (h : Near M X B e) : Near (swR M) (fun L a b c d => X L a b d c * sgn (L + la c + la d)) B (e + 15 * (B * ep0)) := by
  have := h.B0; have := h.e0; have := ep0_pos
  --> this✝¹ : 0 ≤ B;  this✝ : 0 ≤ e;  this : 0 < ep0
  refine ⟨h.B0, by positivity, fun _ _ _ _ _ l p q r s o => ?_, fun p q r s => atr (h.nr p q s r) (sum_near c15 (by positivity) fun L hL => ?_)⟩
  --> x✝⁴ x✝³ x✝² x✝¹ x✝ : ℕ;  l : x✝⁴ < 15;  p : x✝³ < Numerics.nr;  q : x✝² < Numerics.nr
  --> r : x✝¹ < Numerics.nr;  s : x✝ < Numerics.nr;  o : ok x✝⁴ x✝³ x✝² x✝¹ x✝
  --> ⊢ (fun L a b c d => |X L a b d c * sgn (L + la c + la d)| ≤ B) x✝⁴ x✝³ x✝² x✝¹ x✝
  · simp only [abs_mul, abs_sgn, mul_one]; /-> ⊢ |X x✝⁴ x✝³ x✝² x✝ x✝¹| ≤ B -/ exact h.bd l p q s r (okn_sw.1 o)
  --> p q r s : AI;  L : ℕ;  hL : L ∈ range 15
  --> ⊢ |X L (Ix.a p) (Ix.a q) (Ix.a s) (Ix.a r) * PI L p q s r - … L (Ix.a p) (Ix.a q) (Ix.a r) (Ix.a s) * PI L p q r s| ≤ B * ep0
  by_cases o : ok L p.a q.a r.a s.a
  --> o : ok L (Ix.a p) (Ix.a q) (Ix.a r) (Ix.a s)
  · rw [mul_assoc]
    --> ⊢ |… - X L (Ix.a p) (Ix.a q) (Ix.a s) (Ix.a r) * (sgn (L + la (Ix.a r) + la (Ix.a s)) * PI L p q r s)| ≤ B * ep0
    exact mul_near (h.bd (mem_range.1 hL) p.lt q.lt s.lt r.lt (okn_sw.1 o)) ((J.2.2.1 _ (la8 J p.lt) _ p.ml _ (la8 J q.lt) _ q.ml _ (la8 J r.lt) _ r.ml _ (la8 J s.lt) _ s.ml L (mem_range.1 hL)).resolve_left (not_not.2 o))
  --> o : ¬ok L (Ix.a p) (Ix.a q) (Ix.a r) (Ix.a s)
  · simp only [PI, PP_zero o, PP_zero (mt okn_sw.2 o), mul_zero, sub_zero, abs_zero]; /-> ⊢ 0 ≤ B * ep0 -/ positivity
theorem Near.cr (h : Near M X B e) :
    Near (crs M) (fun K a b c d => ∑ L ∈ range 15, if okn L (la a) (la c) (la b) (la d) = 1 then X L a c b d * UX (la a) (la b) (la c) (la d) L K else 0) (B * 30) (e + 15 * (B * (100 * ep0))) := by
  have := h.B0; have := h.e0; have := ep0_pos
  --> this✝¹ : 0 ≤ B;  this✝ : 0 ≤ e;  this : 0 < ep0
  refine ⟨by positivity, by positivity, fun K a b c d l p q r s o => ?_, fun p q r s => atr (h.nr p r q s) ?_⟩
  --> K a b c d : ℕ;  l : K < 15;  p : a < Numerics.nr;  q : b < Numerics.nr;  r : c < Numerics.nr
  --> s : d < Numerics.nr;  o : ok K a b c d
  --> ⊢ (fun L a b c d => |∑ L_1 ∈ range 15, if okn L_1 (la a) (la c) (la b) (la d) = 1 then X L_1 a c b d * UX (la a) (la b) (la c) (la d) L_1 L else 0| ≤ B * 30) K a b c d
  · simp only [← ite_zero_mul]
    --> ⊢ |∑ x ∈ range 15, (if okn x (la a) (la c) (la b) (la d) = 1 then X x a c b d else 0) * UX (la a) (la b) (la c) (la d) x K| ≤ B * 30
    refine sum_l1 h.B0 (fun L hL => .inr ?_) (J.2.2.2.2.1 _ (la8 J p) _ (la8 J q) _ (la8 J r) _ (la8 J s) K l).1
    --> L : ℕ;  hL : L ∈ range 15  ⊢ |if okn L (la a) (la c) (la b) (la d) = 1 then X L a c b d else 0| ≤ B
    split_ifs with o
    --> o : okn L (la a) (la c) (la b) (la d) = 1  ⊢ |X L a c b d| ≤ B
    exacts [h.bd (mem_range.1 hL) p r q s o, by simpa]
  --> p q r s : AI  ⊢ |TJ X p r q s - TJ … p q r s| ≤ 15 * (B * (100 * ep0))
  simp only [TJ, sum_mul]; rw [sum_comm]
  --> ⊢ |∑ L ∈ range 15, X L (Ix.a p) (Ix.a r) (Ix.a q) (Ix.a s) * PI L p r q s - ∑ y ∈ range 15, ∑ x ∈ range 15, (if okn y (la (Ix.a p)) (la (Ix.a r)) (la (Ix.a q)) (la (Ix.a s)) = 1 then X y (Ix.a p) (Ix.a r) (Ix.a q) (Ix.a s) * UX (la (Ix.a p)) (la (Ix.a q)) (la (Ix.a r)) (la (Ix.a s)) y x else 0) * PI x p q r s| ≤ 15 * (B * (100 * ep0))
  refine sum_near c15 (by positivity) fun L hL => ?_
  --> L : ℕ;  hL : L ∈ range 15
  --> ⊢ |… - ∑ x ∈ range 15, (if okn L (la (Ix.a p)) (la (Ix.a r)) (la (Ix.a q)) (la (Ix.a s)) = 1 then X L (Ix.a p) (Ix.a r) (Ix.a q) (Ix.a s) * UX (la (Ix.a p)) (la (Ix.a q)) (la (Ix.a r)) (la (Ix.a s)) L x else 0) * PI x p q r s| ≤ B * (100 * ep0)
  by_cases o : ok L p.a r.a q.a s.a
  --> o : ok L (Ix.a p) (Ix.a r) (Ix.a q) (Ix.a s)
  · simp only [if_pos o, mul_assoc (X _ _ _ _ _), ← mul_sum]
    --> ⊢ |… - … * ∑ i ∈ range 15, UX (la (Ix.a p)) (la (Ix.a q)) (la (Ix.a r)) (la (Ix.a s)) L i * PI i p q r s| ≤ B * (100 * ep0)
    exact mul_near (h.bd (mem_range.1 hL) p.lt r.lt q.lt s.lt o) ((J.2.2.2.1 _ (la8 J p.lt) _ p.ml _ (la8 J q.lt) _ q.ml _ (la8 J r.lt) _ r.ml _ (la8 J s.lt) _ s.ml L (mem_range.1 hL)).resolve_left (not_not.2 o))
  --> o : ¬ok L (Ix.a p) (Ix.a r) (Ix.a q) (Ix.a s)
  · simp only [if_neg o, PI, PP_zero o, mul_zero, zero_mul, sum_const_zero, sub_zero, abs_zero]; /-> ⊢ 0 ≤ B * (100 * ep0) -/ positivity
theorem Near.lm (h : Near M X B e) (f : ℕ → ℕ → ℝ) (hf : ∀ a < Numerics.nr, ∀ b < Numerics.nr, |f a b| ≤ 10000) :
    Near (lmul (T1 f) M) (fun L a b c d => ∑ u ∈ range Numerics.nr, if la u = la a then f a u * X L u b c d else 0) (100 * (10000 * B)) (500 * (10000 * e)) := by
  have := h.B0; have := h.e0
  --> this✝ : 0 ≤ B;  this : 0 ≤ e
  refine ⟨by positivity, by positivity, fun K a b c d l p q r s o => sum_abs_le (cnr J) (by positivity) fun u hu => ?_, fun p q r s => ?_⟩
  --> K a b c d : ℕ;  l : K < 15;  p : a < Numerics.nr;  q : b < Numerics.nr;  r : c < Numerics.nr
  --> s : d < Numerics.nr;  o : ok K a b c d;  u : ℕ;  hu : u ∈ range Numerics.nr
  --> ⊢ |if la u = la a then f a u * X K u b c d else 0| ≤ 10000 * B
  · split_ifs with k
    --> k : la u = la a  ⊢ |f a u * X K u b c d| ≤ 10000 * B
    · exact amul (hf a p u (mem_range.1 hu)) (h.bd l (mem_range.1 hu) q r s (by unfold ok; /-> ⊢ okn K (la u) (la b) (la c) (la d) = 1 -/ rwa [k]))
    --> k : ¬la u = la a  ⊢ |0| ≤ 10000 * B
    · rw [abs_zero]; /-> ⊢ 0 ≤ 10000 * B -/ positivity
  --> p q r s : AI  ⊢ |lmul (T1 f) M p q r s - TJ … p q r s| ≤ 500 * (10000 * e)
  have k := sum_near (f := fun u => T1 f p u * M u q r s) (g := fun u => T1 f p u * TJ X u q r s) (e := 10000 * e) (cAI J) (by positivity) fun u _ =>
    mul_near (by unfold T1; split_ifs; exacts [hf _ p.lt _ u.lt, by simp]) (h.nr u q r s)
  --> k : |∑ i, T1 f p i * M i q r s - ∑ i, T1 f p i * TJ X i q r s| ≤ 500 * (10000 * e)
  refine le_of_eq_of_le ?_ k
  --> ⊢ … = |∑ i, T1 f p i * M i q r s - ∑ i, T1 f p i * TJ X i q r s|
  congr 2
  --> ⊢ … = ∑ i, T1 f p i * TJ X i q r s
  refine .trans ?_ (T1_sum f p fun a l m => ∑ L ∈ range 15, X L a q.a r.a s.a * PP L l m (la q.a) q.m (la r.a) r.m (la s.a) s.m).symm
  --> ⊢ … = ∑ u ∈ range Numerics.nr, if la u = la (Ix.a p) then f (Ix.a p) u * ∑ L ∈ range 15, X L u (Ix.a q) (Ix.a r) (Ix.a s) * PP L (la (Ix.a p)) (Ix.m p) (la (Ix.a q)) (Ix.m q) (la (Ix.a r)) (Ix.m r) (la (Ix.a s)) (Ix.m s) else 0
  simp only [TJ, sum_mul]; rw [sum_comm]; refine sum_congr rfl fun u _ => ?_
  --> u : ℕ;  x✝ : u ∈ range Numerics.nr
  --> ⊢ ∑ x ∈ range 15, (if la u = la (Ix.a p) then f (Ix.a p) u * X x u (Ix.a q) (Ix.a r) (Ix.a s) else 0) * PI x p q r s = …
  split_ifs <;> simp [PI, mul_sum, mul_assoc]
theorem near_ot (f : ℕ → ℕ → ℝ) (hf : ∀ a < nr, ∀ b < nr, |f a b| ≤ 10000) :
    Near (ot (T1 f)) (fun _ a b c d => if la a = la c ∧ b = d then f a c else 0) 10000 (10000 * ep0) := by
  have := ep0_pos
  --> this : 0 < ep0
  refine ⟨by positivity, by positivity, fun K a b c d l p q r s o => ?_, fun p q r s => ?_⟩
  --> K a b c d : ℕ;  l : K < 15;  p : a < nr;  q : b < nr;  r : c < nr;  s : d < nr;  o : ok K a b c d
  --> ⊢ (fun L a b c d => |if la a = la c ∧ b = d then f a c else 0| ≤ 10000) K a b c d
  · beta_reduce; split_ifs; /-> h✝ : la a = la c ∧ b = d  ⊢ |f a c| ≤ 10000 -/ exacts [hf a p c r, by simp]
  --> p q r s : AI
  --> ⊢ |ot (T1 f) p q r s - TJ (fun x a b c d => if la a = la c ∧ b = d then f a c else 0) p q r s| ≤ 10000 * ep0
  simp only [TJ, ← mul_sum, ot, T1, kr, Ix.eq_iff q s]
  --> ⊢ |((if la (Ix.a p) = la (Ix.a r) ∧ Ix.m p = Ix.m r then f (Ix.a p) (Ix.a r) else 0) * if Ix.a q = Ix.a s ∧ Ix.m q = Ix.m s then 1 else 0) - (if la (Ix.a p) = la (Ix.a r) ∧ Ix.a q = Ix.a s then f (Ix.a p) (Ix.a r) else 0) * ∑ i ∈ range 15, PI i p q r s| ≤ 10000 * ep0
  by_cases k : la p.a = la r.a ∧ q.a = s.a
  --> k : la (Ix.a p) = la (Ix.a r) ∧ Ix.a q = Ix.a s
  · have u := mul_near (hf _ p.lt _ r.lt) (J.2.2.2.2.2.2.2.2.2.2.1 _ (la8 J p.lt) _ p.ml _ (la8 J q.lt) _ q.ml r.m (by rw [k.1]; exact r.ml) s.m (by rw [k.2]; /-> ⊢ Ix.m s < 2 * la (Ix.a s) + 1 -/ exact s.ml))
    --> u : |f (Ix.a p) (Ix.a r) * ∑ L ∈ range 15, PP L (la (Ix.a p)) (Ix.m p) (la (Ix.a q)) (Ix.m q) (la (Ix.a p)) (Ix.m r) (la (Ix.a q)) (Ix.m s) - f (Ix.a p) (Ix.a r) * if Ix.m p = Ix.m r ∧ Ix.m q = Ix.m s then 1 else 0| ≤ 10000 * ep0
    rw [abs_sub_comm]; refine le_of_eq_of_le ?_ u
    --> ⊢ |… - (if la (Ix.a p) = la (Ix.a r) ∧ Ix.m p = Ix.m r then f (Ix.a p) (Ix.a r) else 0) * if Ix.a q = Ix.a s ∧ Ix.m q = Ix.m s then 1 else 0| = |f (Ix.a p) (Ix.a r) * ∑ L ∈ range 15, PP L (la (Ix.a p)) (Ix.m p) (la (Ix.a q)) (Ix.m q) (la (Ix.a p)) (Ix.m r) (la (Ix.a q)) (Ix.m s) - f (Ix.a p) (Ix.a r) * if Ix.m p = Ix.m r ∧ Ix.m q = Ix.m s then 1 else 0|
    simp only [PI, k.1, k.2, true_and, if_true]; congr 2
    --> ⊢ ((if Ix.m p = Ix.m r then f (Ix.a p) (Ix.a r) else 0) * if Ix.m q = Ix.m s then 1 else 0) = …
    by_cases a : p.m = r.m <;> simp [a]
  --> k : ¬(la (Ix.a p) = la (Ix.a r) ∧ Ix.a q = Ix.a s)
  · rw [if_neg k]; /-> ⊢ |… - 0 * ∑ i ∈ range 15, PI i p q r s| ≤ 10000 * ep0 -/ split_ifs <;> first | tauto | (simp; positivity)
theorem Near.pt (h : Near M X B e) :
    Near1 (ptr M) (fun a c => if la a = la c then ∑ b ∈ range Numerics.nr, ∑ L ∈ range 15, if okn L (la a) (la b) (la c) (la b) = 1 then X L a b c b * pwt L (la a) (la b) else 0 else 0) (500 * e + 100 * (15 * (B * ep0))) := by
  have := h.B0; have := h.e0; have := ep0_pos
  --> this✝¹ : 0 ≤ B;  this✝ : 0 ≤ e;  this : 0 < ep0
  refine ⟨by positivity, fun p r => atr (sum_near (cAI J) h.e0 fun q _ => h.nr p q r q) ?_⟩
  --> p r : AI  ⊢ |∑ i, TJ X p i r i - T1 … p r| ≤ 100 * (15 * (B * ep0))
  have u : T1 (fun a c => if la a = la c then ∑ b ∈ range Numerics.nr, ∑ L ∈ range 15, if okn L (la a) (la b) (la c) (la b) = 1 then X L a b c b * pwt L (la a) (la b) else 0 else 0) p r =
      ∑ b ∈ range Numerics.nr, ∑ L ∈ range 15, if okn L (la p.a) (la b) (la r.a) (la b) = 1 then X L p.a b r.a b * (if la p.a = la r.a ∧ p.m = r.m then pwt L (la p.a) (la b) else 0) else 0 := by
    unfold T1; by_cases k : la p.a = la r.a ∧ p.m = r.m
    --> k : la (Ix.a p) = la (Ix.a r) ∧ Ix.m p = Ix.m r  ⊢ (long)
    · simp only [if_pos k, if_pos k.1]
    --> k : ¬(la (Ix.a p) = la (Ix.a r) ∧ Ix.m p = Ix.m r)  ⊢ (long)
    · simp [if_neg k]
  rw [u]; simp only [TJ, PI]
  --> ⊢ |∑ i, ∑ L ∈ range 15, X L (Ix.a p) (Ix.a i) (Ix.a r) (Ix.a i) * PP L (la (Ix.a p)) (Ix.m p) (la (Ix.a i)) (Ix.m i) (la (Ix.a r)) (Ix.m r) (la (Ix.a i)) (Ix.m i) - ∑ b ∈ range Numerics.nr, ∑ L ∈ range 15, if okn L (la (Ix.a p)) (la b) (la (Ix.a r)) (la b) = 1 then X L (Ix.a p) b (Ix.a r) b * if la (Ix.a p) = la (Ix.a r) ∧ Ix.m p = Ix.m r then pwt L (la (Ix.a p)) (la b) else 0 else 0| ≤ 100 * (15 * (B * ep0))
  rw [Ix.sum fun b n => ∑ L ∈ range 15, X L p.a b r.a b * PP L (la p.a) p.m (la b) n (la r.a) r.m (la b) n]
  --> ⊢ |∑ a ∈ range Numerics.nr, ∑ m ∈ range (2 * la a + 1), ∑ L ∈ range 15, X L (Ix.a p) a (Ix.a r) a * PP L (la (Ix.a p)) (Ix.m p) (la a) m (la (Ix.a r)) (Ix.m r) (la a) m - …| ≤ 100 * (15 * (B * ep0))
  refine sum_near (cnr J) (by positivity) fun b hb => ?_
  --> b : ℕ;  hb : b ∈ range Numerics.nr
  --> ⊢ |∑ m ∈ range (2 * la b + 1), ∑ L ∈ range 15, X L (Ix.a p) b (Ix.a r) b * PP L (la (Ix.a p)) (Ix.m p) (la b) m (la (Ix.a r)) (Ix.m r) (la b) m - …| ≤ 15 * (B * ep0)
  rw [sum_comm]; refine sum_near c15 (by positivity) fun L hL => ?_
  --> L : ℕ;  hL : L ∈ range 15
  --> ⊢ |∑ x ∈ range (2 * la b + 1), X L (Ix.a p) b (Ix.a r) b * PP L (la (Ix.a p)) (Ix.m p) (la b) x (la (Ix.a r)) (Ix.m r) (la b) x - …| ≤ B * ep0
  rw [mem_range] at hb hL
  --> hb : b < Numerics.nr;  hL : L < 15
  by_cases o : ok L p.a b r.a b
  --> o : ok L (Ix.a p) b (Ix.a r) b
  · rw [if_pos o, ← mul_sum]
    --> ⊢ |X L (Ix.a p) b (Ix.a r) b * ∑ i ∈ range (2 * la b + 1), PP L (la (Ix.a p)) (Ix.m p) (la b) i (la (Ix.a r)) (Ix.m r) (la b) i - …| ≤ B * ep0
    exact mul_near (h.bd hL p.lt hb r.lt hb o) ((J.2.2.2.2.2.2.2.1 _ (la8 J p.lt) _ p.ml _ (la8 J r.lt) _ r.ml _ (la8 J hb) L hL).resolve_left (not_not.2 o))
  --> o : ¬ok L (Ix.a p) b (Ix.a r) b
  · simp only [if_neg o, PP_zero o, mul_zero, sum_const_zero, sub_zero, abs_zero]; positivity

theorem PP_mul (p q r s : AI) {u v L K : ℕ} (hu : u < nr) (hv : v < nr) (hL : L < 15) (hK : K < 15) (o : ok L p.a q.a u v) (o' : ok K r.a s.a u v) :
    |∑ m ∈ range (2 * la u + 1), ∑ n ∈ range (2 * la v + 1), PP L (la p.a) p.m (la q.a) q.m (la u) m (la v) n * PP K (la r.a) r.m (la s.a) s.m (la u) m (la v) n -
      (if L = K then PI L p q r s else 0)| ≤ ep0 * 2 * 2 := by
  have := ep0_pos
  --> this : 0 < ep0
  have k := sum_l1 (s := range (2 * L + 1)) (B := ep0 * 2) (by positivity) (fun M hM => .inr <| sum_l1 (s := range (2 * K + 1)) this.le (fun N hN => .inr <|
    (J.2.2.2.2.2.2.1 L hL K hK _ (la8 J hu) _ (la8 J hv) M (mem_range.1 hM) N (mem_range.1 hN)).resolve_left (not_not.2 ⟨(okn_iff.1 o).2.1, (okn_iff.1 o').2.1⟩))
    (J.2.2.2.2.2.1 _ (la8 J r.lt) _ r.ml _ (la8 J s.lt) _ s.ml K hK)) (J.2.2.2.2.2.1 _ (la8 J p.lt) _ p.ml _ (la8 J q.lt) _ q.ml L hL)
  --> k : |∑ i ∈ range (2 * L + 1), (∑ i_1 ∈ range (2 * K + 1), (∑ m ∈ range (2 * la u + 1), ∑ n ∈ range (2 * la v + 1), CC (la u) m (la v) n L i * CC (la u) m (la v) n K i_1 - if L = K ∧ i = i_1 then 1 else 0) * CC (la (Ix.a r)) (Ix.m r) (la (Ix.a s)) (Ix.m s) K i_1) * CC (la (Ix.a p)) (Ix.m p) (la (Ix.a q)) (Ix.m q) L i| ≤ ep0 * 2 * 2
  refine le_of_eq_of_le ?_ k
  --> ⊢ … = |∑ i ∈ range (2 * L + 1), (∑ i_1 ∈ range (2 * K + 1), (∑ m ∈ range (2 * la u + 1), ∑ n ∈ range (2 * la v + 1), CC (la u) m (la v) n L i * CC (la u) m (la v) n K i_1 - if L = K ∧ i = i_1 then 1 else 0) * CC (la (Ix.a r)) (Ix.m r) (la (Ix.a s)) (Ix.m s) K i_1) * CC (la (Ix.a p)) (Ix.m p) (la (Ix.a q)) (Ix.m q) L i|
  simp only [sub_mul, sum_sub_distrib]; congr 2
  --> ⊢ … = ∑ x ∈ range (2 * L + 1), (∑ x_1 ∈ range (2 * K + 1), (∑ m ∈ range (2 * la u + 1), ∑ n ∈ range (2 * la v + 1), CC (la u) m (la v) n L x * CC (la u) m (la v) n K x_1) * CC (la (Ix.a r)) (Ix.m r) (la (Ix.a s)) (Ix.m s) K x_1) * CC (la (Ix.a p)) (Ix.m p) (la (Ix.a q)) (Ix.m q) L x
  · simp only [PP_eq, if_pos o, if_pos o', sum_mul_sum]; simp only [sum_mul]
    simp only [sum_comm (s := range (2 * la v + 1)) (t := range (2 * L + 1)), sum_comm (s := range (2 * la u + 1)) (t := range (2 * L + 1)),
      sum_comm (s := range (2 * la v + 1)) (t := range (2 * K + 1)), sum_comm (s := range (2 * la u + 1)) (t := range (2 * K + 1))]
    exact sum_congr rfl fun _ _ => sum_congr rfl fun _ _ => sum_congr rfl fun _ _ => sum_congr rfl fun _ _ => by ring
  --> ⊢ (if L = K then PI L p q r s else 0) = ∑ x ∈ range (2 * L + 1), (∑ x_1 ∈ range (2 * K + 1), (if L = K ∧ x = x_1 then 1 else 0) * CC (la (Ix.a r)) (Ix.m r) (la (Ix.a s)) (Ix.m s) K x_1) * CC (la (Ix.a p)) (Ix.m p) (la (Ix.a q)) (Ix.m q) L x
  by_cases h : L = K
  --> h : L = K
  · subst h
    --> hK : L < 15;  o' : ok L (Ix.a r) (Ix.a s) u v
    --> k : |∑ i ∈ range (2 * L + 1), (∑ i_1 ∈ range (2 * L + 1), (∑ m ∈ range (2 * la u + 1), ∑ n ∈ range (2 * la v + 1), CC (la u) m (la v) n L i * CC (la u) m (la v) n L i_1 - if L = L ∧ i = i_1 then 1 else 0) * CC (la (Ix.a r)) (Ix.m r) (la (Ix.a s)) (Ix.m s) L i_1) * …| ≤ ep0 * 2 * 2
    --> ⊢ (if L = L then PI L p q r s else 0) = ∑ x ∈ range (2 * L + 1), (∑ x_1 ∈ range (2 * L + 1), (if L = L ∧ x = x_1 then 1 else 0) * CC (la (Ix.a r)) (Ix.m r) (la (Ix.a s)) (Ix.m s) L x_1) * …
    have o2 : ok L p.a q.a r.a s.a := by simp only [okn_iff] at *; omega
    rw [if_pos rfl, PI, PP_eq, if_pos o2]; refine sum_congr rfl fun M hM => ?_
    --> M : ℕ;  hM : M ∈ range (2 * L + 1)
    --> ⊢ CC (la (Ix.a p)) (Ix.m p) (la (Ix.a q)) (Ix.m q) L M * CC (la (Ix.a r)) (Ix.m r) (la (Ix.a s)) (Ix.m s) L M = (∑ x ∈ range (2 * L + 1), (if L = L ∧ M = x then 1 else 0) * CC (la (Ix.a r)) (Ix.m r) (la (Ix.a s)) (Ix.m s) L x) * CC (la (Ix.a p)) (Ix.m p) (la (Ix.a q)) (Ix.m q) L M
    simp only [true_and, ite_mul, one_mul, zero_mul, sum_ite_eq, if_pos hM]; /-> ⊢ … = CC (la (Ix.a r)) (Ix.m r) (la (Ix.a s)) (Ix.m s) L M * … -/ ring
  --> h : ¬L = K
  · simp [h]
theorem TJ_mul (h : Near M X B e) (k : Near N Z B' e') (p q r s : AI) :
    |mul4 (TJ X) (TJ Z) p q r s - TJ (fun L a b c d => ∑ u ∈ range nr, ∑ v ∈ range nr, if ok L a b u v then X L a b u v * Z L c d u v else 0) p q r s| ≤
      100 * (100 * (15 * (15 * (B * B' * (ep0 * 2 * 2))))) := by
  have := h.B0; have := k.B0; have := ep0_pos
  --> this✝¹ : 0 ≤ B;  this✝ : 0 ≤ B';  this : 0 < ep0
  have e1 (f : ℕ → ℕ → ℕ → ℕ → ℝ) : ∑ u : AI, ∑ v : AI, f u.a u.m v.a v.m = ∑ u ∈ range nr, ∑ v ∈ range nr, ∑ m ∈ range (2 * la u + 1), ∑ n ∈ range (2 * la v + 1), f u m v n := by
    rw [Ix.sum fun a m => ∑ v : AI, f a m v.a v.m]; refine sum_congr rfl fun u _ => ?_
    --> u : ℕ;  x✝ : u ∈ range nr  ⊢ ∑ m ∈ range (2 * la u + 1), ∑ v, f u m (Ix.a v) (Ix.m v) = …
    simp only [Ix.sum]; /-> ⊢ ∑ x ∈ range (2 * la u + 1), ∑ a ∈ range nr, ∑ m ∈ range (2 * la a + 1), f u x a m = … -/ exact sum_comm
  unfold mul4 TJ PI
  rw [e1 fun u m v n => (∑ L ∈ range 15, X L p.a q.a u v * PP L (la p.a) p.m (la q.a) q.m (la u) m (la v) n) * ∑ L ∈ range 15, Z L r.a s.a u v * PP L (la r.a) r.m (la s.a) s.m (la u) m (la v) n]
  simp only [sum_mul_sum]; simp only [sum_mul]
  rw [sum_comm (s := range 15)]; refine sum_near (cnr J) (by positivity) fun u hu => ?_
  --> u : ℕ;  hu : u ∈ range nr  ⊢ (long)
  rw [sum_comm (s := range 15)]; refine sum_near (cnr J) (by positivity) fun v hv => ?_
  --> v : ℕ;  hv : v ∈ range nr  ⊢ (long)
  simp only [sum_comm (s := range (2 * la v + 1)) (t := range 15), sum_comm (s := range (2 * la u + 1)) (t := range 15)]
  refine sum_near c15 (by positivity) fun L hL => ?_
  --> L : ℕ;  hL : L ∈ range 15  ⊢ (long)
  have e2 (x : ℝ) : x = ∑ K ∈ range 15, if L = K then x else 0 := by rw [sum_ite_eq, if_pos hL]
  rw [e2 (PP L (la p.a) p.m (la q.a) q.m (la r.a) r.m (la s.a) s.m), mul_sum]
  refine sum_near c15 (by positivity) fun K hK => ?_
  --> K : ℕ;  hK : K ∈ range 15  ⊢ (long)
  rw [mem_range] at hu hv hL hK
  --> hu : u < nr;  hv : v < nr;  hL : L < 15;  hK : K < 15  ⊢ (long)
  by_cases o : ok L p.a q.a u v
  swap
  --> o : ¬ok L (Ix.a p) (Ix.a q) u v  ⊢ (long)
  · simp only [if_neg o, PP_zero o, mul_zero, zero_mul, sum_const_zero, sub_zero, abs_zero]; /-> ⊢ 0 ≤ B * B' * (ep0 * 2 * 2) -/ positivity
  --> o : ok L (Ix.a p) (Ix.a q) u v  ⊢ (long)
  by_cases o' : ok K r.a s.a u v
  --> o' : ok K (Ix.a r) (Ix.a s) u v  ⊢ (long)
  · refine le_of_eq_of_le ?_ (mul_near (amul (h.bd hL p.lt q.lt hu hv o) (k.bd hK r.lt s.lt hu hv o')) (PP_mul J p q r s hu hv hL hK o o'))
    rw [if_pos o, PI]; congr 2
    · simp only [mul_sum]; exact sum_congr rfl fun _ _ => sum_congr rfl fun _ _ => by ring
    --> ⊢ (X L (Ix.a p) (Ix.a q) u v * Z L (Ix.a r) (Ix.a s) u v * if L = K then PP L (la (Ix.a p)) (Ix.m p) (la (Ix.a q)) (Ix.m q) (la (Ix.a r)) (Ix.m r) (la (Ix.a s)) (Ix.m s) else 0) = X L (Ix.a p) (Ix.a q) u v * Z K (Ix.a r) (Ix.a s) u v * if L = K then PP L (la (Ix.a p)) (Ix.m p) (la (Ix.a q)) (Ix.m q) (la (Ix.a r)) (Ix.m r) (la (Ix.a s)) (Ix.m s) else 0
    · by_cases c : L = K <;> simp [c]
  --> o' : ¬ok K (Ix.a r) (Ix.a s) u v  ⊢ (long)
  · have : (if L = K then PP L (la p.a) p.m (la q.a) q.m (la r.a) r.m (la s.a) s.m else 0) = 0 := by
      split_ifs with c
      --> c : L = K
      --> ⊢ PP L (la (Ix.a p)) (Ix.m p) (la (Ix.a q)) (Ix.m q) (la (Ix.a r)) (Ix.m r) (la (Ix.a s)) (Ix.m s) = 0
      · subst c; apply PP_zero; simp only [okn_iff] at *; /-> hK : L < 15;  o : tr3 (la (Ix.a p)) (la (Ix.a q)) L = 1 ∧ tr3 (la u) (la v) L = 1 ∧ (la (Ix.a p) + la (Ix.a q)) % 2 = (la u + la v) % 2;  o' : ¬(tr3 (la (Ix.a r)) (la (Ix.a s)) L = 1 ∧ tr3 (la u) (la v) L = 1 ∧ (la (Ix.a r) + la (Ix.a s)) % 2 = (la u + la v) % 2)  ⊢ ¬(tr3 (la (Ix.a p)) (la (Ix.a q)) L = 1 ∧ tr3 (la (Ix.a r)) (la (Ix.a s)) L = 1 ∧ (la (Ix.a p) + la (Ix.a q)) % 2 = (la (Ix.a r) + la (Ix.a s)) % 2) -/ omega
      --> c : ¬L = K  ⊢ 0 = 0
      · rfl
    simp only [this, PP_zero o', mul_zero, zero_mul, sum_const_zero, sub_zero, abs_zero]; positivity
theorem Near.mul (h : Near M X B e) (k : Near N Z B' e') :
    Near (mul4 M N) (fun L a b c d => ∑ u ∈ range Numerics.nr, ∑ v ∈ range Numerics.nr, if ok L a b u v then X L a b u v * Z L c d u v else 0) (100 * (100 * (B * B')))
      (500 * (500 * ((e + B * 2) * e' + B' * 2 * e)) + 100 * (100 * (15 * (15 * (B * B' * (ep0 * 2 * 2)))))) := by
  have := h.B0; have := k.B0; have := ep0_pos; have := h.e0; have := k.e0
  --> this✝³ : 0 ≤ B;  this✝² : 0 ≤ B';  this✝¹ : 0 < ep0;  this✝ : 0 ≤ e;  this : 0 ≤ e'
  refine ⟨by positivity, by positivity, fun L a b c d l p q r s o => ?_, fun p q r s => atr ?_ (TJ_mul J h k p q r s)⟩
  --> L a b c d : ℕ;  l : L < 15;  p : a < Numerics.nr;  q : b < Numerics.nr;  r : c < Numerics.nr
  --> s : d < Numerics.nr;  o : ok L a b c d  ⊢ (fun L a b c d => |…| ≤ 100 * (100 * (B * B'))) L a b c d
  · refine sum_abs_le (cnr J) (by positivity) fun u hu => sum_abs_le (cnr J) (by positivity) fun v hv => ?_
    --> u : ℕ;  hu : u ∈ range Numerics.nr;  v : ℕ;  hv : v ∈ range Numerics.nr
    --> ⊢ |if ok L a b u v then X L a b u v * Z L c d u v else 0| ≤ B * B'
    rw [mem_range] at hu hv
    --> hu : u < Numerics.nr;  hv : v < Numerics.nr
    split_ifs with o'
    --> o' : ok L a b u v  ⊢ |X L a b u v * Z L c d u v| ≤ B * B'
    · exact amul (h.bd l p q hu hv o') (k.bd l r s hu hv (by simp only [okn_iff] at *; /-> o : tr3 (la a) (la b) L = 1 ∧ tr3 (la c) (la d) L = 1 ∧ (la a + la b) % 2 = (la c + la d) % 2;  o' : tr3 (la a) (la b) L = 1 ∧ tr3 (la u) (la v) L = 1 ∧ (la a + la b) % 2 = (la u + la v) % 2  ⊢ tr3 (la c) (la d) L = 1 ∧ tr3 (la u) (la v) L = 1 ∧ (la c + la d) % 2 = (la u + la v) % 2 -/ omega))
    --> o' : ¬ok L a b u v  ⊢ |0| ≤ B * B'
    · rw [abs_zero]; /-> ⊢ 0 ≤ B * B' -/ positivity
  --> p q r s : AI
  --> ⊢ |mul4 M N p q r s - mul4 (TJ X) (TJ Z) p q r s| ≤ 500 * (500 * ((e + B * 2) * e' + B' * 2 * e))
  refine sum_near (cAI J) (by positivity) fun u _ => sum_near (cAI J) (by positivity) fun v _ => atr (mul_near ?_ (k.nr r s u v)) ?_
  --> u : AI;  x✝¹ : u ∈ univ;  v : AI;  x✝ : v ∈ univ  ⊢ |M p q u v| ≤ e + B * 2
  · simpa using atr (c := 0) (h.nr p q u v) (by simpa using h.TJ_le J p q u v)
  --> u : AI;  x✝¹ : u ∈ univ;  v : AI;  x✝ : v ∈ univ
  --> ⊢ |M p q u v * TJ Z r s u v - TJ X p q u v * TJ Z r s u v| ≤ B' * 2 * e
  · simp only [mul_comm _ (TJ Z r s u v)]; /-> ⊢ |TJ Z r s u v * M p q u v - TJ Z r s u v * TJ X p q u v| ≤ B' * 2 * e -/ exact mul_near (k.TJ_le J r s u v) (h.nr p q u v)

omit J in
theorem ok_iff {L a b c d} : ok L a b c d ↔ tr3 (la a) (la b) L = 1 ∧ tr3 (la c) (la d) L = 1 ∧ par a b = par c d := okn_iff
theorem enc {L a b} (l : L < 15) (p : a < nr) (q : b < nr) (t : tr3 (la a) (la b) L = 1) :
    rww L a b < nrw ∧ ps L a b < rn L (par a b) ∧ rL (rww L a b) = L ∧ pa (rww L a b) = a ∧ pb (rww L a b) = b :=
  (J.2.2.2.2.2.2.2.2.1 L l a p b q).resolve_left (not_not.2 t)
theorem enc2 {L a b} (l : L < 15) (p : a < nr) (q : b < nr) (t : tr3 (la a) (la b) L = 1) : rrm (rww L a b) = rn L (par a b) ∧ rro (rww L a b) = rof L (par a b) := by
  obtain ⟨-, -, u, v, w⟩ := enc J l p q t; /-> u : rL (rww L a b) = L;  v : pa (rww L a b) = a;  w : pb (rww L a b) = b -/ simp only [rrm, rro, u, v, w, and_self]
theorem sum_blk {L a b} (l : L < 15) (t : tr3 (la a) (la b) L = 1) (f : ℕ → ℝ) :
    ∑ u ∈ range nr, ∑ v ∈ range nr, (if ok L a b u v then f (ps L u v) else 0) = ∑ k ∈ range (rn L (par a b)), f k := by
  rw [← sum_product', ← sum_filter]
  --> ⊢ ∑ a ∈ range nr ×ˢ range nr with ok L a b a.1 a.2, f (ps L a.1 a.2) = ∑ k ∈ range (rn L (par a b)), f k
  have d := J.2.2.2.2.2.2.2.2.2.1 L l (par a b) (Nat.mod_lt _ two_pos)
  --> d : ∀ k < rn L (par a b), pa (rof L (par a b) + k) < nr ∧ pb (rof L (par a b) + k) < nr ∧ tr3 (la (pa (rof L (par a b) + k))) (la (pb (rof L (par a b) + k))) L = 1 ∧ par (pa (rof L (par a b) + k)) (pb (rof L (par a b) + k)) = par a b ∧ ps L (pa (rof L (par a b) + k)) (pb (rof L (par a b) + k)) = k
  refine sum_nbij' (fun x => ps L x.1 x.2) (fun k => (pa (rof L (par a b) + k), pb (rof L (par a b) + k))) ?_ ?_ ?_ ?_ fun _ _ => rfl
  --> ⊢ ∀ a_1 ∈ {a_2 ∈ range nr ×ˢ range nr | ok L a b a_2.1 a_2.2}, ps L a_1.1 a_1.2 ∈ range (rn L (par a b))
  all_goals simp only [mem_filter, mem_product, mem_range, ok_iff]
  --> ⊢ ∀ (a_1 : ℕ × ℕ), (a_1.1 < nr ∧ a_1.2 < nr) ∧ tr3 (la a) (la b) L = 1 ∧ tr3 (la a_1.1) (la a_1.2) L = 1 ∧ par a b = par a_1.1 a_1.2 → ps L a_1.1 a_1.2 < rn L (par a b)
  · rintro x ⟨⟨p, q⟩, -, u, v⟩; rw [v]; /-> x : ℕ × ℕ;  p : x.1 < nr;  q : x.2 < nr;  u : tr3 (la x.1) (la x.2) L = 1;  v : par a b = par x.1 x.2  ⊢ ps L x.1 x.2 < rn L (par x.1 x.2) -/ exact (enc J l p q u).2.1
  --> ⊢ ∀ a_1 < rn L (par a b), (pa (rof L (par a b) + a_1) < nr ∧ pb (rof L (par a b) + a_1) < nr) ∧ tr3 (la a) (la b) L = 1 ∧ tr3 (la (pa (rof L (par a b) + a_1))) (la (pb (rof L (par a b) + a_1))) L = 1 ∧ par a b = par (pa (rof L (par a b) + a_1)) (pb (rof L (par a b) + a_1))
  · intro k hk; obtain ⟨p, q, r, s, -⟩ := d k hk; exact ⟨⟨p, q⟩, t, r, s.symm⟩
  --> ⊢ ∀ (a_1 : ℕ × ℕ), (a_1.1 < nr ∧ a_1.2 < nr) ∧ tr3 (la a) (la b) L = 1 ∧ tr3 (la a_1.1) (la a_1.2) L = 1 ∧ par a b = par a_1.1 a_1.2 → (pa (rof L (par a b) + ps L a_1.1 a_1.2), pb (rof L (par a b) + ps L a_1.1 a_1.2)) = a_1
  · rintro x ⟨⟨p, q⟩, -, u, v⟩; rw [v]; /-> x : ℕ × ℕ;  p : x.1 < nr;  q : x.2 < nr;  u : tr3 (la x.1) (la x.2) L = 1;  v : par a b = par x.1 x.2  ⊢ (pa (rof L (par x.1 x.2) + ps L x.1 x.2), pb (rof L (par x.1 x.2) + ps L x.1 x.2)) = x -/ exact Prod.ext_iff.2 (enc J l p q u).2.2.2
  --> ⊢ ∀ a_1 < rn L (par a b), ps L (pa (rof L (par a b) + a_1)) (pb (rof L (par a b) + a_1)) = a_1
  · exact fun k hk => (d k hk).2.2.2.2
def vw (T : ℕ → ℕ → ℝ) : JT := fun L a b c d => T (rww L a b) (ps L c d)
def tab (X : JT) (r k : ℕ) : ℝ := if k < rrm r then X (rL r) (pa r) (pb r) (pa (rro r + k)) (pb (rro r + k)) else 0
theorem Near.tb (h : Near M X B e) (T : ℕ → ℕ → ℝ) (hT : T = tab X) : Near M (vw T) B e := by
  subst hT; refine h.congr fun L a b c d l p q r s o => ?_
  --> L a b c d : ℕ;  l : L < 15;  p : a < Numerics.nr;  q : b < Numerics.nr;  r : c < Numerics.nr
  --> s : d < Numerics.nr;  o : ok L a b c d
  --> ⊢ (fun L a b c d => vw (tab X) L a b c d = X L a b c d) L a b c d
  obtain ⟨t, t', u⟩ := ok_iff.1 o
  --> t : tr3 (la a) (la b) L = 1;  t' : tr3 (la c) (la d) L = 1;  u : par a b = par c d
  --> ⊢ vw (tab X) L a b c d = X L a b c d
  obtain ⟨-, -, h1, h2, h3⟩ := enc J l p q t
  --> h1 : rL (rww L a b) = L;  h2 : pa (rww L a b) = a;  h3 : pb (rww L a b) = b
  obtain ⟨-, k0, -, k2, k3⟩ := enc J l r s t'
  --> k0 : ps L c d < rn L (par c d);  k2 : pa (rww L c d) = c;  k3 : pb (rww L c d) = d
  obtain ⟨h4, h5⟩ := enc2 J l p q t
  --> h4 : rrm (rww L a b) = rn L (par a b);  h5 : rro (rww L a b) = rof L (par a b)
  rw [rww] at k2 k3
  --> k2 : pa (rof L (par c d) + ps L c d) = c;  k3 : pb (rof L (par c d) + ps L c d) = d
  simp only [vw, tab, h1, h2, h3, h4, h5, u, k2, k3, if_pos k0]
def Good (T : ℕ → ℕ → ℝ) (n : ℕ → ℕ) (B : ℝ) : Prop := ∀ r < nrw, n r ≤ rrm r ∧ ∀ k < rrm r, |T r k| ≤ if k < n r then B else 0
variable {S T : ℕ → ℕ → ℝ} {n n' : ℕ → ℕ}
theorem Good.bd (g : Good T n B) (hB : 0 ≤ B) : Every fun L a b c d => |vw T L a b c d| ≤ B := by
  intro L a b c d l p q r s o
  --> L a b c d : ℕ;  l : L < 15;  p : a < nr;  q : b < nr;  r : c < nr;  s : d < nr;  o : ok L a b c d
  --> ⊢ |vw T L a b c d| ≤ B
  obtain ⟨t, t', u⟩ := ok_iff.1 o
  --> t : tr3 (la a) (la b) L = 1;  t' : tr3 (la c) (la d) L = 1;  u : par a b = par c d
  refine ((g _ (enc J l p q t).1).2 _ ?_).trans (by split_ifs; /-> h✝ : ps L c d < n (rww L a b)  ⊢ B ≤ B -/ exacts [le_rfl, hB])
  --> ⊢ ps L c d < rrm (rww L a b)
  rw [(enc2 J l p q t).1, u]; /-> ⊢ ps L c d < rn L (par c d) -/ exact (enc J l r s t').2.1
theorem Good.near (g : Good T n B) (hB : 0 ≤ B) : Near (TJ (vw T)) (vw T) B 0 := ⟨hB, le_rfl, g.bd J hB, by simp⟩
theorem Near.good (h : Near M (vw T) B' e) (g : Good T n B) (hB : 0 ≤ B) : Near M (vw T) B e := ⟨hB, h.e0, g.bd J hB, h.nr⟩
theorem Near.mt {C C' : ℝ} (h : Near M (vw S) B e) (k : Near N (vw T) B' e') (g : Good S n C) (g' : Good T n' C') :
    Near (mul4 M N) (fun L a b c d => ∑ k ∈ range (min (n (rww L a b)) (n' (rww L c d))), S (rww L a b) k * T (rww L c d) k) (100 * (100 * (B * B')))
      (500 * (500 * ((e + B * 2) * e' + B' * 2 * e)) + 100 * (100 * (15 * (15 * (B * B' * (ep0 * 2 * 2)))))) := by
  refine (h.mul J k).congr fun L a b c d l p q r s o => ?_
  --> L a b c d : ℕ;  l : L < 15;  p : a < Numerics.nr;  q : b < Numerics.nr;  r : c < Numerics.nr
  --> s : d < Numerics.nr;  o : ok L a b c d
  --> ⊢ (fun L a b c d => … = ∑ u ∈ range Numerics.nr, ∑ v ∈ range Numerics.nr, if ok L a b u v then vw S L a b u v * vw T L c d u v else 0) L a b c d
  obtain ⟨t, t', u⟩ := ok_iff.1 o
  --> t : tr3 (la a) (la b) L = 1;  t' : tr3 (la c) (la d) L = 1;  u : par a b = par c d
  --> ⊢ ∑ k ∈ range (min (n (rww L a b)) (n' (rww L c d))), S (rww L a b) k * T (rww L c d) k = ∑ u ∈ range Numerics.nr, ∑ v ∈ range Numerics.nr, if ok L a b u v then vw S L a b u v * vw T L c d u v else 0
  refine .trans ?_ (sum_blk J l t fun k => S (rww L a b) k * T (rww L c d) k).symm
  --> ⊢ … = ∑ k ∈ range (rn L (par a b)), S (rww L a b) k * T (rww L c d) k
  have g1 := g _ (enc J l p q t).1
  --> g1 : n (rww L a b) ≤ rrm (rww L a b) ∧ ∀ k < rrm (rww L a b), |S (rww L a b) k| ≤ if k < n (rww L a b) then C else 0
  have g2 := g' _ (enc J l r s t').1
  --> g2 : n' (rww L c d) ≤ rrm (rww L c d) ∧ ∀ k < rrm (rww L c d), |T (rww L c d) k| ≤ if k < n' (rww L c d) then C' else 0
  rw [(enc2 J l p q t).1] at g1; rw [(enc2 J l r s t').1, ← u] at g2
  --> g1 : n (rww L a b) ≤ rn L (par a b) ∧ ∀ k < rn L (par a b), |S (rww L a b) k| ≤ if k < n (rww L a b) then C else 0
  --> g2 : n' (rww L c d) ≤ rn L (par a b) ∧ ∀ k < rn L (par a b), …
  refine sum_subset (range_subset_range.2 (by omega)) fun i hi hj => ?_
  --> i : ℕ;  hi : i ∈ range (rn L (par a b));  hj : i ∉ range (min (n (rww L a b)) (n' (rww L c d)))
  --> ⊢ S (rww L a b) i * T (rww L c d) i = 0
  rw [mem_range] at hi hj
  --> hi : i < rn L (par a b);  hj : ¬i < min (n (rww L a b)) (n' (rww L c d))
  have a := g1.2 i hi; have b := g2.2 i hi
  --> p : a✝ < Numerics.nr;  q : b✝ < Numerics.nr;  o : ok L a✝ b✝ c d;  t : tr3 (la a✝) (la b✝) L = 1
  --> u : par a✝ b✝ = par c d
  --> g1 : n (rww L a✝ b✝) ≤ rn L (par a✝ b✝) ∧ ∀ k < rn L (par a✝ b✝), |S (rww L a✝ b✝) k| ≤ if k < n (rww L a✝ b✝) then C else 0
  --> g2 : n' (rww L c d) ≤ rn L (par a✝ b✝) ∧ ∀ k < rn L (par a✝ b✝), …;  hi : i < rn L (par a✝ b✝)
  --> hj : ¬i < min (n (rww L a✝ b✝)) (n' (rww L c d))
  --> a : |S (rww L a✝ b✝) i| ≤ if i < n (rww L a✝ b✝) then C else 0
  --> b : |T (rww L c d) i| ≤ if i < n' (rww L c d) then C' else 0
  --> ⊢ S (rww L a✝ b✝) i * T (rww L c d) i = 0
  rw [lt_min_iff, not_and_or] at hj
  --> hj : ¬i < n (rww L a✝ b✝) ∨ ¬i < n' (rww L c d)
  rcases hj with c | c
  --> r : c✝ < Numerics.nr;  o : ok L a✝ b✝ c✝ d;  t' : tr3 (la c✝) (la d) L = 1;  u : par a✝ b✝ = par c✝ d
  --> g2 : n' (rww L c✝ d) ≤ rn L (par a✝ b✝) ∧ ∀ k < rn L (par a✝ b✝), |T (rww L c✝ d) k| ≤ if k < n' (rww L c✝ d) then C' else 0
  --> b : |T (rww L c✝ d) i| ≤ if i < n' (rww L c✝ d) then C' else 0;  c : ¬i < n (rww L a✝ b✝)
  --> ⊢ S (rww L a✝ b✝) i * T (rww L c✝ d) i = 0
  · rw [if_neg c, abs_nonpos_iff] at a; /-> a : S (rww L a✝ b✝) i = 0 -/ rw [a, zero_mul]
  --> r : c✝ < Numerics.nr;  o : ok L a✝ b✝ c✝ d;  t' : tr3 (la c✝) (la d) L = 1;  u : par a✝ b✝ = par c✝ d
  --> g2 : n' (rww L c✝ d) ≤ rn L (par a✝ b✝) ∧ ∀ k < rn L (par a✝ b✝), |T (rww L c✝ d) k| ≤ if k < n' (rww L c✝ d) then C' else 0
  --> b : |T (rww L c✝ d) i| ≤ if i < n' (rww L c✝ d) then C' else 0;  c : ¬i < n' (rww L c✝ d)
  --> ⊢ S (rww L a✝ b✝) i * T (rww L c✝ d) i = 0
  · rw [if_neg c, abs_nonpos_iff] at b; /-> b : T (rww L c✝ d) i = 0 -/ rw [b, mul_zero]

theorem TJ_psd (h : ∀ L < 15, ∀ t < 2, psd (rn L t) fun i j => X L (pa (rof L t + i)) (pb (rof L t + i)) (pa (rof L t + j)) (pb (rof L t + j))) (z : AI × AI → ℝ) :
    0 ≤ ∑ x, ∑ y, TJ X x.1 x.2 y.1 y.2 * (z x * z y) := by
  simp only [TJ, sum_mul, sum_comm (t := range 15) (s := (univ : Finset (AI × AI)))]
  --> ⊢ 0 ≤ ∑ y ∈ range 15, ∑ x, ∑ x_1, X y (Ix.a x.1) (Ix.a x.2) (Ix.a x_1.1) (Ix.a x_1.2) * PI y x.1 x.2 x_1.1 x_1.2 * (z x * z x_1)
  refine sum_nonneg fun L hL => ?_
  --> L : ℕ;  hL : L ∈ range 15
  --> ⊢ 0 ≤ ∑ x, ∑ x_1, X L (Ix.a x.1) (Ix.a x.2) (Ix.a x_1.1) (Ix.a x_1.2) * PI L x.1 x.2 x_1.1 x_1.2 * (z x * z x_1)
  rw [mem_range] at hL
  --> hL : L < 15
  have k := sum_nonneg (s := range 2) fun t ht => sum_nonneg (s := range (2 * L + 1)) fun M _ => psd_key (h L hL t (mem_range.1 ht))
    (univ.filter fun x : AI × AI => tr3 (la x.1.a) (la x.2.a) L = 1 ∧ par x.1.a x.2.a = t) (fun x => ps L x.1.a x.2.a)
    (fun x hx => by obtain ⟨a, rfl⟩ := (mem_filter.1 hx).2; exact (enc J hL x.1.lt x.2.lt a).2.1) fun x => CC (la x.1.a) x.1.m (la x.2.a) x.2.m L M * z x
  refine k.trans_eq ?_
  simp only [sum_comm (s := range (2 * L + 1)) (t := filter _ (univ : Finset (AI × AI)))]
  simp only [sum_filter]; rw [sum_comm]; refine sum_congr rfl fun x _ => ?_
  --> x : AI × AI;  x✝ : x ∈ univ  ⊢ (long)
  rw [sum_eq_single_of_mem (par x.1.a x.2.a) (mem_range.2 (Nat.mod_lt _ two_pos)) fun t _ ht => if_neg fun c => ht c.2.symm]
  by_cases a : tr3 (la x.1.a) (la x.2.a) L = 1
  swap
  --> a : ¬tr3 (la (Ix.a x.1)) (la (Ix.a x.2)) L = 1  ⊢ (long)
  · simp [a, PI, PP_eq, okn_iff]
  --> a : tr3 (la (Ix.a x.1)) (la (Ix.a x.2)) L = 1  ⊢ (long)
  rw [if_pos ⟨a, rfl⟩]; refine sum_congr rfl fun y _ => ?_
  --> y : AI × AI;  x✝ : y ∈ univ  ⊢ (long)
  rw [PI, PP_eq]
  by_cases b : tr3 (la y.1.a) (la y.2.a) L = 1 ∧ par y.1.a y.2.a = par x.1.a x.2.a
  --> b : tr3 (la (Ix.a y.1)) (la (Ix.a y.2)) L = 1 ∧ par (Ix.a y.1) (Ix.a y.2) = par (Ix.a x.1) (Ix.a x.2)
  --> ⊢ (long)
  · obtain ⟨-, -, -, h2, h3⟩ := enc J hL x.1.lt x.2.lt a
    --> h2 : pa (rww L (Ix.a x.1) (Ix.a x.2)) = Ix.a x.1;  h3 : pb (rww L (Ix.a x.1) (Ix.a x.2)) = Ix.a x.2
    --> ⊢ (long)
    obtain ⟨-, -, -, k2, k3⟩ := enc J hL y.1.lt y.2.lt b.1
    --> k2 : pa (rww L (Ix.a y.1) (Ix.a y.2)) = Ix.a y.1;  k3 : pb (rww L (Ix.a y.1) (Ix.a y.2)) = Ix.a y.2
    --> ⊢ (long)
    rw [rww] at h2 h3; rw [rww, b.2] at k2 k3
    --> h2 : pa (rof L (par (Ix.a x.1) (Ix.a x.2)) + ps L (Ix.a x.1) (Ix.a x.2)) = Ix.a x.1
    --> h3 : pb (rof L (par (Ix.a x.1) (Ix.a x.2)) + ps L (Ix.a x.1) (Ix.a x.2)) = Ix.a x.2
    --> k2 : pa (rof L (par (Ix.a x.1) (Ix.a x.2)) + ps L (Ix.a y.1) (Ix.a y.2)) = Ix.a y.1
    --> k3 : pb (rof L (par (Ix.a x.1) (Ix.a x.2)) + ps L (Ix.a y.1) (Ix.a y.2)) = Ix.a y.2  ⊢ (long)
    rw [if_pos b, if_pos (ok_iff.2 ⟨a, b.1, b.2.symm⟩), h2, h3, k2, k3, mul_sum, sum_mul]; exact sum_congr rfl fun _ _ => by ring
  --> b : ¬(tr3 (la (Ix.a y.1)) (la (Ix.a y.2)) L = 1 ∧ par (Ix.a y.1) (Ix.a y.2) = par (Ix.a x.1) (Ix.a x.2))
  --> ⊢ (long)
  · rw [if_neg b, if_neg fun o => b ⟨(ok_iff.1 o).2.1, (ok_iff.1 o).2.2.symm⟩]; /-> ⊢ 0 = X L (Ix.a x.1) (Ix.a x.2) (Ix.a y.1) (Ix.a y.2) * 0 * (z x * z y) -/ simp
theorem T1_psd {H : ℕ → ℕ → ℝ} (h : psd nr fun a b => if la a = la b then H a b else 0) (z : AI → ℝ) : 0 ≤ ∑ x, ∑ y, T1 H x y * (z x * z y) := by
  refine (sum_nonneg (s := range 15) fun m _ => psd_key h univ (fun x : AI => x.a) (fun x _ => x.lt) fun x => if x.m = m then z x else 0).trans_eq ?_
  --> ⊢ ∑ i ∈ range 15, ∑ x, ∑ y, (if la (Ix.a x) = la (Ix.a y) then H (Ix.a x) (Ix.a y) else 0) * ((if Ix.m x = i then z x else 0) * if Ix.m y = i then z y else 0) = ∑ x, ∑ y, T1 H x y * (z x * z y)
  rw [sum_comm]; refine sum_congr rfl fun x _ => ?_
  --> x : AI;  x✝ : x ∈ univ
  --> ⊢ ∑ x_1 ∈ range 15, ∑ y, … * ((if Ix.m x = x_1 then z x else 0) * if Ix.m y = x_1 then z y else 0) = ∑ y, T1 H x y * (z x * z y)
  rw [sum_eq_single_of_mem x.m (mem_range.2 (by have := x.le; have := la8 J x.lt; omega)) fun t _ ht => by simp [ht.symm]]
  --> ⊢ ∑ y, … * ((if Ix.m x = Ix.m x then z x else 0) * if Ix.m y = Ix.m x then z y else 0) = ∑ y, T1 H x y * (z x * z y)
  refine sum_congr rfl fun y _ => ?_
  --> y : AI;  x✝ : y ∈ univ  ⊢ … = T1 H x y * (z x * z y)
  unfold T1; /-> ⊢ … = (if la (Ix.a x) = la (Ix.a y) ∧ Ix.m x = Ix.m y then H (Ix.a x) (Ix.a y) else 0) * (z x * z y) -/ split_ifs <;> first | omega | simp
theorem Near1.trace {h H} (k : Near1 h H e) : |dot2 h kr - ∑ a ∈ range nr, ∑ _m ∈ range (2 * la a + 1), H a a| ≤ 500 * e := by
  rw [← Ix.sum fun a _ => H a a]
  --> ⊢ |dot2 h kr - ∑ p, H p.a p.a| ≤ 500 * e
  refine sum_near (cAI J) k.1 fun p _ => ?_
  --> p : AI;  x✝ : p ∈ univ  ⊢ |∑ q, h p q * kr p q - H (Ix.a p) (Ix.a p)| ≤ e
  simpa [kr, T1] using k.2 p p
variable {V : Type*} [SeminormedAddCommGroup V] [InnerProductSpace ℝ V] {F : CAR V AI} {Ψ : V}
theorem Near1.pos {h H} (k : Near1 h H e) (T : F.Twelve Ψ) (p : psd nr fun a b => if la a = la b then H a b else 0) : -(e * 6000) ≤ dot2 h (F.gam Ψ) := by
  have a := CAR.iP (F := F) (Ψ := Ψ) (T1_psd J p)
  --> a : 0 ≤ dot2 (T1 H) (F.gam Ψ)
  have c := cAI J; rw [card_univ] at c
  --> c : ↑(Fintype.card AI) ≤ 500
  have b := sum_l1 (s := univ) (g := fun x : AI × AI => F.gam Ψ x.1 x.2) (n := 6000) k.1 (fun x _ => .inr (k.2 x.1 x.2)) (by rw [Fintype.sum_prod_type]; /-> ⊢ ∑ x, ∑ y, |F.gam Ψ (x, y).1 (x, y).2| ≤ 6000 -/ linarith [T.abs1])
  --> b : |∑ i, (h i.1 i.2 - T1 H i.1 i.2) * F.gam Ψ i.1 i.2| ≤ e * 6000
  simp only [Fintype.sum_prod_type, sub_mul, sum_sub_distrib] at b
  --> b : |∑ x, ∑ x_1, h x x_1 * F.gam Ψ x x_1 - ∑ x, ∑ x_1, T1 H x x_1 * F.gam Ψ x x_1| ≤ e * 6000
  unfold dot2 at *; /-> a : 0 ≤ ∑ p, ∑ q, T1 H p q * F.gam Ψ p q  ⊢ -(e * 6000) ≤ ∑ p, ∑ q, h p q * F.gam Ψ p q -/ linarith [(abs_le.1 b).1]
theorem Near.pos (k : Near M X B e) (T : F.Twelve Ψ)
    (p : ∀ L < 15, ∀ t < 2, psd (rn L t) fun i j => X L (pa (rof L t + i)) (pb (rof L t + i)) (pa (rof L t + j)) (pb (rof L t + j))) : -(e * (500 ^ 2 * 132)) ≤ dot4 M (F.Gam Ψ) := by
  have a := CAR.iD (F := F) (Ψ := Ψ) (TJ_psd J p)
  --> a : 0 ≤ dot4 (TJ X) (F.Gam Ψ)
  have c := cAI J; rw [card_univ] at c
  --> c : ↑(Fintype.card AI) ≤ 500
  have b := sum_l1 (s := univ) (g := fun x : AI × AI × AI × AI => F.Gam Ψ x.1 x.2.1 x.2.2.1 x.2.2.2) (n := 500 ^ 2 * 132) k.e0 (fun x _ => .inr (k.nr x.1 x.2.1 x.2.2.1 x.2.2.2))
    (by simp only [Fintype.sum_prod_type]; /-> ⊢ ∑ x, ∑ x_1, ∑ x_2, ∑ x_3, |F.Gam Ψ x x_1 x_2 x_3| ≤ 500 ^ 2 * 132 -/ exact T.abs2.trans (by gcongr))
  --> b : |∑ i, (M i.1 i.2.1 i.2.2.1 i.2.2.2 - TJ X i.1 i.2.1 i.2.2.1 i.2.2.2) * F.Gam Ψ i.1 i.2.1 i.2.2.1 i.2.2.2| ≤ e * (500 ^ 2 * 132)
  simp only [Fintype.sum_prod_type, sub_mul, sum_sub_distrib] at b
  --> b : |∑ x, ∑ x_1, ∑ x_2, ∑ x_3, M x x_1 x_2 x_3 * F.Gam Ψ x x_1 x_2 x_3 - ∑ x, ∑ x_1, ∑ x_2, ∑ x_3, TJ X x x_1 x_2 x_3 * F.Gam Ψ x x_1 x_2 x_3| ≤ e * (500 ^ 2 * 132)
  unfold dot4 at *; /-> a : 0 ≤ ∑ p, ∑ q, ∑ r, ∑ s, TJ X p q r s * F.Gam Ψ p q r s  ⊢ -(e * (500 ^ 2 * 132)) ≤ ∑ p, ∑ q, ∑ r, ∑ s, M p q r s * F.Gam Ψ p q r s -/ linarith [(abs_le.1 b).1]
end Ni
end
end

section
open Finset Numerics
theorem poI_eq (d f j : ℕ) : poI d f j = ∑ e ∈ range 136, ∑ i ∈ range 5, dnI d e i * keI (min (dT d) 1) (dK d) f j e i := by
  unfold poI
  refine ite_eq_right_iff.2 fun hf => ?_
  --> hf : f < 136
  --> ⊢ (∑ i ∈ range 5, dnI d f i * keI (min (dT d) 1) (dK d) f j f i + if min (dT d) 1 = 0 then (pzU d 1 f * moI f j (dK d + 1) + pzV d 0 f * moI f (dK d + 2 + j) 0) / (2 * ↑(dK d) + 3) - (pzU d 0 f * moI f (j + 2) (dK d + 1) + pzV d 1 f * moI f (dK d + j) 0) / (2 * ↑(dK d) - 1) else pzU d 0 f * moI f j (dK d + 1) + pzV d 0 f * moI f (dK d + j) 0) = …
  have h1 : ∀ g : ℕ → ℝ, g f = ∑ e ∈ range 136, if e = f then g e else 0 := fun g => by
    --> g : ℕ → ℝ  ⊢ g f = ∑ e ∈ range 136, if e = f then g e else 0
    rw [sum_ite_eq', if_pos (mem_range.2 hf)]
  have h5 : ∀ g : ℕ → ℝ, ∑ i ∈ range 5, g i = g 0 + g 1 + g 2 + g 3 + g 4 := fun g => by
    --> g : ℕ → ℝ  ⊢ ∑ i ∈ range 5, g i = g 0 + g 1 + g 2 + g 3 + g 4
    simp [sum_range_succ]
  rw [h1 fun e => ∑ i ∈ range 5, dnI d e i * keI (min (dT d) 1) (dK d) f j e i]
  --> ⊢ ((∑ e ∈ range 136, if e = f then … else 0) + if min (dT d) 1 = 0 then (pzU d 1 f * moI f j (dK d + 1) + pzV d 0 f * moI f (dK d + 2 + j) 0) / (2 * ↑(dK d) + 3) - (pzU d 0 f * moI f (j + 2) (dK d + 1) + pzV d 1 f * moI f (dK d + j) 0) / (2 * ↑(dK d) - 1) else pzU d 0 f * moI f j (dK d + 1) + pzV d 0 f * moI f (dK d + j) 0) = ∑ e ∈ range 136, ∑ i ∈ range 5, dnI d e i * keI (min (dT d) 1) (dK d) f j e i
  unfold pzU pzV
  generalize min (dT d) 1 = t
  --> t : ℕ  ⊢ (long)
  by_cases ht : t = 0
  --> ht : t = 0  ⊢ (long)
  all_goals
    simp only [ht, if_true, if_false, sum_mul, ← sum_add_distrib, sum_div, ← sum_sub_distrib]
    refine sum_congr rfl fun e _ => ?_
    rcases lt_trichotomy e f with h | h | h
    · simp only [h5, pzu, pzv, keI, KKI, TTI, ht, h, h.ne, h.ne', h.not_gt, if_true, if_false, mul_zero, mul_one, add_zero]; ring
    · simp only [h, lt_irrefl, if_true, if_false]; ring
    · simp only [h5, pzu, pzv, keI, KKI, TTI, ht, h, h.ne, h.ne', h.not_gt, if_true, if_false, mul_zero, mul_one, add_zero]; ring
end

-- Module Inn
def Inn.Facts : Prop :=
  (∀ «K» : ℕ, «K» < (15 : ℕ) → (∀ «a» : ℕ, «a» < (8 : ℕ) → (∀ «b» : ℕ, «b» < (8 : ℕ) → (∀ «c» : ℕ, «c» < (8 : ℕ) → (∀ «d» : ℕ, «d» < (8 : ℕ) → ((¬(((Numerics.«gsel» «a» «c» «K») * (Numerics.«gsel» «b» «d» «K»)) = (1 : ℕ))) ∨ (∀ «m» : ℕ, «m» < (((2 : ℕ) * «a») + (1 : ℕ)) → (∀ … (the rest restates the numerics in Lean)
section
noncomputable section
namespace Ni
open QM Real Finset Numerics

def kap (t : ℕ) : ℝ → ℝ := if t = 0 then fun r => r else (·⁻¹)
def vT (t : ℕ) : ℕ → ℝ → ℝ → ℝ := if t = 0 then vR else vV
theorem kerT (t) : Ker (kap t) (vT t) := by unfold kap vT; split_ifs; /-> h✝ : t = 0  ⊢ Ker (fun r => r) vR -/ exacts [kerR, kerV]
def EL (t : ℕ) : T4 AI := fun p q r s => el (kap t) (ob (cvt t p.a) (la p.a) p.m) (ob (cvt t q.a) (la q.a) q.m) (CI r) (CI s)
theorem Rad_cm (t K P Q) : Rad (vT t K) (pw P) (pw Q) = Rad (vT t K) (pw Q) (pw P) := by
  unfold vT; /-> ⊢ Rad ((if t = 0 then vR else vV) K) (pw P) (pw Q) = Rad ((if t = 0 then vR else vV) K) (pw Q) (pw P) -/ split_ifs <;> simp only [Rad_V, Rad_R, RD_comm _ _ _ P]
theorem Rad_ke (t K P Q) : Rad (vT t K) (pw P) (pw Q) = ∑ f ∈ range 136, ∑ j ∈ range 5, Q f j * ∑ e ∈ range 136, ∑ i ∈ range 5, P e i * keI (min t 1) K f j e i := by
  have k : KKI = KK := by funext a w b e i f j; /-> a w b e i f j : ℕ  ⊢ KKI a w b e i f j = KK a w b e i f j -/ simp only [KKI, KK, TTI, TT, moI]
  unfold vT keI; rw [k]
  --> ⊢ Rad ((if t = 0 then vR else vV) K) (pw P) (pw Q) = ∑ f ∈ range 136, ∑ j ∈ range 5, Q f j * ∑ e ∈ range 136, ∑ i ∈ range 5, P e i * if min t 1 = 0 then KK (K + 2) 0 (K + 1) e i f j / (2 * ↑K + 3) - KK K 2 (K + 1) e i f j / (2 * ↑K - 1) else KK K 0 (K + 1) e i f j
  by_cases h : t = 0
  --> h : t = 0
  · simp only [if_pos h, if_pos (show min t 1 = 0 by omega), Rad_R, RD, mul_sub, sum_sub_distrib, ← mul_div_assoc, ← sum_div]
  --> h : ¬t = 0
  · simp only [if_neg h, if_neg (show ¬min t 1 = 0 by omega), Rad_V, RD]
theorem dn_cm (v w) : dn v w = dn w v := by
  funext e k; unfold dn; rw [sum_comm]
  --> e k : ℕ
  --> ⊢ (∑ y ∈ range 3, ∑ x ∈ range 3, if x + y = k then (∑ i ∈ range 3, v (3 * e + i) * bc e i x) * ∑ i ∈ range 3, w (3 * e + i) * bc e i y else 0) = ∑ a ∈ range 3, ∑ b ∈ range 3, if a + b = k then (∑ i ∈ range 3, w (3 * e + i) * bc e i a) * ∑ i ∈ range 3, v (3 * e + i) * bc e i b else 0
  exact sum_congr rfl fun _ _ => sum_congr rfl fun _ _ => by rw [add_comm, mul_comm]
theorem dnI_eq (d) : dnI d = dn (cvt (dT d) (dA d)) (cv (dC d)) := by funext e k; /-> e k : ℕ  ⊢ dnI d e k = dn (cvt (dT d) (dA d)) (cv (dC d)) e k -/ simp only [dnI, dn]
theorem cvt_ne {t} (h : t ≠ 2) (a) : cvt t a = cv a := by funext p; /-> p : ℕ  ⊢ cvt t a p = cv a p -/ exact if_neg h
theorem cvt_two (a) : cvt 2 a = ctv a := by funext p; /-> p : ℕ  ⊢ cvt 2 a p = ctv a p -/ exact if_pos rfl
theorem tbS_eq (I : Inn.Facts) {t K a b c d : ℕ} (ht : t < 3) (hK : K < 15) (p : a < nr) (q : b < nr) (r : c < nr) (s : d < nr)
    (g : gsel (la a) (la c) K * gsel (la b) (la d) K = 1) (w : t = 0 ∨ c < 5 ∧ d < 5) :
    tbS (dix t K a c) (dix t K b d) = Rad (vT t K) (pw (dn (cvt t a) (cv c))) (pw (dn (cvt t b) (cv d))) ∧ |tbS (dix t K a c) (dix t K b d)| ≤ 200 := by
  have u {a c} (p : a < nr) (r : c < nr) (g : gsel (la a) (la c) K = 1) (w : t = 0 ∨ c < 5) :
      (dix t K a c < ndn ∧ dT (dix t K a c) = t ∧ dK (dix t K a c) = K) ∧ dnI (dix t K a c) = dn (cvt t a) (cv c) := by
    obtain ⟨h1, h2, h3, h⟩ := (I.2.2.1 t ht K hK a p c r).resolve_left (not_not.2 ⟨g, w⟩)
    --> h1 : dix t K a c < ndn;  h2 : dT (dix t K a c) = t;  h3 : dK (dix t K a c) = K
    --> h : dA (dix t K a c) = a ∧ dC (dix t K a c) = c ∨ t = 0 ∧ dA (dix t K a c) = c ∧ dC (dix t K a c) = a
    refine ⟨⟨h1, h2, h3⟩, ?_⟩
    --> ⊢ dnI (dix t K a c) = dn (cvt t a) (cv c)
    rcases h with ⟨x, y⟩ | ⟨z, x, y⟩ <;> rw [dnI_eq, h2, x, y]
    --> z : t = 0;  x : dA (dix t K a c) = c;  y : dC (dix t K a c) = a
    --> ⊢ dn (cvt t c) (cv a) = dn (cvt t a) (cv c)
    rw [cvt_ne (by omega), cvt_ne (by omega), dn_cm]
  have v {i j} (hi : i < ndn ∧ dT i = t ∧ dK i = K) (hj : j < ndn ∧ dT j = t ∧ dK j = K) (h : j ≤ i) :
      tbI i (i - j) = Rad (vT t K) (pw (dnI i)) (pw (dnI j)) ∧ |tbI i (i - j)| ≤ 200 := by
    have c : dT j = dT i ∧ dK j = dK i := by omega
    refine ⟨?_, (I.2.1 i hi.1 j (by omega)).resolve_left (not_not.2 c)⟩
    --> ⊢ tbI i (i - j) = Rad (vT t K) (pw (dnI i)) (pw (dnI j))
    rw [tbI, Nat.sub_sub_self h, if_pos c, Rad_ke]; /-> ⊢ ∑ f ∈ range 136, ∑ j_1 ∈ range 5, dnI j f j_1 * poI i f j_1 = ∑ f ∈ range 136, ∑ j_1 ∈ range 5, dnI j f j_1 * ∑ e ∈ range 136, ∑ i_1 ∈ range 5, dnI i e i_1 * keI (min t 1) K f j_1 e i_1 -/ simp only [poI_eq, hi.2.1, hi.2.2]
  obtain ⟨i1, i2⟩ := u p r (Nat.eq_one_of_mul_eq_one_right g) (by omega)
  --> i1 : dix t K a c < ndn ∧ dT (dix t K a c) = t ∧ dK (dix t K a c) = K
  --> i2 : dnI (dix t K a c) = dn (cvt t a) (cv c)
  obtain ⟨j1, j2⟩ := u q s (Nat.eq_one_of_mul_eq_one_left g) (by omega)
  --> j1 : dix t K b d < ndn ∧ dT (dix t K b d) = t ∧ dK (dix t K b d) = K
  --> j2 : dnI (dix t K b d) = dn (cvt t b) (cv d)
  rw [← i2, ← j2, tbS]; split_ifs with h
  --> h : dix t K b d ≤ dix t K a c
  --> ⊢ tbI (dix t K a c) (dix t K a c - dix t K b d) = Rad (vT t K) (pw (dnI (dix t K a c))) (pw (dnI (dix t K b d))) ∧ |tbI (dix t K a c) (dix t K a c - dix t K b d)| ≤ 200
  · exact v i1 j1 h
  --> h : ¬dix t K b d ≤ dix t K a c
  --> ⊢ tbI (dix t K b d) (dix t K b d - dix t K a c) = Rad (vT t K) (pw (dnI (dix t K a c))) (pw (dnI (dix t K b d))) ∧ |tbI (dix t K b d) (dix t K b d - dix t K a c)| ≤ 200
  · rw [Rad_cm]; /-> ⊢ … = Rad (vT t K) (pw (dnI (dix t K b d))) (pw (dnI (dix t K a c))) ∧ … -/ exact v j1 i1 (by omega)
theorem near_EL (J : JS.Facts) (I : Inn.Facts) (t : ℕ) (ht : t < 3) : Near (msk (wI t) (EL t)) (jI t) (200 * 30) (15 * (200 * (1000 * ep0))) := by
  have := ep0_pos
  --> this : 0 < ep0
  refine ⟨by positivity, by positivity, fun L a b c d l p q r s o => ?_, fun p q r s => ?_⟩
  --> L a b c d : ℕ;  l : L < 15;  p : a < nr;  q : b < nr;  r : c < nr;  s : d < nr;  o : ok L a b c d
  --> ⊢ (fun L a b c d => |jI t L a b c d| ≤ 200 * 30) L a b c d
  · unfold jI; beta_reduce; split_ifs with w
    swap; /-> w : ¬(t = 0 ∨ c < 5 ∧ d < 5)  ⊢ |0| ≤ 200 * 30 -/ norm_num
    --> w : t = 0 ∨ c < 5 ∧ d < 5
    --> ⊢ |∑ K ∈ range 15, if gsel (la a) (la c) K * gsel (la b) (la d) K = 1 then tbS (dix t K a c) (dix t K b d) * UA (la a) (la b) (la c) (la d) K L else 0| ≤ 200 * 30
    simp only [← ite_zero_mul]
    --> ⊢ |∑ x ∈ range 15, (if gsel (la a) (la c) x * gsel (la b) (la d) x = 1 then tbS (dix t x a c) (dix t x b d) else 0) * UA (la a) (la b) (la c) (la d) x L| ≤ 200 * 30
    refine sum_l1 (by norm_num) (fun K hK => .inr ?_) (J.2.2.2.2.1 _ (la8 J p) _ (la8 J q) _ (la8 J r) _ (la8 J s) L l).2
    --> K : ℕ;  hK : K ∈ range 15
    --> ⊢ |if gsel (la a) (la c) K * gsel (la b) (la d) K = 1 then tbS (dix t K a c) (dix t K b d) else 0| ≤ 200
    split_ifs with g
    --> g : gsel (la a) (la c) K * gsel (la b) (la d) K = 1  ⊢ |tbS (dix t K a c) (dix t K b d)| ≤ 200
    exacts [(tbS_eq I ht (mem_range.1 hK) p q r s g w).2, by simp]
  --> p q r s : AI  ⊢ |msk (wI t) (EL t) p q r s - TJ (jI t) p q r s| ≤ 15 * (200 * (1000 * ep0))
  unfold msk wI TJ jI
  --> ⊢ |↑(if t = 0 ∨ Ix.a r < 5 ∧ Ix.a s < 5 then 1 else 0) * EL t p q r s - ∑ L ∈ range 15, (if t = 0 ∨ Ix.a r < 5 ∧ Ix.a s < 5 then ∑ K ∈ range 15, if gsel (la (Ix.a p)) (la (Ix.a r)) K * gsel (la (Ix.a q)) (la (Ix.a s)) K = 1 then tbS (dix t K (Ix.a p) (Ix.a r)) (dix t K (Ix.a q) (Ix.a s)) * UA (la (Ix.a p)) (la (Ix.a q)) (la (Ix.a r)) (la (Ix.a s)) K L else 0 else 0) * PI L p q r s| ≤ 15 * (200 * (1000 * ep0))
  by_cases w : t = 0 ∨ r.a < 5 ∧ s.a < 5
  swap
  --> w : ¬(t = 0 ∨ Ix.a r < 5 ∧ Ix.a s < 5)
  · simp only [if_neg w, Nat.cast_zero, zero_mul, sum_const_zero, sub_zero, abs_zero]; /-> ⊢ 0 ≤ 15 * (200 * (1000 * ep0)) -/ positivity
  --> w : t = 0 ∨ Ix.a r < 5 ∧ Ix.a s < 5
  have a := la8 J p.lt; have b := la8 J q.lt; have c := la8 J r.lt; have d := la8 J s.lt
  --> a : la (Ix.a p) < 8;  b : la (Ix.a q) < 8;  c : la (Ix.a r) < 8;  d : la (Ix.a s) < 8
  simp only [if_pos w, Nat.cast_one, one_mul, EL, CI, sum_mul]
  rw [sum_comm, el_ob (kerT t) (M := 15) _ _ _ _ p.le r.le q.le s.le (by omega) (by omega) (by omega)]
  refine sum_near c15 (by positivity) fun K hK => ?_
  --> K : ℕ;  hK : K ∈ range 15
  --> ⊢ |AngK K (la (Ix.a p)) (Ix.m p) (la (Ix.a r)) (Ix.m r) (la (Ix.a q)) (Ix.m q) (la (Ix.a s)) (Ix.m s) * Rad (vT t K) (pw (dn (cvt t (Ix.a p)) (cv (Ix.a r)))) (pw (dn (cvt t (Ix.a q)) (cv (Ix.a s)))) - ∑ x ∈ range 15, (if … then … * UA (la (Ix.a p)) (la (Ix.a q)) (la (Ix.a r)) (la (Ix.a s)) K x else 0) * PI x p q r s| ≤ 200 * (1000 * ep0)
  rw [mem_range] at hK
  --> hK : K < 15
  by_cases g : gsel (la p.a) (la r.a) K * gsel (la q.a) (la s.a) K = 1
  --> g : gsel (la (Ix.a p)) (la (Ix.a r)) K * gsel (la (Ix.a q)) (la (Ix.a s)) K = 1
  · obtain ⟨u, v⟩ := tbS_eq I ht hK p.lt q.lt r.lt s.lt g w
    --> u : tbS (dix t K (Ix.a p) (Ix.a r)) (dix t K (Ix.a q) (Ix.a s)) = Rad (vT t K) (pw (dn (cvt t (Ix.a p)) (cv (Ix.a r)))) (pw (dn (cvt t (Ix.a q)) (cv (Ix.a s))))
    --> v : |tbS (dix t K (Ix.a p) (Ix.a r)) (dix t K (Ix.a q) (Ix.a s))| ≤ 200
    simp only [if_pos g, mul_assoc (tbS _ _), ← mul_sum]; rw [← u, mul_comm]
    --> ⊢ |… * AngK K (la (Ix.a p)) (Ix.m p) (la (Ix.a r)) (Ix.m r) (la (Ix.a q)) (Ix.m q) (la (Ix.a s)) (Ix.m s) - tbS (dix t K (Ix.a p) (Ix.a r)) (dix t K (Ix.a q) (Ix.a s)) * ∑ i ∈ range 15, UA (la (Ix.a p)) (la (Ix.a q)) (la (Ix.a r)) (la (Ix.a s)) K i * PI i p q r s| ≤ 200 * (1000 * ep0)
    exact mul_near v ((I.1 K hK _ a _ b _ c _ d).resolve_left (not_not.2 g) _ p.ml _ q.ml _ r.ml _ s.ml)
  --> g : ¬gsel (la (Ix.a p)) (la (Ix.a r)) K * gsel (la (Ix.a q)) (la (Ix.a s)) K = 1
  · have z : AngK K (la p.a) p.m (la r.a) r.m (la q.a) q.m (la s.a) s.m = 0 := by
      by_cases x : gsel (la p.a) (la r.a) K = 1
      --> x : gsel (la (Ix.a p)) (la (Ix.a r)) K = 1
      · rw [x, one_mul] at g; /-> g : ¬gsel (la (Ix.a q)) (la (Ix.a s)) K = 1 -/ simp [AngK, gnt, g]
      --> x : ¬gsel (la (Ix.a p)) (la (Ix.a r)) K = 1
      · simp [AngK, gnt, x]
    simp only [z, if_neg g, zero_mul, sum_const_zero, sub_zero, abs_zero]; /-> ⊢ 0 ≤ 200 * (1000 * ep0) -/ positivity
theorem near_W : Near (TJ whf) whf 1 0 := by
  refine ⟨zero_le_one, le_rfl, fun L a b c d _ _ _ _ _ _ => ?_, by simp⟩
  --> L a b c d : ℕ;  x✝⁵ : L < 15;  x✝⁴ : a < nr;  x✝³ : b < nr;  x✝² : c < nr;  x✝¹ : d < nr
  --> x✝ : ok L a b c d  ⊢ (fun L a b c d => |whf L a b c d| ≤ 1) L a b c d
  unfold whf; beta_reduce; split_ifs
  --> h✝ : L < 3 ∧ a < 5 ∧ b < 5 ∧ c < 5 ∧ d < 5  ⊢ |max (-1) (min 1 (whd L a b c d))| ≤ 1
  exacts [abs_le.2 ⟨le_max_left _ _, max_le (by norm_num) (min_le_left _ _)⟩, by simp]

theorem dot_wS {M K : T4 AI} (h : trp M = M) (k : trp K = K) : dot4 (msk wS M) K = dot4 M K := by
  have e : lin4 1 (msk wS M) 1 (trp (msk wS M)) = lin4 1 M 1 M := by
    funext p q r s
    --> p q r s : AI  ⊢ lin4 1 (msk wS M) 1 (trp (msk wS M)) p q r s = lin4 1 M 1 M p q r s
    have : M r s p q = M p q r s := congrFun (congrFun (congrFun (congrFun h p) q) r) s
    simp only [lin4, msk, trp, this, wS]; /-> ⊢ 1 * (↑(if max (Ix.a r) (Ix.a s) < max (Ix.a p) (Ix.a q) then 2 else if max (Ix.a r) (Ix.a s) = max (Ix.a p) (Ix.a q) then 1 else 0) * M p q r s) + 1 * (↑(if max (Ix.a p) (Ix.a q) < max (Ix.a r) (Ix.a s) then 2 else if max (Ix.a p) (Ix.a q) = max (Ix.a r) (Ix.a s) then 1 else 0) * M p q r s) = 1 * M p q r s + 1 * M p q r s -/ split_ifs <;> first | omega | (push_cast; ring)
  have := congrArg (dot4 · K) e
  --> this : dot4 (lin4 1 (msk wS M) 1 (trp (msk wS M))) K = dot4 (lin4 1 M 1 M) K
  simp only [dot_lin, dot_trp, k] at this; /-> this : 1 * dot4 (msk wS M) K + 1 * dot4 (msk wS M) K = 1 * dot4 M K + 1 * dot4 M K -/ linarith
theorem dot_wB {M K : T4 AI} (h : swB M = M) (k : swB K = K) : dot4 (msk wB M) K = dot4 M K := by
  have e : lin4 1 (msk wB M) 1 (swB (msk wB M)) = lin4 1 M 1 M := by
    funext p q r s
    --> p q r s : AI  ⊢ lin4 1 (msk wB M) 1 (swB (msk wB M)) p q r s = lin4 1 M 1 M p q r s
    have : M q p s r = M p q r s := congrFun (congrFun (congrFun (congrFun h p) q) r) s
    simp only [lin4, msk, swB, this, wB]; /-> ⊢ 1 * (↑(if Ix.a q < Ix.a p then 2 else if Ix.a q = Ix.a p then 1 else 0) * M p q r s) + 1 * (↑(if Ix.a p < Ix.a q then 2 else if Ix.a p = Ix.a q then 1 else 0) * M p q r s) = 1 * M p q r s + 1 * M p q r s -/ split_ifs <;> first | omega | (push_cast; ring)
  have := congrArg (dot4 · K) e
  --> this : dot4 (lin4 1 (msk wB M) 1 (swB (msk wB M))) K = dot4 (lin4 1 M 1 M) K
  simp only [dot_lin, dot_swB, k] at this; /-> this : 1 * dot4 (msk wB M) K + 1 * dot4 (msk wB M) K = 1 * dot4 M K + 1 * dot4 M K -/ linarith
theorem el_sw (k f f' g g') : el k f' f g' g = el k f f' g g' := by
  unfold el; rw [MeasureTheory.Measure.volume_eq_prod, ← MeasureTheory.integral_prod_swap]
  --> ⊢ ∫ (z : Space × Space), f' z.swap.1 * f z.swap.2 * (g' z.swap.1 * g z.swap.2) * k ‖z.swap.1 - z.swap.2‖ ∂volume.prod volume = ∫ (x : Space × Space), f x.1 * f' x.2 * (g x.1 * g' x.2) * k ‖x.1 - x.2‖ ∂volume.prod volume
  congr 1; funext x; simp only [Prod.fst_swap, Prod.snd_swap, norm_sub_rev x.2]; /-> x : Space × Space  ⊢ f' x.2 * f x.1 * (g' x.2 * g x.1) * k ‖x.1 - x.2‖ = f x.1 * f' x.2 * (g x.1 * g' x.2) * k ‖x.1 - x.2‖ -/ ring
theorem el_tr (k f f' g g') : el k g g' f f' = el k f f' g g' := by unfold el; congr 1; funext x; /-> x : Space × Space  ⊢ g x.1 * g' x.2 * (f x.1 * f' x.2) * k ‖x.1 - x.2‖ = f x.1 * f' x.2 * (g x.1 * g' x.2) * k ‖x.1 - x.2‖ -/ ring
theorem swB_mul (M N : T4 AI) : swB (mul4 M N) = mul4 (swB M) (swB N) := by funext p q r s; /-> p q r s : AI  ⊢ swB (mul4 M N) p q r s = mul4 (swB M) (swB N) p q r s -/ exact sum_comm
theorem dot2_lin (a b h k g) : dot2 (lin2 a h b k) g = a * dot2 h g + b * dot2 k g := by
  simp only [dot2, lin2, add_mul, sum_add_distrib, mul_sum, mul_assoc]
theorem dot_ptr (M g) : dot2 (ptr M) g = dot4 M (ot g) := (dot_ot M g).symm

variable {V : Type*} [SeminormedAddCommGroup V] [InnerProductSpace ℝ V] (F : CAR V AI) (Ψ : V)
theorem trp_Gam : trp (F.Gam Ψ) = F.Gam Ψ := by funext p q r s; /-> p q r s : AI  ⊢ trp (F.Gam Ψ) p q r s = F.Gam Ψ p q r s -/ exact F.Gam_cm ..
theorem swB_Gam : swB (F.Gam Ψ) = F.Gam Ψ := by funext p q r s; /-> p q r s : AI  ⊢ swB (F.Gam Ψ) p q r s = F.Gam Ψ p q r s -/ exact F.Gam_sw ..
def VV (W Y : T4 AI) : T4 AI :=
  lin4 1 (lin4 1 (msk (wI 2) (EL 2)) (-1) (msk wPP (lin4 0.5 (msk (wI 1) (EL 1)) 1 W))) 1
    (msk wQQ (lin4 1 (trp Y) (-0.5) (msk wS (mul4 (msk wB (mul4 Y (msk (wI 0) (EL 0)))) Y))))
theorem dot_VV (W Y : T4 AI) (hY : swB Y = Y) : dot4 (VV W Y) (F.Gam Ψ) = dot4 (Veff II (fun p q r s => el (·⁻¹) (CtI p) (CtI q) (CI r) (CI s))
    (fun p q r s => el (·⁻¹) (CI p) (CI q) (CI r) (CI s)) (fun p q r s => el (fun r => r) (CI p) (CI q) (CI r) (CI s)) W Y) (F.Gam Ψ) := by
  have e2 : EL 2 = fun p q r s => el (·⁻¹) (CtI p) (CtI q) (CI r) (CI s) := by unfold EL; /-> ⊢ (fun p q r s => el (kap 2) (ob (cvt 2 (Ix.a p)) (la (Ix.a p)) (Ix.m p)) (ob (cvt 2 (Ix.a q)) (la (Ix.a q)) (Ix.m q)) (CI r) (CI s)) = … -/ simp [kap, cvt_two, CtI]
  have e1 : EL 1 = fun p q r s => el (·⁻¹) (CI p) (CI q) (CI r) (CI s) := by unfold EL; /-> ⊢ (fun p q r s => el (kap 1) (ob (cvt 1 (Ix.a p)) (la (Ix.a p)) (Ix.m p)) (ob (cvt 1 (Ix.a q)) (la (Ix.a q)) (Ix.m q)) (CI r) (CI s)) = … -/ simp [kap, cvt_ne, CI]
  have e0 : msk (wI 0) (EL 0) = fun p q r s => el (fun r => r) (CI p) (CI q) (CI r) (CI s) := by unfold EL msk; /-> ⊢ (fun p q r s => ↑(wI 0 (Ix.a p) (Ix.a q) (Ix.a r) (Ix.a s)) * (fun p q r s => el (kap 0) (ob (cvt 0 (Ix.a p)) (la (Ix.a p)) (Ix.m p)) (ob (cvt 0 (Ix.a q)) (la (Ix.a q)) (Ix.m q)) (CI r) (CI s)) p q r s) = … -/ simp [kap, cvt_ne, CI, wI]
  have r1 : trp (msk (wI 0) (EL 0)) = msk (wI 0) (EL 0) := by rw [e0]; funext p q r s; unfold trp; /-> p q r s : AI  ⊢ (fun p q r s => el (fun r => r) (CI p) (CI q) (CI r) (CI s)) r s p q = el (fun r => r) (CI p) (CI q) (CI r) (CI s) -/ exact el_tr ..
  have r2 : swB (msk (wI 0) (EL 0)) = msk (wI 0) (EL 0) := by rw [e0]; funext p q r s; unfold swB; /-> p q r s : AI  ⊢ (fun p q r s => el (fun r => r) (CI p) (CI q) (CI r) (CI s)) q p s r = el (fun r => r) (CI p) (CI q) (CI r) (CI s) -/ exact el_sw ..
  rw [← e2, ← e1, ← e0, VV]; clear e0 e1 e2
  --> ⊢ dot4 (lin4 1 (lin4 1 (msk (wI 2) (EL 2)) (-1) (msk wPP (lin4 0.5 (msk (wI 1) (EL 1)) 1 W))) 1 (msk wQQ (lin4 1 (trp Y) (-0.5) (msk wS (mul4 (msk wB (mul4 Y (msk (wI 0) (EL 0)))) Y))))) (F.Gam Ψ) = dot4 (Veff II (EL 2) (EL 1) (msk (wI 0) (EL 0)) W Y) (F.Gam Ψ)
  generalize msk (wI 0) (EL 0) = R at *
  --> R : T4 AI;  r1 : trp R = R;  r2 : swB R = R
  --> ⊢ dot4 (lin4 1 … 1 (msk wQQ (lin4 1 (trp Y) (-0.5) (msk wS (mul4 (msk wB (mul4 Y R)) Y))))) (F.Gam Ψ) = dot4 (Veff II (EL 2) (EL 1) R W Y) (F.Gam Ψ)
  set Z := mul4 (mul4 Y R) Y with hZ
  have z1 : trp Z = Z := by
    conv_rhs => rw [hZ, ← r1]
    --> ⊢ trp Z = mul4 (mul4 Y (trp R)) Y
    funext p q r s; simp only [hZ, trp, mul4, sum_mul]; /-> p q r s : AI  ⊢ ∑ x, ∑ v, ∑ x_1, ∑ i, Y r s x_1 i * R x v x_1 i * Y p q x v = ∑ x, ∑ v, ∑ x_1, ∑ i, Y p q x_1 i * R x_1 i x v * Y r s x v -/ reord fun (a, b, c, d) => (c, d, a, b)
  have z2 : swB Z = Z := by simp only [hZ, swB_mul, hY, r2]
  have a : dot4 (msk wB (msk wS (msk wQQ Z))) (F.Gam Ψ) = dot4 (msk wQQ Z) (F.Gam Ψ) := by
    rw [dot_wB _ (swB_Gam F Ψ), dot_wS _ (trp_Gam F Ψ)]
    --> ⊢ trp (msk wQQ Z) = msk wQQ Z
    · conv_rhs => rw [← z1]
      --> ⊢ trp (msk wQQ Z) = msk wQQ (trp Z)
      funext p q r s; /-> p q r s : AI  ⊢ trp (msk wQQ Z) p q r s = msk wQQ (trp Z) p q r s -/ simp only [trp, msk, wQQ, or_comm]
    --> ⊢ swB (msk wS (msk wQQ Z)) = msk wS (msk wQQ Z)
    · conv_rhs => rw [← z2]
      --> ⊢ swB (msk wS (msk wQQ Z)) = msk wS (msk wQQ (swB Z))
      funext p q r s; /-> p q r s : AI  ⊢ swB (msk wS (msk wQQ Z)) p q r s = msk wS (msk wQQ (swB Z)) p q r s -/ simp only [swB, msk, wQQ, wS, max_comm q.a, max_comm s.a, and_comm (a := q.a < 5), and_comm (a := s.a < 5)]
  have b : mul4 (msk wB (mul4 Y R)) Y = msk wB Z := by
    funext p q r s; rw [hZ]; generalize mul4 Y R = U; /-> p q r s : AI;  U : T4 AI  ⊢ mul4 (msk wB U) Y p q r s = msk wB (mul4 U Y) p q r s -/ simp only [mul4, msk, wB, mul_sum, mul_assoc]
  have c (U) : msk wQQ (lin4 1 (trp Y) (-0.5) U) = lin4 1 (msk wQQ (trp Y)) (-0.5) (msk wQQ U) := by funext p q r s; simp only [msk, lin4]; /-> p q r s : AI  ⊢ ↑(wQQ (Ix.a p) (Ix.a q) (Ix.a r) (Ix.a s)) * (1 * trp Y p q r s + -0.5 * U p q r s) = 1 * (↑(wQQ (Ix.a p) (Ix.a q) (Ix.a r) (Ix.a s)) * trp Y p q r s) + -0.5 * (↑(wQQ (Ix.a p) (Ix.a q) (Ix.a r) (Ix.a s)) * U p q r s) -/ ring
  have d : msk wQQ (msk wS (msk wB Z)) = msk wB (msk wS (msk wQQ Z)) := by funext p q r s; simp only [msk]; /-> p q r s : AI  ⊢ ↑(wQQ (Ix.a p) (Ix.a q) (Ix.a r) (Ix.a s)) * (↑(wS (Ix.a p) (Ix.a q) (Ix.a r) (Ix.a s)) * (↑(wB (Ix.a p) (Ix.a q) (Ix.a r) (Ix.a s)) * Z p q r s)) = ↑(wB (Ix.a p) (Ix.a q) (Ix.a r) (Ix.a s)) * (↑(wS (Ix.a p) (Ix.a q) (Ix.a r) (Ix.a s)) * (↑(wQQ (Ix.a p) (Ix.a q) (Ix.a r) (Ix.a s)) * Z p q r s)) -/ ring
  rw [b, c, d, dot_lin, dot_lin 1 (-0.5), a, ← dot_lin, ← dot_lin]
  --> ⊢ dot4 (lin4 1 … 1 (lin4 1 (msk wQQ (trp Y)) (-0.5) (msk wQQ Z))) (F.Gam Ψ) = …
  congr 1; funext p q r s
  --> p q r s : AI  ⊢ lin4 1 … 1 … p q r s = Veff II (EL 2) (EL 1) R W Y p q r s
  have : ∑ u, ∑ v, (∑ u', ∑ v', Y p q u' v' * R u v u' v') * Y r s u v = Z p q r s := rfl
  simp only [Veff, this, lin4, msk, trp, wI, wPP, wQQ, II, mem_filter, mem_univ, true_and]
  by_cases x : p.a < 5 ∧ q.a < 5 <;> by_cases y : r.a < 5 ∧ s.a < 5 <;> norm_num [x, y]

def pB (x : T4 AI) := trp (crs (swR x))
def pA (x : T4 AI) := lin4 1 (trp (crs x)) (-0.5) (pB x)
def pT (x t : T4 AI) := msk wS (lin4 1 (mul4 (pB x) (pB x)) 1 (mul4 t t))
def pN (q : T4 AI) := lin4 (-2) (mul4 q q) 1 (swR (mul4 q q))
def S2 (x s t q : T4 AI) (L M fa fb : AI → AI → ℝ) : T4 AI :=
  lin4 1 (lin4 1 (crs (swR (lin4 1 (msk wS (lin4 2 (mul4 (pA x) (pA x)) 1 (mul4 s s))) (-0.5) (pT x t)))) (-1) (swR (crs (swR (pT x t))))) 1
    (lin4 1 (msk wS (lin4 1 (mul4 (trp x) (trp x)) 1 (mul4 q q))) 1 (lin4 1 (lin4 2 (lmul L x) (-2) (lmul M x)) 1 (lin4 1 (ot (gr fb)) (-1) (ot (gr fa)))))
def S1 (x s t q : T4 AI) (L M fa fb c f : AI → AI → ℝ) (m : ℝ) : AI → AI → ℝ :=
  lin2 1 (ptr (lin4 1 (lin4 1 (lin4 1 (mul4 (pA x) (pA x)) 0.75 (mul4 (pB x) (pB x))) 1 (lin4 1 (mul4 s s) 1.5 (mul4 t t))) 1
    (lin4 1 (pN q) 1 (swB (lin4 1 (lin4 2 (crs (lmul c (trp s))) 1 (pN q)) 1 (lin4 4 (lmul M x) (-2) (swR (lmul M x)))))))) 1
    (lin2 1 (lin2 1 (gr L) (-1) (lin2 1 (gr M) 1 (gr f))) 1 (lin2 1 (lin2 11 (gr fa) (-11) (gr fb)) (-1) (T1 fun a b => if a = b then m else 0)))
def S0 (q : T4 AI) (M c f : AI → AI → ℝ) : AI → AI → ℝ := lin2 2 (lin2 1 (gr M) 1 (gr f)) 1 (lin2 1 (gr c) (-2) (ptr (pN q)))
theorem sos (T : F.Twelve Ψ) (x s t q : T4 AI) (L M fa fb c f : AI → AI → ℝ) (m : ℝ) (hm : 2 * dot2 (gr fb) kr ≤ m) :
    0 ≤ 12 * m + dot2 (S0 q M c f) kr + dot2 (S1 x s t q L M fa fb c f m) (F.gam Ψ) + dot4 (S2 x s t q L M fa fb) (F.Gam Ψ) := by
  have h1 := T.i2 x L M; have h2 := T.iS s c; have h3 := T.iT t; have h4 := T.iQ q; have h5 := T.iQ1 f; have h6 := T.iA fa; have h7 := T.iB fb
  --> h2 : 0 ≤ dot2 (gr c) kr + 2 * dot4 (swB (crs (lmul c (trp s)))) (ot (F.gam Ψ)) + (1 * dot4 (mul4 s s) (swR (crs (F.Gam Ψ))) + 1 * dot4 (mul4 s s) (ot (F.gam Ψ)))
  --> h3 : 0 ≤ 1.5 * dot4 (mul4 t t) (ot (F.gam Ψ)) + -1 * (0.5 * dot4 (mul4 t t) (swR (crs (F.Gam Ψ))) + 1 * dot4 (mul4 t t) (swR (crs (swR (F.Gam Ψ)))))
  --> h4 : 0 ≤ dot4 (mul4 q q) (F.Gam Ψ) + dot4 (lin4 (-2) (mul4 q q) 1 (swR (mul4 q q))) (lin4 1 (lin4 1 (ot (F.gam Ψ)) 1 (swB (ot (F.gam Ψ)))) (-2) (ot kr))
  --> h5 : 0 ≤ 2 * dot2 (gr f) kr - dot2 (gr f) (F.gam Ψ)
  --> h6 : dot4 (ot (gr fa)) (F.Gam Ψ) ≤ 11 * dot2 (gr fa) (F.gam Ψ)
  --> h7 : 0 ≤ 2 * dot2 (gr fb) kr * (12 - dot2 kr (F.gam Ψ)) - 11 * dot2 (gr fb) (F.gam Ψ) + dot4 (ot (gr fb)) (F.Gam Ψ)
  have h8 := mul_nonneg (sub_nonneg.2 hm) (sub_nonneg.2 T.iN)
  --> h8 : 0 ≤ (m - 2 * dot2 (gr fb) kr) * (12 - dot2 kr (F.gam Ψ))
  have d1 : trp (swR (crs (F.Gam Ψ))) = swR (crs (F.Gam Ψ)) := by funext p q r s; simp only [trp, swR, crs]; /-> h2 : 0 ≤ dot2 (gr c) kr + 2 * dot4 (swB (crs (lmul c (trp s✝)))) (ot (F.gam Ψ)) + (1 * dot4 (mul4 s✝ s✝) (swR (crs (F.Gam Ψ))) + 1 * dot4 (mul4 s✝ s✝) (ot (F.gam Ψ)));  h4 : 0 ≤ dot4 (mul4 q✝ q✝) (F.Gam Ψ) + dot4 (lin4 (-2) (mul4 q✝ q✝) 1 (swR (mul4 q✝ q✝))) …;  p q r s : AI  ⊢ F.Gam Ψ r q s p = F.Gam Ψ p s q r -/ rw [F.Gam_cm, F.Gam_sw]
  have d2 : trp (swR (crs (swR (F.Gam Ψ)))) = swR (crs (swR (F.Gam Ψ))) := by funext p q r s; simp only [trp, swR, crs]; /-> h2 : 0 ≤ dot2 (gr c) kr + 2 * dot4 (swB (crs (lmul c (trp s✝)))) (ot (F.gam Ψ)) + (1 * dot4 (mul4 s✝ s✝) (swR (crs (F.Gam Ψ))) + 1 * dot4 (mul4 s✝ s✝) (ot (F.gam Ψ)));  h4 : 0 ≤ dot4 (mul4 q✝ q✝) (F.Gam Ψ) + dot4 (lin4 (-2) (mul4 q✝ q✝) 1 (swR (mul4 q✝ q✝))) …;  p q r s : AI  ⊢ F.Gam Ψ r q p s = F.Gam Ψ p s r q -/ rw [F.Gam_cm]
  have d3 : trp (ot (F.gam Ψ)) = ot (F.gam Ψ) := by funext p q r s; simp only [trp, ot]; /-> h2 : 0 ≤ dot2 (gr c) kr + 2 * dot4 (swB (crs (lmul c (trp s✝)))) (ot (F.gam Ψ)) + (1 * dot4 (mul4 s✝ s✝) (swR (crs (F.Gam Ψ))) + 1 * dot4 (mul4 s✝ s✝) (ot (F.gam Ψ)));  h4 : 0 ≤ dot4 (mul4 q✝ q✝) (F.Gam Ψ) + dot4 (lin4 (-2) (mul4 q✝ q✝) 1 (swR (mul4 q✝ q✝))) …;  p q r s : AI  ⊢ F.gam Ψ r p * kr s q = F.gam Ψ p r * kr q s -/ rw [F.gam_cm, kr_comm]
  have sy (a b) (U W : T4 AI) : trp (lin4 a (mul4 U U) b (mul4 W W)) = lin4 a (mul4 U U) b (mul4 W W) := by
    conv_rhs => rw [← trp_mul U U, ← trp_mul W W]
    --> ⊢ trp (lin4 a (mul4 U U) b (mul4 W W)) = lin4 a (trp (mul4 U U)) b (trp (mul4 W W))
    rfl
  have e1 : dot4 (mul4 (trp (crs x)) (trp (crs x))) (ot (F.gam Ψ)) = dot4 (mul4 (pB x) (pB x)) (ot (F.gam Ψ)) := by
    rw [dot_ot, dot_ot]; congr 1; funext p r; simp only [mul4, pB, trp, crs, swR]; /-> p r : AI  ⊢ ∑ q, ∑ u, ∑ v, x u p v q * x u r v q = ∑ q, ∑ u, ∑ v, x u p q v * x u r q v -/ reord fun (a, b, c) => (c, b, a)
  have e2 : dot4 (mul4 (trp (crs x)) (pB x)) (ot (F.gam Ψ)) = dot4 (mul4 (pB x) (trp (crs x))) (ot (F.gam Ψ)) := by rw [← trp_mul, dot_trp, d3]
  have e3 : dot2 (T1 fun a b => if a = b then m else 0) (F.gam Ψ) = m * dot2 kr (F.gam Ψ) := by
    simp [dot2, T1_diag fun _ => m, kr, mul_sum]
  simp only [S0, S1, S2, dot2_lin, dot_ptr, e3, pT, dot_lin, dot_crs, dot_swR, dot_wS (sy _ _ _ _) d1, dot_wS (sy _ _ _ _) d2, dot_wS (sy _ _ _ _) (trp_Gam F Ψ)]
  simp only [pA, pB, pN, mul_lin, mul_lin', dot_lin, dot_lin', dot_crs, dot_swR, dot_swB] at h1 h2 h3 h4 e1 e2 ⊢
  --> e1 : … = dot4 (mul4 (trp (crs (swR x))) (trp (crs (swR x)))) (ot (F.gam Ψ))
  --> e2 : dot4 (mul4 (trp (crs x)) (trp (crs (swR x)))) (ot (F.gam Ψ)) = dot4 (mul4 (trp (crs (swR x))) (trp (crs x))) (ot (F.gam Ψ))
  --> h2 : 0 ≤ dot2 (gr c) kr + 2 * dot4 (lmul c (trp s)) (crs (swB (ot (F.gam Ψ)))) + …
  --> h4 : 0 ≤ dot4 (mul4 q q) (F.Gam Ψ) + (1 * (1 * (-2 * dot4 (mul4 q q) (ot (F.gam Ψ)) + 1 * dot4 (mul4 q q) (swR (ot (F.gam Ψ)))) + 1 * (-2 * dot4 (mul4 q q) (swB (ot (F.gam Ψ))) + 1 * dot4 (mul4 q q) (swR (swB (ot (F.gam Ψ)))))) + -2 * (-2 * dot4 (mul4 q q) (ot kr) + 1 * dot4 (mul4 q q) (swR (ot kr))))
  --> ⊢ (long)
  linarith
end Ni
end
end

-- Module Low
def Low.Facts : Prop :=
  (∀ «r» : ℕ, «r» < Numerics.«nrw» → (((Numerics.«lnX» «r») ≤ (Numerics.«rrm» «r»)) ∧ (∀ «k» : ℕ, «k» < (Numerics.«rrm» «r») → ((|(Numerics.«fX» «r» «k»)|) ≤ (if («k» < (Numerics.«lnX» «r»)) then ((100 : ℝ)) else (0 : ℝ)))))) ∧
  (∀ «r» : ℕ, «r» < Numerics.«nrw» → … (the rest restates the numerics in Lean)
section
noncomputable section
namespace Ni
open QM Real Finset Numerics
theorem near_gr (f : ℕ → ℕ → ℝ) : Near1 (gr (T1 f)) (fun a b => ∑ u ∈ range nr, if la u = la a then f a u * f b u else 0) 0 := by rw [gr_T1]; /-> ⊢ Near1 (T1 fun a b => …) (fun a b => ∑ u ∈ range nr, if la u = la a then f a u * f b u else 0) 0 -/ exact Near1.refl _
theorem near_og (J : JS.Facts) (g f : ℕ → ℕ → ℝ) (e : f = fun a b => ∑ u ∈ range nr, if la u = la a then g a u * g b u else 0) (hf : ∀ a < nr, ∀ b < nr, |f a b| ≤ 10000) :
    Near (ot (gr (T1 g))) (fun _ a b c d => if la a = la c ∧ b = d then f a c else 0) 10000 (10000 * ep0) := by rw [gr_T1, ← e]; /-> ⊢ Near (ot (T1 f)) (fun x a b c d => if la a = la c ∧ b = d then f a c else 0) 10000 (10000 * ep0) -/ exact near_ot J f hf
variable (J : JS.Facts) (I : Inn.Facts) (F : Low.Facts)
include J I F
theorem nn1 : Near (TJ (vw fX)) jn1 100 0 := (Good.near J (show Good fX lnX 100 from F.1) (by norm_num)).mono (by norm_num [ep0]) (by norm_num [ep0])
theorem nn2 : Near (TJ (vw fS)) jn2 100 0 := (Good.near J (show Good fS lnS 100 from F.2.1) (by norm_num)).mono (by norm_num [ep0]) (by norm_num [ep0])
theorem nn3 : Near (TJ (vw fT)) jn3 100 0 := (Good.near J (show Good fT lnT 100 from F.2.2.1) (by norm_num)).mono (by norm_num [ep0]) (by norm_num [ep0])
theorem nn4 : Near (TJ (vw fQ)) jn4 100 0 := (Good.near J (show Good fQ lnQ 100 from F.2.2.2.1) (by norm_num)).mono (by norm_num [ep0]) (by norm_num [ep0])
theorem nn5 : Near (TJ (vw fY)) jn5 600e-1 0 := (Good.near J (show Good fY rrm 60 from F.2.2.2.2.1) (by norm_num)).mono (by norm_num [ep0]) (by norm_num [ep0])
theorem nn6 : Near (trp (TJ (vw fY))) jn6 600e-1 0 := (Near.tr (nn5 J I F)).mono (by norm_num [ep0]) (by norm_num [ep0])
theorem nn7 : Near (swR (trp (TJ (vw fY)))) jn7 600e-1 900e-35 := (Near.sw J (nn6 J I F)).mono (by norm_num [ep0]) (by norm_num [ep0])
theorem nn8 : Near (trp (swR (trp (TJ (vw fY))))) jn8 600e-1 900e-35 := (Near.tr (nn7 J I F)).mono (by norm_num [ep0]) (by norm_num [ep0])
theorem nn9 : Near (swB (TJ (vw fY))) jn9 600e-1 180e-34 := (Near.sw J (nn8 J I F)).mono (by norm_num [ep0]) (by norm_num [ep0])
theorem nn10 : Near (lin4 0.5 (TJ (vw fY)) 0.5 (swB (TJ (vw fY)))) jn10 600e-1 900e-35 := (Near.lin (nn5 J I F) (nn9 J I F) 0.5 0.5).mono (by norm_num [ep0]) (by norm_num [ep0])
theorem nn11 : Near (lin4 0.5 (TJ (vw fY)) 0.5 (swB (TJ (vw fY)))) jn11 600e-1 900e-35 := (Near.good J (Near.tb J (nn10 J I F) tn10 rfl) (show Good tn10 rrm 60 from F.2.2.2.2.2.1) (by norm_num)).mono (by norm_num [ep0]) (by norm_num [ep0])
theorem nn12 : Near (msk (wI 0) (EL 0)) jn12 6000 300e-31 := (near_EL J I 0 (by norm_num)).mono (by norm_num [ep0]) (by norm_num [ep0])
theorem nn13 : Near (msk (wI 0) (EL 0)) jn13 100e-1 300e-31 := (Near.good J (Near.tb J (nn12 J I F) tn12 rfl) (show Good tn12 rrm 10 from F.2.2.2.2.2.2.1) (by norm_num)).mono (by norm_num [ep0]) (by norm_num [ep0])
theorem nn14 : Near (mul4 (lin4 0.5 (TJ (vw fY)) 0.5 (swB (TJ (vw fY)))) (msk (wI 0) (EL 0))) jn14 6000000 901e-24 := (Near.mt J (S := tn10) (T := tn12) (nn11 J I F) (nn13 J I F) (show Good tn10 rrm 60 from F.2.2.2.2.2.1) (show Good tn12 rrm 10 from F.2.2.2.2.2.2.1)).mono (by norm_num [ep0]) (by norm_num [ep0])
theorem nn15 : Near (msk wB (mul4 (lin4 0.5 (TJ (vw fY)) 0.5 (swB (TJ (vw fY)))) (msk (wI 0) (EL 0)))) jn15 12000000 181e-23 := (Near.mask (nn14 J I F) wB (fun _ _ _ _ => by unfold wB; split_ifs <;> omega)).mono (by norm_num [ep0]) (by norm_num [ep0])
theorem nn16 : Near (msk wB (mul4 (lin4 0.5 (TJ (vw fY)) 0.5 (swB (TJ (vw fY)))) (msk (wI 0) (EL 0)))) jn16 100e-1 181e-23 := (Near.good J (Near.tb J (nn15 J I F) tn15 rfl) (show Good tn15 lnH 10 from F.2.2.2.2.2.2.2.1) (by norm_num)).mono (by norm_num [ep0]) (by norm_num [ep0])
theorem nn17 : Near (mul4 (msk wB (mul4 (lin4 0.5 (TJ (vw fY)) 0.5 (swB (TJ (vw fY)))) (msk (wI 0) (EL 0)))) (lin4 0.5 (TJ (vw fY)) 0.5 (swB (TJ (vw fY))))) jn17 6000000 544e-16 := (Near.mt J (S := tn15) (T := tn10) (nn16 J I F) (nn11 J I F) (show Good tn15 lnH 10 from F.2.2.2.2.2.2.2.1) (show Good tn10 rrm 60 from F.2.2.2.2.2.1)).mono (by norm_num [ep0]) (by norm_num [ep0])
theorem nn18 : Near (TJ whf) whf 100e-2 0 := (near_W).mono (by norm_num [ep0]) (by norm_num [ep0])
theorem nn19 : Near (msk (wI 2) (EL 2)) jn19 6000 300e-31 := (near_EL J I 2 (by norm_num)).mono (by norm_num [ep0]) (by norm_num [ep0])
theorem nn20 : Near (msk (wI 1) (EL 1)) jn20 6000 300e-31 := (near_EL J I 1 (by norm_num)).mono (by norm_num [ep0]) (by norm_num [ep0])
theorem nn21 : Near (lin4 0.5 (msk (wI 1) (EL 1)) 1 (TJ whf)) jn21 3010 150e-31 := (Near.lin (nn20 J I F) (nn18 J I F) 0.5 1).mono (by norm_num [ep0]) (by norm_num [ep0])
theorem nn22 : Near (msk wPP (lin4 0.5 (msk (wI 1) (EL 1)) 1 (TJ whf))) jn22 6020 300e-31 := (Near.mask (nn21 J I F) wPP (fun _ _ _ _ => by unfold wPP; split_ifs <;> omega)).mono (by norm_num [ep0]) (by norm_num [ep0])
theorem nn23 : Near (lin4 1 (msk (wI 2) (EL 2)) (-1) (msk wPP (lin4 0.5 (msk (wI 1) (EL 1)) 1 (TJ whf)))) jn23 12100 600e-31 := (Near.lin (nn19 J I F) (nn22 J I F) 1 (-1)).mono (by norm_num [ep0]) (by norm_num [ep0])
theorem nn24 : Near (trp (lin4 0.5 (TJ (vw fY)) 0.5 (swB (TJ (vw fY))))) jn24 600e-1 900e-35 := (Near.tr (nn11 J I F)).mono (by norm_num [ep0]) (by norm_num [ep0])
theorem nn25 : Near (msk wS (mul4 (msk wB (mul4 (lin4 0.5 (TJ (vw fY)) 0.5 (swB (TJ (vw fY)))) (msk (wI 0) (EL 0)))) (lin4 0.5 (TJ (vw fY)) 0.5 (swB (TJ (vw fY)))))) jn25 12000000 109e-15 := (Near.mask (nn17 J I F) wS (fun _ _ _ _ => by unfold wS; split_ifs <;> omega)).mono (by norm_num [ep0]) (by norm_num [ep0])
theorem nn26 : Near (lin4 1 (trp (lin4 0.5 (TJ (vw fY)) 0.5 (swB (TJ (vw fY))))) (-0.5) (msk wS (mul4 (msk wB (mul4 (lin4 0.5 (TJ (vw fY)) 0.5 (swB (TJ (vw fY)))) (msk (wI 0) (EL 0)))) (lin4 0.5 (TJ (vw fY)) 0.5 (swB (TJ (vw fY))))))) jn26 6010000 546e-16 := (Near.lin (nn24 J I F) (nn25 J I F) 1 (-0.5)).mono (by norm_num [ep0]) (by norm_num [ep0])
theorem nn27 : Near (msk wQQ (lin4 1 (trp (lin4 0.5 (TJ (vw fY)) 0.5 (swB (TJ (vw fY))))) (-0.5) (msk wS (mul4 (msk wB (mul4 (lin4 0.5 (TJ (vw fY)) 0.5 (swB (TJ (vw fY)))) (msk (wI 0) (EL 0)))) (lin4 0.5 (TJ (vw fY)) 0.5 (swB (TJ (vw fY)))))))) jn27 12100000 110e-15 := (Near.mask (nn26 J I F) wQQ (fun _ _ _ _ => by unfold wQQ; split_ifs <;> omega)).mono (by norm_num [ep0]) (by norm_num [ep0])
theorem nn28 : Near (lin4 1 (lin4 1 (msk (wI 2) (EL 2)) (-1) (msk wPP (lin4 0.5 (msk (wI 1) (EL 1)) 1 (TJ whf)))) 1 (msk wQQ (lin4 1 (trp (lin4 0.5 (TJ (vw fY)) 0.5 (swB (TJ (vw fY))))) (-0.5) (msk wS (mul4 (msk wB (mul4 (lin4 0.5 (TJ (vw fY)) 0.5 (swB (TJ (vw fY)))) (msk (wI 0) (EL 0)))) (lin4 0.5 (TJ (vw fY)) 0.5 (swB (TJ (vw fY))))))))) jn28 12200000 111e-15 := (Near.lin (nn23 J I F) (nn27 J I F) 1 1).mono (by norm_num [ep0]) (by norm_num [ep0])
theorem nn29 : Near (swR (TJ (vw fX))) jn29 100 150e-34 := (Near.sw J (nn1 J I F)).mono (by norm_num [ep0]) (by norm_num [ep0])
theorem nn30 : Near (crs (swR (TJ (vw fX)))) jn30 3000 152e-32 := (Near.cr J (nn29 J I F)).mono (by norm_num [ep0]) (by norm_num [ep0])
theorem nn31 : Near (trp (crs (swR (TJ (vw fX))))) jn31 3000 152e-32 := (Near.tr (nn30 J I F)).mono (by norm_num [ep0]) (by norm_num [ep0])
theorem nn32 : Near (trp (crs (swR (TJ (vw fX))))) jn32 1000 152e-32 := (Near.good J (Near.tb J (nn31 J I F) tn31 rfl) (show Good tn31 lnX 1000 from F.2.2.2.2.2.2.2.2.1) (by norm_num)).mono (by norm_num [ep0]) (by norm_num [ep0])
theorem nn33 : Near (crs (TJ (vw fX))) jn33 3000 150e-32 := (Near.cr J (nn1 J I F)).mono (by norm_num [ep0]) (by norm_num [ep0])
theorem nn34 : Near (trp (crs (TJ (vw fX)))) jn34 3000 150e-32 := (Near.tr (nn33 J I F)).mono (by norm_num [ep0]) (by norm_num [ep0])
theorem nn35 : Near (lin4 1 (trp (crs (TJ (vw fX)))) (-0.5) (trp (crs (swR (TJ (vw fX)))))) jn35 3500 226e-32 := (Near.lin (nn34 J I F) (nn32 J I F) 1 (-0.5)).mono (by norm_num [ep0]) (by norm_num [ep0])
theorem nn36 : Near (lin4 1 (trp (crs (TJ (vw fX)))) (-0.5) (trp (crs (swR (TJ (vw fX)))))) jn36 1000 226e-32 := …  -- left out, as it's much like another proof
theorem nn37 : Near (trp (TJ (vw fX))) jn37 100 0 := (Near.tr (nn1 J I F)).mono (by norm_num [ep0]) (by norm_num [ep0])
theorem nn38 : Near (trp (TJ (vw fX))) jn38 100 0 := (Near.good J (Near.tb J (nn37 J I F) tn37 rfl) (show Good tn37 lnX 100 from F.2.2.2.2.2.2.2.2.2.2.1) (by norm_num)).mono (by norm_num [ep0]) (by norm_num [ep0])
theorem nn39 : Near (mul4 (lin4 1 (trp (crs (TJ (vw fX)))) (-0.5) (trp (crs (swR (TJ (vw fX)))))) (lin4 1 (trp (crs (TJ (vw fX)))) (-0.5) (trp (crs (swR (TJ (vw fX))))))) jn39 10000000000 236e-23 := (Near.mt J (S := tn35) (T := tn35) (nn36 J I F) (nn36 J I F) (show Good tn35 lnX 1000 from F.2.2.2.2.2.2.2.2.2.1) (show Good tn35 lnX 1000 from F.2.2.2.2.2.2.2.2.2.1)).mono (by norm_num [ep0]) (by norm_num [ep0])
theorem nn40 : Near (mul4 (trp (crs (swR (TJ (vw fX))))) (trp (crs (swR (TJ (vw fX)))))) jn40 10000000000 162e-23 := (Near.mt J (S := tn31) (T := tn31) (nn32 J I F) (nn32 J I F) (show Good tn31 lnX 1000 from F.2.2.2.2.2.2.2.2.1) (show Good tn31 lnX 1000 from F.2.2.2.2.2.2.2.2.1)).mono (by norm_num [ep0]) (by norm_num [ep0])
theorem nn41 : Near (mul4 (TJ (vw fS)) (TJ (vw fS))) jn41 100000000 900e-27 := (Near.mt J (S := fS) (T := fS) (nn2 J I F) (nn2 J I F) (show Good fS lnS 100 from F.2.1) (show Good fS lnS 100 from F.2.1)).mono (by norm_num [ep0]) (by norm_num [ep0])
theorem nn42 : Near (mul4 (TJ (vw fT)) (TJ (vw fT))) jn42 100000000 900e-27 := (Near.mt J (S := fT) (T := fT) (nn3 J I F) (nn3 J I F) (show Good fT lnT 100 from F.2.2.1) (show Good fT lnT 100 from F.2.2.1)).mono (by norm_num [ep0]) (by norm_num [ep0])
theorem nn43 : Near (mul4 (TJ (vw fQ)) (TJ (vw fQ))) jn43 100000000 900e-27 := (Near.mt J (S := fQ) (T := fQ) (nn4 J I F) (nn4 J I F) (show Good fQ lnQ 100 from F.2.2.2.1) (show Good fQ lnQ 100 from F.2.2.2.1)).mono (by norm_num [ep0]) (by norm_num [ep0])
theorem nn44 : Near (mul4 (trp (TJ (vw fX))) (trp (TJ (vw fX)))) jn44 100000000 900e-27 := (Near.mt J (S := tn37) (T := tn37) (nn38 J I F) (nn38 J I F) (show Good tn37 lnX 100 from F.2.2.2.2.2.2.2.2.2.2.1) (show Good tn37 lnX 100 from F.2.2.2.2.2.2.2.2.2.2.1)).mono (by norm_num [ep0]) (by norm_num [ep0])
theorem nn45 : Near (lin4 1 (mul4 (trp (crs (swR (TJ (vw fX))))) (trp (crs (swR (TJ (vw fX)))))) 1 (mul4 (TJ (vw fT)) (TJ (vw fT)))) jn45 10100000000 163e-23 := (Near.lin (nn40 J I F) (nn42 J I F) 1 1).mono (by norm_num [ep0]) (by norm_num [ep0])
theorem nn46 : Near (msk wS (lin4 1 (mul4 (trp (crs (swR (TJ (vw fX))))) (trp (crs (swR (TJ (vw fX)))))) 1 (mul4 (TJ (vw fT)) (TJ (vw fT))))) jn46 20200000000 326e-23 := …  -- left out, as it's much like another proof
theorem nn47 : Near (msk wS (lin4 1 (mul4 (trp (crs (swR (TJ (vw fX))))) (trp (crs (swR (TJ (vw fX)))))) 1 (mul4 (TJ (vw fT)) (TJ (vw fT))))) jn47 20200000000 326e-23 := (Near.tb J (nn46 J I F) tn46 rfl).mono (by norm_num [ep0]) (by norm_num [ep0])
theorem nn48 : Near (swR (mul4 (TJ (vw fQ)) (TJ (vw fQ)))) jn48 100000000 915e-27 := (Near.sw J (nn43 J I F)).mono (by norm_num [ep0]) (by norm_num [ep0])
theorem nn49 : Near (lin4 (-2) (mul4 (TJ (vw fQ)) (TJ (vw fQ))) 1 (swR (mul4 (TJ (vw fQ)) (TJ (vw fQ))))) jn49 300000000 272e-26 := (Near.lin (nn43 J I F) (nn48 J I F) (-2) 1).mono (by norm_num [ep0]) (by norm_num [ep0])
theorem nn50 : Near (lin4 2 (mul4 (lin4 1 (trp (crs (TJ (vw fX)))) (-0.5) (trp (crs (swR (TJ (vw fX)))))) (lin4 1 (trp (crs (TJ (vw fX)))) (-0.5) (trp (crs (swR (TJ (vw fX))))))) 1 (mul4 (TJ (vw fS)) (TJ (vw fS)))) jn50 20100000000 473e-23 := (Near.lin (nn39 J I F) (nn41 J I F) 2 1).mono (by norm_num [ep0]) (by norm_num [ep0])
theorem nn51 : Near (msk wS (lin4 2 (mul4 (lin4 1 (trp (crs (TJ (vw fX)))) (-0.5) (trp (crs (swR (TJ (vw fX)))))) (lin4 1 (trp (crs (TJ (vw fX)))) (-0.5) (trp (crs (swR (TJ (vw fX))))))) 1 (mul4 (TJ (vw fS)) (TJ (vw fS))))) jn51 40200000000 946e-23 := …  -- left out, as it's much like another proof
theorem nn52 : Near (lin4 1 (msk wS (lin4 2 (mul4 (lin4 1 (trp (crs (TJ (vw fX)))) (-0.5) (trp (crs (swR (TJ (vw fX)))))) (lin4 1 (trp (crs (TJ (vw fX)))) (-0.5) (trp (crs (swR (TJ (vw fX))))))) 1 (mul4 (TJ (vw fS)) (TJ (vw fS))))) (-0.5) (msk wS (lin4 1 (mul4 (trp (crs (swR (TJ (vw fX))))) (trp (crs (swR (TJ (vw fX)))))) 1 (mul4 (TJ (vw fT)) (TJ (vw fT)))))) jn52 50300000000 111e-22 := (Near.lin (nn51 J I F) (nn47 J I F) 1 (-0.5)).mono (by norm_num [ep0]) (by norm_num [ep0])
theorem nn53 : Near (lin4 1 (msk wS (lin4 2 (mul4 (lin4 1 (trp (crs (TJ (vw fX)))) (-0.5) (trp (crs (swR (TJ (vw fX)))))) (lin4 1 (trp (crs (TJ (vw fX)))) (-0.5) (trp (crs (swR (TJ (vw fX))))))) 1 (mul4 (TJ (vw fS)) (TJ (vw fS))))) (-0.5) (msk wS (lin4 1 (mul4 (trp (crs (swR (TJ (vw fX))))) (trp (crs (swR (TJ (vw fX)))))) 1 (mul4 (TJ (vw fT)) (TJ (vw fT)))))) jn53 50300000000 111e-22 := (Near.tb J (nn52 J I F) tn52 rfl).mono (by norm_num [ep0]) (by norm_num [ep0])
theorem nn54 : Near1 (gr (T1 oL)) jn54 0 := (near_gr oL).mono (by norm_num [ep0])
theorem nn55 : Near1 (gr (T1 oM)) jn55 0 := (near_gr oM).mono (by norm_num [ep0])
theorem nn56 : Near1 (gr (T1 oA)) jn56 0 := (near_gr oA).mono (by norm_num [ep0])
theorem nn57 : Near1 (gr (T1 oB)) jn57 0 := (near_gr oB).mono (by norm_num [ep0])
theorem nn58 : Near1 (gr (T1 oC)) jn58 0 := (near_gr oC).mono (by norm_num [ep0])
theorem nn59 : Near1 (gr (T1 oF)) jn59 0 := (near_gr oF).mono (by norm_num [ep0])
theorem nn60 : Near (lmul (T1 oM) (TJ (vw fX))) jn60 100000000 0 := (Near.lm J (nn1 J I F) oM F.2.2.2.2.2.2.2.2.2.2.2.1).mono (by norm_num [ep0]) (by norm_num [ep0])
theorem nn61 : Near (swR (lin4 1 (msk wS (lin4 2 (mul4 (lin4 1 (trp (crs (TJ (vw fX)))) (-0.5) (trp (crs (swR (TJ (vw fX)))))) (lin4 1 (trp (crs (TJ (vw fX)))) (-0.5) (trp (crs (swR (TJ (vw fX))))))) 1 (mul4 (TJ (vw fS)) (TJ (vw fS))))) (-0.5) (msk wS (lin4 1 (mul4 (trp (crs (swR (TJ (vw fX))))) (trp (crs (swR (TJ (vw fX)))))) 1 (mul4 (TJ (vw fT)) (TJ (vw fT))))))) jn61 50300000000 112e-22 := (Near.sw J (nn53 J I F)).mono (by norm_num [ep0]) (by norm_num [ep0])
theorem nn62 : Near (crs (swR (lin4 1 (msk wS (lin4 2 (mul4 (lin4 1 (trp (crs (TJ (vw fX)))) (-0.5) (trp (crs (swR (TJ (vw fX)))))) (lin4 1 (trp (crs (TJ (vw fX)))) (-0.5) (trp (crs (swR (TJ (vw fX))))))) 1 (mul4 (TJ (vw fS)) (TJ (vw fS))))) (-0.5) (msk wS (lin4 1 (mul4 (trp (crs (swR (TJ (vw fX))))) (trp (crs (swR (TJ (vw fX)))))) 1 (mul4 (TJ (vw fT)) (TJ (vw fT)))))))) jn62 1510000000000 120e-22 := (Near.cr J (nn61 J I F)).mono (by norm_num [ep0]) (by norm_num [ep0])
theorem nn63 : Near (swR (msk wS (lin4 1 (mul4 (trp (crs (swR (TJ (vw fX))))) (trp (crs (swR (TJ (vw fX)))))) 1 (mul4 (TJ (vw fT)) (TJ (vw fT)))))) jn63 20200000000 327e-23 := (Near.sw J (nn47 J I F)).mono (by norm_num [ep0]) (by norm_num [ep0])
theorem nn64 : Near (crs (swR (msk wS (lin4 1 (mul4 (trp (crs (swR (TJ (vw fX))))) (trp (crs (swR (TJ (vw fX)))))) 1 (mul4 (TJ (vw fT)) (TJ (vw fT))))))) jn64 606000000000 358e-23 := (Near.cr J (nn63 J I F)).mono (by norm_num [ep0]) (by norm_num [ep0])
theorem nn65 : Near (swR (crs (swR (msk wS (lin4 1 (mul4 (trp (crs (swR (TJ (vw fX))))) (trp (crs (swR (TJ (vw fX)))))) 1 (mul4 (TJ (vw fT)) (TJ (vw fT)))))))) jn65 606000000000 368e-23 := (Near.sw J (nn64 J I F)).mono (by norm_num [ep0]) (by norm_num [ep0])
theorem nn66 : Near (lin4 1 (crs (swR (lin4 1 (msk wS (lin4 2 (mul4 (lin4 1 (trp (crs (TJ (vw fX)))) (-0.5) (trp (crs (swR (TJ (vw fX)))))) (lin4 1 (trp (crs (TJ (vw fX)))) (-0.5) (trp (crs (swR (TJ (vw fX))))))) 1 (mul4 (TJ (vw fS)) (TJ (vw fS))))) (-0.5) (msk wS (lin4 1 (mul4 (trp (crs (swR (TJ (vw fX))))) (trp (crs (swR (TJ (vw fX)))))) 1 (mul4 (TJ (vw fT)) (TJ (vw fT)))))))) (-1) (swR (crs (swR (msk wS (lin4 1 (mul4 (trp (crs (swR (TJ (vw fX))))) (trp (crs (swR (TJ (vw fX)))))) 1 (mul4 (TJ (vw fT)) (TJ (vw fT))))))))) jn66 2120000000000 157e-22 := (Near.lin (nn62 J I F) (nn65 J I F) 1 (-1)).mono (by norm_num [ep0]) (by norm_num [ep0])
theorem nn67 : Near (lin4 1 (mul4 (trp (TJ (vw fX))) (trp (TJ (vw fX)))) 1 (mul4 (TJ (vw fQ)) (TJ (vw fQ)))) jn67 200000000 180e-26 := (Near.lin (nn44 J I F) (nn43 J I F) 1 1).mono (by norm_num [ep0]) (by norm_num [ep0])
theorem nn68 : Near (msk wS (lin4 1 (mul4 (trp (TJ (vw fX))) (trp (TJ (vw fX)))) 1 (mul4 (TJ (vw fQ)) (TJ (vw fQ))))) jn68 400000000 360e-26 := …  -- left out, as it's much like another proof
theorem nn69 : Near (lmul (T1 oL) (TJ (vw fX))) jn69 100000000 0 := (Near.lm J (nn1 J I F) oL F.2.2.2.2.2.2.2.2.2.2.2.2.1).mono (by norm_num [ep0]) (by norm_num [ep0])
theorem nn70 : Near (lin4 2 (lmul (T1 oL) (TJ (vw fX))) (-2) (lmul (T1 oM) (TJ (vw fX)))) jn70 400000000 0 := (Near.lin (nn69 J I F) (nn60 J I F) 2 (-2)).mono (by norm_num [ep0]) (by norm_num [ep0])
theorem nn71 : Near (ot (gr (T1 oB))) jn71 10000 100e-33 := (near_og J oB jn57 rfl F.2.2.2.2.2.2.2.2.2.2.2.2.2.1).mono (by norm_num [ep0]) (by norm_num [ep0])
theorem nn72 : Near (ot (gr (T1 oA))) jn72 10000 100e-33 := (near_og J oA jn56 rfl F.2.2.2.2.2.2.2.2.2.2.2.2.2.2.1).mono (by norm_num [ep0]) (by norm_num [ep0])
theorem nn73 : Near (lin4 1 (ot (gr (T1 oB))) (-1) (ot (gr (T1 oA)))) jn73 20000 200e-33 := (Near.lin (nn71 J I F) (nn72 J I F) 1 (-1)).mono (by norm_num [ep0]) (by norm_num [ep0])
theorem nn74 : Near (lin4 1 (lin4 2 (lmul (T1 oL) (TJ (vw fX))) (-2) (lmul (T1 oM) (TJ (vw fX)))) 1 (lin4 1 (ot (gr (T1 oB))) (-1) (ot (gr (T1 oA))))) jn74 401000000 200e-33 := (Near.lin (nn70 J I F) (nn73 J I F) 1 1).mono (by norm_num [ep0]) (by norm_num [ep0])
theorem nn75 : Near (lin4 1 (msk wS (lin4 1 (mul4 (trp (TJ (vw fX))) (trp (TJ (vw fX)))) 1 (mul4 (TJ (vw fQ)) (TJ (vw fQ))))) 1 (lin4 1 (lin4 2 (lmul (T1 oL) (TJ (vw fX))) (-2) (lmul (T1 oM) (TJ (vw fX)))) 1 (lin4 1 (ot (gr (T1 oB))) (-1) (ot (gr (T1 oA)))))) jn75 801000000 361e-26 := (Near.lin (nn68 J I F) (nn74 J I F) 1 1).mono (by norm_num [ep0]) (by norm_num [ep0])
theorem nn76 : Near (lin4 1 (lin4 1 (crs (swR (lin4 1 (msk wS (lin4 2 (mul4 (lin4 1 (trp (crs (TJ (vw fX)))) (-0.5) (trp (crs (swR (TJ (vw fX)))))) (lin4 1 (trp (crs (TJ (vw fX)))) (-0.5) (trp (crs (swR (TJ (vw fX))))))) 1 (mul4 (TJ (vw fS)) (TJ (vw fS))))) (-0.5) (msk wS (lin4 1 (mul4 (trp (crs (swR (TJ (vw fX))))) (trp (crs (swR (TJ (vw fX)))))) 1 (mul4 (TJ (vw fT)) (TJ (vw fT)))))))) (-1) (swR (crs (swR (msk wS (lin4 1 (mul4 (trp (crs (swR (TJ (vw fX))))) (trp (crs (swR (TJ (vw fX)))))) 1 (mul4 (TJ (vw fT)) (TJ (vw fT))))))))) 1 (lin4 1 (msk wS (lin4 1 (mul4 (trp (TJ (vw fX))) (trp (TJ (vw fX)))) 1 (mul4 (TJ (vw fQ)) (TJ (vw fQ))))) 1 (lin4 1 (lin4 2 (lmul (T1 oL) (TJ (vw fX))) (-2) (lmul (T1 oM) (TJ (vw fX)))) 1 (lin4 1 (ot (gr (T1 oB))) (-1) (ot (gr (T1 oA))))))) jn76 2130000000000 158e-22 := (Near.lin (nn66 J I F) (nn75 J I F) 1 1).mono (by norm_num [ep0]) (by norm_num [ep0])
theorem nn77 : Near1 (lin2 1 (gr (T1 oM)) 1 (gr (T1 oF))) jn77 0 := (Near1.lin (nn55 J I F) (nn59 J I F) 1 1).mono (by norm_num [ep0])
theorem nn78 : Near (lin4 1 (mul4 (lin4 1 (trp (crs (TJ (vw fX)))) (-0.5) (trp (crs (swR (TJ (vw fX)))))) (lin4 1 (trp (crs (TJ (vw fX)))) (-0.5) (trp (crs (swR (TJ (vw fX))))))) 0.75 (mul4 (trp (crs (swR (TJ (vw fX))))) (trp (crs (swR (TJ (vw fX))))))) jn78 17500000000 358e-23 := (Near.lin (nn39 J I F) (nn40 J I F) 1 0.75).mono (by norm_num [ep0]) (by norm_num [ep0])
theorem nn79 : Near (lin4 1 (mul4 (TJ (vw fS)) (TJ (vw fS))) 1.5 (mul4 (TJ (vw fT)) (TJ (vw fT)))) jn79 250000000 225e-26 := (Near.lin (nn41 J I F) (nn42 J I F) 1 1.5).mono (by norm_num [ep0]) (by norm_num [ep0])
theorem nn80 : Near (lin4 1 (lin4 1 (mul4 (lin4 1 (trp (crs (TJ (vw fX)))) (-0.5) (trp (crs (swR (TJ (vw fX)))))) (lin4 1 (trp (crs (TJ (vw fX)))) (-0.5) (trp (crs (swR (TJ (vw fX))))))) 0.75 (mul4 (trp (crs (swR (TJ (vw fX))))) (trp (crs (swR (TJ (vw fX))))))) 1 (lin4 1 (mul4 (TJ (vw fS)) (TJ (vw fS))) 1.5 (mul4 (TJ (vw fT)) (TJ (vw fT))))) jn80 17800000000 359e-23 := (Near.lin (nn78 J I F) (nn79 J I F) 1 1).mono (by norm_num [ep0]) (by norm_num [ep0])
theorem nn81 : Near (trp (TJ (vw fS))) jn81 100 0 := (Near.tr (nn2 J I F)).mono (by norm_num [ep0]) (by norm_num [ep0])
theorem nn82 : Near (lmul (T1 oC) (trp (TJ (vw fS)))) jn82 100000000 0 := (Near.lm J (nn81 J I F) oC F.2.2.2.2.2.2.2.2.2.2.2.2.2.2.2.1).mono (by norm_num [ep0]) (by norm_num [ep0])
theorem nn83 : Near (crs (lmul (T1 oC) (trp (TJ (vw fS))))) jn83 3000000000 150e-26 := (Near.cr J (nn82 J I F)).mono (by norm_num [ep0]) (by norm_num [ep0])
theorem nn84 : Near (lin4 2 (crs (lmul (T1 oC) (trp (TJ (vw fS))))) 1 (lin4 (-2) (mul4 (TJ (vw fQ)) (TJ (vw fQ))) 1 (swR (mul4 (TJ (vw fQ)) (TJ (vw fQ)))))) jn84 6300000000 572e-26 := (Near.lin (nn83 J I F) (nn49 J I F) 2 1).mono (by norm_num [ep0]) (by norm_num [ep0])
theorem nn85 : Near (swR (lmul (T1 oM) (TJ (vw fX)))) jn85 100000000 150e-28 := (Near.sw J (nn60 J I F)).mono (by norm_num [ep0]) (by norm_num [ep0])
theorem nn86 : Near (lin4 4 (lmul (T1 oM) (TJ (vw fX))) (-2) (swR (lmul (T1 oM) (TJ (vw fX))))) jn86 600000000 300e-28 := (Near.lin (nn60 J I F) (nn85 J I F) 4 (-2)).mono (by norm_num [ep0]) (by norm_num [ep0])
theorem nn87 : Near (lin4 1 (lin4 2 (crs (lmul (T1 oC) (trp (TJ (vw fS))))) 1 (lin4 (-2) (mul4 (TJ (vw fQ)) (TJ (vw fQ))) 1 (swR (mul4 (TJ (vw fQ)) (TJ (vw fQ)))))) 1 (lin4 4 (lmul (T1 oM) (TJ (vw fX))) (-2) (swR (lmul (T1 oM) (TJ (vw fX)))))) jn87 6900000000 575e-26 := (Near.lin (nn84 J I F) (nn86 J I F) 1 1).mono (by norm_num [ep0]) (by norm_num [ep0])
theorem nn88 : Near (trp (lin4 1 (lin4 2 (crs (lmul (T1 oC) (trp (TJ (vw fS))))) 1 (lin4 (-2) (mul4 (TJ (vw fQ)) (TJ (vw fQ))) 1 (swR (mul4 (TJ (vw fQ)) (TJ (vw fQ)))))) 1 (lin4 4 (lmul (T1 oM) (TJ (vw fX))) (-2) (swR (lmul (T1 oM) (TJ (vw fX))))))) jn88 6900000000 575e-26 := (Near.tr (nn87 J I F)).mono (by norm_num [ep0]) (by norm_num [ep0])
theorem nn89 : Near (swR (trp (lin4 1 (lin4 2 (crs (lmul (T1 oC) (trp (TJ (vw fS))))) 1 (lin4 (-2) (mul4 (TJ (vw fQ)) (TJ (vw fQ))) 1 (swR (mul4 (TJ (vw fQ)) (TJ (vw fQ)))))) 1 (lin4 4 (lmul (T1 oM) (TJ (vw fX))) (-2) (swR (lmul (T1 oM) (TJ (vw fX)))))))) jn89 6900000000 679e-26 := (Near.sw J (nn88 J I F)).mono (by norm_num [ep0]) (by norm_num [ep0])
theorem nn90 : Near (trp (swR (trp (lin4 1 (lin4 2 (crs (lmul (T1 oC) (trp (TJ (vw fS))))) 1 (lin4 (-2) (mul4 (TJ (vw fQ)) (TJ (vw fQ))) 1 (swR (mul4 (TJ (vw fQ)) (TJ (vw fQ)))))) 1 (lin4 4 (lmul (T1 oM) (TJ (vw fX))) (-2) (swR (lmul (T1 oM) (TJ (vw fX))))))))) jn90 6900000000 679e-26 := (Near.tr (nn89 J I F)).mono (by norm_num [ep0]) (by norm_num [ep0])
theorem nn91 : Near (swB (lin4 1 (lin4 2 (crs (lmul (T1 oC) (trp (TJ (vw fS))))) 1 (lin4 (-2) (mul4 (TJ (vw fQ)) (TJ (vw fQ))) 1 (swR (mul4 (TJ (vw fQ)) (TJ (vw fQ)))))) 1 (lin4 4 (lmul (T1 oM) (TJ (vw fX))) (-2) (swR (lmul (T1 oM) (TJ (vw fX))))))) jn91 6900000000 783e-26 := (Near.sw J (nn90 J I F)).mono (by norm_num [ep0]) (by norm_num [ep0])
theorem nn92 : Near (lin4 1 (lin4 (-2) (mul4 (TJ (vw fQ)) (TJ (vw fQ))) 1 (swR (mul4 (TJ (vw fQ)) (TJ (vw fQ))))) 1 (swB (lin4 1 (lin4 2 (crs (lmul (T1 oC) (trp (TJ (vw fS))))) 1 (lin4 (-2) (mul4 (TJ (vw fQ)) (TJ (vw fQ))) 1 (swR (mul4 (TJ (vw fQ)) (TJ (vw fQ)))))) 1 (lin4 4 (lmul (T1 oM) (TJ (vw fX))) (-2) (swR (lmul (T1 oM) (TJ (vw fX)))))))) jn92 7200000000 106e-25 := (Near.lin (nn49 J I F) (nn91 J I F) 1 1).mono (by norm_num [ep0]) (by norm_num [ep0])
theorem nn93 : Near (lin4 1 (lin4 1 (lin4 1 (mul4 (lin4 1 (trp (crs (TJ (vw fX)))) (-0.5) (trp (crs (swR (TJ (vw fX)))))) (lin4 1 (trp (crs (TJ (vw fX)))) (-0.5) (trp (crs (swR (TJ (vw fX))))))) 0.75 (mul4 (trp (crs (swR (TJ (vw fX))))) (trp (crs (swR (TJ (vw fX))))))) 1 (lin4 1 (mul4 (TJ (vw fS)) (TJ (vw fS))) 1.5 (mul4 (TJ (vw fT)) (TJ (vw fT))))) 1 (lin4 1 (lin4 (-2) (mul4 (TJ (vw fQ)) (TJ (vw fQ))) 1 (swR (mul4 (TJ (vw fQ)) (TJ (vw fQ))))) 1 (swB (lin4 1 (lin4 2 (crs (lmul (T1 oC) (trp (TJ (vw fS))))) 1 (lin4 (-2) (mul4 (TJ (vw fQ)) (TJ (vw fQ))) 1 (swR (mul4 (TJ (vw fQ)) (TJ (vw fQ)))))) 1 (lin4 4 (lmul (T1 oM) (TJ (vw fX))) (-2) (swR (lmul (T1 oM) (TJ (vw fX))))))))) jn93 25000000000 361e-23 := (Near.lin (nn80 J I F) (nn92 J I F) 1 1).mono (by norm_num [ep0]) (by norm_num [ep0])
theorem nn94 : Near1 (ptr (lin4 1 (lin4 1 (lin4 1 (mul4 (lin4 1 (trp (crs (TJ (vw fX)))) (-0.5) (trp (crs (swR (TJ (vw fX)))))) (lin4 1 (trp (crs (TJ (vw fX)))) (-0.5) (trp (crs (swR (TJ (vw fX))))))) 0.75 (mul4 (trp (crs (swR (TJ (vw fX))))) (trp (crs (swR (TJ (vw fX))))))) 1 (lin4 1 (mul4 (TJ (vw fS)) (TJ (vw fS))) 1.5 (mul4 (TJ (vw fT)) (TJ (vw fT))))) 1 (lin4 1 (lin4 (-2) (mul4 (TJ (vw fQ)) (TJ (vw fQ))) 1 (swR (mul4 (TJ (vw fQ)) (TJ (vw fQ))))) 1 (swB (lin4 1 (lin4 2 (crs (lmul (T1 oC) (trp (TJ (vw fS))))) 1 (lin4 (-2) (mul4 (TJ (vw fQ)) (TJ (vw fQ))) 1 (swR (mul4 (TJ (vw fQ)) (TJ (vw fQ)))))) 1 (lin4 4 (lmul (T1 oM) (TJ (vw fX))) (-2) (swR (lmul (T1 oM) (TJ (vw fX)))))))))) jn94 181e-20 := (Near.pt J (nn93 J I F)).mono (by norm_num [ep0])
theorem nn95 : Near1 (lin2 1 (gr (T1 oL)) (-1) (lin2 1 (gr (T1 oM)) 1 (gr (T1 oF)))) jn95 0 := (Near1.lin (nn54 J I F) (nn77 J I F) 1 (-1)).mono (by norm_num [ep0])
theorem nn96 : Near1 (lin2 11 (gr (T1 oA)) (-11) (gr (T1 oB))) jn96 0 := (Near1.lin (nn56 J I F) (nn57 J I F) 11 (-11)).mono (by norm_num [ep0])
theorem nn97 : Near1 (T1 fun a b => if a = b then mso else 0) jn97 0 := (Near1.refl _).mono (by norm_num [ep0])
theorem nn98 : Near1 (lin2 1 (lin2 11 (gr (T1 oA)) (-11) (gr (T1 oB))) (-1) (T1 fun a b => if a = b then mso else 0)) jn98 0 := (Near1.lin (nn96 J I F) (nn97 J I F) 1 (-1)).mono (by norm_num [ep0])
theorem nn99 : Near1 (lin2 1 (lin2 1 (gr (T1 oL)) (-1) (lin2 1 (gr (T1 oM)) 1 (gr (T1 oF)))) 1 (lin2 1 (lin2 11 (gr (T1 oA)) (-11) (gr (T1 oB))) (-1) (T1 fun a b => if a = b then mso else 0))) jn99 0 := (Near1.lin (nn95 J I F) (nn98 J I F) 1 1).mono (by norm_num [ep0])
theorem nn100 : Near1 (lin2 1 (ptr (lin4 1 (lin4 1 (lin4 1 (mul4 (lin4 1 (trp (crs (TJ (vw fX)))) (-0.5) (trp (crs (swR (TJ (vw fX)))))) (lin4 1 (trp (crs (TJ (vw fX)))) (-0.5) (trp (crs (swR (TJ (vw fX))))))) 0.75 (mul4 (trp (crs (swR (TJ (vw fX))))) (trp (crs (swR (TJ (vw fX))))))) 1 (lin4 1 (mul4 (TJ (vw fS)) (TJ (vw fS))) 1.5 (mul4 (TJ (vw fT)) (TJ (vw fT))))) 1 (lin4 1 (lin4 (-2) (mul4 (TJ (vw fQ)) (TJ (vw fQ))) 1 (swR (mul4 (TJ (vw fQ)) (TJ (vw fQ))))) 1 (swB (lin4 1 (lin4 2 (crs (lmul (T1 oC) (trp (TJ (vw fS))))) 1 (lin4 (-2) (mul4 (TJ (vw fQ)) (TJ (vw fQ))) 1 (swR (mul4 (TJ (vw fQ)) (TJ (vw fQ)))))) 1 (lin4 4 (lmul (T1 oM) (TJ (vw fX))) (-2) (swR (lmul (T1 oM) (TJ (vw fX)))))))))) 1 (lin2 1 (lin2 1 (gr (T1 oL)) (-1) (lin2 1 (gr (T1 oM)) 1 (gr (T1 oF)))) 1 (lin2 1 (lin2 11 (gr (T1 oA)) (-11) (gr (T1 oB))) (-1) (T1 fun a b => if a = b then mso else 0)))) jn100 181e-20 := (Near1.lin (nn94 J I F) (nn99 J I F) 1 1).mono (by norm_num [ep0])
theorem nn101 : Near1 (ptr (lin4 (-2) (mul4 (TJ (vw fQ)) (TJ (vw fQ))) 1 (swR (mul4 (TJ (vw fQ)) (TJ (vw fQ)))))) jn101 137e-23 := (Near.pt J (nn49 J I F)).mono (by norm_num [ep0])
theorem nn102 : Near1 (lin2 1 (gr (T1 oC)) (-2) (ptr (lin4 (-2) (mul4 (TJ (vw fQ)) (TJ (vw fQ))) 1 (swR (mul4 (TJ (vw fQ)) (TJ (vw fQ))))))) jn102 274e-23 := (Near1.lin (nn58 J I F) (nn101 J I F) 1 (-2)).mono (by norm_num [ep0])
theorem nn103 : Near1 (lin2 2 (lin2 1 (gr (T1 oM)) 1 (gr (T1 oF))) 1 (lin2 1 (gr (T1 oC)) (-2) (ptr (lin4 (-2) (mul4 (TJ (vw fQ)) (TJ (vw fQ))) 1 (swR (mul4 (TJ (vw fQ)) (TJ (vw fQ)))))))) jn103 274e-23 := (Near1.lin (nn77 J I F) (nn102 J I F) 2 1).mono (by norm_num [ep0])
theorem nn104 : Near1 (T1 hind) hind 0 := (Near1.refl hind).mono (by norm_num [ep0])
theorem nn105 : Near1 (T1 fun a b => if a = b then ccw * al2 a else 0) jn105 0 := (Near1.refl _).mono (by norm_num [ep0])
theorem nn106 : Near1 (lin2 1 (T1 hind) (-1) (T1 fun a b => if a = b then ccw * al2 a else 0)) jn106 0 := (Near1.lin (nn104 J I F) (nn105 J I F) 1 (-1)).mono (by norm_num [ep0])

-- Left out here: 8 repetitive declarations (nn107, nn108, nn109, …, nn114).
theorem lower (F1 : One.Facts) (F2 : Far.Facts) (FW : Wn.Facts) : Claim lowE := by
  refine eff2 F1 F2 FW (TJ whf) (lin4 0.5 (TJ (vw fY)) 0.5 (swB (TJ (vw fY)))) whm I.2.2.2.1 (fun x hx y hy => ?_) _ fun C Ψ T => ?_
  --> x : AI × AI;  hx : x ∈ II ×ˢ II;  y : AI × AI;  hy : y ∈ II ×ˢ II
  --> ⊢ TJ whf x.1 x.2 y.1 y.2 = whm (ky x) (ky y)
  · obtain ⟨-, a1, a2, a3, a4⟩ := ky_dec F2 hx
    --> a1 : kia (ky x / 9) = Ix.a x.1;  a2 : kim (ky x / 9) = Ix.m x.1;  a3 : kia (ky x % 9) = Ix.a x.2
    --> a4 : kim (ky x % 9) = Ix.m x.2
    obtain ⟨-, b1, b2, b3, b4⟩ := ky_dec F2 hy
    --> b1 : kia (ky y / 9) = Ix.a y.1;  b2 : kim (ky y / 9) = Ix.m y.1;  b3 : kia (ky y % 9) = Ix.a y.2
    --> b4 : kim (ky y % 9) = Ix.m y.2
    simp only [whm, a1, a2, a3, a4, b1, b2, b3, b4]; /-> ⊢ TJ whf x.1 x.2 y.1 y.2 = ∑ x_1 ∈ range 15, whf x_1 (Ix.a x.1) (Ix.a x.2) (Ix.a y.1) (Ix.a y.2) * PP x_1 (la (Ix.a x.1)) (Ix.m x.1) (la (Ix.a x.2)) (Ix.m x.2) (la (Ix.a y.1)) (Ix.m y.1) (la (Ix.a y.2)) (Ix.m y.2) -/ rfl
  --> C : CAR Fock AI;  Ψ : Fock;  T : C.Twelve Ψ
  --> ⊢ lowE + 22 * far - 12 * -18.5 ≤ ∑ p, ∑ q, (T1 hind p q - if p = q then ccw * al2 (Ix.a p) else 0) * C.gam Ψ p q + ∑ p, ∑ q, ∑ r, ∑ s, Veff II (fun p q r s => el (fun x => x⁻¹) (CtI p) (CtI q) (CI r) (CI s)) (fun p q r s => el (fun x => x⁻¹) (CI p) (CI q) (CI r) (CI s)) (fun p q r s => el (fun r => r) (CI p) (CI q) (CI r) (CI s)) (TJ whf) (lin4 0.5 (TJ (vw fY)) 0.5 (swB (TJ (vw fY)))) p q r s * C.Gam Ψ p q r s
  have hv := dot_VV C Ψ (TJ whf) (lin4 0.5 (TJ (vw fY)) 0.5 (swB (TJ (vw fY)))) (by funext p q r s; /-> p q r s : AI  ⊢ swB … p q r s = lin4 0.5 (TJ (vw fY)) 0.5 (swB (TJ (vw fY))) p q r s -/ exact add_comm _ _)
  --> hv : dot4 (VV (TJ whf) (lin4 0.5 (TJ (vw fY)) 0.5 (swB (TJ (vw fY))))) (C.Gam Ψ) = dot4 (Veff II (fun p q r s => el (fun x => x⁻¹) (CtI p) (CtI q) (CI r) (CI s)) (fun p q r s => el (fun x => x⁻¹) (CI p) (CI q) (CI r) (CI s)) (fun p q r s => el (fun r => r) (CI p) (CI q) (CI r) (CI s)) (TJ whf) (lin4 0.5 (TJ (vw fY)) 0.5 (swB (TJ (vw fY))))) (C.Gam Ψ)
  have hs := sos C Ψ T (TJ (vw fX)) (TJ (vw fS)) (TJ (vw fT)) (TJ (vw fQ)) (T1 oL) (T1 oM) (T1 oA) (T1 oB) (T1 oC) (T1 oF) mso (by
    --> ⊢ 2 * dot2 (gr (T1 oB)) kr ≤ mso
    have := (abs_le.1 (Near1.trace J (nn57 J I F))).2
    --> this : dot2 (gr (T1 oB)) kr - ∑ a ∈ range nr, ∑ _m ∈ range (2 * la a + 1), jn57 a a ≤ 500 * 0
    linarith [F.2.2.2.2.2.2.2.2.2.2.2.2.2.2.2.2.1])
  --> hs : 0 ≤ 12 * mso + dot2 (S0 (TJ (vw fQ)) (T1 oM) (T1 oC) (T1 oF)) kr + dot2 (S1 (TJ (vw fX)) (TJ (vw fS)) (TJ (vw fT)) (TJ (vw fQ)) (T1 oL) (T1 oM) (T1 oA) (T1 oB) (T1 oC) (T1 oF) mso) (C.gam Ψ) + dot4 (S2 (TJ (vw fX)) (TJ (vw fS)) (TJ (vw fT)) (TJ (vw fQ)) (T1 oL) (T1 oM) (T1 oA) (T1 oB)) (C.Gam Ψ)
  have h0 : dot2 (S0 (TJ (vw fQ)) (T1 oM) (T1 oC) (T1 oF)) kr - lowT ≤ _ := (abs_le.1 (Near1.trace J (nn103 J I F))).2
  --> h0 : dot2 (S0 (TJ (vw fQ)) (T1 oM) (T1 oC) (T1 oF)) kr - lowT ≤ 500 * 274e-23
  have h1 : _ ≤ dot2 (lin2 1 (lin2 1 (T1 hind) (-1) (T1 fun a b => if a = b then ccw * al2 a else 0)) (-1) (S1 (TJ (vw fX)) (TJ (vw fS)) (TJ (vw fT)) (TJ (vw fQ)) (T1 oL) (T1 oM) (T1 oA) (T1 oB) (T1 oC) (T1 oF) mso)) (C.gam Ψ) := Near1.pos J (nn107 J I F) T F.2.2.2.2.2.2.2.2.2.2.2.2.2.2.2.2.2.1
  --> h1 : -(181e-20 * 6000) ≤ dot2 (lin2 1 (lin2 1 (T1 hind) (-1) (T1 fun a b => if a = b then ccw * al2 a else 0)) (-1) (S1 (TJ (vw fX)) (TJ (vw fS)) (TJ (vw fT)) (TJ (vw fQ)) (T1 oL) (T1 oM) (T1 oA) (T1 oB) (T1 oC) (T1 oF) mso)) (C.gam Ψ)
  have h2 := Near.pos J (nn114 J I F) T F.2.2.2.2.2.2.2.2.2.2.2.2.2.2.2.2.2.2.1
  rw [dot_lin, dot_swB, swB_Gam, show (lin4 1 (lin4 1 (lin4 1 (msk (wI 2) (EL 2)) (-1) (msk wPP (lin4 0.5 (msk (wI 1) (EL 1)) 1 (TJ whf)))) 1 (msk wQQ (lin4 1 (trp (lin4 0.5 (TJ (vw fY)) 0.5 (swB (TJ (vw fY))))) (-0.5) (msk wS (mul4 (msk wB (mul4 (lin4 0.5 (TJ (vw fY)) 0.5 (swB (TJ (vw fY)))) (msk (wI 0) (EL 0)))) (lin4 0.5 (TJ (vw fY)) 0.5 (swB (TJ (vw fY))))))))) (-1) (lin4 1 (lin4 1 (crs (swR (lin4 1 (msk wS (lin4 2 (mul4 (lin4 1 (trp (crs (TJ (vw fX)))) (-0.5) (trp (crs (swR (TJ (vw fX)))))) (lin4 1 (trp (crs (TJ (vw fX)))) (-0.5) (trp (crs (swR (TJ (vw fX))))))) 1 (mul4 (TJ (vw fS)) (TJ (vw fS))))) (-0.5) (msk wS (lin4 1 (mul4 (trp (crs (swR (TJ (vw fX))))) (trp (crs (swR (TJ (vw fX)))))) 1 (mul4 (TJ (vw fT)) (TJ (vw fT)))))))) (-1) (swR (crs (swR (msk wS (lin4 1 (mul4 (trp (crs (swR (TJ (vw fX))))) (trp (crs (swR (TJ (vw fX)))))) 1 (mul4 (TJ (vw fT)) (TJ (vw fT))))))))) 1 (lin4 1 (msk wS (lin4 1 (mul4 (trp (TJ (vw fX))) (trp (TJ (vw fX)))) 1 (mul4 (TJ (vw fQ)) (TJ (vw fQ))))) 1 (lin4 1 (lin4 2 (lmul (T1 oL) (TJ (vw fX))) (-2) (lmul (T1 oM) (TJ (vw fX)))) 1 (lin4 1 (ot (gr (T1 oB))) (-1) (ot (gr (T1 oA)))))))) = lin4 1 (VV (TJ whf) (lin4 0.5 (TJ (vw fY)) 0.5 (swB (TJ (vw fY))))) (-1) (S2 (TJ (vw fX)) (TJ (vw fS)) (TJ (vw fT)) (TJ (vw fQ)) (T1 oL) (T1 oM) (T1 oA) (T1 oB)) from rfl, dot_lin, hv] at h2
  rw [dot2_lin, show (lin2 1 (T1 hind) (-1) (T1 fun a b => if a = b then ccw * al2 a else 0)) = fun p q => T1 hind p q - if p = q then ccw * al2 p.a else 0 by
    funext p q; rw [lin2, T1_diag fun a => ccw * al2 a]; ring] at h1
  --> h1 : -(181e-20 * 6000) ≤ 1 * dot2 (fun p q => T1 hind p q - if p = q then ccw * al2 (Ix.a p) else 0) (C.gam Ψ) + -1 * dot2 … (C.gam Ψ)
  change _ ≤ dot2 (fun p q => T1 hind p q - if p = q then ccw * al2 p.a else 0) (C.gam Ψ) + dot4 (Veff _ _ _ _ _ _) (C.Gam Ψ)
  --> ⊢ lowE + 22 * far - 12 * -18.5 ≤ dot2 (fun p q => T1 hind p q - …) (C.gam Ψ) + dot4 (Veff II … … … (TJ whf) …) (C.Gam Ψ)
  unfold lowE; /-> ⊢ -222 - 22 * far - 12 * mso - lowT - 373e-8 + 22 * far - 12 * -18.5 ≤ … -/ linarith
end Ni
end
end

-- Module Orb
def Orb.Facts : Prop :=
  (∀ «l» : ℕ, «l» < (20 : ℕ) → (∀ «n» : ℕ, «n» < (Numerics.«une» + (3 : ℕ)) → ((0 : ℝ) < (Numerics.«unm» «l» «n»)))) ∧
  (∀ «l» : ℕ, «l» < (20 : ℕ) → (∀ «m» : ℕ, «m» < (((2 : ℕ) * «l») + (1 : ℕ)) → ((Numerics.«usq» ((«l» * «l») + «m»)) = «l»))) ∧
  (∀ «x» : ℕ, «x» < (400 : ℕ) → (((Numerics.«usq» «x») < (20 : ℕ)) ∧ ((((Numerics.«usq» «x») * (Numerics.«usq» «x»)) ≤ «x») ∧ («x» ≤ (((Numerics.«usq» «x») * (Numerics.«usq» «x»)) + ((2 : ℕ) * (Numerics.«usq» «x»))))))) ∧
  True
section
noncomputable section
namespace Ni.Up
open QM QM.Harmonic Real Finset Numerics Filter Topology

theorem urz_pos : 0 < urz := by unfold urz; positivity
theorem ukn_ge (e : ℕ) : urz ≤ ukn e := by unfold ukn; /-> ⊢ urz ≤ urz + ↑(ukd e) / 1000000 -/ exact le_add_of_nonneg_right (by positivity)
theorem ukn_pos (e : ℕ) : 0 < ukn e := urz_pos.trans_le (ukn_ge e)
theorem ukn_min (e f : ℕ) : ukn (umn e f) = min (ukn e) (ukn f) := by
  unfold umn; split_ifs with h
  --> h : ukd e ≤ ukd f  ⊢ ukn e = min (ukn e) (ukn f)
  · rw [min_eq_left]; unfold ukn; /-> ⊢ urz + ↑(ukd e) / 1000000 ≤ urz + ↑(ukd f) / 1000000 -/ gcongr
  --> h : ¬ukd e ≤ ukd f  ⊢ ukn f = min (ukn e) (ukn f)
  · have := (not_le.1 h).le
    --> this : ukd f ≤ ukd e
    rw [min_eq_right]; unfold ukn; /-> ⊢ urz + ↑(ukd f) / 1000000 ≤ urz + ↑(ukd e) / 1000000 -/ gcongr
def ui (B r : ℝ) : ℝ := if urz < r ∧ r ≤ B then 1 else 0
theorem ui_mul (A B r : ℝ) : ui (min A B) r = ui A r * ui B r := by unfold ui; /-> ⊢ (if urz < r ∧ r ≤ min A B then 1 else 0) = (if urz < r ∧ r ≤ A then 1 else 0) * if urz < r ∧ r ≤ B then 1 else 0 -/ grind
def HI (x y : ℝ) (g : ℝ → ℝ) (v : ℝ) : Prop := IntervalIntegrable g volume x y ∧ ∫ r in x..y, g r = v
theorem mo_has {x y : ℝ} (hx : 0 < x) (hy : x ≤ y) (a b : ℕ) : HI x y (fun r => r ^ a / r ^ b) (umo x y a b) := by
  have p (r) (h : r ∈ Set.uIcc x y) : 0 < r := by rw [Set.uIcc_of_le hy] at h; /-> h : r ∈ Set.Icc x y -/ exact hx.trans_le h.1
  have i : IntervalIntegrable (fun r : ℝ => r ^ a / r ^ b) volume x y :=
    ContinuousOn.intervalIntegrable (ContinuousOn.div (by fun_prop) (by fun_prop) fun r h => (pow_pos (p r h) _).ne')
  refine ⟨i, ?_⟩
  --> ⊢ ∫ (r : ℝ) in x..y, (fun r => r ^ a / r ^ b) r = umo x y a b
  unfold umo; split_ifs with h
  --> h : a + 1 = b  ⊢ ∫ (r : ℝ) in x..y, (fun r => r ^ a / r ^ b) r = log y - log x
  · refine intervalIntegral.integral_eq_sub_of_hasDerivAt (fun r hr => ?_) i
    --> r : ℝ;  hr : r ∈ Set.uIcc x y  ⊢ HasDerivAt log (r ^ a / r ^ b) r
    have := p r hr
    --> this : 0 < r
    refine (hasDerivAt_log this.ne').congr_deriv ?_
    --> ⊢ r⁻¹ = r ^ a / r ^ b
    rw [← h, pow_succ]; /-> ⊢ r⁻¹ = r ^ a / (r ^ a * r) -/ field_simp
  --> h : ¬a + 1 = b
  --> ⊢ ∫ (r : ℝ) in x..y, (fun r => r ^ a / r ^ b) r = (y ^ (a + 1) / y ^ b - x ^ (a + 1) / x ^ b) / (↑a + 1 - ↑b)
  · rw [sub_div]
    --> ⊢ … = y ^ (a + 1) / y ^ b / (↑a + 1 - ↑b) - x ^ (a + 1) / x ^ b / (↑a + 1 - ↑b)
    refine intervalIntegral.integral_eq_sub_of_hasDerivAt (f := fun r : ℝ => r ^ (a + 1) / r ^ b / (a + 1 - b : ℝ)) (fun r hr => ?_) i
    --> r : ℝ;  hr : r ∈ Set.uIcc x y
    --> ⊢ HasDerivAt (fun r => r ^ (a + 1) / r ^ b / (↑a + 1 - ↑b)) (r ^ a / r ^ b) r
    have := p r hr
    --> this : 0 < r
    have n : (a + 1 - b : ℝ) ≠ 0 := sub_ne_zero.2 (by exact_mod_cast h)
    refine (((hasDerivAt_pow (a + 1) r).fun_div (hasDerivAt_pow b r) (by positivity)).div_const _).congr_deriv ?_
    --> ⊢ (↑(a + 1) * r ^ (a + 1 - 1) * r ^ b - r ^ (a + 1) * (↑b * r ^ (b - 1))) / (r ^ b) ^ 2 / (↑a + 1 - ↑b) = r ^ a / r ^ b
    have e : (b : ℝ) * r ^ (b - 1) = b * r ^ b / r := by
      cases b <;> simp [pow_succ]; /-> i : IntervalIntegrable (fun r => r ^ a / r ^ (n✝ + 1)) volume x y;  h : ¬a + 1 = n✝ + 1;  n : ↑a + 1 - ↑(n✝ + 1) ≠ 0  ⊢ (↑n✝ + 1) * r ^ n✝ = (↑n✝ + 1) * (r ^ n✝ * r) / r -/ field_simp
    rw [e, Nat.add_sub_cancel, pow_succ]; push_cast; /-> ⊢ ((↑a + 1) * r ^ a * r ^ b - r ^ a * r * (↑b * r ^ b / r)) / (r ^ b) ^ 2 / (↑a + 1 - ↑b) = r ^ a / r ^ b -/ field_simp
theorem HI.has {x y v : ℝ} {g : ℝ → ℝ} (h : HI x y g v) (c : x ≤ y) : Has volume (fun r => (if x < r ∧ r ≤ y then 1 else 0) * g r) v := by
  have e : (fun r => (if x < r ∧ r ≤ y then 1 else 0) * g r) = (Set.Ioc x y).indicator g := by ext r; /-> r : ℝ  ⊢ (if x < r ∧ r ≤ y then 1 else 0) * g r = (Set.Ioc x y).indicator g r -/ simp [Set.indicator]
  rw [e]; /-> ⊢ Has volume ((Set.Ioc x y).indicator g) v -/ exact ⟨h.1.1.integrable_indicator measurableSet_Ioc, by rw [integral_indicator measurableSet_Ioc, ← intervalIntegral.integral_of_le c, h.2]⟩
theorem ui_has (e a b : ℕ) : Has volume (fun r => ui (ukn e) r * (r ^ a / r ^ b)) (umo urz (ukn e) a b) := (mo_has urz_pos (ukn_ge e) a b).has (ukn_ge e)
theorem ui_pow {B : ℝ} (h : urz ≤ B) (n : ℕ) : Has volume (fun r => ui B r * r ^ n) ((B ^ (n + 1) - urz ^ (n + 1)) / (n + 1)) :=
  HI.has ⟨Continuous.intervalIntegrable (by fun_prop) _ _, integral_pow n⟩ h
theorem tt_has (K e a f b : ℕ) : Has volume (fun p : ℝ × ℝ => if p.2 ≤ p.1 then (ui (ukn e) p.1 * (p.1 ^ a / p.1 ^ (K + 1))) * (ui (ukn f) p.2 * p.2 ^ (b + K)) else 0) (utt K e a f b) := by
  have i : Integrable (fun p : ℝ × ℝ => if p.2 ≤ p.1 then (ui (ukn e) p.1 * (p.1 ^ a / p.1 ^ (K + 1))) * (ui (ukn f) p.2 * p.2 ^ (b + K)) else 0) (volume.prod volume) := by
    refine (((ui_has e a (K + 1)).1.mul_prod (ui_pow (ukn_ge f) (b + K)).1).indicator (measurableSet_le measurable_snd measurable_fst)).congr (.of_forall fun p => ?_)
    --> p : ℝ × ℝ
    --> ⊢ {a | a.2 ≤ a.1}.indicator (fun z => ui (ukn e) z.1 * (z.1 ^ a / z.1 ^ (K + 1)) * (ui (ukn f) z.2 * z.2 ^ (b + K))) p = … p
    simp [Set.indicator]
  refine ⟨i, ?_⟩
  --> ⊢ ∫ (x : ℝ × ℝ), … x = utt K e a f b
  rw [Measure.volume_eq_prod, integral_prod _ i]
  --> ⊢ (∫ (x : ℝ) (y : ℝ), if (x, y).2 ≤ (x, y).1 then ui (ukn e) (x, y).1 * ((x, y).1 ^ a / (x, y).1 ^ (K + 1)) * (ui (ukn f) (x, y).2 * (x, y).2 ^ (b + K)) else 0) = utt K e a f b
  have le : ukn (umn e f) ≤ ukn e := by rw [ukn_min]; /-> ⊢ min (ukn e) (ukn f) ≤ ukn e -/ exact min_le_left _ _
  refine (((((ui_has (umn e f) (a + (b + K + 1)) (K + 1)).add (((mo_has (ukn_pos _) le a (K + 1)).has le).mul (ukn (umn e f) ^ (b + K + 1)))).sub
    ((ui_has e a (K + 1)).mul (urz ^ (b + K + 1)))).mul ((b : ℝ) + K + 1)⁻¹).congr (fun r => ?_) (by unfold utt; ring)).2
  --> r : ℝ
  --> ⊢ (↑b + ↑K + 1)⁻¹ * (ui (ukn (umn e f)) r * (r ^ (a + (b + K + 1)) / r ^ (K + 1)) + ukn (umn e f) ^ (b + K + 1) * ((if ukn (umn e f) < r ∧ r ≤ ukn e then 1 else 0) * (r ^ a / r ^ (K + 1))) - urz ^ (b + K + 1) * (ui (ukn e) r * (r ^ a / r ^ (K + 1)))) = ∫ (y : ℝ), if (r, y).2 ≤ (r, y).1 then ui (ukn e) (r, y).1 * ((r, y).1 ^ a / (r, y).1 ^ (K + 1)) * (ui (ukn f) (r, y).2 * (r, y).2 ^ (b + K)) else 0
  have g := ukn_ge (umn e f)
  --> g : urz ≤ ukn (umn e f)
  by_cases h : urz < r ∧ r ≤ ukn e
  --> h : urz < r ∧ r ≤ ukn e
  · rw [(((ui_pow (le_min h.1.le (ukn_ge f)) (b + K)).mul (ui (ukn e) r * (r ^ a / r ^ (K + 1)))).congr (g := fun s => if (r, s).2 ≤ (r, s).1 then (ui (ukn e) (r, s).1 * ((r, s).1 ^ a / (r, s).1 ^ (K + 1))) * (ui (ukn f) (r, s).2 * (r, s).2 ^ (b + K)) else 0) (fun s => by
      --> s : ℝ
      --> ⊢ ui (ukn e) r * (r ^ a / r ^ (K + 1)) * (ui (min r (ukn f)) s * s ^ (b + K)) = if (r, s).2 ≤ (r, s).1 then ui (ukn e) (r, s).1 * ((r, s).1 ^ a / (r, s).1 ^ (K + 1)) * (ui (ukn f) (r, s).2 * (r, s).2 ^ (b + K)) else 0
      by_cases c : s ≤ r <;> simp [ui, c]) rfl).2]
    --> ⊢ … = ui (ukn e) r * (r ^ a / r ^ (K + 1)) * ((min r (ukn f) ^ (b + K + 1) - urz ^ (b + K + 1)) / (↑(b + K) + 1))
    by_cases c : r ≤ ukn f
    --> c : r ≤ ukn f
    · have d : r ≤ ukn (umn e f) := by rw [ukn_min]; /-> ⊢ r ≤ min (ukn e) (ukn f) -/ exact le_min h.2 c
      simp only [ui, h.1, h.2, d, not_lt.2 d, min_eq_left c, and_self, if_true, false_and, if_false]; push_cast; /-> ⊢ (↑b + ↑K + 1)⁻¹ * (1 * … + ukn (umn e f) ^ (b + K + 1) * (0 * (r ^ a / r ^ (K + 1))) - urz ^ (b + K + 1) * (1 * (r ^ a / r ^ (K + 1)))) = 1 * (r ^ a / r ^ (K + 1)) * ((r ^ (b + K + 1) - urz ^ (b + K + 1)) / (↑b + ↑K + 1)) -/ ring
    --> c : ¬r ≤ ukn f
    · have c := not_le.1 c
      --> c : ukn f < r
      simp only [ukn_min, min_eq_right (c.le.trans h.2), ui, h.1, h.2, c, not_le.2 c, min_eq_right c.le, and_self, if_true, and_false, if_false]; push_cast; /-> ⊢ (↑b + ↑K + 1)⁻¹ * (0 * … + ukn f ^ (b + K + 1) * (1 * (r ^ a / r ^ (K + 1))) - urz ^ (b + K + 1) * (1 * (r ^ a / r ^ (K + 1)))) = 1 * (r ^ a / r ^ (K + 1)) * ((ukn f ^ (b + K + 1) - urz ^ (b + K + 1)) / (↑b + ↑K + 1)) -/ ring
  --> h : ¬(urz < r ∧ r ≤ ukn e)
  · have h1 : ¬(urz < r ∧ r ≤ ukn (umn e f)) := by grind
    have h2 : ¬(ukn (umn e f) < r ∧ r ≤ ukn e) := by grind
    simp [ui, h, h1, h2]
theorem has_swap {f : ℝ × ℝ → ℝ} {v : ℝ} (h : Has volume f v) : Has volume (fun p : ℝ × ℝ => f p.swap) v :=
  ⟨Integrable.swap h.1, (integral_prod_swap f).trans h.2⟩
def HV (K : ℕ) (ρ σ : ℝ → ℝ) (v : ℝ) : Prop := Has volume (fun p : ℝ × ℝ => ρ p.1 * σ p.2 * vV K p.1 p.2) v
theorem kk_has (K e a f b : ℕ) : HV K (fun r => ui (ukn e) r * r ^ a) (fun r => ui (ukn f) r * r ^ b) (ukk K f b e a) := by
  refine ((tt_has K e a f b).add (has_swap (tt_has K f b e a))).ae ?_ rfl
  --> ⊢ ∀ᵐ (x : ℝ × ℝ), ((if x.2 ≤ x.1 then ui (ukn e) x.1 * (x.1 ^ a / x.1 ^ (K + 1)) * (ui (ukn f) x.2 * x.2 ^ (b + K)) else 0) + if x.swap.2 ≤ x.swap.1 then ui (ukn f) x.swap.1 * (x.swap.1 ^ b / x.swap.1 ^ (K + 1)) * (ui (ukn e) x.swap.2 * x.swap.2 ^ (a + K)) else 0) = (fun r => ui (ukn e) r * r ^ a) x.1 * (fun r => ui (ukn f) r * r ^ b) x.2 * vV K x.1 x.2
  have : ∀ᵐ p : ℝ × ℝ, p.2 ≠ p.1 := (Measure.ae_prod_iff_ae_ae (measurableSet_eq_fun measurable_snd measurable_fst).compl).2 (.of_forall fun x => volume.ae_ne x)
  filter_upwards [this] with ⟨r, s⟩ h
  --> r s : ℝ;  h : (r, s).2 ≠ (r, s).1
  --> ⊢ ((if (r, s).2 ≤ (r, s).1 then ui (ukn e) (r, s).1 * ((r, s).1 ^ a / (r, s).1 ^ (K + 1)) * (ui (ukn f) (r, s).2 * (r, s).2 ^ (b + K)) else 0) + if (r, s).swap.2 ≤ (r, s).swap.1 then ui (ukn f) (r, s).swap.1 * ((r, s).swap.1 ^ b / (r, s).swap.1 ^ (K + 1)) * (ui (ukn e) (r, s).swap.2 * (r, s).swap.2 ^ (a + K)) else 0) = ui (ukn e) (r, s).1 * (r, s).1 ^ a * (ui (ukn f) (r, s).2 * (r, s).2 ^ b) * vV K (r, s).1 (r, s).2
  rcases lt_or_gt_of_ne (show s ≠ r from h) with c | c
  --> c : s < r
  · simp only [Prod.swap, vV, c.le, not_le.2 c, if_true, if_false, min_eq_right c.le, max_eq_left c.le]; /-> ⊢ ui (ukn e) r * (r ^ a / r ^ (K + 1)) * (ui (ukn f) s * s ^ (b + K)) + 0 = ui (ukn e) r * r ^ a * (ui (ukn f) s * s ^ b) * (s ^ K / r ^ (K + 1)) -/ ring
  --> c : r < s
  · simp only [Prod.swap, vV, c.le, not_le.2 c, if_true, if_false, min_eq_left c.le, max_eq_right c.le]; /-> ⊢ 0 + ui (ukn f) s * (s ^ b / s ^ (K + 1)) * (ui (ukn e) r * r ^ (a + K)) = ui (ukn e) r * r ^ a * (ui (ukn f) s * s ^ b) * (r ^ K / s ^ (K + 1)) -/ ring
variable {K : ℕ} {ρ σ : ℝ → ℝ}
theorem HV.symm {v : ℝ} (h : HV K ρ σ v) : HV K σ ρ v :=
  (has_swap h).congr (fun p => by simp only [Prod.swap, vV, min_comm p.2, max_comm p.2]; ring) rfl
theorem HV.sum {ρ : ℕ → ℝ → ℝ} {v : ℕ → ℝ} (s : Finset ℕ) (h : ∀ i, HV K (ρ i) σ (v i)) : HV K (fun r => ∑ i ∈ s, ρ i r) σ (∑ i ∈ s, v i) :=
  (Has.sum s fun i _ => h i).congr (fun p => by simp only [sum_mul]) rfl
theorem HV.mul {v : ℝ} (h : HV K ρ σ v) (c : ℝ) : HV K (fun r => c * ρ r) σ (c * v) := (Has.mul h c).congr (fun p => by ring) rfl
theorem HV.congr {v : ℝ} {τ : ℝ → ℝ} (h : HV K ρ σ v) (e : ∀ r, τ r = ρ r) : HV K τ σ v := by rwa [funext e]

def pu (t e : ℕ) (r : ℝ) : ℝ := ∑ i ∈ range 7, upc e i * ((i : ℝ) - 1) ^ t * (ui (ukn e) r * r ^ i)
def cu (t p : ℕ) (r : ℝ) : ℝ := ∑ e ∈ range unp, ucd p e * pu t e r
def ru (t : ℕ) (v : ℕ → ℝ) (r : ℝ) : ℝ := ∑ p ∈ range unr, v p * cu t p r
def V2 (u v : ℕ → ℝ) (f : ℕ → ℕ → ℝ) : ℝ := ∑ p ∈ range unr, u p * ∑ q ∈ range unr, v q * f p q
def R4 (K : ℕ) (u v w z : ℕ → ℝ) : ℝ := V2 u v fun p q => V2 w z fun r s => uri K q s p r
theorem V2_comm (u v : ℕ → ℝ) (f : ℕ → ℕ → ℝ) : V2 u v f = V2 v u fun q p => f p q := by
  simp only [V2, mul_sum]; rw [sum_comm]; /-> ⊢ ∑ y ∈ range unr, ∑ x ∈ range unr, u x * (v y * f x y) = ∑ x ∈ range unr, ∑ i ∈ range unr, v x * (u i * f i x) -/ simp only [mul_left_comm]
theorem pu_mul (e f : ℕ) (r : ℝ) : pu 0 e r * pu 0 f r = ∑ k ∈ range 13, upp e f k * (ui (ukn (umn e f)) r * r ^ k) := by
  rw [ukn_min, ui_mul]; simp [pu, upp, sum_range_succ]; ring
theorem cu_mul (p q : ℕ) (r : ℝ) : cu 0 p r * cu 0 q r = ∑ g ∈ range unp, ∑ k ∈ range 13, uden p q g k * (ui (ukn g) r * r ^ k) := by
  rw [cu, cu, sum_mul_sum]; symm
  --> ⊢ … = ∑ i ∈ range unp, ∑ j ∈ range unp, ucd p i * pu 0 i r * (ucd q j * pu 0 j r)
  simp only [uden, sum_mul, ite_mul, zero_mul, sum_comm (s := range 13) (t := range unp), sum_ite_irrel, sum_const_zero]
  --> ⊢ (∑ x ∈ range unp, ∑ x_1 ∈ range unp, ∑ x_2 ∈ range unp, if umn x_1 x_2 = x then ∑ x_3 ∈ range 13, ucd p x_1 * ucd q x_2 * upp x_1 x_2 x_3 * (ui (ukn x) r * r ^ x_3) else 0) = …
  rw [sum_comm]; refine sum_congr rfl fun e he => ?_
  --> e : ℕ;  he : e ∈ range unp
  --> ⊢ (∑ x ∈ range unp, ∑ x_1 ∈ range unp, if umn e x_1 = x then ∑ x_2 ∈ range 13, ucd p e * ucd q x_1 * upp e x_1 x_2 * (ui (ukn x) r * r ^ x_2) else 0) = ∑ j ∈ range unp, ucd p e * pu 0 e r * (ucd q j * pu 0 j r)
  rw [sum_comm]; refine sum_congr rfl fun f hf => ?_
  --> f : ℕ;  hf : f ∈ range unp
  --> ⊢ (∑ x ∈ range unp, if umn e f = x then ∑ x_1 ∈ range 13, ucd p e * ucd q f * upp e f x_1 * (ui (ukn x) r * r ^ x_1) else 0) = ucd p e * pu 0 e r * (ucd q f * pu 0 f r)
  rw [sum_ite_eq, if_pos (by unfold umn; split_ifs <;> assumption), mul_mul_mul_comm, pu_mul, mul_sum]
  --> ⊢ ∑ x ∈ range 13, ucd p e * ucd q f * upp e f x * (ui (ukn (umn e f)) r * r ^ x) = ∑ i ∈ range 13, ucd p e * ucd q f * (upp e f i * (ui (ukn (umn e f)) r * r ^ i))
  simp only [mul_assoc]
theorem uri_has (K p q r s : ℕ) : HV K (fun x => cu 0 p x * cu 0 q x) (fun x => cu 0 r x * cu 0 s x) (uri K q s p r) := by
  have k (p q r s) (h : q ≤ p ∧ s ≤ r ∧ r ≤ p) : HV K (fun x => cu 0 p x * cu 0 q x) (fun x => cu 0 r x * cu 0 s x) (urt K p q r s) := by
    simp only [urt, upot, h.1, h.2.1, h.2.2, and_self, if_true, cu_mul]
    --> ⊢ HV K (fun x => ∑ g ∈ range unp, ∑ k ∈ range 13, uden p q g k * (ui (ukn g) x * x ^ k)) (fun x => ∑ g ∈ range unp, ∑ k ∈ range 13, uden r s g k * (ui (ukn g) x * x ^ k)) (∑ x ∈ range unp, ∑ x_1 ∈ range 13, uden r s x x_1 * ∑ e ∈ range unp, ∑ a ∈ range 13, uden p q e a * ukk K x x_1 e a)
    exact (HV.sum _ fun f => HV.sum _ fun b => (HV.sum _ fun e => HV.sum _ fun a => (kk_has K e a f b).mul _).symm.mul _).symm
  have e (p q x) : cu 0 (max p q) x * cu 0 (min p q) x = cu 0 p x * cu 0 q x := by
    rcases le_total p q with h | h <;> simp [h, mul_comm]
  unfold uri; split_ifs with h
  --> h : max r s ≤ max p q
  --> ⊢ HV K (fun x => cu 0 p x * cu 0 q x) (fun x => cu 0 r x * cu 0 s x) (urt K (max p q) (min p q) (max r s) (min r s))
  · simpa only [e] using k _ (min p q) _ (min r s) ⟨min_le_max, min_le_max, h⟩
  --> h : ¬max r s ≤ max p q
  --> ⊢ HV K (fun x => cu 0 p x * cu 0 q x) (fun x => cu 0 r x * cu 0 s x) (urt K (max r s) (min r s) (max p q) (min p q))
  · simpa only [e] using (k _ (min r s) _ (min p q) ⟨min_le_max, min_le_max, (not_le.1 h).le⟩).symm
theorem ru_mul (u v : ℕ → ℝ) (x : ℝ) : ru 0 u x * ru 0 v x = V2 u v fun p q => cu 0 p x * cu 0 q x := by
  rw [ru, ru, sum_mul_sum, V2]; simp only [mul_sum]; /-> ⊢ ∑ i ∈ range unr, ∑ j ∈ range unr, u i * cu 0 i x * (v j * cu 0 j x) = ∑ x_1 ∈ range unr, ∑ i ∈ range unr, u x_1 * (v i * (cu 0 x_1 x * cu 0 i x)) -/ exact sum_congr rfl fun _ _ => sum_congr rfl fun _ _ => by ring
theorem R4_has (K : ℕ) (u v w z : ℕ → ℝ) : HV K (fun x => ru 0 u x * ru 0 v x) (fun x => ru 0 w x * ru 0 z x) (R4 K u v w z) := by
  simp only [ru_mul, R4, V2]
  --> ⊢ HV K (fun x => ∑ x_1 ∈ range unr, u x_1 * ∑ x_2 ∈ range unr, v x_2 * (cu 0 x_1 x * cu 0 x_2 x)) (fun x => ∑ x_1 ∈ range unr, w x_1 * ∑ x_2 ∈ range unr, z x_2 * (cu 0 x_1 x * cu 0 x_2 x)) (∑ x ∈ range unr, u x * ∑ x_1 ∈ range unr, v x_1 * ∑ x_2 ∈ range unr, w x_2 * ∑ x_3 ∈ range unr, z x_3 * uri K x_1 x_3 x x_2)
  exact HV.sum _ fun p => (HV.sum _ fun q => (HV.sum _ fun r => (HV.sum _ fun s => (uri_has K p q r s).symm.mul _).mul _).symm.mul _).mul _
theorem ru_zero (t : ℕ) (v : ℕ → ℝ) {r : ℝ} (h : r ≤ 0) : ru t v r = 0 := by
  simp [ru, cu, pu, ui, not_lt.2 (h.trans urz_pos.le)]
def RR (v : ℕ → ℝ) (r : ℝ) : ℝ := ru 0 v r / r
theorem RR_mul (u v : ℕ → ℝ) (r : ℝ) : r ^ 2 * (RR u r * RR v r) = ru 0 u r * ru 0 v r := by
  by_cases h : r = 0
  --> h : r = 0
  · simp [h, ru_zero]
  --> h : ¬r = 0
  · unfold RR; /-> ⊢ r ^ 2 * (ru 0 u r / r * (ru 0 v r / r)) = ru 0 u r * ru 0 v r -/ field_simp
theorem int_Ioi {f : ℝ → ℝ} (h : ∀ r ≤ 0, f r = 0) : ∫ r in Set.Ioi 0, f r = ∫ r, f r :=
  setIntegral_eq_integral_of_forall_compl_eq_zero fun r hr => h r (not_lt.1 hr)
theorem Rad_eq (K : ℕ) (u v w z : ℕ → ℝ) : Rad (vV K) (fun r => r ^ 2 * (RR u r * RR v r)) (fun r => r ^ 2 * (RR w r * RR z r)) = R4 K u v w z := by
  have h := R4_has K u v w z
  --> h : HV K (fun x => ru 0 u x * ru 0 v x) (fun x => ru 0 w x * ru 0 z x) (R4 K u v w z)
  simp only [RR_mul, Rad]
  --> ⊢ ∫ (r : ℝ) in Set.Ioi 0, ru 0 u r * ru 0 v r * ∫ (s : ℝ) in Set.Ioi 0, ru 0 w s * ru 0 z s * vV K r s = R4 K u v w z
  rw [← h.2, Measure.volume_eq_prod, integral_prod _ h.1, int_Ioi fun r hr => by simp [ru_zero _ _ hr]]
  --> ⊢ ∫ (r : ℝ), … = ∫ (x : ℝ) (y : ℝ), (fun x => ru 0 u x * ru 0 v x) (x, y).1 * (fun x => ru 0 w x * ru 0 z x) (x, y).2 * vV K (x, y).1 (x, y).2
  congr 1; ext r
  --> r : ℝ
  --> ⊢ … = ∫ (y : ℝ), (fun x => ru 0 u x * ru 0 v x) (r, y).1 * (fun x => ru 0 w x * ru 0 z x) (r, y).2 * vV K (r, y).1 (r, y).2
  rw [int_Ioi fun r hr => by simp [ru_zero _ _ hr], ← integral_const_mul]; /-> ⊢ ∫ (a : ℝ), ru 0 u r * ru 0 v r * (ru 0 w a * ru 0 z a * vV K r a) = … -/ simp only [mul_assoc]
theorem mm_has (t b : ℕ) (u v : ℕ → ℝ) : Has volume (fun r => ru t u r * ru t v r / r ^ b) (V2 u v (umm t b)) := by
  have k (n : ℕ) (c d : ℕ → ℝ) (f g : ℕ → ℝ → ℝ) (w : ℕ → ℕ → ℝ) (h : ∀ i j, Has volume (fun r => f i r * g j r / r ^ b) (w i j)) :
      Has volume (fun r => (∑ i ∈ range n, c i * f i r) * (∑ j ∈ range n, d j * g j r) / r ^ b) (∑ i ∈ range n, c i * ∑ j ∈ range n, d j * w i j) := by
    refine (Has.sum (range n) fun i _ => (Has.sum (range n) fun j _ => (h i j).mul (d j)).mul (c i)).congr (fun r => ?_) rfl
    --> r : ℝ  ⊢ ∑ i ∈ range n, c i * ∑ i_1 ∈ range n, d i_1 * (f i r * g i_1 r / r ^ b) = …
    rw [sum_mul_sum]; simp only [mul_sum, sum_div]; /-> ⊢ ∑ x ∈ range n, ∑ i ∈ range n, c x * (d i * (f x r * g i r / r ^ b)) = ∑ x ∈ range n, ∑ i ∈ range n, c x * f x r * (d i * g i r) / r ^ b -/ exact sum_congr rfl fun _ _ => sum_congr rfl fun _ _ => by ring
  refine k _ _ _ _ _ _ fun p q => k _ _ _ _ _ _ fun e f => k 7 _ _ (fun i r => ui (ukn e) r * r ^ i) (fun i r => ui (ukn f) r * r ^ i) _ fun i j => ?_
  --> p q e f i j : ℕ
  --> ⊢ Has volume (fun r => ui (ukn e) r * r ^ i * (ui (ukn f) r * r ^ j) / r ^ b) (umo urz (ukn (umn e f)) (i + j) b)
  exact (ui_has _ _ _).congr (fun r => by rw [ukn_min, ui_mul]; ring) rfl
theorem pu_eq (e : ℕ) (r : ℝ) : pu 0 e r = max (r - urz) 0 * max (ukn e - r) 0 ^ 5 := by
  by_cases h : urz < r
  --> h : urz < r
  · by_cases c : r ≤ ukn e
    --> c : r ≤ ukn e
    · simp [pu, ui, h, c, h.le, sum_range_succ, upc, ubi]; /-> ⊢ -(urz * ukn e ^ 5) + (ukn e ^ 5 + urz * (5 * ukn e ^ 4)) * r + (-(5 * ukn e ^ 4) - urz * (10 * ukn e ^ 3)) * r ^ 2 + (10 * ukn e ^ 3 + urz * (10 * ukn e ^ 2)) * r ^ 3 + (-(10 * ukn e ^ 2) - urz * (5 * ukn e)) * r ^ 4 + (5 * ukn e + urz) * r ^ 5 + -r ^ 6 = (r - urz) * (ukn e - r) ^ 5 -/ ring
    --> c : ¬r ≤ ukn e
    · simp [pu, ui, c, (not_le.1 c).le]
  --> h : ¬urz < r
  · simp [pu, ui, h, not_lt.1 h]
variable {l m k n : ℕ}
theorem Y_smul (h : m ≤ 2 * l) (t : ℝ) (x : Space) : Y l m (t • x) = t ^ l * Y l m x := solidHarmonic_smul (zm_mem.2 h) t x
theorem trial_ru (v : ℕ → ℝ) (n : ℕ) : Trial fun x : Space => ru 0 v ‖x‖ * ‖x‖⁻¹ ^ n := by
  have k (e) : Trial fun x : Space => pu 0 e ‖x‖ * ‖x‖⁻¹ ^ n := by
    have a : Trial fun x : Space => exp (min (ukn e - ‖x‖) 0) := Trial.exp (a := 1) (by fun_prop) one_pos (ukn e) fun x => by simp
    have b : Tempered fun x : Space => (max ‖x‖ urz)⁻¹ := Tempered.inv (by fun_prop) urz_pos fun x => le_max_right _ _
    have c : Tempered fun x : Space => pu 0 e ‖x‖ := by simp only [pu_eq]; /-> ⊢ Tempered fun x => max (‖x‖ - urz) 0 * max (ukn e - ‖x‖) 0 ^ 5 -/ fun_prop
    convert (a.mul_tempered c).mul_tempered (b.pow n) using 2 with x
    --> x : Space  ⊢ pu 0 e ‖x‖ * ‖x‖⁻¹ ^ n = rexp (min (ukn e - ‖x‖) 0) * pu 0 e ‖x‖ * (max ‖x‖ urz)⁻¹ ^ n
    rcases le_total ‖x‖ urz with h | h
    --> h : ‖x‖ ≤ urz
    · simp [pu_eq, h]
    --> h : urz ≤ ‖x‖
    rcases le_total (ukn e) ‖x‖ with g | g
    --> g : ukn e ≤ ‖x‖
    · simp [pu_eq, g]
    --> g : ‖x‖ ≤ ukn e
    · simp [h, g]
  simp only [ru, cu, sum_mul, mul_assoc]
  --> ⊢ Trial fun x => ∑ x_1 ∈ range unr, v x_1 * ∑ x_2 ∈ range unp, ucd x_1 x_2 * (pu 0 x_2 ‖x‖ * ‖x‖⁻¹ ^ n)
  exact Trial.sum _ fun p _ => (Trial.sum _ fun e _ => (k e).tempered_mul (by fun_prop)).tempered_mul (by fun_prop)
theorem orb_eq (h : m ≤ 2 * l) (v : ℕ → ℝ) : orb (RR v) l m = fun x => ru 0 v ‖x‖ * ‖x‖⁻¹ ^ (l + 1) * Y l m x := by
  ext x; rw [orb, hat, Y_smul h, RR]; /-> x : Space  ⊢ ru 0 v ‖x‖ / ‖x‖ * (‖x‖⁻¹ ^ l * Y l m x) = ru 0 v ‖x‖ * ‖x‖⁻¹ ^ (l + 1) * Y l m x -/ ring
theorem trial_orb (h : m ≤ 2 * l) (v : ℕ → ℝ) : Trial (orb (RR v) l m) := by
  rw [orb_eq h]; /-> ⊢ Trial fun x => ru 0 v ‖x‖ * ‖x‖⁻¹ ^ (l + 1) * Y l m x -/ exact (trial_ru v _).mul_tempered (tempered_solidHarmonic _ _)
theorem rapid_RR (v : ℕ → ℝ) : Rapid fun x : Space => RR v ‖x‖ := by
  simpa [RR, div_eq_mul_inv] using (trial_ru v 1).rapid
theorem ru_der : ∀ᵐ r : ℝ, r ≠ 0 → ∀ v, HasDerivAt (ru 0 v) ((ru 1 v r + ru 0 v r) / r) r := by
  filter_upwards [ae_all_iff.2 fun e : ℕ => volume.ae_ne (ukn e), volume.ae_ne urz] with r h1 h2 h0 v
  --> r : ℝ;  h1 : ∀ (i : ℕ), r ≠ ukn i;  h2 : r ≠ urz;  h0 : r ≠ 0;  v : ℕ → ℝ
  have k (e) : HasDerivAt (pu 0 e) ((pu 1 e r + pu 0 e r) / r) r := by
    have z (b : ℝ) (h : r ≠ b) : ∀ᶠ s in 𝓝 r, (s ≤ b ↔ r ≤ b) := by
      rcases lt_or_gt_of_ne h with c | c
      --> c : r < b
      · filter_upwards [gt_mem_nhds c] with s hs; /-> s : ℝ;  hs : s < b -/ grind
      --> c : b < r
      · filter_upwards [lt_mem_nhds c] with s hs; /-> s : ℝ;  hs : b < s -/ grind
    have d : HasDerivAt (ui (ukn e)) 0 r := (hasDerivAt_const r (ui (ukn e) r)).congr_of_eventuallyEq (by
      --> ⊢ ui (ukn e) =ᶠ[𝓝 r] fun x => ui (ukn e) r
      filter_upwards [z _ (h1 e), z _ h2] with s a b; /-> s : ℝ;  a : s ≤ ukn e ↔ r ≤ ukn e;  b : s ≤ urz ↔ r ≤ urz  ⊢ ui (ukn e) s = ui (ukn e) r -/ simp only [ui, ← not_le, a, b])
    refine (HasDerivAt.fun_sum fun i _ => (d.fun_mul (hasDerivAt_pow i r)).const_mul _).congr_deriv ?_
    --> ⊢ ∑ i ∈ range 7, upc e i * (↑i - 1) ^ 0 * (0 * r ^ i + ui (ukn e) r * (↑i * r ^ (i - 1))) = (pu 1 e r + pu 0 e r) / r
    simp [pu, sum_range_succ]; field_simp; /-> ⊢ ui (ukn e) r * r * (upc e 1 + upc e 2 * 2 * r + r ^ 2 * upc e 3 * 3 + r ^ 3 * upc e 4 * 4 + r ^ 4 * upc e 5 * 5 + r ^ 5 * upc e 6 * 6) = ui (ukn e) r * (-upc e 0 + upc e 2 * r ^ 2 * (2 - 1) + r ^ 3 * upc e 3 * (3 - 1) + r ^ 4 * upc e 4 * (4 - 1) + r ^ 5 * upc e 5 * (5 - 1) + r ^ 6 * upc e 6 * (6 - 1) + (upc e 0 + upc e 1 * r + upc e 2 * r ^ 2 + r ^ 3 * upc e 3 + r ^ 4 * upc e 4 + r ^ 5 * upc e 5 + r ^ 6 * upc e 6)) -/ ring
  refine (HasDerivAt.fun_sum fun p _ => (HasDerivAt.fun_sum fun e _ => (k e).const_mul _).const_mul _).congr_deriv ?_
  --> ⊢ ∑ i ∈ range unr, v i * ∑ i_1 ∈ range unp, ucd i i_1 * ((pu 1 i_1 r + pu 0 i_1 r) / r) = (ru 1 v r + ru 0 v r) / r
  simp only [ru, cu, ← mul_div_assoc, ← sum_div, mul_add, sum_add_distrib]
theorem pd_orb (h : m ≤ 2 * l) (v : ℕ → ℝ) {r : ℝ} (hr : 0 < r) (d : HasDerivAt (ru 0 v) ((ru 1 v r + ru 0 v r) / r) r) {ω : Space} (hω : ‖ω‖ = 1) (j : Fin 3) :
    pd (unit j) (orb (RR v) l m) (r • ω) = ((ru 1 v r - l * ru 0 v r) * ω j * Y l m ω + ru 0 v r * pd (unit j) (Y l m) ω) / r ^ 2 := by
  have e := norm_rs hr hω
  --> e : ‖r • ω‖ = r
  have ne : r • ω ≠ 0 := by rw [← norm_pos_iff, e]; /-> ⊢ 0 < r -/ exact hr
  have dn : DifferentiableAt ℝ (fun x : Space => ‖x‖) (r • ω) := differentiableAt_id.norm ℝ ne
  have d2 := d.fun_mul ((hasDerivAt_inv hr.ne').fun_pow (l + 1))
  --> d2 : HasDerivAt (fun i => ru 0 v i * i⁻¹ ^ (l + 1)) ((ru 1 v r + ru 0 v r) / r * r⁻¹ ^ (l + 1) + ru 0 v r * (↑(l + 1) * r⁻¹ ^ (l + 1 - 1) * -(r ^ 2)⁻¹)) r
  have d3 : HasDerivAt (fun r => ru 0 v r * r⁻¹ ^ (l + 1)) ((ru 1 v r - l * ru 0 v r) / r ^ 2 / r ^ l) ‖r • ω‖ := by
    rw [e]; refine d2.congr_deriv ?_
    --> ⊢ (ru 1 v r + ru 0 v r) / r * r⁻¹ ^ (l + 1) + ru 0 v r * (↑(l + 1) * r⁻¹ ^ (l + 1 - 1) * -(r ^ 2)⁻¹) = (ru 1 v r - ↑l * ru 0 v r) / r ^ 2 / r ^ l
    simp only [Nat.add_sub_cancel, inv_pow, pow_succ]; push_cast; field_simp; /-> ⊢ ru 1 v r + ru 0 v r + -(ru 0 v r * (↑l + 1)) = ru 1 v r - ru 0 v r * ↑l -/ ring
  have pn := pd_norm j ne
  --> pn : pd (unit j) (fun y => ‖y - 0‖) (r • ω) = ((r • ω).ofLp j - WithLp.ofLp 0 j) / ‖r • ω - 0‖
  simp only [sub_zero] at pn
  --> pn : pd (unit j) (fun y => ‖y‖) (r • ω) = ((r • ω).ofLp j - WithLp.ofLp 0 j) / ‖r • ω‖
  rw [orb_eq h, pd_mul (f := fun x : Space => ru 0 v ‖x‖ * ‖x‖⁻¹ ^ (l + 1)) (d3.differentiableAt.comp _ dn) ((Y_harm h).diff _),
    pd_comp (f := fun x : Space => ‖x‖) d3 dn, pn, e, Y_smul h, ((Y_harm h).der (unit j)).sc r hr, zpow_sub_one₀ hr.ne']
  --> ⊢ (ru 1 v r - ↑l * ru 0 v r) / r ^ 2 / r ^ l * (((r • ω).ofLp j - WithLp.ofLp 0 j) / r) * (r ^ l * Y l m ω) + ru 0 v r * r⁻¹ ^ (l + 1) * (r ^ ↑l * r⁻¹ * pd (unit j) (Y l m) ω) = …
  simp [pow_succ]; /-> ⊢ (ru 1 v r - ↑l * ru 0 v r) / (r * r) / r ^ l * (r * ω.ofLp j / r) * (r ^ l * Y l m ω) + ru 0 v r * ((r ^ l)⁻¹ * r⁻¹) * (r ^ l * r⁻¹ * pd (unit j) (Y l m) ω) = … / (r * r) -/ field_simp
theorem orb_dot (h : m ≤ 2 * l) (h' : n ≤ 2 * k) (u v : ℕ → ℝ) :
    ∫ x, orb (RR u) l m x * orb (RR v) k n x = if l = k ∧ m = n then V2 u v (umm 0 0) else 0 := by
  have a := trial_orb h u; have b := trial_orb h' v
  --> a : Trial (orb (RR u) l m);  b : Trial (orb (RR v) k n)
  rw [int_orb h h' (by fun_prop), ← (mm_has 0 0 u v).2]
  --> ⊢ (if l = k ∧ m = n then ∫ (r : ℝ) in Set.Ioi 0, r ^ 2 * (RR u r * RR v r) else 0) = if l = k ∧ m = n then ∫ (x : ℝ), (fun r => ru 0 u r * ru 0 v r / r ^ 0) x else 0
  simp only [RR_mul]; rw [int_Ioi fun r hr => by simp [ru_zero _ _ hr]]; /-> ⊢ (if l = k ∧ m = n then ∫ (r : ℝ), ru 0 u r * ru 0 v r else 0) = if l = k ∧ m = n then ∫ (x : ℝ), ru 0 u x * ru 0 v x / x ^ 0 else 0 -/ simp
theorem orb_form (h : m ≤ 2 * l) (h' : n ≤ 2 * k) (u v : ℕ → ℝ) :
    form₁ (fun y => -(28 / ‖y‖)) (orb (RR u) l m) (orb (RR v) k n) = (if l = k ∧ m = n then 1 else 0) * V2 u v (uhh l) := by
  have a := trial_orb h u; have b := trial_orb h' v
  --> a : Trial (orb (RR u) l m);  b : Trial (orb (RR v) k n)
  have e : V2 u v (uhh l) = 1 / 2 * V2 u v (umm 1 2) + l * (l + 1) / 2 * V2 u v (umm 0 2) - 28 * V2 u v (umm 0 1) := by
    simp only [V2, uhh, mul_sum, ← sum_add_distrib, ← sum_sub_distrib]; /-> ⊢ ∑ p ∈ range unr, ∑ i ∈ range unr, u p * (v i * ((umm 1 2 p i + ↑l * (↑l + 1) * umm 0 2 p i) / 2 - 28 * umm 0 1 p i)) = ∑ x ∈ range unr, ∑ x_1 ∈ range unr, (1 / 2 * (u x * (v x_1 * umm 1 2 x x_1)) + ↑l * (↑l + 1) / 2 * (u x * (v x_1 * umm 0 2 x x_1)) - 28 * (u x * (v x_1 * umm 0 1 x x_1))) -/ exact sum_congr rfl fun _ _ => sum_congr rfl fun _ _ => by ring
  have o := Y_orth h h'
  --> o : HasI (fun ω => Y l m ω * Y k n ω) (if l = k ∧ m = n then 1 else 0)
  have z : ((if l = k ∧ m = n then 1 else 0) : ℝ) = 0 ∨ l = k := by grind
  generalize ((if l = k ∧ m = n then 1 else 0) : ℝ) = δ at *
  --> δ : ℝ;  o : HasI (fun ω => Y l m ω * Y k n ω) δ;  z : δ = 0 ∨ l = k
  --> ⊢ form₁ (fun y => -(28 / ‖y‖)) (orb (RR u) l m) (orb (RR v) k n) = δ * V2 u v (uhh l)
  rw [form₁, integral_radius_solidAngle (by fun_prop), e, ← (((((mm_has 1 2 u v).mul _).add ((mm_has 0 2 u v).mul _)).sub ((mm_has 0 1 u v).mul _)).mul δ).2,
    ← int_Ioi (f := fun r => δ * _) fun r hr => by simp [ru_zero _ _ hr]]
  --> ⊢ ∫ (r : ℝ) in Set.Ioi 0, r ^ 2 * ∫ (ω : Space), ∑ k_1, pd (unit k_1) (orb (RR u) l m) (r • ω) * pd (unit k_1) (orb (RR v) k n) (r • ω) / 2 + -(28 / ‖r • ω‖) * (orb (RR u) l m (r • ω) * orb (RR v) k n (r • ω)) ∂solidAngle = ∫ (r : ℝ) in Set.Ioi 0, δ * (1 / 2 * (ru 1 u r * ru 1 v r / r ^ 2) + ↑l * (↑l + 1) / 2 * (ru 0 u r * ru 0 v r / r ^ 2) - 28 * (ru 0 u r * ru 0 v r / r ^ 1))
  refine setIntegral_congr_ae measurableSet_Ioi ?_
  --> ⊢ ∀ᵐ (x : ℝ), x ∈ Set.Ioi 0 → x ^ 2 * ∫ (ω : Space), ∑ k_1, pd (unit k_1) (orb (RR u) l m) (x • ω) * pd (unit k_1) (orb (RR v) k n) (x • ω) / 2 + -(28 / ‖x • ω‖) * (orb (RR u) l m (x • ω) * orb (RR v) k n (x • ω)) ∂solidAngle = δ * (1 / 2 * (ru 1 u x * ru 1 v x / x ^ 2) + ↑l * (↑l + 1) / 2 * (ru 0 u x * ru 0 v x / x ^ 2) - 28 * (ru 0 u x * ru 0 v x / x ^ 1))
  filter_upwards [ru_der] with r d (hr : 0 < r)
  --> r : ℝ;  d : r ≠ 0 → ∀ (v : ℕ → ℝ), HasDerivAt (ru 0 v) ((ru 1 v r + ru 0 v r) / r) r;  hr : 0 < r
  --> ⊢ r ^ 2 * ∫ (ω : Space), ∑ k_1, pd (unit k_1) (orb (RR u) l m) (r • ω) * pd (unit k_1) (orb (RR v) k n) (r • ω) / 2 + -(28 / ‖r • ω‖) * (orb (RR u) l m (r • ω) * orb (RR v) k n (r • ω)) ∂solidAngle = δ * (1 / 2 * (ru 1 u r * ru 1 v r / r ^ 2) + ↑l * (↑l + 1) / 2 * (ru 0 u r * ru 0 v r / r ^ 2) - 28 * (ru 0 u r * ru 0 v r / r ^ 1))
  have L := ((Y_harm h).mul (Y_harm h').toHom).int_lap
  --> L : HasI (lap fun x => Y l m x * Y k n x) (↑(↑l + ↑k) * (↑(↑l + ↑k) + 1) * ∫ (ω : Space), Y l m ω * Y k n ω ∂solidAngle)
  rw [o.2] at L
  --> L : HasI (lap fun x => Y l m x * Y k n x) (↑(↑l + ↑k) * (↑(↑l + ↑k) + 1) * δ)
  rw [(((o.mul ((ru 1 u r * ru 1 v r - l * k * (ru 0 u r * ru 0 v r)) / r ^ 4 / 2 - 28 * (ru 0 u r * ru 0 v r) / r ^ 3)).add (L.mul (ru 0 u r * ru 0 v r / r ^ 4 / 4))).congr fun ω hω => ?_).2]
  --> ⊢ r ^ 2 * (((ru 1 u r * ru 1 v r - ↑l * ↑k * (ru 0 u r * ru 0 v r)) / r ^ 4 / 2 - 28 * (ru 0 u r * ru 0 v r) / r ^ 3) * δ + ru 0 u r * ru 0 v r / r ^ 4 / 4 * (↑(↑l + ↑k) * (↑(↑l + ↑k) + 1) * δ)) = …
  · rcases z with rfl | rfl
    --> o : HasI (fun ω => Y l m ω * Y k n ω) 0
    --> L : HasI (lap fun x => Y l m x * Y k n x) (↑(↑l + ↑k) * (↑(↑l + ↑k) + 1) * 0)
    --> ⊢ r ^ 2 * (… * 0 + ru 0 u r * ru 0 v r / r ^ 4 / 4 * (↑(↑l + ↑k) * (↑(↑l + ↑k) + 1) * 0)) = 0 * …
    · simp
    --> h' : n ≤ 2 * l;  b : Trial (orb (RR v) l n);  o : HasI (fun ω => Y l m ω * Y l n ω) δ
    --> L : HasI (lap fun x => Y l m x * Y l n x) (↑(↑l + ↑l) * (↑(↑l + ↑l) + 1) * δ)
    --> ⊢ r ^ 2 * (((ru 1 u r * ru 1 v r - ↑l * ↑l * (ru 0 u r * ru 0 v r)) / r ^ 4 / 2 - 28 * (ru 0 u r * ru 0 v r) / r ^ 3) * δ + ru 0 u r * ru 0 v r / r ^ 4 / 4 * (↑(↑l + ↑l) * (↑(↑l + ↑l) + 1) * δ)) = …
    · push_cast; field_simp; /-> ⊢ δ * ((ru 1 u r * ru 1 v r - ↑l ^ 2 * ru 0 u r * ru 0 v r - r * ru 0 u r * ru 0 v r * 2 * 28) * 4 + ↑l * ru 0 u r * ru 0 v r * 2 * (1 + 1) * (↑l * (1 + 1) + 1)) = δ * 4 * (ru 1 u r * ru 1 v r + ↑l * ru 0 u r * ru 0 v r * (↑l + 1) - r * ru 0 u r * ru 0 v r * 2 * 28) -/ ring
  --> ω : Space;  hω : ‖ω‖ = 1
  --> ⊢ ((ru 1 u r * ru 1 v r - ↑l * ↑k * (ru 0 u r * ru 0 v r)) / r ^ 4 / 2 - 28 * (ru 0 u r * ru 0 v r) / r ^ 3) * (Y l m ω * Y k n ω) + ru 0 u r * ru 0 v r / r ^ 4 / 4 * lap (fun x => Y l m x * Y k n x) ω = …
  have e1 : ∑ j, ω j * pd (unit j) (Y l m) ω = l * Y l m ω := pd_solidHarmonic (zm_mem.2 h) ω
  have e2 : ∑ j, ω j * pd (unit j) (Y k n) ω = k * Y k n ω := pd_solidHarmonic (zm_mem.2 h') ω
  have e3 : ∑ j, ω j ^ 2 = 1 := by have := EuclideanSpace.real_norm_sq_eq ω; rw [hω] at this; /-> this : 1 ^ 2 = ∑ i, ω.ofLp i ^ 2 -/ linarith
  simp only [lap_mul (Y_harm h).sm (Y_harm h').sm, (Y_harm h).lap0, (Y_harm h').lap0, pd_orb h u hr (d hr.ne' u) hω, pd_orb h' v hr (d hr.ne' v) hω]
  --> ⊢ … + ru 0 u r * ru 0 v r / r ^ 4 / 4 * (0 * Y k n ω + 2 * ∑ k_1, pd (unit k_1) (Y l m) ω * pd (unit k_1) (Y k n) ω + Y l m ω * 0) = ∑ x, ((ru 1 u r - ↑l * ru 0 u r) * ω.ofLp x * Y l m ω + ru 0 u r * pd (unit x) (Y l m) ω) / r ^ 2 * (((ru 1 v r - ↑k * ru 0 v r) * ω.ofLp x * Y k n ω + ru 0 v r * pd (unit x) (Y k n) ω) / r ^ 2) / 2 + …
  simp only [orb, RR, norm_rs hr hω, hat_rs hr hω, Fin.sum_univ_three] at e1 e2 e3 ⊢
  --> e1 : ω.ofLp 0 * pd (unit 0) (Y l m) ω + ω.ofLp 1 * pd (unit 1) (Y l m) ω + ω.ofLp 2 * pd (unit 2) (Y l m) ω = ↑l * Y l m ω
  --> e2 : ω.ofLp 0 * pd (unit 0) (Y k n) ω + ω.ofLp 1 * pd (unit 1) (Y k n) ω + ω.ofLp 2 * pd (unit 2) (Y k n) ω = ↑k * Y k n ω
  --> e3 : ω.ofLp 0 ^ 2 + ω.ofLp 1 ^ 2 + ω.ofLp 2 ^ 2 = 1  ⊢ (long)
  first
  | linear_combination (((ru 1 v r - k * ru 0 v r) * ru 0 u r / r ^ 4 / 2 * Y k n ω) * e1 + ((ru 1 u r - l * ru 0 u r) * ru 0 v r / r ^ 4 / 2 * Y l m ω) * e2 + ((ru 1 u r - l * ru 0 u r) * (ru 1 v r - k * ru 0 v r) / r ^ 4 / 2 * Y l m ω * Y k n ω) * e3)
  | linear_combination -(((ru 1 v r - k * ru 0 v r) * ru 0 u r / r ^ 4 / 2 * Y k n ω) * e1 + ((ru 1 u r - l * ru 0 u r) * ru 0 v r / r ^ 4 / 2 * Y l m ω) * e2 + ((ru 1 u r - l * ru 0 u r) * (ru 1 v r - k * ru 0 v r) / r ^ 4 / 2 * Y l m ω * Y k n ω) * e3)
theorem two_eq {f g : Space → ℝ} (a : Rapid f) (b : Rapid g) : ∫ y, ∫ z, f y * g z / ‖y - z‖ = two (·⁻¹) f g := by
  rw [(kerV.iter a b).2]; /-> ⊢ ∫ (y : Space) (z : Space), f y * g z / ‖y - z‖ = ∫ (x : Space), f x * ∫ (y : Space), g y * ‖x - y‖⁻¹ -/ simp only [← integral_const_mul, div_eq_mul_inv, mul_assoc]
theorem two_symm {f g : Space → ℝ} (a : Rapid f) (b : Rapid g) : ∫ y, ∫ z, f y * g z / ‖y - z‖ = ∫ y, ∫ z, g y * f z / ‖y - z‖ := by
  rw [two_eq a b, two_eq b a, two, two, Measure.volume_eq_prod, ← integral_prod_swap]
  congr 1; ext p; simp only [Prod.swap, norm_sub_rev p.2]; ring
theorem ugnt_eq (l m k n K t : ℕ) : ugnt l m k n K t = gnt l m k n K t := by
  have a (l u k v K w t : ℕ) : uth2 l u k v K w t = uth0 l u k v K w := by
    unfold uth2 uth1; refine ite_eq_right_iff.2 fun e => ite_eq_right_iff.2 fun c => ?_
    --> e : w = uthw u v t;  c : k ≤ l ∧ u ≤ l ∧ v ≤ k ∧ uthw u v t ≤ K ∧ gsel l k K = 1
    --> ⊢ (if k ≤ l ∧ u ≤ l ∧ v ≤ k ∧ uthw u v t ≤ K ∧ gsel l k K = 1 then uth0 l u k v K (uthw u v t) else 0) = uth0 l u k v K w
    rw [if_pos c, e]
  have b (l u k v K w t : ℕ) : uth3 l u k v K w t = uth0 l u k v K w := by
    unfold uth3; rw [a, a]; refine ite_eq_left_iff.2 fun _ => ?_
    --> x✝ : ¬k ≤ l  ⊢ uth0 k v l u K w = uth0 l u k v K w
    unfold uth0; /-> ⊢ ∑ j ∈ range 369, qw j * (Theta k v j * Theta l u j * Theta K w j) = ∑ j ∈ range 369, qw j * (Theta l u j * Theta k v j * Theta K w j) -/ exact sum_congr rfl fun j _ => by ring
  unfold ugnt gnt; rw [b]; unfold uth0; rfl
theorem orb_four (F : Orb.Facts) {l' m' k' n' : ℕ} (h1 : l < 20 ∧ m ≤ 2 * l) (h2 : k < 20 ∧ n ≤ 2 * k) (h3 : l' < 20 ∧ m' ≤ 2 * l') (h4 : k' < 20 ∧ n' ≤ 2 * k') (u v w z : ℕ → ℝ) :
    ∫ x, ∫ y, (orb (RR u) l m x * orb (RR v) k n x) * (orb (RR w) l' m' y * orb (RR z) k' n' y) / ‖x - y‖ =
      ∑ K ∈ range 39, if gsel l k K = 1 ∧ gsel l' k' K = 1 then uang K l m k n l' m' k' n' * R4 K u v w z else 0 := by
  rw [two_eq ((trial_orb h1.2 u).mul_tempered (trial_orb h2.2 v).tempered).rapid ((trial_orb h3.2 w).mul_tempered (trial_orb h4.2 z).tempered).rapid,
    kerV.four (M := 39) (rapid_RR u) (rapid_RR v) (rapid_RR w) (rapid_RR z) h1.2 h2.2 h3.2 h4.2 (by omega) (by omega) (by omega)]
  --> ⊢ (∑ K ∈ range 39, AngK K l m k n l' m' k' n' * Rad (vV K) (fun r => r ^ 2 * (RR u r * RR v r)) fun r => r ^ 2 * (RR w r * RR z r)) = …
  refine sum_congr rfl fun K _ => ?_
  --> K : ℕ;  x✝ : K ∈ range 39  ⊢ (AngK K l m k n l' m' k' n' * …) = …
  rw [Rad_eq]; split_ifs with c
  --> c : gsel l k K = 1 ∧ gsel l' k' K = 1
  --> ⊢ AngK K l m k n l' m' k' n' * R4 K u v w z = uang K l m k n l' m' k' n' * R4 K u v w z
  · have s {l m} (h : l < 20 ∧ m ≤ 2 * l) := F.2.1 l h.1 m (by omega)
    --> s : ∀ {l m : ℕ}, l < 20 ∧ m ≤ 2 * l → usq (l * l + m) = l
    simp only [uang, AngK, ufp, ugn, ugnt_eq, uqq, s h1, s h2, s h3, s h4, Nat.add_sub_cancel_left]; try rfl
  --> c : ¬(gsel l k K = 1 ∧ gsel l' k' K = 1)  ⊢ AngK K l m k n l' m' k' n' * R4 K u v w z = 0
  · rcases not_and_or.1 c with c | c <;> simp [AngK, gnt, c]
theorem uu_orth (F : Orb.Facts) (hl : l < 20) {a b : ℕ} (ha : a < une + 3) (hb : b < une + 3) : V2 (uu l a) (uu l b) (umm 0 0) = if a = b then 1 else 0 := by
  set B := fun u v => V2 u v (umm 0 0) with hB
  have sy (u v) : B u v = B v u := by simp only [hB, ← (mm_has _ _ _ _).2, mul_comm]
  have P (a) (h : a < une + 3) : 0 < B (ugs a l) (uraw l a) := F.1 l hl a h
  have li (a v) : B (ugs a l) v = B (uraw l a) v - ∑ b ∈ range a, B (ugs b l) (uraw l a) / B (ugs b l) (uraw l b) * B (ugs b l) v := by
    have : ugs a l = fun p => uraw l a p - ∑ b ∈ range a, B (ugs b l) (uraw l a) / B (ugs b l) (uraw l b) * ugs b l p := by
      ext p; rw [ugs]; /-> p : ℕ  ⊢ uraw l a p - ∑ b ∈ range a, ((∑ q ∈ range unr, ugs b l q * usr l a q) / ∑ q ∈ range unr, ugs b l q * usr l b q) * ugs b l p = … -/ first | rfl | (rw [← sum_attach (range a)]; rfl)
    have g (c : ℕ → ℝ) : B (fun p => uraw l a p - ∑ b ∈ range a, c b * ugs b l p) v = B (uraw l a) v - ∑ b ∈ range a, c b * B (ugs b l) v := by
      simp only [hB, V2, sub_mul, sum_sub_distrib, sum_mul]; rw [sum_comm (t := range a)]; /-> ⊢ ∑ x ∈ range unr, uraw l a x * ∑ q ∈ range unr, v q * umm 0 0 x q - ∑ y ∈ range a, ∑ x ∈ range unr, c y * ugs y l x * ∑ q ∈ range unr, v q * umm 0 0 x q = ∑ p ∈ range unr, uraw l a p * ∑ q ∈ range unr, v q * umm 0 0 p q - ∑ x ∈ range a, c x * ∑ p ∈ range unr, ugs x l p * ∑ q ∈ range unr, v q * umm 0 0 p q -/ simp only [mul_assoc, ← mul_sum]
    rw [this, g]
  have k (a) : a < une + 3 → (∀ b < a, B (ugs a l) (ugs b l) = 0) ∧ B (ugs a l) (ugs a l) = B (ugs a l) (uraw l a) := by
    induction a using Nat.strong_induction_on with | _ a ih
    --> ih : ∀ m < a, m < une + 3 → (∀ b < m, B (ugs m l) (ugs b l) = 0) ∧ B (ugs m l) (ugs m l) = B (ugs m l) (uraw l m)
    intro ha
    --> ha : a < une + 3
    have z (b) (hb : b < a) : B (ugs a l) (ugs b l) = 0 := by
      rw [li a, sum_eq_single_of_mem b (mem_range.2 hb), (ih b hb (by omega)).2, div_mul_cancel₀ _ (P b (by omega)).ne', sy, sub_self]
      --> ⊢ ∀ b_1 ∈ range a, b_1 ≠ b → B (ugs b_1 l) (uraw l a) / B (ugs b_1 l) (uraw l b_1) * B (ugs b_1 l) (ugs b l) = 0
      intro c hc ne; have hc := mem_range.1 hc
      --> c : ℕ;  hc✝ : c ∈ range a;  ne : c ≠ b;  hc : c < a
      --> ⊢ B (ugs c l) (uraw l a) / B (ugs c l) (uraw l c) * B (ugs c l) (ugs b l) = 0
      rcases lt_or_gt_of_ne ne with h | h
      --> h : c < b
      · rw [sy _ (ugs b l), (ih b hb (by omega)).1 c h, mul_zero]
      --> h : b < c
      · rw [(ih c hc (by omega)).1 b h, mul_zero]
    refine ⟨z, ?_⟩
    --> ⊢ B (ugs a l) (ugs a l) = B (ugs a l) (uraw l a)
    rw [li a, sum_eq_zero fun b hb => by rw [sy _ (ugs a l), z b (mem_range.1 hb), mul_zero], sub_zero, sy]
  have e : V2 (uu l a) (uu l b) (umm 0 0) = B (ugs a l) (ugs b l) / (√(unm l a) * √(unm l b)) := by
    simp only [hB, V2, uu, mul_sum, sum_div]; /-> ⊢ ∑ p ∈ range unr, ∑ i ∈ range unr, ugs a l p / √(unm l a) * (ugs b l i / √(unm l b) * umm 0 0 p i) = ∑ x ∈ range unr, ∑ i ∈ range unr, ugs a l x * (ugs b l i * umm 0 0 x i) / (√(unm l a) * √(unm l b)) -/ exact sum_congr rfl fun _ _ => sum_congr rfl fun _ _ => by ring
  rw [e]; rcases lt_trichotomy a b with h | rfl | h
  --> h : a < b  ⊢ B (ugs a l) (ugs b l) / (√(unm l a) * √(unm l b)) = if a = b then 1 else 0
  · rw [sy, (k b hb).1 a h, if_neg h.ne, zero_div]
  --> hb : a < une + 3
  --> e : V2 (uu l a) (uu l a) (umm 0 0) = B (ugs a l) (ugs a l) / (√(unm l a) * √(unm l a))
  --> ⊢ B (ugs a l) (ugs a l) / (√(unm l a) * √(unm l a)) = if a = a then 1 else 0
  · rw [(k a ha).2, mul_self_sqrt (F.1 l hl a ha).le, if_pos rfl]; /-> ⊢ B (ugs a l) (uraw l a) / unm l a = 1 -/ exact div_self (P a ha).ne'
  --> h : b < a  ⊢ B (ugs a l) (ugs b l) / (√(unm l a) * √(unm l b)) = if a = b then 1 else 0
  · rw [(k a ha).1 b h, if_neg h.ne', zero_div]

end Ni.Up
end
end

-- Module Wick
section
noncomputable section
namespace Ni.Up
open QM QM.CI Finset

def Inr (v : Vec) : Prop := ∀ a, ann (28 + a) v = 0
theorem Inr.an {v : Vec} (h : Inr v) (i : ℕ) : Inr (ann i v) := fun a => by rw [ann_ann, h a]; /-> ⊢ -(ann i) 0 = 0 -/ simp
structure Tri (X : ℕ) where
  p0 : Vec
  p1 : Fin X → Vec
  p2 : Fin X → Fin X → Vec
  i0 : Inr p0
  i1 : ∀ a, Inr (p1 a)
  i2 : ∀ a b, Inr (p2 a b)
  sk : ∀ a b, p2 b a = -p2 a b
variable {X : ℕ} (T U : Tri X)
def Tri.W : Vec := T.p0 + ∑ a : Fin X, cre (28 + a) (T.p1 a) + (1 / 2 : ℝ) • ∑ a : Fin X, ∑ b : Fin X, cre (28 + a) (cre (28 + b) (T.p2 a b))
def Tri.I (i : ℕ) : Tri X := ⟨ann i T.p0, fun a => -ann i (T.p1 a), fun a b => ann i (T.p2 a b), T.i0.an i,
  fun a x => by rw [map_neg, (T.i1 a).an i x, neg_zero], fun a b => (T.i2 a b).an i, fun a b => by rw [T.sk a b, map_neg]⟩
def Tri.E (a : Fin X) : Tri X := ⟨T.p1 a, T.p2 a, fun _ _ => 0, T.i1 a, T.i2 a, fun _ _ _ => by simp, by simp⟩
theorem Tri.ann_I (i : Fin 28) : ann i T.W = (T.I i).W := by
  have h (a : ℕ) : ¬ (i : ℕ) = 28 + a := by omega
  simp only [W, I, map_add, map_sum, map_smul, ann_cre, h, if_false, zero_sub, map_neg, neg_neg]
theorem Tri.ann_E (a : Fin X) : ann (28 + a) T.W = (T.E a).W := by
  simp only [W, E, map_add, map_sum, map_smul, ann_cre, T.i0 _, T.i1 _ _, T.i2 _ _ _, map_zero, sub_zero, Nat.add_left_cancel_iff, Fin.val_inj,
    apply_ite (cre _), sum_sub_distrib, sum_ite_irrel, sum_ite_eq, mem_univ, if_true, sum_const_zero]
  --> ⊢ 0 + T.p1 a + (1 / 2) • (∑ x, (cre (28 + ↑x)) (T.p2 a x) - ∑ x, (cre (28 + ↑x)) (T.p2 x a)) = T.p1 a + ∑ x, (cre (28 + ↑x)) (T.p2 a x) + (1 / 2) • 0
  have : ∑ x : Fin X, cre (28 + x) (T.p2 x a) = -∑ x : Fin X, cre (28 + x) (T.p2 a x) := by
    rw [← sum_neg_distrib]; /-> ⊢ ∑ x, (cre (28 + ↑x)) (T.p2 x a) = ∑ x, -(cre (28 + ↑x)) (T.p2 a x) -/ exact sum_congr rfl fun x _ => by rw [T.sk a x, map_neg]
  rw [this]; /-> ⊢ 0 + T.p1 a + (1 / 2) • (∑ x, (cre (28 + ↑x)) (T.p2 a x) - -∑ x, (cre (28 + ↑x)) (T.p2 a x)) = … -/ module
theorem Tri.dot_in {u : Vec} (h : Inr u) : dot (28 + X) u T.W = dot (28 + X) u T.p0 := by
  have e (a : Fin X) (v) : dot (28 + X) u (cre (28 + a) v) = 0 := by rw [dot_comm, dot_cre (by omega), h]; /-> ⊢ ((dot (28 + X)) v) 0 = 0 -/ simp
  simp [W, e]
theorem Tri.dot_W : dot (28 + X) T.W U.W = dot (28 + X) T.p0 U.p0 + ∑ a, dot (28 + X) (T.p1 a) (U.p1 a) + (∑ a, ∑ b, dot (28 + X) (T.p2 a b) (U.p2 a b)) / 2 := by
  have e (a : Fin X) (u v) := dot_cre (M := 28 + X) (p := 28 + a) (by omega) u v
  --> e : ∀ (a : Fin X) (u v : Vec), ((dot (28 + X)) ((cre (28 + ↑a)) u)) v = ((dot (28 + X)) u) ((ann (28 + ↑a)) v)
  rw [W]
  --> ⊢ ((dot (28 + X)) (T.p0 + ∑ a, (cre (28 + ↑a)) (T.p1 a) + (1 / 2) • ∑ a, ∑ b, (cre (28 + ↑a)) ((cre (28 + ↑b)) (T.p2 a b)))) U.W = …
  simp only [map_add, map_sum, map_smul, LinearMap.add_apply, LinearMap.sum_apply, LinearMap.smul_apply, e, ann_E, dot_in _ T.i0, dot_in _ (T.i1 _), dot_in _ (T.i2 _ _), smul_eq_mul]
  --> ⊢ ((dot (28 + X)) T.p0) U.p0 + ∑ x, ((dot (28 + X)) (T.p1 x)) (U.E x).p0 + 1 / 2 * ∑ x, ∑ x_1, ((dot (28 + X)) (T.p2 x x_1)) ((U.E x).E x_1).p0 = …
  simp only [E]; /-> ⊢ ((dot (28 + X)) T.p0) U.p0 + ∑ x, ((dot (28 + X)) (T.p1 x)) (U.p1 x) + 1 / 2 * ∑ x, ∑ x_1, ((dot (28 + X)) (T.p2 x x_1)) (U.p2 x x_1) = ((dot (28 + X)) T.p0) U.p0 + ∑ x, ((dot (28 + X)) (T.p1 x)) (U.p1 x) + … -/ ring

def SI (f : ℕ → ℝ) : ℝ := ∑ i ∈ range 28, f i
section
variable (M : ℕ) (u v : Vec)
def b01 (f : ℕ → ℝ) : ℝ := SI fun i => f i * dot M u (ann i v)
def b02 (f : ℕ → ℕ → ℝ) : ℝ := SI fun i => SI fun j => f i j * dot M u (ann j (ann i v))
def b11 (f : ℕ → ℕ → ℝ) : ℝ := SI fun i => b01 M (ann i u) v (f i)
def b12 (f : ℕ → ℕ → ℕ → ℝ) : ℝ := SI fun i => b02 M (ann i u) v (f i)
def b22 (f : ℕ → ℕ → ℕ → ℕ → ℝ) : ℝ := SI fun i => SI fun k => b02 M (ann k (ann i u)) v (f i k)
def bH (c : ℝ) (h : ℕ → ℕ → ℝ) (g : ℕ → ℕ → ℕ → ℕ → ℝ) : ℝ := c * dot M u v + b11 M u v h + b22 M u v (fun i k j l => g i j k l) / 2
end
theorem SI_sum {ι} (s : Finset ι) (f : ℕ → ι → ℝ) : SI (fun i => ∑ a ∈ s, f i a) = ∑ a ∈ s, SI fun i => f i a := sum_comm
theorem SI_add (f g : ℕ → ℝ) : SI (fun i => f i + g i) = SI f + SI g := sum_add_distrib
theorem SI_neg (f : ℕ → ℝ) : SI (fun i => -f i) = -SI f := by simp [SI]
theorem SI_div (f : ℕ → ℝ) : SI (fun i => f i / 2) = SI f / 2 := by simp [SI, sum_div]

def B4 {α β γ δ κ : Type} [Fintype α] [Fintype β] [Fintype γ] [Fintype δ] (t : κ → κ → κ → κ → ℝ) (a : α → κ) (b : β → κ) (c : γ → κ) (d : δ → κ) : ℝ :=
  ∑ p, ∑ r, ∑ q, ∑ s, t (a p) (b q) (c r) (d s)
theorem split4 {ι ε : Type} [Fintype ι] [Fintype ε] (t : ι ⊕ ε → ι ⊕ ε → ι ⊕ ε → ι ⊕ ε → ℝ) (h1 : ∀ p q r s, t p q r s = t r s p q) (h2 : ∀ p q r s, t p q r s = t q p s r) :
    ∑ p, ∑ q, ∑ r, ∑ s, t p q r s = B4 t .inl .inl .inl .inl + 4 * B4 t .inr .inl .inl .inl + 2 * B4 t .inr .inr .inl .inl + 2 * B4 t .inr .inl .inr .inl
      + 2 * B4 t .inr .inl .inl .inr + 4 * B4 t .inr .inr .inr .inl + B4 t .inr .inr .inr .inr := by
  have s1 {α β γ δ : Type} [Fintype α] [Fintype β] [Fintype γ] [Fintype δ] (a : α → ι ⊕ ε) (b : β → ι ⊕ ε) (c : γ → ι ⊕ ε) (d : δ → ι ⊕ ε) : B4 t a b c d = B4 t c d a b := by
    unfold B4; rw [sum_comm]; refine sum_congr rfl fun _ _ => sum_congr rfl fun _ _ => ?_
    --> x✝³ : γ;  x✝² : x✝³ ∈ univ;  x✝¹ : α;  x✝ : x✝¹ ∈ univ
    --> ⊢ ∑ q, ∑ s, t (a x✝¹) (b q) (c x✝³) (d s) = ∑ q, ∑ s, t (c x✝³) (d q) (a x✝¹) (b s)
    rw [sum_comm]; /-> ⊢ ∑ y, ∑ x, t (a x✝¹) (b x) (c x✝³) (d y) = ∑ q, ∑ s, t (c x✝³) (d q) (a x✝¹) (b s) -/ exact sum_congr rfl fun _ _ => sum_congr rfl fun _ _ => h1 ..
  have s2 {α β γ δ : Type} [Fintype α] [Fintype β] [Fintype γ] [Fintype δ] (a : α → ι ⊕ ε) (b : β → ι ⊕ ε) (c : γ → ι ⊕ ε) (d : δ → ι ⊕ ε) : B4 t a b c d = B4 t b a d c := by
    have := sum_comm (s := univ) (t := univ) (f := fun (x : α × γ) (y : β × δ) => t (a x.1) (b y.1) (c x.2) (d y.2))
    --> this : ∑ x, ∑ y, t (a x.1) (b y.1) (c x.2) (d y.2) = ∑ y, ∑ x, t (a x.1) (b y.1) (c x.2) (d y.2)
    simp only [Fintype.sum_prod_type] at this
    --> this : ∑ x, ∑ x_1, ∑ x_2, ∑ x_3, t (a x) (b x_2) (c x_1) (d x_3) = ∑ x, ∑ x_1, ∑ x_2, ∑ x_3, t (a x_2) (b x) (c x_3) (d x_1)
    exact this.trans (sum_congr rfl fun _ _ => sum_congr rfl fun _ _ => sum_congr rfl fun _ _ => sum_congr rfl fun _ _ => h2 ..)
  have e1 := s1 .inr .inl .inl .inl; have e2 := s2 .inr .inl .inl .inl; have e3 := s1 .inl .inr .inl .inl
  --> e1 : B4 t Sum.inr Sum.inl Sum.inl Sum.inl = B4 t Sum.inl Sum.inl Sum.inr Sum.inl
  --> e2 : B4 t Sum.inr Sum.inl Sum.inl Sum.inl = B4 t Sum.inl Sum.inr Sum.inl Sum.inl
  --> e3 : B4 t Sum.inl Sum.inr Sum.inl Sum.inl = B4 t Sum.inl Sum.inl Sum.inl Sum.inr
  have e4 := s1 .inr .inr .inl .inl; have e5 := s2 .inr .inl .inr .inl; have e6 := s1 .inr .inl .inl .inr
  --> e4 : B4 t Sum.inr Sum.inr Sum.inl Sum.inl = B4 t Sum.inl Sum.inl Sum.inr Sum.inr
  --> e5 : B4 t Sum.inr Sum.inl Sum.inr Sum.inl = B4 t Sum.inl Sum.inr Sum.inl Sum.inr
  --> e6 : B4 t Sum.inr Sum.inl Sum.inl Sum.inr = B4 t Sum.inl Sum.inr Sum.inr Sum.inl
  have e7 := s1 .inr .inr .inr .inl; have e8 := s2 .inr .inr .inr .inl; have e9 := s1 .inr .inr .inl .inr
  --> e7 : B4 t Sum.inr Sum.inr Sum.inr Sum.inl = B4 t Sum.inr Sum.inl Sum.inr Sum.inr
  --> e8 : B4 t Sum.inr Sum.inr Sum.inr Sum.inl = B4 t Sum.inr Sum.inr Sum.inl Sum.inr
  --> e9 : B4 t Sum.inr Sum.inr Sum.inl Sum.inr = B4 t Sum.inl Sum.inr Sum.inr Sum.inr
  rw [sum_congr rfl fun p _ => sum_comm]
  --> ⊢ ∑ p, ∑ y, ∑ x, ∑ s, t p x y s = …
  simp only [B4, Fintype.sum_sum_type, sum_add_distrib] at e1 e2 e3 e4 e5 e6 e7 e8 e9 ⊢
  --> e1 : ∑ p, ∑ r, ∑ q, ∑ s, t (Sum.inr p) (Sum.inl q) (Sum.inl r) (Sum.inl s) = ∑ p, ∑ r, ∑ q, ∑ s, t (Sum.inl p) (Sum.inl q) (Sum.inr r) (Sum.inl s)
  --> e2 : ∑ p, ∑ r, ∑ q, ∑ s, t (Sum.inr p) (Sum.inl q) (Sum.inl r) (Sum.inl s) = ∑ p, ∑ r, ∑ q, ∑ s, t (Sum.inl p) (Sum.inr q) (Sum.inl r) (Sum.inl s)
  --> e3 : ∑ p, ∑ r, ∑ q, ∑ s, t (Sum.inl p) (Sum.inr q) (Sum.inl r) (Sum.inl s) = ∑ p, ∑ r, ∑ q, ∑ s, t (Sum.inl p) (Sum.inl q) (Sum.inl r) (Sum.inr s)
  --> e4 : ∑ p, ∑ r, ∑ q, ∑ s, t (Sum.inr p) (Sum.inr q) (Sum.inl r) (Sum.inl s) = ∑ p, ∑ r, ∑ q, ∑ s, t (Sum.inl p) (Sum.inl q) (Sum.inr r) (Sum.inr s)
  --> e5 : ∑ p, ∑ r, ∑ q, ∑ s, t (Sum.inr p) (Sum.inl q) (Sum.inr r) (Sum.inl s) = ∑ p, ∑ r, ∑ q, ∑ s, t (Sum.inl p) (Sum.inr q) (Sum.inl r) (Sum.inr s)
  --> e6 : ∑ p, ∑ r, ∑ q, ∑ s, t (Sum.inr p) (Sum.inl q) (Sum.inl r) (Sum.inr s) = ∑ p, ∑ r, ∑ q, ∑ s, t (Sum.inl p) (Sum.inr q) (Sum.inr r) (Sum.inl s)
  --> e7 : ∑ p, ∑ r, ∑ q, ∑ s, t (Sum.inr p) (Sum.inr q) (Sum.inr r) (Sum.inl s) = ∑ p, ∑ r, ∑ q, ∑ s, t (Sum.inr p) (Sum.inl q) (Sum.inr r) (Sum.inr s)
  --> e8 : ∑ p, ∑ r, ∑ q, ∑ s, t (Sum.inr p) (Sum.inr q) (Sum.inr r) (Sum.inl s) = ∑ p, ∑ r, ∑ q, ∑ s, t (Sum.inr p) (Sum.inr q) (Sum.inl r) (Sum.inr s)
  --> e9 : ∑ p, ∑ r, ∑ q, ∑ s, t (Sum.inr p) (Sum.inr q) (Sum.inl r) (Sum.inr s) = ∑ p, ∑ r, ∑ q, ∑ s, t (Sum.inl p) (Sum.inr q) (Sum.inr r) (Sum.inr s)
  --> ⊢ (long)
  linarith

theorem Tri.energy {L : Type} (li : ℕ → L) (lx : Fin X → L) (lb : ℕ → L) (hi : ∀ i : Fin 28, lb i = li i) (hx : ∀ a : Fin X, lb (28 + a) = lx a)
    (c : ℝ) (h : L → L → ℝ) (g : L → L → L → L → ℝ) (hs : ∀ p q, h (lb p) (lb q) = h (lb q) (lb p))
    (g1 : ∀ p q r s, g (lb p) (lb q) (lb r) (lb s) = g (lb r) (lb s) (lb p) (lb q)) (g2 : ∀ p q r s, g (lb p) (lb q) (lb r) (lb s) = g (lb q) (lb p) (lb s) (lb r))
    {M : ℕ} (hM : M = 28 + X) :
    c * dot M T.W T.W + ∑ p ∈ range M, ∑ q ∈ range M, h (lb p) (lb q) * dot M (ann p T.W) (ann q T.W) +
      (∑ p ∈ range M, ∑ q ∈ range M, ∑ r ∈ range M, ∑ s ∈ range M, g (lb p) (lb q) (lb r) (lb s) * dot M (ann r (ann p T.W)) (ann s (ann q T.W))) / 2 =
    bH M T.p0 T.p0 c (fun i j => h (li i) (li j)) (fun i j k l => g (li i) (li j) (li k) (li l))
    + ∑ a, bH M (T.p1 a) (T.p1 a) c (fun i j => h (li i) (li j)) (fun i j k l => g (li i) (li j) (li k) (li l))
    + (∑ a, ∑ b, bH M (T.p2 a b) (T.p2 a b) c (fun i j => h (li i) (li j)) (fun i j k l => g (li i) (li j) (li k) (li l))) / 2
    + ∑ a, ∑ b, h (lx a) (lx b) * dot M (T.p1 a) (T.p1 b)
    + ∑ a, ∑ b, b11 M (T.p1 a) (T.p1 b) (fun i j => g (lx a) (lx b) (li i) (li j) - g (lx a) (li j) (li i) (lx b))
    + ∑ a, ∑ b, ∑ e, h (lx a) (lx b) * dot M (T.p2 a e) (T.p2 b e)
    + ∑ a, ∑ b, ∑ e, b11 M (T.p2 a e) (T.p2 b e) (fun i j => g (lx a) (lx b) (li i) (li j) - g (lx a) (li j) (li i) (lx b))
    + 2 * ∑ a, b01 M (T.p1 a) T.p0 (fun i => h (lx a) (li i))
    + 2 * ∑ a, b12 M (T.p1 a) T.p0 (fun j i k => g (lx a) (li i) (li j) (li k))
    - 2 * ∑ a, ∑ e, b01 M (T.p2 a e) (T.p1 e) (fun i => h (lx a) (li i))
    - 2 * ∑ a, ∑ e, b12 M (T.p2 a e) (T.p1 e) (fun j i k => g (lx a) (li i) (li j) (li k))
    + ∑ a, ∑ b, b02 M (T.p2 a b) T.p0 (fun i j => g (lx a) (li i) (lx b) (li j))
    + 2 * ∑ a, ∑ b, ∑ e, b01 M (T.p2 a b) (T.p1 e) (fun j => g (lx a) (lx e) (lx b) (li j))
    + (∑ a, ∑ b, ∑ e, ∑ d, g (lx a) (lx e) (lx b) (lx d) * dot M (T.p2 a b) (T.p2 e d)) / 2 := by
  subst hM
  let z : Fin 28 ⊕ Fin X → ℕ := Sum.elim (fun i => i) fun a => 28 + a
  have sz (f : ℕ → ℝ) : ∑ p ∈ range (28 + X), f p = ∑ p, f (z p) := by
    rw [sum_range_add, Fintype.sum_sum_type, sum_range, sum_range]; /-> ⊢ ∑ i, f ↑i + ∑ i, f (28 + ↑i) = ∑ a₁, f (z (Sum.inl a₁)) + ∑ a₂, f (z (Sum.inr a₂)) -/ rfl
  simp only [sz]
  rw [split4 _ (fun p q r s => by rw [g1, ann_ann (z r), ann_ann (z s)]; simp) (fun p q r s => by rw [g2, dot_comm])]
  have e : ∑ i : Fin 28, ∑ a : Fin X, h (lb (z (.inl i))) (lb (z (.inr a))) * dot (28 + X) (ann (z (.inl i)) T.W) (ann (z (.inr a)) T.W) =
      ∑ a : Fin X, ∑ i : Fin 28, h (lb (z (.inr a))) (lb (z (.inl i))) * dot (28 + X) (ann (z (.inr a)) T.W) (ann (z (.inl i)) T.W) := by
    rw [sum_comm]; /-> ⊢ ∑ y, ∑ x, h (lb (z (Sum.inl x))) (lb (z (Sum.inr y))) * ((dot (28 + X)) ((ann (z (Sum.inl x))) T.W)) ((ann (z (Sum.inr y))) T.W) = … -/ exact sum_congr rfl fun _ _ => sum_congr rfl fun _ _ => by rw [hs, dot_comm]
  simp only [Fintype.sum_sum_type, sum_add_distrib]
  rw [e]
  simp only [B4, z, Sum.elim_inl, Sum.elim_inr, hi, hx, ann_I, ann_E, dot_W]
  have cm (f : Fin 28 → Fin X → ℝ) : ∑ i, ∑ a, f i a = ∑ a, ∑ i, f i a := sum_comm
  simp only [I, E, bH, b01, b02, b11, b12, b22, SI, sum_range, map_neg, map_zero, LinearMap.neg_apply, LinearMap.zero_apply, neg_neg, neg_zero, sum_const_zero, zero_div, add_zero]
  have m1 (x y) (f : Fin X → ℝ) : h x y * ∑ a, f a = ∑ a, h x y * f a := mul_sum ..
  have m2 (x y u v) (f : Fin X → ℝ) : g x y u v * ∑ a, f a = ∑ a, g x y u v * f a := mul_sum ..
  have m3 (f : Fin X → ℝ) : c * ∑ a, f a = ∑ a, c * f a := mul_sum ..
  simp only [mul_add, sub_mul, sum_sub_distrib, ← mul_div_assoc, m1, m2, m3, mul_neg, sum_neg_distrib, sum_add_distrib, ← sum_div, cm]
  ring

theorem cre_mem {M u d p : ℕ} {spin : ℕ → ℕ} {v : Vec} (h : v ∈ sector M spin u d) (hp : p < M) (hs : spin p < 2) :
    cre p v ∈ sector M spin (u + (1 - spin p)) (d + spin p) := by
  rw [mem_sector] at *
  --> h : ∀ (A : Finset ℕ), v A ≠ 0 → A ⊆ range M ∧ #A = u + d ∧ #({p ∈ A | spin p = 0}) = u ∧ #({p ∈ A | spin p = 1}) = d
  --> ⊢ ∀ (A : Finset ℕ), (cre p) v A ≠ 0 → A ⊆ range M ∧ #A = u + (1 - spin p) + (d + spin p) ∧ #({p ∈ A | spin p = 0}) = u + (1 - spin p) ∧ #({p ∈ A | spin p = 1}) = d + spin p
  intro A hA
  --> A : Finset ℕ;  hA : (cre p) v A ≠ 0
  rw [cre_apply] at hA
  --> hA : (if p ∈ A then phase p A * v (A.erase p) else 0) ≠ 0
  split_ifs at hA with m
  swap; /-> m : p ∉ A;  hA : 0 ≠ 0 -/ exact absurd rfl hA
  --> m : p ∈ A;  hA : phase p A * v (A.erase p) ≠ 0
  obtain ⟨a, b, c, e⟩ := h _ (right_ne_zero_of_mul hA)
  --> a : A.erase p ⊆ range M;  b : #(A.erase p) = u + d;  c : #({p ∈ A.erase p | spin p = 0}) = u
  --> e : #({p ∈ A.erase p | spin p = 1}) = d
  rw [← insert_erase m]
  --> ⊢ insert p (A.erase p) ⊆ range M ∧ #(insert p (A.erase p)) = u + (1 - spin p) + (d + spin p) ∧ #({p ∈ insert p (A.erase p) | spin p = 0}) = u + (1 - spin p) ∧ #({p ∈ insert p (A.erase p) | spin p = 1}) = d + spin p
  have n : p ∉ A.erase p := by simp
  generalize A.erase p = B at *
  --> B : Finset ℕ;  hA : phase p A * v B ≠ 0;  a : B ⊆ range M;  b : #B = u + d
  --> c : #({p ∈ B | spin p = 0}) = u;  e : #({p ∈ B | spin p = 1}) = d;  n : p ∉ B
  --> ⊢ insert p B ⊆ range M ∧ #(insert p B) = u + (1 - spin p) + (d + spin p) ∧ #({p ∈ insert p B | spin p = 0}) = u + (1 - spin p) ∧ #({p ∈ insert p B | spin p = 1}) = d + spin p
  refine ⟨insert_subset (mem_range.2 hp) a, by rw [card_insert_of_notMem n]; omega, ?_, ?_⟩ <;>
  · rw [filter_insert]; split_ifs
    · rw [card_insert_of_notMem (by simp [n])]; omega
    · omega
end Ni.Up
end
end

-- Module Det
def Det.Facts : Prop :=
  (∀ «i» : ℕ, «i» < (28 : ℕ) → (((Numerics.«uil» (Numerics.«ush» «i»)) < (20 : ℕ)) ∧ (((Numerics.«uim» «i») ≤ ((2 : ℕ) * (Numerics.«uil» (Numerics.«ush» «i»)))) ∧ ((Numerics.«uin» (Numerics.«ush» «i»)) < (3 : ℕ))))) ∧
  (∀ «i» : ℕ, «i» < (28 : ℕ) → (∀ «j» : ℕ, «j» < (28 : ℕ) → ((«i» = «j») ∨ (¬(((«i» % (2 : ℕ)) = («j» % (2 : ℕ))) ∧ (((Numerics.«uil» (Numerics.«ush» «i»)) = (Numerics.«uil» (Numerics.«ush» «j»))) ∧ (((Numerics.«uim» «i») = (Numerics.«uim» «j»)) ∧ ((Numerics.«uin» (Numerics.«ush» «i»)) = (Numerics.«uin» (Numerics.«ush» «j»)))))))))) ∧
  True
section
noncomputable section
namespace Ni.Up
open QM QM.CI Finset Numerics

def st (d : ℕ) : Finset ℕ := {i ∈ range 28 | uoc d i = 1}
theorem mem_st {d i : ℕ} : i ∈ st d ↔ uoc d i = 1 := by simp [st, uoc]
theorem uoc_le (d i : ℕ) : uoc d i ≤ 1 := by unfold uoc; /-> ⊢ (if uocd d i = 1 ∧ i < 28 then 1 else 0) ≤ 1 -/ grind
theorem uoc_lt {d i : ℕ} (h : uoc d i = 1) : i < 28 := by unfold uoc at h; /-> h : (if uocd d i = 1 ∧ i < 28 then 1 else 0) = 1 -/ grind
theorem st_sub (d X : ℕ) : st d ⊆ range (28 + X) := fun i h => by have := uoc_lt (mem_st.1 h); simp; /-> this : i < 28  ⊢ i < 28 + X -/ omega
def dv (d : ℕ) : Vec := CI.basis (st d)
def msk2 (A : Finset ℕ) : ℕ := ∑ i ∈ A, upw i
theorem msk2_inj {A B : Finset ℕ} : A = B ↔ msk2 A = msk2 B := ⟨fun h => by rw [h], fun h => Finset.geomSum_injective (le_refl 2) h⟩
theorem msk2_st (d : ℕ) : msk2 (st d) = umk d := sum_filter ..
theorem msk2_er {A : Finset ℕ} {i : ℕ} (h : i ∈ A) : msk2 (A.erase i) + upw i = msk2 A := sum_erase_add _ _ h
theorem ph_st (d i : ℕ) : phase i (st d) = uph d i := prod_filter ..
theorem ann_dv (d i : ℕ) : ann i (dv d) = if uoc d i = 1 then uph d i • CI.basis ((st d).erase i) else 0 := by simp only [dv, ann_basis, mem_st, ph_st]
theorem ann_er {d i : ℕ} (h : uoc d i = 1) (k : ℕ) : ann k (CI.basis ((st d).erase i)) = if k ≠ i ∧ uoc d k = 1 then upq d i k • CI.basis (((st d).erase i).erase k) else 0 := by
  have : phase k ((st d).erase i) = upq d i k := by
    rw [upq, ← ph_st, phase, phase, ← mul_prod_erase _ _ (mem_st.2 h)]; /-> ⊢ (∏ q ∈ (st d).erase i, if q < k then -1 else 1) = if i < k then -((if i < k then -1 else 1) * ∏ x ∈ (st d).erase i, if x < k then -1 else 1) else (if i < k then -1 else 1) * ∏ x ∈ (st d).erase i, if x < k then -1 else 1 -/ split_ifs <;> ring
  simp only [ann_basis, mem_erase, mem_st, this]
theorem dot_bb {X : ℕ} {A : Finset ℕ} (h : A ⊆ range (28 + X)) (B : Finset ℕ) : dot (28 + X) (CI.basis A) (CI.basis B) = if A = B then 1 else 0 := by
  rw [dot_basis h, CI.basis, Pi.single_apply]
theorem ds_le (d e : ℕ) (S : Finset ℕ) (hS : S ⊆ range 28) (h : ∀ x ∈ st d, x ∉ S → x ∈ st e) : uds d e + ∑ i ∈ S, uoc e i ≤ #S := by
  have a (f : ℕ → ℕ) : ∑ i ∈ S, f i = ∑ i ∈ range 28, if i ∈ S then f i else 0 := by rw [sum_ite_mem, inter_eq_right.2 hS]
  rw [card_eq_sum_ones, a, a, uds, ← sum_add_distrib]
  --> ⊢ ∑ x ∈ range 28, (uoc d x - uoc e x + if x ∈ S then uoc e x else 0) ≤ ∑ i ∈ range 28, if i ∈ S then 1 else 0
  refine sum_le_sum fun x _ => ?_
  --> x : ℕ;  x✝ : x ∈ range 28
  --> ⊢ (uoc d x - uoc e x + if x ∈ S then uoc e x else 0) ≤ if x ∈ S then 1 else 0
  have := h x; simp only [mem_st] at this; have := uoc_le d x; have := uoc_le e x; /-> this✝¹ : uoc d x = 1 → x ∉ S → uoc e x = 1;  this✝ : uoc d x ≤ 1;  this : uoc e x ≤ 1 -/ grind
def Kt1 (x e : ℕ) (f : ℕ → ℝ) : ℝ := ∑ j ∈ range 28, if x + upw j = umk e ∧ uoc e j = 1 then uph e j * f j else 0
def Kt2 (x e : ℕ) (f : ℕ → ℕ → ℝ) : ℝ := ∑ j ∈ range 28, if uoc e j = 1 then uph e j * ∑ l ∈ range 28, if x + upw j + upw l = umk e ∧ l ≠ j ∧ uoc e l = 1 then upq e j l * f j l else 0 else 0
def L00 (d e : ℕ) (x : ℝ) : ℝ := if umk d = umk e then x else 0
def L01 (d e : ℕ) (f : ℕ → ℝ) : ℝ := if uds d e ≤ 0 then Kt1 (umk d) e f else 0
def L02 (d e : ℕ) (f : ℕ → ℕ → ℝ) : ℝ := if uds d e ≤ 0 then Kt2 (umk d) e f else 0
def Br1 (d e : ℕ) (g : ℕ → ℕ → ℝ) : ℝ := if uds d e ≤ 1 then ∑ i ∈ range 28, if uoc d i = 1 ∧ uds d e + uoc e i ≤ 1 then uph d i * g (umk d - upw i) i else 0 else 0
def L11 (d e : ℕ) (f : ℕ → ℕ → ℝ) : ℝ := Br1 d e fun x i => Kt1 x e (f i)
def L12 (d e : ℕ) (f : ℕ → ℕ → ℕ → ℝ) : ℝ := Br1 d e fun x i => Kt2 x e (f i)
def L22 (d e : ℕ) (f : ℕ → ℕ → ℕ → ℕ → ℝ) : ℝ := if uds d e ≤ 2 then ∑ i ∈ range 28, if uoc d i = 1 ∧ uds d e + uoc e i ≤ 2 then uph d i *
  ∑ k ∈ range 28, if k ≠ i ∧ uoc d k = 1 ∧ uds d e + uoc e i + uoc e k ≤ 2 then upq d i k * Kt2 (umk d - upw i - upw k) e (f i k) else 0 else 0 else 0
section
variable {X : ℕ} {A : Finset ℕ} (d e : ℕ)
theorem b01_b (h : A ⊆ range (28 + X)) (f) : b01 (28 + X) (CI.basis A) (dv e) f = Kt1 (msk2 A) e f := by
  unfold b01 SI Kt1
  --> ⊢ ∑ i ∈ range 28, (fun i => f i * ((dot (28 + X)) (basis A)) ((ann i) (dv e))) i = ∑ j ∈ range 28, if msk2 A + upw j = umk e ∧ uoc e j = 1 then uph e j * f j else 0
  refine sum_congr rfl fun j _ => ?_
  --> j : ℕ;  x✝ : j ∈ range 28
  --> ⊢ (fun i => f i * ((dot (28 + X)) (basis A)) ((ann i) (dv e))) j = if msk2 A + upw j = umk e ∧ uoc e j = 1 then uph e j * f j else 0
  by_cases o : uoc e j = 1
  --> o : uoc e j = 1
  · have := msk2_er (mem_st.2 o); rw [msk2_st] at this
    --> this : msk2 ((st e).erase j) + upw j = umk e
    simp only [ann_dv, o, if_true, map_smul, dot_bb h, msk2_inj, smul_eq_mul]; /-> ⊢ f j * (uph e j * if msk2 A = msk2 ((st e).erase j) then 1 else 0) = if msk2 A + upw j = umk e ∧ True then uph e j * f j else 0 -/ grind
  --> o : ¬uoc e j = 1
  · simp [ann_dv, o]
theorem b02_b (h : A ⊆ range (28 + X)) (f) : b02 (28 + X) (CI.basis A) (dv e) f = Kt2 (msk2 A) e f := by
  unfold b02 SI Kt2
  --> ⊢ ∑ i ∈ range 28, (fun i => ∑ i_1 ∈ range 28, (fun j => f i j * ((dot (28 + X)) (basis A)) ((ann j) ((ann i) (dv e)))) i_1) i = ∑ j ∈ range 28, if uoc e j = 1 then uph e j * ∑ l ∈ range 28, if msk2 A + upw j + upw l = umk e ∧ l ≠ j ∧ uoc e l = 1 then upq e j l * f j l else 0 else 0
  refine sum_congr rfl fun j _ => ?_
  --> j : ℕ;  x✝ : j ∈ range 28
  --> ⊢ (fun i => ∑ i_1 ∈ range 28, (fun j => f i j * ((dot (28 + X)) (basis A)) ((ann j) ((ann i) (dv e)))) i_1) j = if uoc e j = 1 then uph e j * ∑ l ∈ range 28, if msk2 A + upw j + upw l = umk e ∧ l ≠ j ∧ uoc e l = 1 then upq e j l * f j l else 0 else 0
  by_cases o : uoc e j = 1
  --> o : uoc e j = 1
  · have := msk2_er (mem_st.2 o); rw [msk2_st] at this
    --> this : msk2 ((st e).erase j) + upw j = umk e
    simp only [ann_dv, o, if_true, map_smul, ann_er o, mul_sum]
    --> ⊢ ∑ x ∈ range 28, f j x * uph e j • ((dot (28 + X)) (basis A)) (if x ≠ j ∧ uoc e x = 1 then upq e j x • basis (((st e).erase j).erase x) else 0) = ∑ i ∈ range 28, uph e j * if msk2 A + upw j + upw i = umk e ∧ i ≠ j ∧ uoc e i = 1 then upq e j i * f j i else 0
    refine sum_congr rfl fun l _ => ?_
    --> l : ℕ;  x✝ : l ∈ range 28
    --> ⊢ f j l * uph e j • ((dot (28 + X)) (basis A)) (if l ≠ j ∧ uoc e l = 1 then upq e j l • basis (((st e).erase j).erase l) else 0) = uph e j * if msk2 A + upw j + upw l = umk e ∧ l ≠ j ∧ uoc e l = 1 then upq e j l * f j l else 0
    by_cases p : l ≠ j ∧ uoc e l = 1
    --> p : l ≠ j ∧ uoc e l = 1
    · have := msk2_er (mem_erase.2 ⟨p.1, mem_st.2 p.2⟩)
      --> this : msk2 (((st e).erase j).erase l) + upw l = msk2 ((st e).erase j)
      simp only [if_pos p, map_smul, dot_bb h, msk2_inj, smul_eq_mul]; /-> ⊢ f j l * (uph e j * (upq e j l * if msk2 A = msk2 (((st e).erase j).erase l) then 1 else 0)) = … -/ grind
    --> p : ¬(l ≠ j ∧ uoc e l = 1)
    · simp only [p, and_false, if_false]; /-> ⊢ f j l * uph e j • ((dot (28 + X)) (basis A)) 0 = uph e j * 0 -/ simp
  --> o : ¬uoc e j = 1
  · simp [ann_dv, o, SI]
theorem b0_z (h : A ⊆ range (28 + X)) (n : ¬A ⊆ st e) : (∀ f, b01 (28 + X) (CI.basis A) (dv e) f = 0) ∧ ∀ f, b02 (28 + X) (CI.basis A) (dv e) f = 0 := by
  have a (B) (s : A ⊆ B) : dv e B = 0 := Pi.single_eq_of_ne (by rintro rfl; exact n s) _
  simp [b01, b02, SI, dot_basis h, ann_apply, a _ (subset_insert _ _), a _ ((subset_insert _ _).trans (subset_insert _ _))]
theorem b01_s (M c u v f) : b01 M ((c : ℝ) • u) v f = c * b01 M u v f := by simp [b01, SI, mul_sum, mul_left_comm]
theorem b02_s (M c u v f) : b02 M ((c : ℝ) • u) v f = c * b02 M u v f := by simp [b02, SI, mul_sum, mul_left_comm]
theorem b00_d (x : ℝ) : x * dot (28 + X) (dv d) (dv e) = L00 d e x := by simp [dv, dot_bb (st_sub d X), msk2_inj, msk2_st, L00]
theorem ds0 (h : ¬uds d e ≤ 0) : ¬st d ⊆ st e := fun s => h (by simpa using ds_le d e ∅ (by simp) fun x h _ => s h)
theorem b01_d (f) : b01 (28 + X) (dv d) (dv e) f = L01 d e f := by
  unfold L01; split_ifs with h
  --> h : uds d e ≤ 0  ⊢ b01 (28 + X) (dv d) (dv e) f = Kt1 (umk d) e f
  exacts [msk2_st d ▸ b01_b e (st_sub d X) f, (b0_z e (st_sub d X) (ds0 d e h)).1 f]
theorem b02_d (f) : b02 (28 + X) (dv d) (dv e) f = L02 d e f := …  -- left out, as it's much like another proof
theorem ite_sm (p : Prop) [Decidable p] (s : Finset ℕ) (f : ℕ → ℝ) : (if p then ∑ i ∈ s, f i else 0) = ∑ i ∈ s, if p then f i else 0 := by simp
theorem br1_eq (B : Vec → ℕ → ℝ) (g : ℕ → ℕ → ℝ) (hs : ∀ (c : ℝ) u i, B (c • u) i = c * B u i) (h1 : ∀ A ⊆ st d, ∀ i, B (CI.basis A) i = g (msk2 A) i)
    (h0 : ∀ A ⊆ st d, ¬A ⊆ st e → ∀ i, B (CI.basis A) i = 0) : SI (fun i => B (ann i (dv d)) i) = Br1 d e g := by
  rw [Br1, ite_sm]; refine sum_congr rfl fun i hi => ?_
  --> i : ℕ;  hi : i ∈ range 28
  --> ⊢ (fun i => B ((ann i) (dv d)) i) i = if uds d e ≤ 1 then if uoc d i = 1 ∧ uds d e + uoc e i ≤ 1 then uph d i * g (umk d - upw i) i else 0 else 0
  by_cases o : uoc d i = 1
  --> o : uoc d i = 1
  · have := msk2_er (mem_st.2 o); rw [msk2_st] at this
    --> this : msk2 ((st d).erase i) + upw i = umk d
    simp only [ann_dv, o, if_true, hs, true_and]
    --> ⊢ uph d i * B (basis ((st d).erase i)) i = if uds d e ≤ 1 then if uds d e + uoc e i ≤ 1 then uph d i * g (umk d - upw i) i else 0 else 0
    by_cases c : uds d e + uoc e i ≤ 1
    --> c : uds d e + uoc e i ≤ 1
    · rw [if_pos (by omega), if_pos c, h1 _ (erase_subset _ _)]; congr 2; /-> ⊢ msk2 ((st d).erase i) = umk d - upw i -/ omega
    --> c : ¬uds d e + uoc e i ≤ 1
    · rw [h0 _ (erase_subset _ _) fun s => c (by simpa using ds_le d e {i} (by simpa using hi) fun x h n => s (by grind))]; /-> ⊢ uph d i * 0 = if uds d e ≤ 1 then if uds d e + uoc e i ≤ 1 then uph d i * g (umk d - upw i) i else 0 else 0 -/ simp [c]
  --> o : ¬uoc d i = 1
  · have := hs 0 0 i; simp only [zero_smul, zero_mul] at this; /-> this : B 0 i = 0 -/ simp [ann_dv, o, this]
theorem b11_d (f) : b11 (28 + X) (dv d) (dv e) f = L11 d e f :=
  br1_eq d e (fun u i => b01 (28 + X) u (dv e) (f i)) _ (fun _ _ _ => b01_s ..) (fun _ h _ => b01_b e (h.trans (st_sub d X)) _) fun _ h n _ => (b0_z e (h.trans (st_sub d X)) n).1 _
theorem b12_d (f) : b12 (28 + X) (dv d) (dv e) f = L12 d e f := …  -- left out, as it's much like another proof
theorem b22_d (f) : b22 (28 + X) (dv d) (dv e) f = L22 d e f := by
  have z (v f) : b02 (28 + X) 0 v f = 0 := by simp [b02, SI]
  unfold b22 SI
  --> ⊢ ∑ i ∈ range 28, (fun i => ∑ i_1 ∈ range 28, (fun k => b02 (28 + X) ((ann k) ((ann i) (dv d))) (dv e) (f i k)) i_1) i = L22 d e f
  simp only [L22, mul_sum, ite_sm]; refine sum_congr rfl fun i hi => sum_congr rfl fun k hk => ?_
  --> i : ℕ;  hi : i ∈ range 28;  k : ℕ;  hk : k ∈ range 28
  --> ⊢ … = if uds d e ≤ 2 then if uoc d i = 1 ∧ uds d e + uoc e i ≤ 2 then uph d i * if k ≠ i ∧ uoc d k = 1 ∧ uds d e + uoc e i + uoc e k ≤ 2 then upq d i k * Kt2 (umk d - upw i - upw k) e (f i k) else 0 else 0 else 0
  by_cases o : uoc d i = 1
  --> o : uoc d i = 1
  · have := msk2_er (mem_st.2 o); rw [msk2_st] at this
    --> this : msk2 ((st d).erase i) + upw i = umk d
    simp only [ann_dv, o, if_true, map_smul, ann_er o, true_and]
    --> ⊢ b02 (28 + X) (uph d i • if k ≠ i ∧ uoc d k = 1 then upq d i k • basis (((st d).erase i).erase k) else 0) (dv e) (f i k) = if uds d e ≤ 2 then if uds d e + uoc e i ≤ 2 then … else 0 else 0
    by_cases p : k ≠ i ∧ uoc d k = 1
    --> p : k ≠ i ∧ uoc d k = 1
    · have := msk2_er (mem_erase.2 ⟨p.1, mem_st.2 p.2⟩)
      --> this : msk2 (((st d).erase i).erase k) + upw k = msk2 ((st d).erase i)
      have sb : ((st d).erase i).erase k ⊆ range (28 + X) := ((erase_subset _ _).trans (erase_subset _ _)).trans (st_sub d X)
      simp only [if_pos p, b02_s]
      --> ⊢ uph d i * (upq d i k * b02 (28 + X) (basis (((st d).erase i).erase k)) (dv e) (f i k)) = …
      by_cases c : uds d e + uoc e i + uoc e k ≤ 2
      --> c : uds d e + uoc e i + uoc e k ≤ 2
      · rw [if_pos (by omega), if_pos (by omega), if_pos (by omega), b02_b e sb]; congr 3; /-> ⊢ msk2 (((st d).erase i).erase k) = umk d - upw i - upw k -/ omega
      --> c : ¬uds d e + uoc e i + uoc e k ≤ 2
      · rw [(b0_z e sb fun s => c (by simpa [p.1.symm, add_assoc] using ds_le d e {i, k} (by grind) fun x h n => s (by grind))).2]; /-> ⊢ uph d i * (upq d i k * 0) = … -/ simp [c]
    --> p : ¬(k ≠ i ∧ uoc d k = 1)
    · simp only [← and_assoc, p, false_and, if_false]; /-> ⊢ b02 (28 + X) (uph d i • 0) (dv e) (f i k) = if uds d e ≤ 2 then if uds d e + uoc e i ≤ 2 then uph d i * 0 else 0 else 0 -/ simp [z]
  --> o : ¬uoc d i = 1
  · simp [ann_dv, o, z]
end

structure Lb where
  (s l m n : ℕ)
def Lb.ok (a : Lb) : Prop := a.s < 2 ∧ (a.l < 20 ∧ a.m ≤ 2 * a.l) ∧ a.n < une + 3
def Lb.ex (a : Lb) : Prop := a.ok ∧ 3 ≤ a.n
def li (i : ℕ) : Lb := ⟨i % 2, uil (ush i), uim i, uin (ush i)⟩
def dm (a b : ℕ) (x : ℝ) : ℝ := if a = b then x else 0
def dr (a b : ℕ) (x : ℝ) : ℝ := if a = b then x else 0
def de1 (a b : Lb) (x : ℝ) : ℝ := if a.l = b.l then if a.s = b.s then dm a.m b.m (dr a.n b.n x) else 0 else 0
def de2 (a b c d : Lb) (x : ℝ) : ℝ := if a.l = c.l ∧ b.l = d.l then if a.s = c.s ∧ b.s = d.s then dm a.m c.m (dm b.m d.m (dr b.n d.n (dr a.n c.n x))) else 0 else 0
def hL (a b : Lb) : ℝ := if a.l = b.l ∧ a.s = b.s then dm a.m b.m (V2 (uu a.l a.n) (uu b.l b.n) (uhh a.l)) else 0
def gL (R : ℕ → (ℕ → ℝ) → (ℕ → ℝ) → (ℕ → ℝ) → (ℕ → ℝ) → ℝ) (a b c d : Lb) : ℝ := if a.s = b.s ∧ c.s = d.s then ∑ K ∈ range 39,
  if gsel a.l b.l K = 1 ∧ gsel c.l d.l K = 1 then uang K a.l a.m b.l b.m c.l c.m d.l d.m * R K (uu a.l a.n) (uu b.l b.n) (uu c.l c.n) (uu d.l d.n) else 0 else 0
def LH (c : ℝ) (d e : ℕ) : ℝ := L00 d e c + L11 d e (fun i j => hL (li i) (li j)) + L22 d e (fun i k j l => gL R4 (li i) (li j) (li k) (li l)) / 2
def En (c : ℝ) (D0 : (ℕ → ℝ) → ℝ) (D1 : (ℕ → Lb → ℝ) → ℝ) (D2 : (ℕ → Lb → Lb → ℝ) → ℝ) : ℝ :=
  (D0 fun d => D0 fun e => LH c d e)
  + (D1 fun d a => D1 fun e b => de1 a b (LH c d e))
  + (D2 fun d a b => D2 fun e x y => de2 a b x y (LH c d e)) / 2
  + (D1 fun d a => D1 fun e b => L00 d e (hL a b))
  + (D1 fun d a => D1 fun e b => L11 d e fun i j => gL R4 a b (li i) (li j) - gL R4 a (li j) (li i) b)
  + (D2 fun d a x => D2 fun e b y => de1 x y (L00 d e (hL a b)))
  + (D2 fun d a x => D2 fun e b y => de1 x y (L11 d e fun i j => gL R4 a b (li i) (li j) - gL R4 a (li j) (li i) b))
  + 2 * (D1 fun d a => D0 fun e => L01 d e fun i => hL a (li i))
  + 2 * (D1 fun d a => D0 fun e => L12 d e fun j i k => gL R4 a (li i) (li j) (li k))
  - 2 * (D2 fun d a x => D1 fun e y => de1 x y (L01 d e fun i => hL a (li i)))
  - 2 * (D2 fun d a x => D1 fun e y => de1 x y (L12 d e fun j i k => gL R4 a (li i) (li j) (li k)))
  + (D2 fun d a b => D0 fun e => L02 d e fun i j => gL R4 a (li i) b (li j))
  + 2 * (D2 fun d a b => D1 fun e x => L01 d e fun j => gL R4 a x b (li j))
  + (D2 fun d a b => D2 fun e x y => L00 d e (gL R4 a x b y)) / 2

def DS (w f : ℕ → ℝ) : ℝ := ∑ d ∈ range und, w d * f d
def DV (w : ℕ → ℝ) : Vec := ∑ d ∈ range und, w d • dv d
theorem span_rep {ι β : Type} [Fintype ι] (ev : ι → ℕ → β → ℝ) (P : ι → ℕ → Prop) {S : Set (β → ℝ)} {D : β → ℝ} (h : D ∈ Submodule.span ℝ S)
    (hS : ∀ D ∈ S, ∃ a d, d < und ∧ P a d ∧ D = ev a d) : ∃ w : ι → ℕ → ℝ, (∀ a d, ¬P a d → w a d = 0) ∧ ∀ f, D f = ∑ a, DS (w a) fun d => ev a d f := by
  classical
  induction h using Submodule.span_induction with
  | mem D h =>
    --> h : D ∈ S
    obtain ⟨a, d, l, p, rfl⟩ := hS D h
    --> a : ι;  d : ℕ;  l : d < und;  p : P a d;  h : ev a d ∈ S
    --> ⊢ ∃ w, (∀ (a : ι) (d : ℕ), ¬P a d → w a d = 0) ∧ ∀ (f : β), ev a d f = ∑ a, DS (w a) fun d => ev a d f
    exact ⟨fun b e => if e = d then if b = a then 1 else 0 else 0, by grind, fun f => by simp [DS, l]⟩
  --> ⊢ ∃ w, (∀ (a : ι) (d : ℕ), ¬P a d → w a d = 0) ∧ ∀ (f : β), 0 f = ∑ a, DS (w a) fun d => ev a d f
  | zero => exact ⟨0, by simp, by simp [DS]⟩
  | add x y _ _ a b =>
    --> x y : β → ℝ;  hx✝ : x ∈ Submodule.span ℝ S;  hy✝ : y ∈ Submodule.span ℝ S
    --> a : ∃ w, (∀ (a : ι) (d : ℕ), ¬P a d → w a d = 0) ∧ ∀ (f : β), x f = ∑ a, DS (w a) fun d => ev a d f
    --> b : ∃ w, (∀ (a : ι) (d : ℕ), ¬P a d → w a d = 0) ∧ ∀ (f : β), y f = ∑ a, DS (w a) fun d => ev a d f
    --> ⊢ ∃ w, (∀ (a : ι) (d : ℕ), ¬P a d → w a d = 0) ∧ ∀ (f : β), (x + y) f = ∑ a, DS (w a) fun d => ev a d f
    obtain ⟨u, u1, u2⟩ := a; obtain ⟨v, v1, v2⟩ := b
    --> u : ι → ℕ → ℝ;  u1 : ∀ (a : ι) (d : ℕ), ¬P a d → u a d = 0
    --> u2 : ∀ (f : β), x f = ∑ a, DS (u a) fun d => ev a d f;  v : ι → ℕ → ℝ
    --> v1 : ∀ (a : ι) (d : ℕ), ¬P a d → v a d = 0;  v2 : ∀ (f : β), y f = ∑ a, DS (v a) fun d => ev a d f
    exact ⟨u + v, fun a d h => by simp [u1 a d h, v1 a d h], fun f => by simp [u2, v2, DS, add_mul, sum_add_distrib]⟩
  | smul c x _ a =>
    --> c : ℝ;  x : β → ℝ;  hx✝ : x ∈ Submodule.span ℝ S
    --> a : ∃ w, (∀ (a : ι) (d : ℕ), ¬P a d → w a d = 0) ∧ ∀ (f : β), x f = ∑ a, DS (w a) fun d => ev a d f
    --> ⊢ ∃ w, (∀ (a : ι) (d : ℕ), ¬P a d → w a d = 0) ∧ ∀ (f : β), (c • x) f = ∑ a, DS (w a) fun d => ev a d f
    obtain ⟨u, u1, u2⟩ := a
    --> u : ι → ℕ → ℝ;  u1 : ∀ (a : ι) (d : ℕ), ¬P a d → u a d = 0
    --> u2 : ∀ (f : β), x f = ∑ a, DS (u a) fun d => ev a d f
    exact ⟨c • u, fun a d h => by simp [u1 a d h], fun f => by simp [u2, DS, mul_sum, mul_assoc]⟩
theorem inr_DV (w : ℕ → ℝ) : Inr (DV w) := fun a => by
  --> ⊢ (ann (28 + a)) (DV w) = 0
  have this (d) : ¬uoc d (28 + a) = 1 := fun h => by have := uoc_lt h; /-> d : ℕ;  h : uoc d (28 + a) = 1;  this : 28 + a < 28  ⊢ False -/ omega
  simp [DV, ann_dv, this]
def Bi (B : Vec → Vec → ℝ) : Prop := ∀ u v, B (DV u) (DV v) = DS u fun d => DS v fun e => B (dv d) (dv e)
theorem Bi.dt (M : ℕ) (x : ℝ) (P Q : Module.End ℝ Vec) : Bi fun u v => x * dot M (P u) (Q v) := fun u v => by
  --> ⊢ (fun u v => x * ((dot M) (P u)) (Q v)) (DV u) (DV v) = DS u fun d => DS v fun e => (fun u v => x * ((dot M) (P u)) (Q v)) (dv d) (dv e)
  simp only [DV, DS, map_sum, map_smul, LinearMap.sum_apply, LinearMap.smul_apply, smul_eq_mul, mul_sum]
  --> ⊢ ∑ x_1 ∈ range und, ∑ i ∈ range und, x * (v x_1 * (u i * ((dot M) (P (dv i))) (Q (dv x_1)))) = ∑ x_1 ∈ range und, ∑ i ∈ range und, u x_1 * (v i * (x * ((dot M) (P (dv x_1))) (Q (dv i))))
  rw [sum_comm]; /-> ⊢ ∑ y ∈ range und, ∑ x_1 ∈ range und, x * (v x_1 * (u y * ((dot M) (P (dv y))) (Q (dv x_1)))) = … -/ exact sum_congr rfl fun _ _ => sum_congr rfl fun _ _ => by ring
theorem DS_sum {ι} (s : Finset ι) (w : ℕ → ℝ) (f : ι → ℕ → ℝ) : ∑ a ∈ s, DS w (f a) = DS w fun d => ∑ a ∈ s, f a d := by
  simp only [DS, mul_sum]; /-> ⊢ ∑ a ∈ s, ∑ d ∈ range und, w d * f a d = ∑ x ∈ range und, ∑ i ∈ s, w x * f i x -/ exact sum_comm
theorem Bi.si {B : ℕ → Vec → Vec → ℝ} (h : ∀ i, Bi (B i)) : Bi fun u v => SI fun i => B i u v := fun u v => by simp only [SI, h _ u v, DS_sum]
section
variable {X : ℕ} (u v : ℕ → ℝ)
theorem b00_V (x : ℝ) : x * dot (28 + X) (DV u) (DV v) = DS u fun d => DS v fun e => L00 d e x := by
  simp only [← b00_d (X := X)]; /-> ⊢ x * ((dot (28 + X)) (DV u)) (DV v) = DS u fun d => DS v fun e => x * ((dot (28 + X)) (dv d)) (dv e) -/ exact Bi.dt _ x 1 1 u v
theorem b01_V (f) : b01 (28 + X) (DV u) (DV v) f = DS u fun d => DS v fun e => L01 d e f := by
  simp only [← b01_d (X := X)]; /-> ⊢ b01 (28 + X) (DV u) (DV v) f = DS u fun d => DS v fun e => b01 (28 + X) (dv d) (dv e) f -/ exact (Bi.si fun i => Bi.dt _ (f i) 1 (ann i)) u v
theorem b02_V (f) : b02 (28 + X) (DV u) (DV v) f = DS u fun d => DS v fun e => L02 d e f := by
  simp only [← b02_d (X := X)]; /-> ⊢ b02 (28 + X) (DV u) (DV v) f = DS u fun d => DS v fun e => b02 (28 + X) (dv d) (dv e) f -/ exact (Bi.si fun i => Bi.si fun j => Bi.dt _ (f i j) 1 (ann j * ann i)) u v
theorem b11_V (f) : b11 (28 + X) (DV u) (DV v) f = DS u fun d => DS v fun e => L11 d e f := …  -- left out, as it's much like another proof
theorem b12_V (f) : b12 (28 + X) (DV u) (DV v) f = DS u fun d => DS v fun e => L12 d e f := by
  simp only [← b12_d (X := X)]; /-> ⊢ b12 (28 + X) (DV u) (DV v) f = DS u fun d => DS v fun e => b12 (28 + X) (dv d) (dv e) f -/ exact (Bi.si fun k => Bi.si fun i => Bi.si fun j => Bi.dt _ (f k i j) (ann k) (ann j * ann i)) u v
theorem b22_V (f) : b22 (28 + X) (DV u) (DV v) f = DS u fun d => DS v fun e => L22 d e f := by
  simp only [← b22_d (X := X)]; /-> ⊢ b22 (28 + X) (DV u) (DV v) f = DS u fun d => DS v fun e => b22 (28 + X) (dv d) (dv e) f -/ exact (Bi.si fun k => Bi.si fun l => Bi.si fun i => Bi.si fun j => Bi.dt _ (f k l i j) (ann l * ann k) (ann j * ann i)) u v
theorem bH_V (c) : bH (28 + X) (DV u) (DV v) c (fun i j => hL (li i) (li j)) (fun i j k l => gL R4 (li i) (li j) (li k) (li l)) = DS u fun d => DS v fun e => LH c d e := by
  simp only [bH, b00_V, b11_V, b22_V, LH, DS, mul_add, sum_add_distrib, ← mul_div_assoc, ← sum_div]
end
def Lb.fn (a : Lb) : Space → ℝ := orb (RR (uu a.l a.n)) a.l a.m
def Q0 (d : ℕ) : Prop := uct d 0 = 6 ∧ uct d 1 = 6
def Q1 (d s : ℕ) : Prop := uct d 0 + (1 - s) = 6 ∧ uct d 1 + s = 6
def Q2 (d s t : ℕ) : Prop := uct d 0 + (1 - t) + (1 - s) = 6 ∧ uct d 1 + t + s = 6
def Sp0 := Submodule.span ℝ {D : (ℕ → ℝ) → ℝ | ∃ d, (d < und ∧ Q0 d) ∧ D = fun f => f d}
def Sp1 := Submodule.span ℝ {D : (ℕ → Lb → ℝ) → ℝ | ∃ d a, (d < und ∧ Lb.ex a ∧ Q1 d a.s) ∧ D = fun f => f d a}
def Sp2 := Submodule.span ℝ {D : (ℕ → Lb → Lb → ℝ) → ℝ | ∃ d a b, (d < und ∧ Lb.ex a ∧ Lb.ex b ∧ Q2 d a.s b.s) ∧ D = fun f => f d a b}
theorem labels (G : Det.Facts) : ∃ (X : ℕ) (lb : ℕ → Lb), (∀ p, (lb p).ok) ∧ (∀ i < 28, lb i = li i) ∧ (∀ a : Lb, a.ex → ∃ x : Fin X, lb (28 + x) = a) ∧
    ∀ p < 28 + X, ∀ q < 28 + X, lb p = lb q → p = q := by
  have : Finite {a : Lb // a.ex} := Finite.of_injective (β := Fin 2 × Fin 20 × Fin 40 × Fin (une + 3))
    (fun a => (⟨a.1.s, a.2.1.1⟩, ⟨a.1.l, a.2.1.2.1.1⟩, ⟨a.1.m, by have := a.2.1.2.1; omega⟩, ⟨a.1.n, a.2.1.2.2⟩)) (by rintro ⟨⟨_, _, _, _⟩, _⟩ ⟨⟨_, _, _, _⟩, _⟩; simp)
  obtain ⟨X, ⟨e⟩⟩ := Finite.exists_equiv_fin {a : Lb // a.ex}
  --> X : ℕ;  e : { a // a.ex } ≃ Fin X
  have o (i) (h : i < 28) : (li i).ok ∧ (li i).n < 3 := by have := G.1 i h; simp only [Lb.ok, li]; /-> this : uil (ush i) < 20 ∧ uim i ≤ 2 * uil (ush i) ∧ uin (ush i) < 3  ⊢ (i % 2 < 2 ∧ (uil (ush i) < 20 ∧ uim i ≤ 2 * uil (ush i)) ∧ uin (ush i) < une + 3) ∧ uin (ush i) < 3 -/ omega
  refine ⟨X, fun p => if h : 28 ≤ p ∧ p - 28 < X then (e.symm ⟨p - 28, h.2⟩).1 else li (p % 28), fun p => ?_, fun i h => ?_, fun a h => ⟨e ⟨a, h⟩, by simp⟩, fun p hp q hq => ?_⟩
  --> p : ℕ  ⊢ ((fun p => if h : 28 ≤ p ∧ p - 28 < X then ↑(e.symm ⟨p - 28, ⋯⟩) else li (p % 28)) p).ok
  · dsimp only; split_ifs; /-> h✝ : 28 ≤ p ∧ p - 28 < X  ⊢ (↑(e.symm ⟨p - 28, ⋯⟩)).ok -/ exacts [(e.symm _).2.1, (o _ (by omega)).1]
  --> i : ℕ;  h : i < 28
  --> ⊢ (fun p => if h : 28 ≤ p ∧ p - 28 < X then ↑(e.symm ⟨p - 28, ⋯⟩) else li (p % 28)) i = li i
  · dsimp only; /-> ⊢ (if h : 28 ≤ i ∧ i - 28 < X then ↑(e.symm ⟨i - 28, ⋯⟩) else li (i % 28)) = li i -/ rw [dif_neg (by omega), Nat.mod_eq_of_lt h]
  --> p : ℕ;  hp : p < 28 + X;  q : ℕ;  hq : q < 28 + X
  --> ⊢ (fun p => if h : 28 ≤ p ∧ p - 28 < X then ↑(e.symm ⟨p - 28, ⋯⟩) else li (p % 28)) p = (fun p => if h : 28 ≤ p ∧ p - 28 < X then ↑(e.symm ⟨p - 28, ⋯⟩) else li (p % 28)) q → p = q
  · dsimp only; split_ifs with a b b <;> intro h
    --> a : 28 ≤ p ∧ p - 28 < X;  b : 28 ≤ q ∧ q - 28 < X;  h : ↑(e.symm ⟨p - 28, ⋯⟩) = ↑(e.symm ⟨q - 28, ⋯⟩)
    · have := congrArg Fin.val (e.symm.injective (Subtype.ext h)); dsimp only at this; /-> this : p - 28 = q - 28 -/ omega
    --> a : 28 ≤ p ∧ p - 28 < X;  b : ¬(28 ≤ q ∧ q - 28 < X);  h : ↑(e.symm ⟨p - 28, ⋯⟩) = li (q % 28)
    · have := (e.symm ⟨p - 28, a.2⟩).2.2; rw [h] at this; have := (o (q % 28) (by omega)).2; /-> this✝ : 3 ≤ (li (q % 28)).n;  this : (li (q % 28)).n < 3 -/ omega
    --> a : ¬(28 ≤ p ∧ p - 28 < X);  b : 28 ≤ q ∧ q - 28 < X;  h : li (p % 28) = ↑(e.symm ⟨q - 28, ⋯⟩)
    · have := (e.symm ⟨q - 28, b.2⟩).2.2; rw [← h] at this; have := (o (p % 28) (by omega)).2; /-> this✝ : 3 ≤ (li (p % 28)).n;  this : (li (p % 28)).n < 3 -/ omega
    --> a : ¬(28 ≤ p ∧ p - 28 < X);  b : ¬(28 ≤ q ∧ q - 28 < X);  h : li (p % 28) = li (q % 28)
    · have := G.2.1 (p % 28) (by omega) (q % 28) (by omega); simp only [li, Lb.mk.injEq] at h; /-> this : p % 28 = q % 28 ∨ ¬(p % 28 % 2 = q % 28 % 2 ∧ uil (ush (p % 28)) = uil (ush (q % 28)) ∧ uim (p % 28) = uim (q % 28) ∧ uin (ush (p % 28)) = uin (ush (q % 28)));  h : p % 28 % 2 = q % 28 % 2 ∧ uil (ush (p % 28)) = uil (ush (q % 28)) ∧ uim (p % 28) = uim (q % 28) ∧ uin (ush (p % 28)) = uin (ush (q % 28)) -/ omega
theorem upper_abs (F : Orb.Facts) (G : Det.Facts) {D0 D1 D2} (h0 : D0 ∈ Sp0) (h1 : D1 ∈ Sp1) (h2 : D2 ∈ Sp2) (sk : ∀ f, D2 (fun d a b => f d b a) = -D2 f) {c : ℝ}
    (H : En c D0 D1 D2 < 0) : ¬Claim (-c) := by
  classical
  obtain ⟨X, lb, ok, hi, sur, inj⟩ := labels G
  --> X : ℕ;  lb : ℕ → Lb;  ok : ∀ (p : ℕ), (lb p).ok;  hi : ∀ i < 28, lb i = li i
  --> sur : ∀ (a : Lb), a.ex → ∃ x, lb (28 + ↑x) = a;  inj : ∀ p < 28 + X, ∀ q < 28 + X, lb p = lb q → p = q
  obtain ⟨lx, hx⟩ : ∃ lx : Fin X → Lb, ∀ a : Fin X, lb (28 + a) = lx a := ⟨_, fun _ => rfl⟩
  simp only [hx] at sur
  --> sur : ∀ (a : Lb), a.ex → ∃ x, lx x = a
  have ix (a b : Fin X) : lx a = lx b ↔ a = b := ⟨fun h => by have := inj (28 + a) (by omega) (28 + b) (by omega) (by rw [hx, hx, h]); omega, fun h => by rw [h]⟩
  obtain ⟨w0, z0, r0⟩ := span_rep (fun (_ : Unit) d (f : ℕ → ℝ) => f d) (fun _ d => Q0 d) h0 (by rintro _ ⟨d, ⟨a, b⟩, rfl⟩; /-> d : ℕ;  a : d < und;  b : Q0 d  ⊢ ∃ a, ∃ d_1 < und, Q0 d_1 ∧ (fun f => f d) = fun f => f d_1 -/ exact ⟨(), d, a, b, rfl⟩)
  --> w0 : Unit → ℕ → ℝ;  z0 : ∀ (a : Unit) (d : ℕ), ¬Q0 d → w0 a d = 0
  --> r0 : ∀ (f : ℕ → ℝ), D0 f = ∑ a, DS (w0 a) fun d => f d
  obtain ⟨w1, z1, r1⟩ := span_rep (fun a d (f : ℕ → Lb → ℝ) => f d (lx a)) (fun a d => Q1 d (lx a).s) h1 (by
    --> ⊢ ∀ D ∈ {D | ∃ d a, (d < und ∧ a.ex ∧ Q1 d a.s) ∧ D = fun f => f d a}, ∃ a, ∃ d < und, Q1 d (lx a).s ∧ D = fun f => f d (lx a)
    rintro _ ⟨d, x, ⟨a, e, b⟩, rfl⟩; obtain ⟨x, rfl⟩ := sur x e; /-> d : ℕ;  a : d < und;  x : Fin X;  e : (lx x).ex;  b : Q1 d (lx x).s  ⊢ ∃ a, ∃ d_1 < und, Q1 d_1 (lx a).s ∧ (fun f => f d (lx x)) = fun f => f d_1 (lx a) -/ exact ⟨x, d, a, b, rfl⟩)
  --> w1 : Fin X → ℕ → ℝ;  z1 : ∀ (a : Fin X) (d : ℕ), ¬Q1 d (lx a).s → w1 a d = 0
  --> r1 : ∀ (f : ℕ → Lb → ℝ), D1 f = ∑ a, DS (w1 a) fun d => f d (lx a)
  obtain ⟨w2, z2, r2⟩ := span_rep (fun (a : Fin X × Fin X) d (f : ℕ → Lb → Lb → ℝ) => f d (lx a.1) (lx a.2)) (fun a d => Q2 d (lx a.1).s (lx a.2).s) h2 (by
    --> ⊢ ∀ D ∈ {D | ∃ d a b, (d < und ∧ a.ex ∧ b.ex ∧ Q2 d a.s b.s) ∧ D = fun f => f d a b}, ∃ a, ∃ d < und, Q2 d (lx a.1).s (lx a.2).s ∧ D = fun f => f d (lx a.1) (lx a.2)
    rintro _ ⟨d, x, y, ⟨a, e, e', b⟩, rfl⟩; obtain ⟨x, rfl⟩ := sur x e; obtain ⟨y, rfl⟩ := sur y e'; /-> d : ℕ;  a : d < und;  x : Fin X;  e : (lx x).ex;  y : Fin X;  e' : (lx y).ex;  b : Q2 d (lx x).s (lx y).s  ⊢ ∃ a, ∃ d_1 < und, Q2 d_1 (lx a.1).s (lx a.2).s ∧ (fun f => f d (lx x) (lx y)) = fun f => f d_1 (lx a.1) (lx a.2) -/ exact ⟨(x, y), d, a, b, rfl⟩)
  --> w2 : Fin X × Fin X → ℕ → ℝ
  --> z2 : ∀ (a : Fin X × Fin X) (d : ℕ), ¬Q2 d (lx a.1).s (lx a.2).s → w2 a d = 0
  --> r2 : ∀ (f : ℕ → Lb → Lb → ℝ), D2 f = ∑ a, DS (w2 a) fun d => f d (lx a.1) (lx a.2)
  simp only [Fintype.sum_prod_type] at r2
  --> r2 : ∀ (f : ℕ → Lb → Lb → ℝ), D2 f = ∑ x, ∑ x_1, DS (w2 (x, x_1)) fun d => f d (lx x) (lx x_1)
  simp only [Fintype.sum_unique] at r0
  --> r0 : ∀ (f : ℕ → ℝ), D0 f = DS (w0 default) fun d => f d
  let T : Tri X := ⟨DV (w0 default), fun a => DV (w1 a), fun a b => DV (w2 (a, b)), inr_DV _, fun _ => inr_DV _, fun _ _ => inr_DV _, fun a b => by
    --> a b : Fin X  ⊢ DV (w2 (b, a)) = -DV (w2 (a, b))
    ext A
    --> A : Finset ℕ  ⊢ DV (w2 (b, a)) A = (-DV (w2 (a, b))) A
    have := sk fun d x y => if x = lx a then if y = lx b then dv d A else 0 else 0
    --> this : (D2 fun d a_1 b_1 => if b_1 = lx a then if a_1 = lx b then dv d A else 0 else 0) = -D2 fun d x y => if x = lx a then if y = lx b then dv d A else 0 else 0
    simpa [r2, ix, DS, DV] using this⟩
  let sp : ℕ → ℕ := fun p => (lb p).s
  have sv (d) : dv d ∈ sector (28 + X) sp (uct d 0) (uct d 1) := by
    have e (s) : #{p ∈ st d | sp p = s} = uct d s := by
      rw [st, filter_filter, card_filter]; /-> ⊢ (∑ i ∈ range 28, if uoc d i = 1 ∧ sp i = s then 1 else 0) = uct d s -/ exact sum_congr rfl fun i h => by simp only [sp, hi i (mem_range.1 h), li]
    refine basis_mem ⟨st_sub d X, ?_, e 0, e 1⟩
    --> ⊢ #(st d) = uct d 0 + uct d 1
    rw [st, card_filter, uct, uct, ← sum_add_distrib]; /-> ⊢ (∑ i ∈ range 28, if uoc d i = 1 then 1 else 0) = ∑ x ∈ range 28, ((if uoc d x = 1 ∧ x % 2 = 0 then 1 else 0) + if uoc d x = 1 ∧ x % 2 = 1 then 1 else 0) -/ exact sum_congr rfl fun i _ => by split_ifs <;> omega
  have sc {v u d} (a : Fin X) (h : v ∈ sector (28 + X) sp u d) : cre (28 + a) v ∈ sector (28 + X) sp (u + (1 - (lx a).s)) (d + (lx a).s) := by
    rw [← hx]; /-> ⊢ (cre (28 + ↑a)) v ∈ sector (28 + X) sp (u + (1 - (lb (28 + ↑a)).s)) (d + (lb (28 + ↑a)).s) -/ exact cre_mem h (by omega) (ok _).1
  have sec : T.W ∈ sector (28 + X) sp 6 6 := by
    simp only [Tri.W, T, DV, map_sum, map_smul]
    --> ⊢ ∑ d ∈ range und, w0 default d • dv d + ∑ a, ∑ x ∈ range und, w1 a x • (cre (28 + ↑a)) (dv x) + (1 / 2) • ∑ x, ∑ x_1, ∑ x_2 ∈ range und, w2 (x, x_1) x_2 • (cre (28 + ↑x)) ((cre (28 + ↑x_1)) (dv x_2)) ∈ sector (28 + X) sp 6 6
    refine add_mem (add_mem (sum_mem fun d _ => ?_) (sum_mem fun a _ => sum_mem fun d _ => ?_)) (Submodule.smul_mem _ _ (sum_mem fun a _ => sum_mem fun b _ => sum_mem fun d _ => ?_))
    --> d : ℕ;  x✝ : d ∈ range und  ⊢ w0 default d • dv d ∈ sector (28 + X) sp 6 6
    · by_cases h : Q0 d
      --> h : Q0 d
      · have := sv d; rw [h.1, h.2] at this; /-> this : dv d ∈ sector (28 + X) sp 6 6 -/ exact Submodule.smul_mem _ _ this
      --> h : ¬Q0 d
      · rw [z0 _ _ h]; /-> ⊢ 0 • dv d ∈ sector (28 + X) sp 6 6 -/ simp
    --> a : Fin X;  x✝¹ : a ∈ univ;  d : ℕ;  x✝ : d ∈ range und
    --> ⊢ w1 a d • (cre (28 + ↑a)) (dv d) ∈ sector (28 + X) sp 6 6
    · by_cases h : Q1 d (lx a).s
      --> h : Q1 d (lx a).s
      · have := sc a (sv d); rw [h.1, h.2] at this; /-> this : (cre (28 + ↑a)) (dv d) ∈ sector (28 + X) sp 6 6 -/ exact Submodule.smul_mem _ _ this
      --> h : ¬Q1 d (lx a).s
      · rw [z1 _ _ h]; /-> ⊢ 0 • (cre (28 + ↑a)) (dv d) ∈ sector (28 + X) sp 6 6 -/ simp
    --> a : Fin X;  x✝² : a ∈ univ;  b : Fin X;  x✝¹ : b ∈ univ;  d : ℕ;  x✝ : d ∈ range und
    --> ⊢ w2 (a, b) d • (cre (28 + ↑a)) ((cre (28 + ↑b)) (dv d)) ∈ sector (28 + X) sp 6 6
    · by_cases h : Q2 d (lx a).s (lx b).s
      --> h : Q2 d (lx a).s (lx b).s
      · have := sc a (sc b (sv d)); rw [h.1, h.2] at this; /-> this : (cre (28 + ↑a)) ((cre (28 + ↑b)) (dv d)) ∈ sector (28 + X) sp 6 6 -/ exact Submodule.smul_mem _ _ this
      --> h : ¬Q2 d (lx a).s (lx b).s
      · rw [z2 (a, b) _ h]; /-> ⊢ 0 • (cre (28 + ↑a)) ((cre (28 + ↑b)) (dv d)) ∈ sector (28 + X) sp 6 6 -/ simp
  have so : CI.SpinOrbitals (28 + X) sp fun p => (lb p).fn := ⟨fun p _ => trial_orb (ok p).2.1.2 _, fun p hp q hq s => by
    --> p : ℕ;  hp : p < 28 + X;  q : ℕ;  hq : q < 28 + X;  s : sp p = sp q
    --> ⊢ ∫ (y : Space), (lb p).fn y * (lb q).fn y = if p = q then 1 else 0
    rw [Lb.fn, Lb.fn, orb_dot (ok p).2.1.2 (ok q).2.1.2]
    --> ⊢ (if (lb p).l = (lb q).l ∧ (lb p).m = (lb q).m then V2 (uu (lb p).l (lb p).n) (uu (lb q).l (lb q).n) (umm 0 0) else 0) = if p = q then 1 else 0
    by_cases h : (lb p).l = (lb q).l ∧ (lb p).m = (lb q).m
    --> h : (lb p).l = (lb q).l ∧ (lb p).m = (lb q).m
    · rw [if_pos h, h.1, uu_orth F (ok q).2.1.1 (ok p).2.2 (ok q).2.2]
      --> ⊢ (if (lb p).n = (lb q).n then 1 else 0) = if p = q then 1 else 0
      refine if_congr ⟨fun n => inj p hp q hq ?_, fun h => by rw [h]⟩ rfl rfl
      --> n : (lb p).n = (lb q).n  ⊢ lb p = lb q
      exact (Lb.mk.injEq ..).mpr ⟨s, h.1, h.2, n⟩
    --> h : ¬((lb p).l = (lb q).l ∧ (lb p).m = (lb q).m)
    · rw [if_neg h, if_neg]; rintro rfl; /-> hq : p < 28 + X;  s : sp p = sp p;  h : ¬((lb p).l = (lb p).l ∧ (lb p).m = (lb p).m)  ⊢ False -/ simp at h⟩
  rw [Claim, not_le]
  --> ⊢ quantity < -c
  refine (regular_molecule 12 6 nuclei).groundEnergy_lt (φ := wave 12 6 (28 + X) sp (fun p => (lb p).fn) T.W) ((smoothable_pauli 6).admits (trial_wave so) pauli_wave) ?_
  --> ⊢ (molecule 12 6 nuclei).energy (wave 12 6 (28 + X) sp (fun p => (lb p).fn) T.W) < -c * ∫ (x : Config 12), wave 12 6 (28 + X) sp (fun p => (lb p).fn) T.W x ^ 2
  rw [← form_self, element_wave (elements_molecule 12 6 nuclei) so rfl sec sec]
  --> ⊢ element (28 + X) sp (nuclearRepulsion nuclei) (fun p q => form₁ (fun y => -(List.map (fun n => n.1 / ‖y - n.2‖) nuclei).sum) (lb p).fn (lb q).fn) (fun p q r s => ∫ (y : Space) (z : Space), ((lb p).fn * (lb q).fn) y * ((lb r).fn * (lb s).fn) z / ‖y - z‖) T.W T.W < …
  simp only [_root_.sq]
  --> ⊢ … < -c * ∫ (x : Config 12), … * wave 12 6 (28 + X) sp (fun p => (lb p).fn) T.W x
  rw [overlap_wave (N := 12) so rfl sec sec]
  --> ⊢ … < -c * ((dot (28 + X)) T.W) T.W
  have ep : (fun y : Space => -(nuclei.map fun n => n.1 / ‖y - n.2‖).sum) = fun y => -(28 / ‖y‖) := by
    have : (!₂[0, 0, 0] : Space) = 0 := by ext i; fin_cases i <;> rfl
    simp [nuclei, this]
  have eh (p q) : (if sp p = sp q then form₁ (fun y => -(28 / ‖y‖)) (lb p).fn (lb q).fn else 0) = hL (lb p) (lb q) := by
    rw [Lb.fn, Lb.fn, orb_form (ok p).2.1.2 (ok q).2.1.2, hL, dm]; simp only [sp, ite_and]; /-> ⊢ (if (lb p).s = (lb q).s then (if (lb p).l = (lb q).l then if (lb p).m = (lb q).m then 1 else 0 else 0) * V2 (uu (lb p).l (lb p).n) (uu (lb q).l (lb q).n) (uhh (lb p).l) else 0) = if (lb p).l = (lb q).l then if (lb p).s = (lb q).s then if (lb p).m = (lb q).m then V2 (uu (lb p).l (lb p).n) (uu (lb q).l (lb q).n) (uhh (lb p).l) else 0 else 0 else 0 -/ split_ifs <;> simp
  have eg (p q r s) : (if sp p = sp q ∧ sp r = sp s then ∫ y, ∫ z, ((lb p).fn y * (lb q).fn y) * ((lb r).fn z * (lb s).fn z) / ‖y - z‖ else 0) = gL R4 (lb p) (lb q) (lb r) (lb s) :=
    if_congr Iff.rfl (orb_four F (ok p).2.1 (ok q).2.1 (ok r).2.1 (ok s).2.1 ..) rfl
  have tr (p) : Trial (lb p).fn := trial_orb (ok p).2.1.2 _
  have En' := T.energy li lx lb (fun i => hi i i.2) hx c hL (gL R4) (fun p q => by
      --> p q : ℕ  ⊢ hL (lb p) (lb q) = hL (lb q) (lb p)
      rw [← eh, ← eh]; /-> ⊢ (if sp p = sp q then form₁ (fun y => -(28 / ‖y‖)) (lb p).fn (lb q).fn else 0) = if sp q = sp p then form₁ (fun y => -(28 / ‖y‖)) (lb q).fn (lb p).fn else 0 -/ exact if_congr eq_comm (by unfold form₁; congr 1; ext x; simp only [mul_comm]) rfl)
    (fun p q r s => by
      --> p q r s : ℕ  ⊢ gL R4 (lb p) (lb q) (lb r) (lb s) = gL R4 (lb r) (lb s) (lb p) (lb q)
      rw [← eg, ← eg]; have := tr p; have := tr q; have := tr r; have := tr s
      --> this✝² : Trial (lb p).fn;  this✝¹ : Trial (lb q).fn;  this✝ : Trial (lb r).fn;  this : Trial (lb s).fn
      --> ⊢ (if sp p = sp q ∧ sp r = sp s then ∫ (y : Space) (z : Space), (lb p).fn y * (lb q).fn y * ((lb r).fn z * (lb s).fn z) / ‖y - z‖ else 0) = if sp r = sp s ∧ sp p = sp q then ∫ (y : Space) (z : Space), (lb r).fn y * (lb s).fn y * ((lb p).fn z * (lb q).fn z) / ‖y - z‖ else 0
      exact if_congr and_comm (two_symm (by fun_prop) (by fun_prop)) rfl)
    (fun p q r s => by rw [← eg, ← eg]; exact if_congr (by omega) (by simp only [mul_comm ((lb p).fn _), mul_comm ((lb r).fn _)]) rfl) rfl
  simp only [element, ep, eh, Pi.mul_apply, eg]
  --> ⊢ nuclearRepulsion nuclei * ((dot (28 + X)) T.W) T.W + ∑ x ∈ range (28 + X), ∑ x_1 ∈ range (28 + X), hL (lb x) (lb x_1) * ((dot (28 + X)) ((ann x) T.W)) ((ann x_1) T.W) + (∑ x ∈ range (28 + X), ∑ x_1 ∈ range (28 + X), ∑ x_2 ∈ range (28 + X), ∑ x_3 ∈ range (28 + X), gL R4 (lb x) (lb x_1) (lb x_2) (lb x_3) * ((dot (28 + X)) ((ann x_2) ((ann x) T.W))) ((ann x_3) ((ann x_1) T.W))) / 2 < -c * ((dot (28 + X)) T.W) T.W
  rw [show nuclearRepulsion nuclei = 0 by simp [nuclei, nuclearRepulsion]]
  --> ⊢ 0 * ((dot (28 + X)) T.W) T.W + … + … < -c * ((dot (28 + X)) T.W) T.W
  replace En' := En'.trans (c := En c D0 D1 D2) (by
    have d1 (a b x) : de1 (lx a) (lx b) x = if a = b then x else 0 := by
      simp only [← ix]; rcases lx a with ⟨_, _, _, _⟩; rcases lx b with ⟨_, _, _, _⟩; simp only [de1, dm, dr, Lb.mk.injEq, ← ite_and]; /-> ⊢ (if l✝¹ = l✝ ∧ s✝¹ = s✝ ∧ m✝¹ = m✝ ∧ n✝¹ = n✝ then x else 0) = if s✝¹ = s✝ ∧ l✝¹ = l✝ ∧ m✝¹ = m✝ ∧ n✝¹ = n✝ then x else 0 -/ exact if_congr (by omega) rfl rfl
    have d2 (a b e f x) : de2 a b e f x = de1 a e (de1 b f x) := by
      simp only [de2, de1, dm, dr, ← ite_and]; /-> ⊢ (if (a.l = e.l ∧ b.l = f.l) ∧ (a.s = e.s ∧ b.s = f.s) ∧ a.m = e.m ∧ b.m = f.m ∧ b.n = f.n ∧ a.n = e.n then x else 0) = if a.l = e.l ∧ a.s = e.s ∧ a.m = e.m ∧ a.n = e.n ∧ b.l = f.l ∧ b.s = f.s ∧ b.m = f.m ∧ b.n = f.n then x else 0 -/ exact if_congr (by omega) rfl rfl
    have d3 (a b : Fin X) (w f : ℕ → ℝ) : DS w (fun e => if a = b then f e else 0) = if a = b then DS w f else 0 := by split_ifs <;> simp [DS]
    have d4 (w : Fin X → ℕ → ℝ) (f : Fin X → Fin X → ℕ → ℝ) : ∑ b, ∑ e, DS (w e) (f b e) = ∑ e, DS (w e) fun d => ∑ b, f b e d := by
      rw [sum_comm]; /-> ⊢ ∑ y, ∑ x, DS (w y) (f x y) = ∑ e, DS (w e) fun d => ∑ b, f b e d -/ simp only [DS_sum]
    simp only [En, r0, r1, r2, d2, d1, d3, sum_ite_irrel, sum_const_zero, sum_ite_eq, mem_univ, if_true]
    simp only [T, bH_V, b00_V, b01_V, b02_V, b11_V, b12_V, DS_sum, d4])
  --> En' : c * ((dot (28 + X)) T.W) T.W + ∑ p ∈ range (28 + X), ∑ q ∈ range (28 + X), hL (lb p) (lb q) * ((dot (28 + X)) ((ann p) T.W)) ((ann q) T.W) + (∑ p ∈ range (28 + X), ∑ q ∈ range (28 + X), ∑ r ∈ range (28 + X), ∑ s ∈ range (28 + X), gL R4 (lb p) (lb q) (lb r) (lb s) * ((dot (28 + X)) ((ann r) ((ann p) T.W))) ((ann s) ((ann q) T.W))) / 2 = En c D0 D1 D2
  linarith
end Ni.Up
end
end

-- Module Up
def Up.Facts : Prop :=
  ((((((((((((((((Numerics.«ue1») + (Numerics.«ue2»)) + ((Numerics.«ue3») / (2 : ℝ))) + (Numerics.«ue4»)) + (Numerics.«ue5»)) + (Numerics.«ue6»)) + (Numerics.«ue7»)) + ((2 : ℝ) * (Numerics.«ue8»))) + ((2 : ℝ) * (Numerics.«ue9»))) - ((2 : ℝ) * (Numerics.«ue10»))) - ((2 : ℝ) * … (the rest restates the numerics in Lean)
section
noncomputable section
namespace Ni.Up
open QM Finset Numerics

structure Lin (A : (ℕ → ℝ) → ℝ) : Prop where
  add : ∀ f g : ℕ → ℝ, A (fun x => f x + g x) = A f + A g
  mul : ∀ (c : ℝ) (f : ℕ → ℝ), A (fun x => c * f x) = c * A f
def VS (u f : ℕ → ℝ) : ℝ := ∑ p ∈ range unr, u p * f p
def RS (w f : ℕ → ℝ) : ℝ := ∑ n ∈ range une, w n * f n
def NS (f : ℕ → ℝ) : ℝ := ∑ n ∈ range une, f n
def TS (n : ℕ) (w f : ℕ → ℝ) : ℝ := ∑ t ∈ range n, w t * f t
def MS (u f : ℕ → ℕ → ℝ) : ℝ := ∑ p ∈ range unr, ∑ q ∈ range unr, u p q * f p q
def AS (A : ℕ) (f : ℕ → ℝ) : ℝ := ∑ e ∈ range (uan A), uav A e * f e
def AS1 (A : ℕ) (a b : ℕ → ℕ) (f : ℕ → ℝ) : ℝ := ∑ e ∈ range (uan A), if a e = b e then uav A e * f e else 0
def AS2 (A : ℕ) (a b c d : ℕ → ℕ) : ℝ := ∑ e ∈ range (uan A), if a e = b e then if c e = d e then uav A e else 0 else 0
open Classical in
def ifp (p : Prop) (x : ℝ) : ℝ := if p then x else 0
theorem ifp_eq (p : Prop) [Decidable p] (x : ℝ) : ifp p x = if p then x else 0 := by unfold ifp; /-> ⊢ (if p then x else 0) = if p then x else 0 -/ congr
theorem de1_eq (a b : Lb) (x : ℝ) : de1 a b x = ifp (a.l = b.l) (ifp (a.s = b.s) (dm a.m b.m (dr a.n b.n x))) := by simp only [ifp_eq, de1]
theorem de2_eq (a b c d : Lb) (x : ℝ) : de2 a b c d x = ifp (a.l = c.l ∧ b.l = d.l) (ifp (a.s = c.s ∧ b.s = d.s) (dm a.m c.m (dm b.m d.m (dr b.n d.n (dr a.n c.n x))))) := by simp only [ifp_eq, de2]
theorem hL_eq' (a b : Lb) : hL a b = ifp (a.l = b.l ∧ a.s = b.s) (dm a.m b.m (V2 (uu a.l a.n) (uu b.l b.n) (uhh a.l))) := by simp only [ifp_eq, hL]
theorem gL_eq' (R) (a b c d : Lb) : gL R a b c d = ifp (a.s = b.s ∧ c.s = d.s) (∑ K ∈ range 39,
    ifp (gsel a.l b.l K = 1 ∧ gsel c.l d.l K = 1) (uang K a.l a.m b.l b.m c.l c.m d.l d.m * R K (uu a.l a.n) (uu b.l b.n) (uu c.l c.n) (uu d.l d.n))) := by simp only [ifp_eq, gL]
theorem linT (n w) : Lin (TS n w) := ⟨by simp [TS, mul_add, sum_add_distrib], by simp [TS, mul_sum, mul_left_comm]⟩
theorem linV (w) : Lin (VS w) := linT _ _
theorem linR (w) : Lin (RS w) := linT _ _
theorem linA (A) : Lin (AS A) := linT _ _
theorem linN : Lin NS := ⟨by simp [NS, sum_add_distrib], by simp [NS, mul_sum]⟩
theorem linB (A a b) : Lin (AS1 A a b) := by
  convert linT (uan A) (fun e => if a e = b e then uav A e else 0) using 1; ext f; /-> f : ℕ → ℝ  ⊢ AS1 A a b f = TS (uan A) (fun e => if a e = b e then uav A e else 0) f -/ simp [AS1, TS]
namespace Lin
variable {A : (ℕ → ℝ) → ℝ} (h : Lin A)
include h
theorem zero : A (fun _ => 0) = 0 := by simpa using h.mul 0 0
theorem mur (c : ℝ) (f : ℕ → ℝ) : A (fun x => f x * c) = A f * c := by simp only [mul_comm _ c, h.mul]
theorem sub (f g : ℕ → ℝ) : A (fun x => f x - g x) = A f - A g := by have := h.add (fun x => f x - g x) g; simp only [sub_add_cancel] at this; /-> this : (A fun x => f x) = (A fun x => f x - g x) + A g -/ linarith
theorem sm (s : Finset ℕ) (f : ℕ → ℕ → ℝ) : A (fun x => ∑ i ∈ s, f x i) = ∑ i ∈ s, A fun x => f x i := by
  induction s using Finset.induction with
  --> ⊢ (A fun x => ∑ i ∈ ∅, f x i) = ∑ i ∈ ∅, A fun x => f x i
  | empty => exact h.zero
  --> a : ℕ;  n : a ∉ s;  ih : (A fun x => ∑ i ∈ s, f x i) = ∑ i ∈ s, A fun x => f x i
  --> ⊢ (A fun x => ∑ i ∈ insert a s, f x i) = ∑ i ∈ insert a s, A fun x => f x i
  | insert a s n ih => simp only [sum_insert n, h.add, ih]
theorem it (p : Prop) {_ : Decidable p} (f : ℕ → ℝ) : A (fun x => if p then f x else 0) = if p then A f else 0 := by split_ifs; /-> h✝ : p  ⊢ (A fun x => f x) = A f -/ exacts [rfl, h.zero]
theorem ip (p : Prop) (f : ℕ → ℝ) : A (fun x => ifp p (f x)) = ifp p (A f) := h.it ..
theorem pm (a b : ℕ) (f : ℕ → ℝ) : A (fun x => dm a b (f x)) = dm a b (A f) := h.it ..
theorem pr (a b : ℕ) (f : ℕ → ℝ) : A (fun x => dr a b (f x)) = dr a b (A f) := h.it ..
theorem ts (n w) (f : ℕ → ℕ → ℝ) : A (fun x => TS n w (f x)) = TS n w fun t => A fun x => f x t := by simp only [TS, h.sm, h.mul]
theorem vs (w) (f : ℕ → ℕ → ℝ) : A (fun x => VS w (f x)) = VS w fun t => A fun x => f x t := h.ts ..
theorem ms (w) (f : ℕ → ℕ → ℕ → ℝ) : A (fun x => MS w (f x)) = MS w fun p q => A fun x => f x p q := by simp only [MS, h.sm, h.mul]
theorem a0 (B) (f : ℕ → ℕ → ℝ) : A (fun x => AS B (f x)) = AS B fun t => A fun x => f x t := h.ts ..
theorem a1 (B a b) (f : ℕ → ℕ → ℝ) : A (fun x => AS1 B a b (f x)) = AS1 B a b fun t => A fun x => f x t := by simp only [AS1, h.sm, h.mul, h.it]
theorem l00 (d e) (f : ℕ → ℝ) : A (fun x => L00 d e (f x)) = L00 d e (A f) := h.it ..
theorem l01 (d e) (f : ℕ → ℕ → ℝ) : A (fun x => L01 d e (f x)) = L01 d e fun i => A fun x => f x i := by simp only [L01, Kt1, h.sm, h.mul, h.it]
theorem l02 (d e) (f : ℕ → ℕ → ℕ → ℝ) : A (fun x => L02 d e (f x)) = L02 d e fun i j => A fun x => f x i j := by simp only [L02, Kt2, h.sm, h.mul, h.it]
theorem l11 (d e) (f : ℕ → ℕ → ℕ → ℝ) : A (fun x => L11 d e (f x)) = L11 d e fun i j => A fun x => f x i j := by simp only [L11, Br1, Kt1, h.sm, h.mul, h.it]
theorem l12 (d e) (f : ℕ → ℕ → ℕ → ℕ → ℝ) : A (fun x => L12 d e (f x)) = L12 d e fun i j k => A fun x => f x i j k := by simp only [L12, Br1, Kt2, h.sm, h.mul, h.it]
end Lin
open Lean Parser Tactic in
macro "push_lin" h:term:max "[" xs:simpLemma,* "]" : tactic => `(tactic| simp only [Lin.mul $h, Lin.mur $h, Lin.sub $h, Lin.sm $h, Lin.ip $h, Lin.it $h, Lin.ms $h, Lin.ts $h,
  Lin.l00 $h, Lin.l01 $h, Lin.l02 $h, Lin.l11 $h, Lin.l12 $h, $xs,*])

def E0 (f : ℕ → ℝ) : ℝ := TS un0 uc0 fun r => f (ud0 r)
def E1 (f : ℕ → Lb → ℝ) : ℝ := ∑ s ∈ range un1, RS (usv s) fun n => f (ud1 s) ⟨us1 s, ul1 s, um1 s, n + 3⟩
def EF (F : ℕ) (f : ℕ → Lb → Lb → ℝ) : ℝ := TS (unt F) (uc2 F) fun t => AS (uA F t) fun e => NS fun k => RS (uF F k) fun n =>
  f (ud2 F t) ⟨usa F t, ula F, uma (uA F t) e, n + 3⟩ ⟨usb F t, ulb F, umb (uA F t) e, k + 3⟩
def E2 (f : ℕ → Lb → Lb → ℝ) : ℝ := ∑ F ∈ range (2 * unf), EF F f
theorem RS_VS (w : ℕ → ℝ) (u : ℕ → ℕ → ℝ) (f) : RS w (fun n => VS (u n) f) = VS (fun p => ∑ n ∈ range une, w n * u n p) f := by
  simp only [VS, (linR w).sm, (linR w).mur]; /-> ⊢ ∑ x ∈ range unr, (RS w fun x_1 => u x_1 x) * f x = ∑ x ∈ range unr, (∑ n ∈ range une, w n * u n x) * f x -/ rfl
theorem RS_S (s f) : RS (usv s) (fun n => VS (uu (ul1 s) (n + 3)) f) = VS (uSc s) f := RS_VS ..
theorem RS_F (F k f) : RS (uF F k) (fun n => VS (uu (ula F) (n + 3)) f) = VS (uFh F k) f := RS_VS ..
theorem NS_VS (u v f : ℕ → ℕ → ℝ) : NS (fun k => VS (u k) fun p => VS (v k) (f p)) = MS (fun p q => ∑ k ∈ range une, u k p * v k q) f := by
  simp only [VS, mul_sum, ← mul_assoc, linN.sm, linN.mur]; /-> ⊢ ∑ x ∈ range unr, ∑ x_1 ∈ range unr, (NS fun x_2 => u x_2 x * v x_2 x_1) * f x x_1 = … -/ rfl
theorem RS_dr (w f : ℕ → ℝ) (k : ℕ) : RS w (fun n => dr (k + 3) (n + 3) (f n)) = if k < une then w k * f k else 0 := by simp [RS, dr]
theorem NS_dr (f : ℕ → ℝ) (k : ℕ) : NS (fun n => dr (k + 3) (n + 3) (f n)) = if k < une then f k else 0 := by simp [NS, dr]
theorem RS_cut (w f : ℕ → ℝ) : RS w (fun n => if n < une then f n else 0) = RS w f := sum_congr rfl fun n h => by simp [mem_range.1 h]
theorem NS_cut (f : ℕ → ℝ) : NS (fun n => if n < une then f n else 0) = NS f := sum_congr rfl fun n h => by simp [mem_range.1 h]
theorem NS_S (s) (f : ℕ → ℝ) : NS (fun n => usv s n * f n) = RS (usv s) f := by unfold NS RS; /-> ⊢ ∑ n ∈ range une, (fun n => usv s n * f n) n = ∑ n ∈ range une, usv s n * f n -/ rfl
theorem AS_dm (A) (a b : ℕ → ℕ) (f : ℕ → ℝ) : AS A (fun e => dm (a e) (b e) (f e)) = AS1 A a b f := by simp [AS, AS1, dm]
theorem AS1_dm (A) (a b c d : ℕ → ℕ) (x : ℝ) : AS1 A a b (fun e => dm (c e) (d e) x) = AS2 A a b c d * x := by simp [AS1, AS2, dm, sum_mul]
def RJ (K : ℕ) (u v w z : ℕ → ℝ) : ℝ := VS u fun p => VS v fun q => VS w fun r => VS z fun s => uri K q s p r
def RK (K : ℕ) (u v w z : ℕ → ℝ) : ℝ := VS u fun p => VS z fun s => VS v fun q => VS w fun r => uri K q s p r
def RY (K : ℕ) (u v w z : ℕ → ℝ) : ℝ := VS v fun q => VS z fun s => VS u fun p => VS w fun r => uri K q s p r
theorem R4_J : R4 = RJ := rfl
theorem R4_K : R4 = RK := by
  ext K u v w z; rw [R4_J, RJ, RK]; congr 1; ext p
  --> K : ℕ;  u v w z : ℕ → ℝ;  p : ℕ
  --> ⊢ (VS v fun q => VS w fun r => VS z fun s => uri K q s p r) = VS z fun s => VS v fun q => VS w fun r => uri K q s p r
  rw [(linV z).vs]; congr 1; ext q; /-> q : ℕ  ⊢ (VS w fun r => VS z fun s => uri K q s p r) = VS z fun x => VS w fun r => uri K q x p r -/ exact (linV w).vs ..
theorem R4_Y : R4 = RY := by
  ext K u v w z; rw [R4_J, RJ, RY, (linV u).vs]; congr 1; ext q
  --> K : ℕ;  u v w z : ℕ → ℝ;  q : ℕ
  --> ⊢ (VS u fun x => VS w fun r => VS z fun s => uri K q s x r) = VS z fun s => VS u fun p => VS w fun r => uri K q s p r
  rw [(linV z).vs]; congr 1; ext p; /-> p : ℕ  ⊢ (VS w fun r => VS z fun s => uri K q s p r) = VS z fun x => VS w fun r => uri K q x p r -/ exact (linV w).vs ..
theorem V2_VS (u v f) : V2 u v f = VS u fun p => VS v (f p) := rfl
theorem uY_eq (F K q s : ℕ) : MS (fun p r => ∑ k ∈ range une, uFh F k p * uu (ulb F) (k + 3) r) (fun p r => uri K q s p r) = uY F K q s := by
  have a (f q s) : uYb f K q s = MS (uFc (2 * f)) (uri K q s) := by unfold uYb uYb1; /-> ⊢ (if K < uyk f then if K < uyk f then uYb0 f K q s else 0 else uYb0 f K q s) = MS (uFc (2 * f)) (uri K q s) -/ split_ifs <;> rfl
  change MS (uFc F) _ = _
  --> ⊢ (MS (uFc F) fun p r => uri K q s p r) = uY F K q s
  unfold uY; split_ifs with h
  --> h : F % 2 = 0  ⊢ (MS (uFc F) fun p r => uri K q s p r) = uYb (F / 2) K q s
  · rw [a, show 2 * (F / 2) = F by omega]
  --> h : ¬F % 2 = 0  ⊢ (MS (uFc F) fun p r => uri K q s p r) = uYb (F / 2) K s q
  · have h1 : F % 2 = 1 := by omega
    rw [a, MS, sum_comm]; refine sum_congr rfl fun p _ => sum_congr rfl fun r _ => ?_
    --> p : ℕ;  x✝¹ : p ∈ range unr;  r : ℕ;  x✝ : r ∈ range unr
    --> ⊢ uFc F r p * uri K q s r p = uFc (2 * (F / 2)) p r * uri K s q p r
    congr 1
    --> ⊢ uFc F r p = uFc (2 * (F / 2)) p r
    · simp only [uFc, uFh, uF, ula, ulb, h1, sum_mul]; rw [sum_comm]
      --> ⊢ ∑ y ∈ range une, ∑ x ∈ range une, (if 1 = 0 then ufv (F / 2) y x else ufv (F / 2) x y) * uu (ufl (F / 2) 1) (y + 3) r * uu (ufl (F / 2) (1 - 1)) (x + 3) p = ∑ k ∈ range une, ∑ i ∈ range une, (if 2 * (F / 2) % 2 = 0 then ufv (2 * (F / 2) / 2) i k else ufv (2 * (F / 2) / 2) k i) * uu (ufl (2 * (F / 2) / 2) (2 * (F / 2) % 2)) (i + 3) p * uu (ufl (2 * (F / 2) / 2) (1 - 2 * (F / 2) % 2)) (k + 3) r
      refine sum_congr rfl fun _ _ => sum_congr rfl fun _ _ => ?_
      --> x✝² : x✝³ ∈ range une;  x✝ : x✝¹ ∈ range une
      --> ⊢ (if 1 = 0 then ufv (F / 2) x✝³ x✝¹ else ufv (F / 2) x✝¹ x✝³) * uu (ufl (F / 2) 1) (x✝³ + 3) r * uu (ufl (F / 2) (1 - 1)) (x✝¹ + 3) p = (if 2 * (F / 2) % 2 = 0 then ufv (2 * (F / 2) / 2) x✝¹ x✝³ else ufv (2 * (F / 2) / 2) x✝³ x✝¹) * uu … (x✝¹ + 3) p * uu … (x✝³ + 3) r
      simp; /-> ⊢ ufv (F / 2) x✝¹ x✝³ * uu (ufl (F / 2) 1) (x✝³ + 3) r * uu (ufl (F / 2) 0) (x✝¹ + 3) p = ufv (F / 2) x✝¹ x✝³ * uu (ufl (F / 2) 0) (x✝¹ + 3) p * uu (ufl (F / 2) 1) (x✝³ + 3) r -/ ring
    --> ⊢ uri K q s r p = uri K s q p r
    · exact (uri_has K r q p s).symm.2.symm.trans (uri_has K p s r q).2
theorem ulad_eq (A B K l k n r : ℕ) : AS A (fun e => AS B fun g => uang K l (uma A e) k (uma B g) n (umb A e) r (umb B g)) = ulad A B K l k n r := by
  unfold ulad; split_ifs with h
  --> h : ulA (ulid A B) = A ∧ ulB (ulid A B) = B ∧ ull (ulid A B) 0 = l ∧ ull (ulid A B) 1 = k ∧ ull (ulid A B) 2 = n ∧ ull (ulid A B) 3 = r ∧ gsel l k K = 1 ∧ gsel n r K = 1
  --> ⊢ (AS A fun e => AS B fun g => uang K l (uma A e) k (uma B g) n (umb A e) r (umb B g)) = ulad1 (ulid A B) K
  · obtain ⟨a, b, c, d, e, f, g⟩ := h; rw [ulad1, a, b, c, d, e, f, if_pos g]; /-> a : ulA (ulid A B) = A;  b : ulB (ulid A B) = B;  c : ull (ulid A B) 0 = l;  d : ull (ulid A B) 1 = k;  e : ull (ulid A B) 2 = n;  f : ull (ulid A B) 3 = r;  g : gsel l k K = 1 ∧ gsel n r K = 1  ⊢ (AS A fun e => AS B fun g => uang K l (uma A e) k (uma B g) n (umb A e) r (umb B g)) = ulad0 A B K l k n r -/ rfl
  --> h : ¬(ulA (ulid A B) = A ∧ ulB (ulid A B) = B ∧ ull (ulid A B) 0 = l ∧ ull (ulid A B) 1 = k ∧ ull (ulid A B) 2 = n ∧ ull (ulid A B) 3 = r ∧ gsel l k K = 1 ∧ gsel n r K = 1)
  --> ⊢ (AS A fun e => AS B fun g => uang K l (uma A e) k (uma B g) n (umb A e) r (umb B g)) = ulad0 A B K l k n r
  · rfl
theorem memo (p : Prop) {_ : Decidable p} (x : ℝ) : (if p then (if p then x else 0) else x) = x := by split_ifs <;> rfl
macro "push_all" : tactic => `(tactic| (
  simp only [E0, E1, E2, EF, de1_eq, de2_eq, hL_eq', gL_eq', li, RJ, RK, RY, V2_VS]
  push_lin (linR _) [Lin.pm (linR _), Lin.pr (linR _), Lin.vs (linR _), Lin.a0 (linR _), RS_S, RS_F, RS_dr, RS_cut, NS_VS, NS_dr, NS_cut, NS_S,
    linN.mul, linN.mur, linN.sub, linN.sm, linN.ip, linN.it, linN.ms, linN.ts, linN.l00, linN.l01, linN.l02, linN.l11, linN.l12, linN.pm, linN.vs, linN.a0]
  try push_lin (linA _) [AS_dm, AS1_dm, Lin.mur (linB _ _ _), Lin.sub (linB _ _ _), Lin.sm (linB _ _ _), Lin.ip (linB _ _ _), Lin.l00 (linB _ _ _),
    Lin.l01 (linB _ _ _), Lin.l11 (linB _ _ _), Lin.l12 (linB _ _ _), Lin.sm (linT _ _), Lin.ip (linT _ _), uY_eq, ulad_eq]
  simp only [ifp_eq]))
theorem LH_eq (d e : ℕ) : LH ucc d e = uH d e := rfl
theorem ring_eq (a b i j : Lb) : gL R4 a b i j - gL R4 a j i b = gL RJ a b i j - gL RK a j i b := by rw [← R4_K, ← R4_J]
theorem pe1 : (E0 fun d => E0 fun e => LH ucc d e) = ue1 := by simp only [LH_eq]; /-> ⊢ (E0 fun d => E0 fun e => uH d e) = ue1 -/ exact Eq.refl _
theorem pe2 : (E1 fun d a => E1 fun e b => de1 a b (LH ucc d e)) = ue2 := by simp only [LH_eq]; push_all; /-> ⊢ (∑ x ∈ range un1, ∑ x_1 ∈ range un1, if ul1 x = ul1 x_1 then if us1 x = us1 x_1 then dm (um1 x) (um1 x_1) (RS (usv x) (usv x_1) * uH (ud1 x) (ud1 x_1)) else 0 else 0) = ue2 -/ exact Eq.refl _
theorem pe3 : (E2 fun d a b => E2 fun e x y => de2 a b x y (LH ucc d e)) = ue3 := by simp only [LH_eq]; push_all; exact Eq.refl _
theorem pe4 : (E1 fun d a => E1 fun e b => L00 d e (hL a b)) = ue4 := by push_all; /-> ⊢ ∑ x ∈ range un1, ∑ x_1 ∈ range un1, L00 (ud1 x) (ud1 x_1) (if ul1 x = ul1 x_1 ∧ us1 x = us1 x_1 then dm (um1 x) (um1 x_1) (VS (uSc x) fun t => VS (uSc x_1) (uhh (ul1 x) t)) else 0) = ue4 -/ exact Eq.refl _
theorem pe5 : (E1 fun d a => E1 fun e b => L11 d e fun i j => gL R4 a b (li i) (li j) - gL R4 a (li j) (li i) b) = ue5 := by
  simp only [ring_eq]; push_all; rw [sum_comm]; simp only [ue5, ub5, memo]; exact Eq.refl _
theorem pe6 : (E2 fun d a x => E2 fun e b y => de1 x y (L00 d e (hL a b))) = ue6 := by
  have this (d e x y a b) : de1 x y (L00 d e (hL a b)) = ifp (a.l = b.l) (de1 x y (L00 d e (ifp (a.s = b.s) (dm a.m b.m (V2 (uu a.l a.n) (uu b.l b.n) (uhh a.l)))))) := by
    simp only [ifp_eq]; /-> ⊢ de1 x y (L00 d e (hL a b)) = if a.l = b.l then de1 x y (L00 d e (if a.s = b.s then dm a.m b.m … else 0)) else 0 -/ by_cases h : a.l = b.l <;> simp [hL, h, de1, L00, dm, dr]
  simp only [this]; push_all; exact Eq.refl _
theorem pe7 : (E2 fun d a x => E2 fun e b y => de1 x y (L11 d e fun i j => gL R4 a b (li i) (li j) - gL R4 a (li j) (li i) b)) = ue7 := by
  simp only [ring_eq]; push_all; simp only [ue7, ub7, memo]; exact Eq.refl _
theorem pe8 : (E1 fun d a => E0 fun e => L01 d e fun i => hL a (li i)) = ue8 := by push_all; /-> ⊢ (∑ x ∈ range un1, TS un0 uc0 fun t => L01 (ud1 x) (ud0 t) fun i => if ul1 x = uil (ush i) ∧ us1 x = i % 2 then dm (um1 x) (uim i) (VS (uSc x) fun p => VS (uu (uil (ush i)) (uin (ush i))) (uhh (ul1 x) p)) else 0) = ue8 -/ exact Eq.refl _
theorem pe9 : (E1 fun d a => E0 fun e => L12 d e fun j i k => gL R4 a (li i) (li j) (li k)) = ue9 := by rw [R4_J]; push_all; exact Eq.refl _
theorem pe10 : (E2 fun d a x => E1 fun e y => de1 x y (L01 d e fun i => hL a (li i))) = ue10 := by push_all; exact Eq.refl _
theorem pe11 : (E2 fun d a x => E1 fun e y => de1 x y (L12 d e fun j i k => gL R4 a (li i) (li j) (li k))) = ue11 := by
  rw [R4_J]; push_all; simp only [ue11, ub11, memo]; exact Eq.refl _
theorem pe12 : (E2 fun d a b => E0 fun e => L02 d e fun i j => gL R4 a (li i) b (li j)) = ue12 := by rw [R4_Y]; push_all; simp only [ue12, ub12, memo]; exact Eq.refl _
theorem pe13 : (E2 fun d a b => E1 fun e x => L01 d e fun j => gL R4 a x b (li j)) = ue13 := by rw [R4_Y]; push_all; simp only [ue13, ub13, memo]; exact Eq.refl _
theorem pe14 : (E2 fun d a b => E2 fun e x y => L00 d e (gL R4 a x b y)) = ue14 := by rw [R4_Y]; push_all; simp only [ue14, ub14, memo]; exact Eq.refl _

theorem E2_skew (f : ℕ → Lb → Lb → ℝ) : E2 (fun d a b => f d b a) = -E2 f := by
  have a (F) (f : ℕ → Lb → Lb → ℝ) : EF (2 * F + 1) (fun d a b => f d b a) = -EF (2 * F) f := by
    have a (n : ℕ) : (2 * n + 1) / 2 = n := by omega
    have b (n : ℕ) : (2 * n + 1) % 2 = 1 := by omega
    have c (n : ℕ) : (2 * n) / 2 = n := by omega
    simp only [EF, TS, AS, NS, RS, unt, uc2, uA, uF, ud2, usa, usb, ula, ulb, uma, umb, uan, uav, a, b, c, Nat.mul_mod_right, add_zero, if_true, one_ne_zero, if_false,
      Nat.sub_self, Nat.sub_zero, neg_mul, sum_neg_distrib, neg_inj]
    refine sum_congr rfl fun _ _ => congrArg _ (sum_congr rfl fun _ _ => congrArg _ sum_comm)
  unfold E2; generalize unf = n
  --> n : ℕ  ⊢ (∑ F ∈ range (2 * n), EF F fun d a b => f d b a) = -∑ F ∈ range (2 * n), EF F f
  induction n with
  --> ⊢ (∑ F ∈ range (2 * 0), EF F fun d a b => f d b a) = -∑ F ∈ range (2 * 0), EF F f
  | zero => simp
  | succ n ih =>
    --> ih : (∑ F ∈ range (2 * n), EF F fun d a b => f d b a) = -∑ F ∈ range (2 * n), EF F f
    --> ⊢ (∑ F ∈ range (2 * (n + 1)), EF F fun d a b => f d b a) = -∑ F ∈ range (2 * (n + 1)), EF F f
    rw [show 2 * (n + 1) = 2 * n + 1 + 1 by ring]; simp only [sum_range_succ]
    --> ⊢ (((∑ F ∈ range (2 * n), EF F fun d a b => f d b a) + EF (2 * n) fun d a b => f d b a) + EF (2 * n + 1) fun d a b => f d b a) = -(∑ F ∈ range (2 * n), EF F f + EF (2 * n) f + EF (2 * n + 1) f)
    linarith [a n f, a n fun d a b => f d b a]
theorem sum_sp {β : Type} {S : Submodule ℝ (β → ℝ)} {n : ℕ} {D : ℕ → β → ℝ} (h : ∀ i < n, D i ∈ S) : (fun f => ∑ i ∈ range n, D i f) ∈ S := by
  convert S.sum_mem (t := range n) fun i m => h i (mem_range.1 m); /-> x✝ : β  ⊢ ∑ i ∈ range n, D i x✝ = (∑ i ∈ range n, D i) x✝ -/ simp
theorem ts_sp {β : Type} {S : Submodule ℝ (β → ℝ)} {n : ℕ} {w : ℕ → ℝ} {D : ℕ → β → ℝ} (h : ∀ i < n, D i ∈ S) : (fun f => ∑ i ∈ range n, w i * D i f) ∈ S :=
  sum_sp fun i m => S.smul_mem (w i) (h i m)
theorem upper (F : Orb.Facts) (G : Det.Facts) (U : Up.Facts) : ¬Claim (-ucc) := by
  obtain ⟨e, u0, u1, u2, -⟩ := U
  --> e : ue1 + ue2 + ue3 / 2 + ue4 + ue5 + ue6 + ue7 + 2 * ue8 + 2 * ue9 - 2 * ue10 - 2 * ue11 + ue12 + 2 * ue13 + ue14 / 2 < 0
  --> u0 : ∀ r < un0, ud0 r < und ∧ uct (ud0 r) 0 = 6 ∧ uct (ud0 r) 1 = 6
  --> u1 : ∀ s < un1, ud1 s < und ∧ us1 s < 2 ∧ ul1 s < 20 ∧ um1 s ≤ 2 * ul1 s ∧ uct (ud1 s) 0 + (1 - us1 s) = 6 ∧ uct (ud1 s) 1 + us1 s = 6
  --> u2 : ∀ F < 2 * unf, ∀ t < unt F, ∀ e < uan (uA F t), ud2 F t < und ∧ usa F t < 2 ∧ usb F t < 2 ∧ ula F < 20 ∧ ulb F < 20 ∧ uma (uA F t) e ≤ 2 * ula F ∧ umb (uA F t) e ≤ 2 * ulb F ∧ uct (ud2 F t) 0 + (1 - usb F t) + (1 - usa F t) = 6 ∧ uct (ud2 F t) 1 + usb F t + usa F t = 6
  refine upper_abs F G (D0 := E0) (D1 := E1) (D2 := E2) ?_ ?_ ?_ E2_skew ?_
  --> ⊢ E0 ∈ Sp0
  · unfold E0 TS; /-> ⊢ (fun f => ∑ t ∈ range un0, uc0 t * (fun r => f (ud0 r)) t) ∈ Sp0 -/ exact ts_sp fun r h => Submodule.subset_span ⟨_, u0 r h, rfl⟩
  --> ⊢ E1 ∈ Sp1
  · unfold E1 RS; refine sum_sp fun s h => ts_sp fun n hn => Submodule.subset_span ⟨_, _, ?_, rfl⟩
    --> s : ℕ;  h : s < un1;  n : ℕ;  hn : n < une
    --> ⊢ ud1 s < und ∧ { s := us1 s, l := ul1 s, m := um1 s, n := n + 3 }.ex ∧ Q1 (ud1 s) { s := us1 s, l := ul1 s, m := um1 s, n := n + 3 }.s
    have := u1 s h; simp only [Lb.ex, Lb.ok, Q1]; /-> this : ud1 s < und ∧ us1 s < 2 ∧ ul1 s < 20 ∧ um1 s ≤ 2 * ul1 s ∧ uct (ud1 s) 0 + (1 - us1 s) = 6 ∧ uct (ud1 s) 1 + us1 s = 6  ⊢ ud1 s < und ∧ ((us1 s < 2 ∧ (ul1 s < 20 ∧ um1 s ≤ 2 * ul1 s) ∧ n + 3 < une + 3) ∧ 3 ≤ n + 3) ∧ uct (ud1 s) 0 + (1 - us1 s) = 6 ∧ uct (ud1 s) 1 + us1 s = 6 -/ omega
  --> ⊢ E2 ∈ Sp2
  · unfold E2 EF TS AS NS RS
    --> ⊢ (fun f => ∑ F ∈ range (2 * unf), ∑ t ∈ range (unt F), uc2 F t * (fun t => ∑ e ∈ range (uan (uA F t)), uav (uA F t) e * (fun e => ∑ n ∈ range une, (fun k => ∑ n ∈ range une, uF F k n * (fun n => f (ud2 F t) { s := usa F t, l := ula F, m := uma (uA F t) e, n := n + 3 } { s := usb F t, l := ulb F, m := umb (uA F t) e, n := k + 3 }) n) n) e) t) ∈ Sp2
    refine sum_sp fun F h => ts_sp fun t ht => ts_sp fun e he => sum_sp fun k hk => ts_sp fun n hn => Submodule.subset_span ⟨_, _, _, ?_, rfl⟩
    --> F : ℕ;  h : F < 2 * unf;  t : ℕ;  ht : t < unt F;  e : ℕ;  he : e < uan (uA F t);  k : ℕ
    --> hk : k < une;  n : ℕ;  hn : n < une
    --> ⊢ ud2 F t < und ∧ ….ex ∧ ….ex ∧ Q2 (ud2 F t) { s := usa F t, l := ula F, m := uma (uA F t) e, n := n + 3 }.s { s := usb F t, l := ulb F, m := umb (uA F t) e, n := k + 3 }.s
    have := u2 F h t ht e he; simp only [Lb.ex, Lb.ok, Q2]; omega
  --> ⊢ En ucc E0 E1 E2 < 0
  · rw [En, pe1, pe2, pe3, pe4, pe5, pe6, pe7, pe8, pe9, pe10, pe11, pe12, pe13, pe14]; /-> ⊢ ue1 + ue2 + ue3 / 2 + ue4 + ue5 + ue6 + ue7 + 2 * ue8 + 2 * ue9 - 2 * ue10 - 2 * ue11 + ue12 + 2 * ue13 + ue14 / 2 < 0 -/ exact e
end Ni.Up
end
end

-- Module Main
def Main.Facts : Prop :=
  ((-(1381.4176178 : ℝ)) < Numerics.«lowE») ∧
  ((Numerics.«uEn») = (13814042621 : ℕ)) ∧
  True
theorem Facts.One (h : _root_.Facts) : One.Facts :=
  ⟨h.1, h.2.1, h.2.2.1, h.2.2.2.1, trivial⟩
theorem Facts.Far (h : _root_.Facts) : Far.Facts :=
  ⟨h.2.2.2.2.1, h.2.2.2.2.2.1, h.2.2.2.2.2.2.1, trivial⟩
theorem Facts.Wn (h : _root_.Facts) : Wn.Facts :=
  ⟨h.2.2.2.2.2.2.2.1, h.2.2.2.2.2.2.2.2.1, h.2.2.2.2.2.2.2.2.2.1, h.2.2.2.2.2.2.2.2.2.2.1, h.2.2.2.2.2.2.2.2.2.2.2.1, trivial⟩
section
open Finset Numerics
theorem pzz_ne {m n i j : ℕ} (h : pzz m n i j = 0) {t u : ℕ} (ht : t ∈ range 2) (hu : u ∈ range 2) : qq m n t ≠ qq i j u := by
  simp only [pzz, sum_eq_zero_iff] at h
  --> h : ∀ i_1 ∈ range 2, ∀ i_2 ∈ range 2, (if qq m n i_1 = qq i j i_2 then 1 else 0) = 0
  simpa using h t ht u hu
theorem pzz_PP {m n i j : ℕ} (h : pzz m n i j = 0) (L a b c d : ℕ) : PP L a m b n c i d j = 0 := by
  unfold PP
  --> ⊢ (if okn L a b c d = 1 then ∑ t ∈ range 2, ∑ u ∈ range 2, if qq m n t = qq i j u ∧ qq m n t < 2 * L + 1 then cg a m b n L t * cg c i d j L u else 0 else 0) = 0
  exact ite_eq_right_iff.2 fun _ => sum_eq_zero fun t ht => sum_eq_zero fun u hu => if_neg fun e => pzz_ne h ht hu e.1
theorem pzz_angI {m n i j : ℕ} (h : pzz m i n j = 0) (K a b c d : ℕ) : angI K a m c i b n d j = 0 := by
  unfold angI
  --> ⊢ (4 * Real.pi / (2 * ↑K + 1) * ∑ t ∈ range 2, ∑ u ∈ range 2, if qq m i t = qq n j u then gnI a m c i K t * gnI b n d j K u else 0) = 0
  exact mul_eq_zero_of_right _ (sum_eq_zero fun t ht => sum_eq_zero fun u hu => if_neg (pzz_ne h ht hu))
theorem pze1_eq (a m b n c i d j : ℕ) : pze1 a m b n c i d j = ∑ L ∈ range 15, |PP L a m b n c i d j| := by
  unfold pze1; refine ite_eq_right_iff.2 fun h => ?_
  --> h : pzz m n i j = 0  ⊢ 0 = ∑ L ∈ range 15, |PP L a m b n c i d j|
  simp [pzz_PP h]
theorem pze2_eq (L a m b n c i d j : ℕ) : pze2 L a m b n c i d j = PP L a m b n d j c i - sgn (L + c + d) * PP L a m b n c i d j := by
  unfold pze2; refine ite_eq_right_iff.2 fun h => ?_
  --> h : pzz m n j i = 0 ∧ pzz m n i j = 0
  --> ⊢ 0 = PP L a m b n d j c i - sgn (L + c + d) * PP L a m b n c i d j
  simp [pzz_PP h.1, pzz_PP h.2]
theorem pze3_eq (L a m b n c i d j : ℕ) : pze3 L a m b n c i d j = PP L a m c i b n d j - ∑ J ∈ range 15, UX a b c d L J * PP J a m b n c i d j := by
  unfold pze3; refine ite_eq_right_iff.2 fun h => ?_
  --> h : pzz m i n j = 0 ∧ pzz m n i j = 0
  --> ⊢ 0 = PP L a m c i b n d j - ∑ J ∈ range 15, UX a b c d L J * PP J a m b n c i d j
  simp [pzz_PP h.1, pzz_PP h.2]
theorem pze4_eq (K a m b n c i d j : ℕ) : pze4 K a m b n c i d j = angI K a m c i b n d j - ∑ L ∈ range 15, UA a b c d K L * PP L a m b n c i d j := by
  unfold pze4; refine ite_eq_right_iff.2 fun h => ?_
  --> h : pzz m i n j = 0 ∧ pzz m n i j = 0
  --> ⊢ 0 = angI K a m c i b n d j - ∑ L ∈ range 15, UA a b c d K L * PP L a m b n c i d j
  simp [pzz_angI h.1, pzz_PP h.2]
end
theorem Facts.JS (h : _root_.Facts) : JS.Facts :=
  ⟨h.2.2.2.2.2.2.2.2.2.2.2.2.1, (by have e := h.2.2.2.2.2.2.2.2.2.2.2.2.2.1; simp only [pze1_eq] at e; exact e), (by have e := h.2.2.2.2.2.2.2.2.2.2.2.2.2.2.1; simp only [pze2_eq] at e; exact e), (by have e := h.2.2.2.2.2.2.2.2.2.2.2.2.2.2.2.1; simp only [pze3_eq] at e; exact e), h.2.2.2.2.2.2.2.2.2.2.2.2.2.2.2.2.1, h.2.2.2.2.2.2.2.2.2.2.2.2.2.2.2.2.2.1, h.2.2.2.2.2.2.2.2.2.2.2.2.2.2.2.2.2.2.1, h.2.2.2.2.2.2.2.2.2.2.2.2.2.2.2.2.2.2.2.1, h.2.2.2.2.2.2.2.2.2.2.2.2.2.2.2.2.2.2.2.2.1, h.2.2.2.2.2.2.2.2.2.2.2.2.2.2.2.2.2.2.2.2.2.1, h.2.2.2.2.2.2.2.2.2.2.2.2.2.2.2.2.2.2.2.2.2.2.1, trivial⟩
theorem Facts.Inn (h : _root_.Facts) : Inn.Facts := …  -- left out, as it's much like another proof
theorem Facts.Low (h : _root_.Facts) : Low.Facts :=
  ⟨h.2.2.2.2.2.2.2.2.2.2.2.2.2.2.2.2.2.2.2.2.2.2.2.2.2.2.2.1, h.2.2.2.2.2.2.2.2.2.2.2.2.2.2.2.2.2.2.2.2.2.2.2.2.2.2.2.2.1, h.2.2.2.2.2.2.2.2.2.2.2.2.2.2.2.2.2.2.2.2.2.2.2.2.2.2.2.2.2.1, h.2.2.2.2.2.2.2.2.2.2.2.2.2.2.2.2.2.2.2.2.2.2.2.2.2.2.2.2.2.2.1, h.2.2.2.2.2.2.2.2.2.2.2.2.2.2.2.2.2.2.2.2.2.2.2.2.2.2.2.2.2.2.2.1, h.2.2.2.2.2.2.2.2.2.2.2.2.2.2.2.2.2.2.2.2.2.2.2.2.2.2.2.2.2.2.2.2.1, h.2.2.2.2.2.2.2.2.2.2.2.2.2.2.2.2.2.2.2.2.2.2.2.2.2.2.2.2.2.2.2.2.2.1, h.2.2.2.2.2.2.2.2.2.2.2.2.2.2.2.2.2.2.2.2.2.2.2.2.2.2.2.2.2.2.2.2.2.2.1, h.2.2.2.2.2.2.2.2.2.2.2.2.2.2.2.2.2.2.2.2.2.2.2.2.2.2.2.2.2.2.2.2.2.2.2.1, h.2.2.2.2.2.2.2.2.2.2.2.2.2.2.2.2.2.2.2.2.2.2.2.2.2.2.2.2.2.2.2.2.2.2.2.2.1, h.2.2.2.2.2.2.2.2.2.2.2.2.2.2.2.2.2.2.2.2.2.2.2.2.2.2.2.2.2.2.2.2.2.2.2.2.2.1, h.2.2.2.2.2.2.2.2.2.2.2.2.2.2.2.2.2.2.2.2.2.2.2.2.2.2.2.2.2.2.2.2.2.2.2.2.2.2.1, h.2.2.2.2.2.2.2.2.2.2.2.2.2.2.2.2.2.2.2.2.2.2.2.2.2.2.2.2.2.2.2.2.2.2.2.2.2.2.2.1, h.2.2.2.2.2.2.2.2.2.2.2.2.2.2.2.2.2.2.2.2.2.2.2.2.2.2.2.2.2.2.2.2.2.2.2.2.2.2.2.2.1, h.2.2.2.2.2.2.2.2.2.2.2.2.2.2.2.2.2.2.2.2.2.2.2.2.2.2.2.2.2.2.2.2.2.2.2.2.2.2.2.2.2.1, h.2.2.2.2.2.2.2.2.2.2.2.2.2.2.2.2.2.2.2.2.2.2.2.2.2.2.2.2.2.2.2.2.2.2.2.2.2.2.2.2.2.2.1, h.2.2.2.2.2.2.2.2.2.2.2.2.2.2.2.2.2.2.2.2.2.2.2.2.2.2.2.2.2.2.2.2.2.2.2.2.2.2.2.2.2.2.2.1, h.2.2.2.2.2.2.2.2.2.2.2.2.2.2.2.2.2.2.2.2.2.2.2.2.2.2.2.2.2.2.2.2.2.2.2.2.2.2.2.2.2.2.2.2.1, h.2.2.2.2.2.2.2.2.2.2.2.2.2.2.2.2.2.2.2.2.2.2.2.2.2.2.2.2.2.2.2.2.2.2.2.2.2.2.2.2.2.2.2.2.2.1, trivial⟩
theorem Facts.Orb (h : _root_.Facts) : Orb.Facts := …  -- left out, as it's much like another proof
theorem Facts.Det (h : _root_.Facts) : Det.Facts :=
  ⟨h.2.2.2.2.2.2.2.2.2.2.2.2.2.2.2.2.2.2.2.2.2.2.2.2.2.2.2.2.2.2.2.2.2.2.2.2.2.2.2.2.2.2.2.2.2.2.2.2.2.1, h.2.2.2.2.2.2.2.2.2.2.2.2.2.2.2.2.2.2.2.2.2.2.2.2.2.2.2.2.2.2.2.2.2.2.2.2.2.2.2.2.2.2.2.2.2.2.2.2.2.2.1, trivial⟩
theorem Facts.Up (h : _root_.Facts) : Up.Facts := …  -- left out, as it's much like another proof
theorem Facts.Main (h : _root_.Facts) : Main.Facts := …  -- left out, as it's much like another proof
section
theorem main : Facts → Claim (-1381.4176178) ∧ ¬Claim (-1381.4042621) := fun h => by
  --> ⊢ Claim (-1381.4176178) ∧ ¬Claim (-1381.4042621)
  obtain ⟨a, b, -⟩ := h.Main
  --> a : -1381.4176178 < Numerics.lowE;  b : Numerics.uEn = 13814042621
  have l := Ni.lower h.JS h.Inn h.Low h.One h.Far h.Wn
  --> l : Claim Numerics.lowE
  have u := Ni.Up.upper h.Orb h.Det h.Up
  --> u : ¬Claim (-Numerics.ucc)
  unfold Claim at *
  --> l : Numerics.lowE ≤ quantity;  u : ¬-Numerics.ucc ≤ quantity
  --> ⊢ -1381.4176178 ≤ quantity ∧ ¬-1381.4042621 ≤ quantity
  refine ⟨by linarith, fun c => u ?_⟩
  --> c : -1381.4042621 ≤ quantity  ⊢ -Numerics.ucc ≤ quantity
  unfold Numerics.ucc; rw [b]; push_cast; /-> ⊢ -(13814042621 / 10000000) ≤ quantity -/ linarith
end
```
